# Be₁₀ in a neutron star's magnetic field: bounds proved in Lean

## Problem

I want rigorous lower and upper bounds on the lowest energy of Be₁₀ in a neutron star's magnetic field, in hartree. The field is uniform, along z, and of strength 1500 in atomic units (one unit is 235,052 tesla). All 40 electrons have spin against it, and the energy includes that of their spins, with g = 2, so a free electron's lowest energy is 0. The nuclei lie along the field, 0.28 bohr apart. Otherwise the Hamiltonian is the nonrelativistic Coulomb one, with fixed point nuclei, and the energy includes their repulsion. The Lean file below gives their positions in bohr.

## Result

The exact value is between -1214.4166 and -1180.37653. The bounds differ by 2.8% of the size of the lower one.

## The claim in Lean 4

```lean
import Mathlib

open MeasureTheory

abbrev Space := EuclideanSpace ℝ (Fin 3)

/-- `N` quantum particles: their masses, their potential energy, and a condition on their wave function. -/
structure Particles (N : ℕ) where
  mass : Fin N → ℝ
  potential : (Fin N → Space) → ℝ
  Allowed : ((Fin N → Space) → ℝ) → Prop

def Particles.IsState {N : ℕ} (S : Particles N) (ψ : (Fin N → Space) → ℝ) : Prop :=
  ContDiff ℝ (⊤ : ℕ∞) ψ ∧ HasCompactSupport ψ ∧ S.Allowed ψ ∧ ∫ x, ψ x ^ 2 = 1

noncomputable def kinetic {N : ℕ} (mass : Fin N → ℝ) (ψ : (Fin N → Space) → ℝ)
    (x : Fin N → Space) : ℝ :=
  ∑ i, ∑ k, fderiv ℝ ψ x (Pi.single i (EuclideanSpace.single k 1)) ^ 2 / (2 * mass i)

noncomputable def Particles.energy {N : ℕ} (S : Particles N) (ψ : (Fin N → Space) → ℝ) : ℝ :=
  ∫ x, (kinetic S.mass ψ x + S.potential x * ψ x ^ 2)

noncomputable def Particles.groundEnergy {N : ℕ} (S : Particles N) : ℝ :=
  sInf (S.energy '' {ψ | S.IsState ψ})

/-- The Pauli principle for electrons, of which the first `up` have spin up and the rest spin down. -/
def Pauli {N : ℕ} (up : ℕ) (ψ : (Fin N → Space) → ℝ) : Prop :=
  ∀ i j : Fin N, i ≠ j → (i.val < up ↔ j.val < up) → ∀ x, ψ (x ∘ Equiv.swap i j) = -ψ x

/-- The Coulomb energy of electrons at `x`, among nuclei given as (charge, position). -/
noncomputable def coulomb {N : ℕ} (nuclei : List (ℝ × Space)) (x : Fin N → Space) : ℝ :=
  ∑ i, ((∑ j ∈ Finset.Iio i, 1 / ‖x i - x j‖) - (nuclei.map fun n => n.1 / ‖x i - n.2‖).sum)

/-- The Coulomb repulsion of the nuclei, with each pair counted once. -/
noncomputable def nuclearRepulsion : List (ℝ × Space) → ℝ
  | [] => 0
  | n :: rest => (rest.map fun m => n.1 * m.1 / ‖n.2 - m.2‖).sum + nuclearRepulsion rest

/-- `N` electrons, `up` of them with spin up, among fixed nuclei. -/
noncomputable def molecule (N up : ℕ) (nuclei : List (ℝ × Space)) : Particles N where
  mass _ := 1
  potential x := coulomb nuclei x + nuclearRepulsion nuclei
  Allowed := Pauli up

/-- The same particles, with a further condition on their wave function. -/
def Particles.restrict {N : ℕ} (S : Particles N) (P : ((Fin N → Space) → ℝ) → Prop) : Particles N :=
  { S with Allowed := fun ψ => S.Allowed ψ ∧ P ψ }

/-- The same particles, with `V` added to their potential energy. -/
def Particles.perturb {N : ℕ} (S : Particles N) (V : (Fin N → Space) → ℝ) : Particles N :=
  { S with potential := fun x => S.potential x + V x }

/-- The energy levels, by the min-max principle. They are counted from 0, with multiplicity. -/
noncomputable def Particles.level {N : ℕ} (S : Particles N) (k : ℕ) : ℝ :=
  sInf {E | ∃ ψ : Fin (k + 1) → (Fin N → Space) → ℝ, ∀ c : Fin (k + 1) → ℝ, ∑ a, c a ^ 2 = 1 →
    S.IsState (∑ a, c a • ψ a) ∧ S.energy (∑ a, c a • ψ a) ≤ E}

noncomputable def mean {N : ℕ} (f ψ : (Fin N → Space) → ℝ) : ℝ :=
  ∫ x, f x * ψ x ^ 2

/-- The value of `A` in the ground state, or its least value if there are several: the lower limit of
`A ψ` as the energy of `ψ` tends to the lowest. -/
noncomputable def Particles.groundValue {N : ℕ} (S : Particles N) (A : ((Fin N → Space) → ℝ) → ℝ) : ℝ :=
  sSup {a | ∃ ε > 0, ∀ ψ, S.IsState ψ → S.energy ψ ≤ S.groundEnergy + ε → a ≤ A ψ}

/-- The lowest energy of particles of charge -1 in a magnetic field with vector potential `A`, without
their spins' energy. The wave function is complex. -/
noncomputable def Particles.magneticEnergy {N : ℕ} (S : Particles N) (A : Space → Space) : ℝ :=
  sInf {E | ∃ ψ : (Fin N → Space) → ℂ, ContDiff ℝ (⊤ : ℕ∞) ψ ∧ HasCompactSupport ψ ∧
    S.Allowed (fun x => (ψ x).re) ∧ S.Allowed (fun x => (ψ x).im) ∧ (∫ x, ‖ψ x‖ ^ 2) = 1 ∧
    E = ∫ x, ((∑ i, ∑ k, ‖fderiv ℝ ψ x (Pi.single i (EuclideanSpace.single k 1)) +
      Complex.I * (A (x i) k : ℝ) * ψ x‖ ^ 2 / (2 * S.mass i)) + S.potential x * ‖ψ x‖ ^ 2)}

/-- The lowest energy in a uniform field `B` along z, if `up` of the `N` electrons have spin along it. -/
noncomputable def energyInField (B : ℝ) (N up : ℕ) (nuclei : List (ℝ × Space)) : ℝ :=
  (molecule N up nuclei).magneticEnergy (fun r => !₂[-B * r 1 / 2, B * r 0 / 2, 0]) +
    B * ((up : ℝ) - (N : ℝ) / 2)

noncomputable def nuclei : List (ℝ × Space) :=
  [(4, !₂[0, 0, -1.26]), (4, !₂[0, 0, -0.98]), (4, !₂[0, 0, -0.7]),
   (4, !₂[0, 0, -0.42]), (4, !₂[0, 0, -0.14]), (4, !₂[0, 0, 0.14]),
   (4, !₂[0, 0, 0.42]), (4, !₂[0, 0, 0.7]), (4, !₂[0, 0, 0.98]),
   (4, !₂[0, 0, 1.26])]

noncomputable def quantity : ℝ :=
  energyInField 1500 40 0 nuclei

def Claim (bound : ℝ) : Prop :=
  bound ≤ quantity
```

## Numerical facts

These assertions were checked in ball arithmetic. The proof assumes them, as the proposition `Facts` about exact real numbers, with their definitions in the namespace `Numerics`. A body of `...` stands for an array in the certificate.

```python
# Left out here: 30 repetitive lines, which define qm_cell, qm_below_gaussian, qm_below_shell, qm_below_soft, qm_below_power, qm_below_poles, fac.

@table(42, 200, 42)
def hc(n: Nat, j: Nat, k: Nat) -> Real:
    return (-1) ** k * choose(n, k) * choose(j, k) * fac(k) / (sqrt(fac(n)) * sqrt(fac(j)))

# Matrix element between Landau orbitals of a monomial times a Gaussian.
def me(n1: Nat, j1: Nat, n2: Nat, j2: Nat, p: Nat, a: Real) -> Real:
    @table(n1 + n2 + 1)
    def g(k: Nat) -> Real:
        return fac(j2 + n1 + p - k) / (1 + a) ** (j2 + n1 + p - k + 1)
    return sum(hc(n1, j1, k) * sum(hc(n2, j2, l) * g(k + l) for l in range(n2 + 1)) for k in range(n1 + 1))

@table(60, 60, 60)
def Kr(a: Nat, b: Nat, l: Nat) -> Real:
    return choose(a, l) if b == 0 else Kr(a, b - 1, l) - (0 if l == 0 else Kr(a, b - 1, l - 1))

@table(60, 60, 60)
def Ku(a: Nat, b: Nat, l: Nat) -> Real:
    return Kr(a, b, l) * (1 / sqrt(2)) ** (a + b) * (sqrt(fac(a + b - l)) * sqrt(fac(l))) / (sqrt(fac(a)) * sqrt(fac(b)))

def ad(a: Nat, b: Nat) -> Nat:
    return (a - b) + (b - a)

@table(3)
def sg(p: Nat) -> Real:
    return (-1) ** p

# Coefficient of s^x in piece r of the quadratic B-spline.
@table(3, 3)
def bp(r: Nat, x: Nat) -> Real:
    return (-1 if x == 1 else 1 / 2) if r == 0 else (1 / 2 if x == 0 else 1 if x == 1 else -1) if r == 1 else (1 / 2 if x == 2 else 0)

# Bernstein control value k of s^x, in degree D, on part i of the M parts of [0, 1].
def ctl(D: Nat, M: Nat, i: Nat, k: Nat, x: Nat) -> Real:
    return sum(choose(k, j) * choose(D - k, x - j) * ((real(i) + 1) / M) ** j * (i / M) ** (x - j) for j in range(x + 1)) / choose(D, x)

@table(6, 6)
def lg(l: Nat, x: Nat) -> Real:
    return (-1) ** (l + x) * choose(l, x) * choose(l + x, x)

@table(5, 6, 6)
def gl(r: Nat, l: Nat, m: Nat) -> Real:
    return sum(lg(l, x) * lg(m, y) / (r + x + y + 1) for x in range(6) for y in range(6))

@table(168, 680)
def cosk(k: Nat, D: Nat) -> Real:
    return cos(pi * (k + 1 / 2) / 168 * (D / 2))

# The moment l of the derivative on a cell, from its end values and five moments.
@table(6, 7)
def dk(l: Nat, i: Nat) -> Real:
    return -(-1) ** l if i == 0 else 1 if i == 6 else 2 - 4 * real(i) if i <= l and (l + i) % 2 == 0 else 0

def epl(l: Nat) -> Real:
    return 1 / 6 if l == 1 else 1 if l == 2 else 4

@table(5, 5)
def erm(r: Nat, l: Nat) -> Real:
    return epl(l) / 2 * (2 * real(l) + 1) if 4 < r + l else 0

@table(5)
def erx(r: Nat) -> Real:
    return 1 / 2 + sum(1 / epl(l) / 2 if 4 < r + l else 0 for l in range(5))

# The coefficient of s^x, on cell c, of the spline at site y - 100.
@table(200, 86, 3)
def pcf(y: Nat, c: Nat, x: Nat) -> Real:
    return sum(bp(r, x) if y + 1 == c + r + 100 else 0 for r in range(3))

def fco(y: Nat, z: Nat, u: Nat, g: Nat) -> Real:
    return 0 if g % 6 == 0 else sum(pcf(y, g // 6, x) * ((1 if v == 0 else real(0)) if u == 0 else pcf(z, g // 6, v))
        * ((2 * real(g % 6 - 1) + 1) * gl(x + v, g % 6 - 1, 0)) for x in range(3) for v in range(3))

@table(2, 84, 511)
def Pl(p: Nat, a: Nat, g: Nat) -> Real:
    return fco(a + 100, 0, 0, g) + sg(p) * fco(199 - (a + 100), 199 - 0, 0, g)

@table(2, 420, 511)
def Cl(p: Nat, i: Nat, g: Nat) -> Real:
    return fco(i // 5 + 100, i // 5 + i % 5 + 98, 1, g) + sg(p) * fco(199 - (i // 5 + 100), 199 - (i // 5 + i % 5 + 98), 1, g)

def grh(y: Nat, z: Nat) -> Real:
    return sum(pcf(y, c, x) * pcf(z, c, v) / (x + v + 1) for c in range(85) for x in range(3) for v in range(3))

@table(2, 84, 84)
def Gp(p: Nat, a: Nat, b: Nat) -> Real:
    return grh(a + 100, b + 100) + grh(199 - (a + 100), 199 - (b + 100)) + sg(p) * (
        grh(a + 100, 199 - (b + 100)) + grh(199 - (a + 100), 199 - (199 - (b + 100))))

# Sector s has angular momentum s - 2, and nV(s) radial functions are treated explicitly.
def nV(s: Nat) -> Nat:
    return min(s + 1, 3) if s < 16 else 1

def nuw(D: Nat) -> Real:
    return 1 / 2 if D == 0 else 1

def LeD(D: Nat, s: Nat, n: Nat, v: Nat, j: Nat, e: Nat) -> Real: ...
def pnD(s: Nat, v: Nat) -> Real: ...

@table(28, 28, 3, 3, 10, 10)
def Le(D: Nat, s: Nat, n: Nat, v: Nat, j: Nat, e: Nat) -> Real:
    return LeD(D, s, n, v, j, e) if D < 16 else 0

def inF(n: Nat, j: Nat) -> Nat:
    return 1 if n <= j + 2 and j + 2 - n < 28 and min(n, j) < nV(j + 2 - n) else 0

def pen(n: Nat, j: Nat) -> Real:
    return 0.00002 + (abs(pnD(j + 2 - n, min(n, j))) if inF(n, j) == 1 else 11 * real(n))

# Gaussians below and above 1 / r.
@table(103)
def ga(g: Nat) -> Real:
    return 45 * real(2) ** (g + 2 * (g - 71)) / real(2) ** 46

@table(103)
def gc(g: Nat) -> Real:
    return sqrt(ga(g)) * 0.39106524

@table(103)
def gn(g: Nat) -> Real:
    return gc(g) * (1 if g < 40 else 1.000008 if g < 71 else 3.6)

def meshA(i: Nat) -> Real: ...
def meshB(i: Nat) -> Real: ...

def polyA(r: Real, R: Real, k: Nat) -> Real:
    return qm_below_poles(0, 1, 8, r, R, k) + sum(qm_below_gaussian(-gc(j), ga(j), 8, r, R, k) for j in range(59))

def polyB(r: Real, R: Real, k: Nat) -> Real:
    return qm_below_power(-1, 1, 8, r, R, k) + sum(qm_below_gaussian(gn(j), ga(j), 8, r, R, k) for j in range(103))

assert meshA(0) == 0 and meshA(1500) == 0 and 0 < meshB(0) and meshB(0) <= 0.000000000000000001 and meshB(1500) == 0
assert all(-0.0000001 <= polyA(meshA(i), meshA(i + 1), 0) + sum(min(0, polyA(meshA(i), meshA(i + 1), k + 1)) for k in range(8)) for i in range(1500))
assert all(-0.000006 <= polyB(meshB(i), meshB(i + 1), 0) + sum(min(0, polyB(meshB(i), meshB(i + 1), k + 1)) for k in range(8)) for i in range(1500))

# Splines along the field below those Gaussians.
dl2 = 49 / 90000

@table(32, 3, 3)
def ct2(i: Nat, k: Nat, x: Nat) -> Real:
    return ctl(2, 32, i, k, x)

@table(32, 3, 3)
def bk(i: Nat, k: Nat, r: Nat) -> Real:
    return sum(bp(r, x) * ct2(i, k, x) for x in range(3))

@table(170, 32, 3, 32, 3)
def zsq(e: Nat, i: Nat, k: Nat, j: Nat, l: Nat) -> Real:
    return dl2 * (real(e) ** 2 + 2 * real(e) * ct2(i, k, 1) + ct2(i, k, 2) - 2 * (e + ct2(i, k, 1)) * ct2(j, l, 1) + ct2(j, l, 2))

def rootK(g: Nat, k: Nat) -> Real: ...
def vsD(d: Nat, g: Nat) -> Real: ...
def meshU(i: Nat) -> Real: ...
def epsK(g: Nat) -> Real: ...

@table(7, 168)
def w0(g: Nat, d: Nat) -> Real:
    return sum(rootK(g, k) ** 2 / 168 * cosk(k, 2 * d) for k in range(168))

def w0p(g: Nat, d: Nat) -> Real:
    return max(0, w0(g, d)) if d < 168 else 0

@table(7, 170, 32, 3, 3)
def kw0(g: Nat, e: Nat, j: Nat, l: Nat, r: Nat) -> Real:
    return sum(bk(j, l, q) * w0p(g, ad(e + r, q)) for q in range(3))

def tanA(g: Nat, y: Real) -> Real:
    return gc(g) * exp(-ga(g) * y) * (1 + ga(g) * y)

def tanB(g: Nat, y: Real) -> Real:
    return gc(g) * exp(-ga(g) * y) * ga(g)

@table(7, 5500)
def tA0(g: Nat, z: Nat) -> Real:
    return tanA(40 + g, dl2 * (z / 32) ** 2) + abs(epsK(g))

@table(7, 5500)
def tB0(g: Nat, z: Nat) -> Real:
    return tanB(40 + g, dl2 * (z / 32) ** 2)

assert all(sum(bk(i, k, r) * kw0(g, e, j, l, r) for r in range(3)) <= tA0(g, ad(32 * e + i, j)) - tB0(g, ad(32 * e + i, j)) * zsq(e, i, k, j, l)
    for e in range(170) for g in range(7) for i in range(32) for j in range(32) for k in range(3) for l in range(3))

@table(16)
def gb(g: Nat) -> Real:
    return 90 * sqrt(2) ** g

@table(30, 16)
def vs(d: Nat, g: Nat) -> Real:
    return abs(vsD(d, g)) if d < 19 else 0

def vsum(d: Nat, u: Real) -> Real:
    return sum(vs(d, g) * exp(-gb(g) * u) for g in range(16))

@table(301, 30)
def vnode(u: Nat, d: Nat) -> Real:
    return vsum(d, meshU(u))

@table(301, 21, 32, 3, 3)
def kwS(u: Nat, e: Nat, j: Nat, l: Nat, r: Nat) -> Real:
    return sum(bk(j, l, q) * vnode(u, ad(e + r, q)) for q in range(3))

def midS(u: Nat, z: Nat) -> Real:
    return (meshU(u) + meshU(u + 1)) / 2 + dl2 * (z / 32) ** 2

@table(300, 700)
def tBS(u: Nat, z: Nat) -> Real:
    return sum(tanB(47 + g, midS(u, z)) for g in range(12))

@table(300, 2, 700)
def tAS(u: Nat, s: Nat, z: Nat) -> Real:
    return sum(tanA(47 + g, midS(u, z)) for g in range(12)) + 0.000012 - tBS(u, z) * meshU(u + s)

assert all(sum(bk(i, k, r) * kwS(u + s, e, j, l, r) for r in range(3)) <= tAS(u, s, ad(32 * e + i, j)) - tBS(u, ad(32 * e + i, j)) * zsq(e, i, k, j, l)
    for u in range(300) for s in range(2) for e in range(21) for i in range(32) for j in range(32) for k in range(3) for l in range(3))
assert meshU(0) == 0 and all(vnode(300, d) <= 0.000012 for d in range(19))

# Groups of modes: two kinds of density waves, then nR shells of filtered hopping terms.
def nR() -> Nat: ...
def mo(q: Nat) -> Nat: ...
def lenq(q: Nat) -> Nat: ...
def grp(m: Nat) -> Nat: ...
def nq(k: Nat) -> Nat: ...
def sdq(q: Nat) -> Nat: ...
def hq(q: Nat) -> Nat: ...
def ro(r: Nat) -> Nat: ...
def shl(b: Nat) -> Nat: ...
def posb(b: Nat) -> Nat: ...
def eta() -> Real: ...

nB = ro(nR())

assert mo(0) == 0 and ro(0) == 0 and lenq(0) == 4 and lenq(1) == 10 and hq(0) == 84 and hq(1) == 84 and 0 < eta()
assert all(mo(q + 1) == mo(q) + lenq(q) and 2 * hq(q) * sdq(q) == 168 and all(grp(mo(q) + j) == q for j in range(lenq(q))) for q in range(2 + nR()))
assert all(ro(r + 1) == ro(r) + hq(2 + r) and all(shl(ro(r) + a) == 2 + r and posb(ro(r) + a) == sdq(2 + r) * (2 * a + 1) for a in range(hq(2 + r))) for r in range(nR()))
assert all(nq(k) <= 2 + nR() and all((q < nq(k) and k < 2 * hq(q)) or (nq(k) <= q and 2 * hq(q) <= k) for q in range(2 + nR()))
    and all(m < 4 or 0 < grp(m) for m in range(mo(nq(k)))) for k in range(168))

# The mixing matrices, by interpolation and one Newton-Schulz step in fixed point. Only the assertion below is used.
def ZD(x: Nat, D: Nat, e: Nat) -> Nat: ...
def zNode(x: Nat, k: Nat) -> Nat: ...
def yO(k: Nat) -> Nat: ...
def yD(x: Nat, e: Nat) -> Nat: ...

def trg(i: Nat, j: Nat) -> Nat:
    return max(i, j) * (max(i, j) + 1) // 2 + min(i, j)

def zRaw(D: Nat, e: Nat) -> Nat:
    v = ZD(0, D, e) * 256 + ZD(1, D, e)
    return 32768 + v // 2 if v % 2 == 0 else 32767 - v // 2

@table(17, 168, mo(2 + nR()), mo(2 + nR()))
def zI(D: Nat, k: Nat, i: Nat, j: Nat) -> Nat:
    return zNode(2, k) * zRaw(D, zNode(0, k) + trg(i, j)) + (64 - zNode(2, k)) * zRaw(D, zNode(1, k) + trg(i, j)) if max(i, j) < mo(nq(k)) else 0

@table(17, 168, mo(2 + nR()))
def zS(D: Nat, k: Nat, i: Nat) -> Nat:
    return sum(zI(D, k, i, j) for j in range(mo(nq(k))))

@table(17, yO(168))
def z2(D: Nat, e: Nat) -> Nat:
    k = yD(0, e)
    i = yD(1, e)
    j = yD(2, e)
    return (sum(zI(D, k, i, l) * zI(D, k, j, l) for l in range(mo(nq(k)))) + mo(nq(k)) * 4398046511104 + 4398046511232 - 2097152 * (zS(D, k, i) + zS(D, k, j))) // 256

@table(17, 168, mo(2 + nR()))
def z2S(D: Nat, k: Nat, i: Nat) -> Nat:
    return sum(z2(D, yO(k) + trg(i, j)) for j in range(mo(nq(k)))) if i < mo(nq(k)) else 0

@table(17, yO(168))
def yI(D: Nat, e: Nat) -> Nat:
    k = yD(0, e)
    i = yD(1, e)
    j = yD(2, e)
    return (3 * 17179869184 * zI(D, k, i, j) + 17179869184 * zS(D, k, j) + 2097152 * z2S(D, k, i)
        - (sum(z2(D, yO(k) + trg(i, l)) * zI(D, k, j, l) for l in range(mo(nq(k)))) + mo(nq(k)) * 36028797018963968))

yScale = 0.999999998 / 144115188075855872

def Ym(D: Nat, k: Nat, i: Nat, j: Nat) -> Real:
    return (real(yI(D, yO(k) + trg(i, j))) - 108086391056891904) * yScale

assert all(psd(mo(nq(k)), lambda i, j: (1 / 2 if i == j else 0) + sg(g) * Ym(D, k, i, j)) for k in range(168) for D in range(17) for g in range(2))

def Pf(g: Nat, D: Nat, k: Nat, i: Nat, j: Nat) -> Real:
    return 0 if i < 4 and j < 4 else (1 / 2 if i == j else 0) + sg(g) * Ym(D, k, i, j) + (
        0 if i < 4 or j < 4 else eta() * sum(Ym(D, k, a, i) * Ym(D, k, a, j) for a in range(4)))

@table(2, 17, yO(168))
def PT(g: Nat, D: Nat, e: Nat) -> Real:
    return Pf(g, D, yD(0, e), yD(1, e), yD(2, e))

assert all(yD(0, yO(k) + trg(i, j)) == k and yD(1, yO(k) + trg(i, j)) == max(i, j) and yD(2, yO(k) + trg(i, j)) == min(i, j)
    for k in range(168) for i in range(mo(nq(k))) for j in range(mo(nq(k))))

# The coefficients of the modes.
def BtD(D: Nat, k: Nat, j: Nat, x: Nat) -> Real: ...
def kaD(m: Nat, w: Nat) -> Real: ...
def uuD(m: Nat, w: Nat, s: Nat) -> Real: ...
def chiD(a: Nat) -> Real: ...

@table(2, 90)
def chi(e: Nat, a: Nat) -> Real:
    return 1 if e == 0 else min(1, abs(chiD(a)))

def Bt(D: Nat, k: Nat, j: Nat, x: Nat) -> Real:
    return BtD(D, k, j, x) if D < 16 and k < 60 else 0

assert all(psd(28, lambda x, y: (real(1) if x == y else 0) - sum(Bt(D, k, j, x) * Bt(D, k, j, y) for j in range(4))) for k in range(168) for D in range(28))

def alK(x: Nat) -> Real:
    return ga(40 + x // 4) / 750

@table(28, 28)
def fnm(D: Nat, x: Nat) -> Real:
    return sqrt(alK(x) ** (x % 4 + D) / fac(x % 4 + D) * (alK(x) ** (x % 4) / fac(x % 4)))

def meF(t: Nat, n: Nat, s: Nat, v: Nat, p: Nat, a: Real) -> Real:
    return me(n + (2 - t), n + (t - 2), v + (2 - s), v + (s - 2), p, a)

@table(28, 3, 28, 3, 28)
def f0T(t: Nat, n: Nat, s: Nat, v: Nat, x: Nat) -> Real:
    return meF(t, n, s, v, x % 4 + (t - s), alK(x))

@table(60, 28, 3, 28, 3, 4)
def L0T(k: Nat, t: Nat, n: Nat, s: Nat, v: Nat, j: Nat) -> Real:
    return sum(Bt(ad(t, s), k, j, x) * rootK(x // 4, k) * fnm(ad(t, s), x) * f0T(t, n, s, v, x) for x in range(28))

@table(168, 16, 28, 3, 3, 10)
def L1T(k: Nat, D: Nat, s: Nat, n: Nat, v: Nat, j: Nat) -> Real:
    return sum(0 if Le(D, s, n, v, j, e) == 0 else Le(D, s, n, v, j, e) * cosk(k, 2 * e) for e in range(10))

@table(2, 28, 28, 2, mo(2 + nR()))
def cOT(g: Nat, t: Nat, s: Nat, w: Nat, m: Nat) -> Real:
    return kaD(m, ad(g, w)) * uuD(m, 1 - w, t) * uuD(m, w, s)

def cmo(k: Nat, g: Nat, q: Nat, m: Nat, t: Nat, n: Nat, s: Nat, x: Nat) -> Real:
    return (L0T(k, t, n, s, x, m) if k < 60 else 0) if q == 0 else (
        (L1T(k, ad(t, s), s, n, x, m - 4) if g == 0 else L1T(k, ad(t, s), t, x, n, m - 4)) if ad(t, s) < 16 else 0) if q == 1 else cOT(g, t, s, x, m)

def om(g: Nat, t: Nat, s: Nat) -> Real:
    return nuw(ad(t, s)) if (g == 0 and s <= t) or (g != 0 and t <= s) else 0

def wh1(k: Nat, g: Nat, t: Nat, n: Nat, s: Nat, q: Nat, x: Nat, p: Nat, y: Nat) -> Real:
    D = min(ad(t, s), 16)
    o = yO(k)
    b = mo(p)
    @table(lenq(p))
    def right(j: Nat) -> Real:
        return cmo(k, g, p, b + j, t, n, s, y)
    def term(m: Nat) -> Real:
        c = cmo(k, g, q, m, t, n, s, x)
        return 0 if c == 0 else c * sum(PT(g, D, o + trg(m, b + j)) * right(j) for j in range(lenq(p)))
    return sum(term(mo(q) + i) for i in range(lenq(q)))

def wh(k: Nat, t: Nat, n: Nat, s: Nat, q: Nat, x: Nat, p: Nat, y: Nat) -> Real:
    return sum(0 if om(g, t, s) == 0 else om(g, t, s) * wh1(k, g, t, n, s, q, x, p, y) for g in range(2)) / 168

@table(28, 28, 2 + nR(), 2)
def actT(t: Nat, s: Nat, q: Nat, w: Nat) -> Nat:
    return sum(0 if cOT(g, t, s, w, mo(q) + j) == 0 else 1 for g in range(2) for j in range(lenq(q)))

def whO(k: Nat, t: Nat, n: Nat, s: Nat, q: Nat, x: Nat, p: Nat, y: Nat) -> Real:
    return 0 if actT(t, s, p, y) == 0 or (2 <= q and actT(t, s, q, x) == 0) else wh(k, t, n, s, q, x, p, y)

# The filters.
def FD(x: Nat, e: Nat) -> Nat: ...
def FO(s: Nat, w: Nat, b: Nat) -> Nat: ...
def Flo(s: Nat, w: Nat, b: Nat) -> Nat: ...
def Flen(s: Nat, w: Nat, b: Nat) -> Nat: ...
def Fsc(s: Nat, w: Nat, q: Nat) -> Real: ...
def Bas(s: Nat, p: Nat, r: Nat, q: Nat) -> Real: ...

def Fint(e: Nat) -> Real:
    v = FD(0, e) * 256 + FD(1, e)
    return real(v // 2) if v % 2 == 0 else -real(v // 2 + 1)

@table(28, 2, 2, nB, 284)
def Ft(s: Nat, p: Nat, w: Nat, b: Nat, r: Nat) -> Real:
    return Fsc(s, w, shl(b)) * Fint(FO(s, w, b) + p * Flen(s, w, b) + (r - Flo(s, w, b))) if Flo(s, w, b) <= r and r < Flo(s, w, b) + Flen(s, w, b) else 0

assert all(Flo(s, w, b) + Flen(s, w, b) <= 32 + nV(s) * 84 for s in range(28) for w in range(2) for b in range(nB))

@table(28, 2, 2, nB, 252)
def Fr(s: Nat, p: Nat, w: Nat, b: Nat, q: Nat) -> Real:
    return Ft(s, p, w, b, 32 + q) + (sum(0 if Ft(s, p, w, b, r) == 0 else Ft(s, p, w, b, r) * Bas(s, p, r, q) for r in range(32)) if q < 84 else 0)

def gLo(a: Nat) -> Nat:
    return min(a - 2, 79)

assert all((gLo(b) <= a and a < gLo(b) + 5) or Gp(p, a, b) == 0 for p in range(2) for b in range(84) for a in range(84))

def FGf(s: Nat, p: Nat, w: Nat, b: Nat, q: Nat) -> Real:
    return sum(Fr(s, p, w, b, q // 84 * 84 + (gLo(q % 84) + a)) * Gp(p, gLo(q % 84) + a, q % 84) for a in range(5))

@table(28, 2, 2, nB, 84)
def FG(s: Nat, p: Nat, w: Nat, b: Nat, q: Nat) -> Real:
    return FGf(s, p, w, b, q)

@table(28, 2, 2, nB, 284)
def FB(s: Nat, p: Nat, w: Nat, b: Nat, r: Nat) -> Real:
    return sum(Bas(s, p, r, q) * FG(s, p, w, b, q) for q in range(84)) if r < 32 else FGf(s, p, w, b, r - 32)

@table(2, nB, 2, nB, 28, 2)
def SOv(w: Nat, b: Nat, y: Nat, c: Nat, s: Nat, p: Nat) -> Real:
    lo = Flo(s, y, c)
    return 0 if Flen(s, w, b) == 0 else sum(Ft(s, p, y, c, lo + r) * FB(s, p, w, b, lo + r) for r in range(Flen(s, y, c))) / 2

def Fx(s: Nat, p: Nat, w: Nat, b: Nat, n: Nat, i: Nat) -> Real:
    return sg(p) * Fr(s, p, w, b, n * 84 + (1 - i)) if i < 2 else Fr(s, p, w, b, n * 84 + (i - 2)) if i < 86 else 0

@table(2, nB, 2, 88, 28, 3)
def Ug(w: Nat, b: Nat, r: Nat, i: Nat, s: Nat, n: Nat) -> Real:
    return (Fx(s, 0, w, b, n, i) + sg(r) * Fx(s, 1, w, b, n, i)) / 2

# The kernels, stored without padding.
def ohN() -> Nat: ...
def ohO(q: Nat, p: Nat) -> Nat: ...
def ohD(x: Nat, e: Nat) -> Nat: ...
def ooN() -> Nat: ...
def ooE(r: Nat, b: Nat, c: Nat) -> Nat: ...
def ooD(x: Nat, e: Nat) -> Nat: ...
def lhN() -> Nat: ...
def lhO(p: Nat) -> Nat: ...
def lhD(x: Nat, e: Nat) -> Nat: ...
def loN() -> Nat: ...
def loE(r: Nat, a: Nat, c: Nat) -> Nat: ...
def loD(x: Nat, e: Nat) -> Nat: ...
def useD(t: Nat, n: Nat, y: Nat, p: Nat) -> Nat: ...

def dst(r: Nat, a: Nat, b: Nat) -> Nat:
    return ad(a, b) if r == 0 else a + b

@table(28, 28, 2, 2, ohN())
def WOh(t: Nat, s: Nat, x: Nat, y: Nat, e: Nat) -> Real:
    return whO(ohD(2, e), t, 0, s, ohD(0, e), x, ohD(1, e), y)

@table(28, 2, 2, ooN(), 28)
def WO(s: Nat, x: Nat, y: Nat, e: Nat, t: Nat) -> Real:
    q = ooD(0, e)
    p = ooD(1, e)
    D = ooD(2, e)
    o = ohO(q, p)
    return 0 if actT(t, s, p, y) == 0 or (2 <= q and actT(t, s, q, x) == 0) else sum(WOh(t, s, x, y, o + k) * cosk(k, D) for k in range(2 * min(hq(q), hq(p))))

assert all(ohD(0, ohO(2 + q, 2 + p) + k) == 2 + q and ohD(1, ohO(2 + q, 2 + p) + k) == 2 + p and ohD(2, ohO(2 + q, 2 + p) + k) == k
    for q in range(nR()) for p in range(nR()) for k in range(2 * min(hq(2 + q), hq(2 + p))))
assert all(ooD(0, ooE(r, b, c)) == shl(b) and ooD(1, ooE(r, b, c)) == shl(c) and ooD(2, ooE(r, b, c)) == dst(r, posb(b), posb(c))
    for b in range(nB) for c in range(nB) for r in range(2))

@table(28, 3, 28, 3, 2, 2, lhN())
def WLh(t: Nat, n: Nat, s: Nat, x: Nat, q: Nat, y: Nat, e: Nat) -> Real:
    return whO(lhD(1, e), t, n, s, q, x, lhD(0, e), y) if x < nV(s) and useD(t, n, y, lhD(0, e)) != 0 else 0

def WL(s: Nat, x: Nat, y: Nat, e: Nat, t: Nat, n: Nat, q: Nat) -> Real:
    p = loD(0, e)
    D = loD(1, e)
    o = lhO(p)
    return sum(0 if WLh(t, n, s, x, q, y, o + k) == 0 else WLh(t, n, s, x, q, y, o + k) * cosk(k, D)
        for k in range(2 * min(84, hq(p)))) if x < nV(s) and useD(t, n, y, p) != 0 else 0

assert all(lhD(0, lhO(2 + p) + k) == 2 + p and lhD(1, lhO(2 + p) + k) == k for p in range(nR()) for k in range(2 * min(84, hq(2 + p))))
assert all(loD(0, loE(r, a, c)) == shl(c) and loD(1, loE(r, a, c)) == dst(r, 2 * a + 1, posb(c)) for a in range(84) for c in range(nB) for r in range(2))
assert all(useD(t, n, y, shl(c)) != 0 or all(Ug(1 - y, c, r, i, t, n) == 0 for r in range(2) for i in range(88))
    for t in range(28) for n in range(nV(t)) for y in range(2) for c in range(nB))

@table(28, 3, 3, 2, 2, 168)
def WLLh(s: Nat, x: Nat, y: Nat, q: Nat, p: Nat, k: Nat) -> Real:
    return sum(wh(k, t, n, s, q, x, p, y) for t in range(28) for n in range(nV(t))) if x < nV(s) and y < nV(s) else 0

@table(28, 3, 3, 2, 2, 3)
def WLL(s: Nat, x: Nat, y: Nat, q: Nat, p: Nat, d: Nat) -> Real:
    return sum(WLLh(s, x, y, q, p, k) * cosk(k, 2 * d) for k in range(168))

def XOf(s: Nat, r: Nat, x: Nat, b: Nat, y: Nat, c: Nat) -> Real:
    e = ooE(r, b, c)
    return sum(0 if WO(s, x, y, e, t) == 0 else WO(s, x, y, e, t) * (SOv(1 - x, b, 1 - y, c, t, 0) + SOv(1 - x, b, 1 - y, c, t, 1) if r == 0
        else SOv(1 - x, b, 1 - y, c, t, 0) - SOv(1 - x, b, 1 - y, c, t, 1)) for t in range(28))

def XLf(s: Nat, r: Nat, x: Nat, a: Nat, i: Nat, y: Nat, c: Nat) -> Real:
    e = loE(r, a, c)
    p = shl(c)
    return sum(0 if useD(t, n, y, p) == 0 else Ug(1 - y, c, r, a + i, t, n) * (WL(s, x, y, e, t, n, 0) + chi(1, a) * WL(s, x, y, e, t, n, 1))
        for t in range(28) for n in range(nV(t)))

def cLo(s: Nat, y: Nat, r: Nat) -> Nat: ...
def cLen(s: Nat, y: Nat, r: Nat) -> Nat: ...
def pvD(s: Nat, p: Nat, i: Nat, q: Nat) -> Real: ...
def Wd(s: Nat, c: Nat, x: Nat, y: Nat, r: Nat) -> Real: ...

assert all(cLo(s, y, r) + cLen(s, y, r) <= nB and all((cLo(s, y, r) <= c and c < cLo(s, y, r) + cLen(s, y, r))
    or r < Flo(s, y, c) or Flo(s, y, c) + Flen(s, y, c) <= r for c in range(nB)) for s in range(28) for y in range(2) for r in range(284))

def XO(s: Nat, x: Nat, b: Nat, y: Nat, c: Nat, r: Nat) -> Real:
    return 0 if Flen(s, x, b) == 0 or Flen(s, y, c) == 0 else XOf(s, r, x, b, y, c)

@table(28, 2, nB, 2, nB)
def XOa(s: Nat, x: Nat, b: Nat, y: Nat, c: Nat) -> Real:
    return XO(s, x, b, y, c, 1)

@table(28, 2, nB, 2, nB)
def XOb(s: Nat, x: Nat, b: Nat, y: Nat, c: Nat) -> Real:
    return XO(s, x, b, y, c, 0) + XOa(s, x, b, y, c)

@table(28, 2, nB, 2, nB)
def XOc(s: Nat, x: Nat, b: Nat, y: Nat, c: Nat) -> Real:
    return XOb(s, x, b, y, c) - XOa(s, x, b, y, c) - XOa(s, x, b, y, c)

def flo(s: Nat, x: Nat) -> Nat:
    return s if x == 0 else 12 + 16 * x + s

def fls(f: Nat) -> Nat:
    return f if f < 28 else (f - 28) % 16

def flx(f: Nat) -> Nat:
    return 0 if f < 28 else (f - 12) // 16

@table(60, 2, loN(), 60)
def WLb(f: Nat, y: Nat, e: Nat, g: Nat) -> Real:
    return WL(fls(f), flx(f), y, e, fls(g), flx(g), 1)

@table(60, 2, loN(), 60)
def WLS(f: Nat, y: Nat, e: Nat, g: Nat) -> Real:
    return WL(fls(f), flx(f), y, e, fls(g), flx(g), 0) + WLb(f, y, e, g)

def XLg(f: Nat, r: Nat, a: Nat, i: Nat, y: Nat, c: Nat) -> Real:
    e = loE(r, a, c)
    p = shl(c)
    d = chi(1, a) - 1
    return sum(0 if useD(t, n, y, p) == 0 else Ug(1 - y, c, r, a + i, t, n) * WLS(f, y, e, flo(t, n)) for t in range(28) for n in range(nV(t))) if d == 0 else (
        sum(0 if useD(t, n, y, p) == 0 else Ug(1 - y, c, r, a + i, t, n) * (WLS(f, y, e, flo(t, n)) + d * WLb(f, y, e, flo(t, n))) for t in range(28) for n in range(nV(t))))

def XL(f: Nat, i: Nat, y: Nat, c: Nat, r: Nat) -> Real:
    return 0 if Flen(fls(f), y, c) == 0 else XLg(f, r, i // 5, i % 5, y, c)

@table(60, 420, 2, nB)
def XLa(f: Nat, i: Nat, y: Nat, c: Nat) -> Real:
    return XL(f, i, y, c, 1)

@table(60, 420, 2, nB)
def XLb(f: Nat, i: Nat, y: Nat, c: Nat) -> Real:
    return XL(f, i, y, c, 0) + XLa(f, i, y, c)

@table(60, 420, 2, nB)
def XLc(f: Nat, i: Nat, y: Nat, c: Nat) -> Real:
    return XLb(f, i, y, c) - XLa(f, i, y, c) - XLa(f, i, y, c)

@table(28, 2, 2, nB, 284)
def XOF(s: Nat, p: Nat, x: Nat, b: Nat, r: Nat) -> Real:
    def term(y: Nat, c: Nat) -> Real:
        return (XOb(s, x, b, y, c) if p == 0 else XOc(s, x, b, y, c)) * Ft(s, p, y, c, r)
    return 0 if Flen(s, x, b) == 0 else sum(term(y, cLo(s, y, r) + c) for y in range(2) for c in range(cLen(s, y, r)))

@table(60, 2, 420, 284)
def XLF(f: Nat, p: Nat, i: Nat, r: Nat) -> Real:
    s = fls(f)
    def term(y: Nat, c: Nat) -> Real:
        return (XLb(f, i, y, c) if p == 0 else XLc(f, i, y, c)) * Ft(s, p, y, c, r)
    return sum(term(y, cLo(s, y, r) + c) for y in range(2) for c in range(cLen(s, y, r)))

@table(28, 2, 252, 284)
def HOF(s: Nat, p: Nat, q: Nat, r: Nat) -> Real:
    return sum(0 if Fr(s, p, x, b, q) == 0 else Fr(s, p, x, b, q) * XOF(s, p, x, b, r) for x in range(2) for b in range(nB)) if q < nV(s) * 84 else 0

@table(28, 2, 252, 252)
def HO(s: Nat, p: Nat, q: Nat, u: Nat) -> Real:
    return (HOF(s, p, q, 32 + u) + (sum(HOF(s, p, q, r) * Bas(s, p, r, u) for r in range(32)) if u < 84 else 0)
        - sum(pvD(s, p, i, q) * pvD(s, p, i, u) for i in range(12)))

@table(60, 2, 420, 252)
def HL(f: Nat, p: Nat, i: Nat, u: Nat) -> Real:
    return XLF(f, p, i, 32 + u) + (sum(XLF(f, p, i, r) * Bas(fls(f), p, r, u) for r in range(32)) if u < 84 else 0)

def fLo(g: Nat) -> Nat:
    return min(g // 6 - 1, 81)

assert all(all((fLo(g) <= a and a < fLo(g) + 3) or Pl(p, a, g) == 0 for a in range(84))
    and all((5 * fLo(g) <= i and i < 5 * fLo(g) + 15) or Cl(p, i, g) == 0 for i in range(420)) for g in range(511) for p in range(2))

@table(60, 2, 511, 252)
def HF(f: Nat, p: Nat, g: Nat, u: Nat) -> Real:
    return (sum(Pl(p, fLo(g) + a, g) * HO(fls(f), p, flx(f) * 84 + (fLo(g) + a), u) for a in range(3))
        + 2 * sum(Cl(p, 5 * fLo(g) + i, g) * HL(f, p, 5 * fLo(g) + i, u) for i in range(15)))

@table(29, 85, 3, 5)
def wsum(s: Nat, c: Nat, x: Nat, r: Nat) -> Real:
    return sum(abs(Wd(s, c, x, y, r)) + abs(Wd(s, c, y, x, r)) for y in range(nV(s)))

assert all(sum(wsum(s, c, x, r) * erx(r) for r in range(5)) <= 4132 for s in range(29) for c in range(85) for x in range(nV(s)))

def levB(s: Nat, x: Nat) -> Real:
    return 1500 * real(x + (2 - s))

@table(7, 7)
def KE(i: Nat, j: Nat) -> Real:
    return sum((1 if l < 4 else 1 / 2) * (2 * real(l) + 1) * (45000 / 49) * (dk(l, i) * dk(l, j)) for l in range(6))

def Mm(s: Nat, c: Nat, x: Nat, y: Nat, l: Nat, m: Nat) -> Real:
    return (sum(Wd(s, c, x, y, r) * ((2 * real(l) + 1) * (2 * real(m) + 1) * gl(r, l, m)) for r in range(5))
        + (levB(s, x) * (2 * real(l) + 1) - sum(wsum(s, c, x, r) * erm(r, l) for r in range(5)) if x == y and l == m else 0))

def Cm(s: Nat, c: Nat, x: Nat, y: Nat, i: Nat, j: Nat) -> Real:
    return (KE(i, j) if x == y else 0) + (0 if i % 6 == 0 else 0 if j % 6 == 0 else Mm(s, c, x, y, i - 1, j - 1))

def Lo(s: Nat, x: Nat, g: Nat, y: Nat, h: Nat) -> Real:
    return sum((Cm(s, c, x, y, g - c * 6, h - c * 6) if c * 6 <= h and h < c * 6 + 7 else 0) if c * 6 <= g and g < c * 6 + 7 else 0
        for c in range(85)) if ad(g, h) < 7 else 0

def Hent(s: Nat, p: Nat, x: Nat, g: Nat, y: Nat, h: Nat) -> Real:
    return (Lo(s, x, g, y, h) - sum(Pl(p, fLo(h) + a, h) * HF(flo(s, x), p, g, y * 84 + (fLo(h) + a)) for a in range(3))
        + (real(1000000000000000) if p == 1 and g == 0 and h == 0 and x == y else 0))

assert all(psd(nV(e // 2) * 511, lambda i, j: Hent(e // 2, e % 2, i // 511, i % 511, j // 511, j % 511)) for e in range(56))

# The kinetic energy along the field smooths the potential in all other orbitals.
assert psd(511, lambda g, h: Lo(28, 0, g, 0, h))

def muD() -> Real: ...
def shD(x: Nat, k: Nat) -> Real: ...
def hD(k: Nat, j: Nat) -> Real: ...
def wE(e: Nat, g: Nat) -> Real: ...
def hyC(e: Nat) -> Real: ...
def meshR(e: Nat, i: Nat) -> Real: ...
def nX(s: Nat) -> Nat: ...
def lvl(s: Nat, c: Nat) -> Nat: ...
def nSub(l: Nat) -> Nat: ...
def thD(s: Nat, v: Nat) -> Real: ...
def hyB(s: Nat) -> Real: ...
def hyK(l: Nat) -> Real: ...
def epD(l: Nat, g: Nat) -> Real: ...

@table(3, 91)
def epN(l: Nat, g: Nat) -> Real:
    return abs(epD(l, g))

@table(91)
def aR(g: Nat) -> Real:
    return ga(40 + g) / 750 if g < 63 else alK(g - 63)

def pR(g: Nat) -> Nat:
    return (g - 63) % 4

@table(28, 90)
def uK(x: Nat, a: Nat) -> Real:
    return sum(rootK(x // 4, k) ** 2 / 168 * shD(x, k) * fnm(0, x) * cosk(k, 2 * a + 1) for k in range(168))

@table(28, 3, 3, 90)
def uH(s: Nat, x: Nat, y: Nat, a: Nat) -> Real:
    return sum(hD(k, j) / 168 * L1T(k, 0, s, x, y, j) * (chi(1, a) * cosk(k, 2 * a + 1)) for k in range(168) for j in range(10))

def leak(t: Nat, n: Nat, s: Nat, x: Nat) -> Real:
    return meF(t, n, t, n, x % 4 + (t - s) + (x % 4 + (s - t)), alK(x) + alK(x)) - sum(f0T(t, n, s, v, x) ** 2 for v in range(nV(s)))

@table(28)
def csT(s: Nat) -> Real:
    return sum(om(g, t, s) * sum(fnm(ad(t, s), x) ** 2 * leak(t, n, s, x) * w0(x // 4, 0) for x in range(28))
        for t in range(28) for n in range(nV(t)) for g in range(2)) / eta()

def DR(n: Nat, j: Nat) -> Real:
    return 1499.999 * n - 39 * pen(n, j) - (csT(j + 2 - n) if n <= j + 2 and j + 2 - n < 28 and nV(j + 2 - n) <= min(n, j) else 0)

assert all(csT(s) <= 900 and all(abs(pnD(s, v)) <= 0.005 + (v + (2 - s)) for v in range(nV(s))) for s in range(28))

@table(3, 3, 5)
def bb(r: Nat, q: Nat, y: Nat) -> Real:
    return sum(bp(r, x) * bp(q, v) if x + v == y else 0 for x in range(3) for v in range(3))

@table(28, 85, 5)
def uKc(x: Nat, c: Nat, y: Nat) -> Real:
    return sum((bp(r, y) if y < 3 else 0) * (uK(x, c + r - 1) if c + r < 85 else 0) for r in range(3))

@table(85, 5)
def sEc(c: Nat, y: Nat) -> Real:
    return sum(bb(r, q, y) * (sum(w0(g, ad(r, q)) for g in range(7)) if c + r < 85 and c + q < 85 else 0) for r in range(3) for q in range(3))

@table(28, 85, 3, 3, 5)
def Wc(s: Nat, c: Nat, v: Nat, u: Nat, y: Nat) -> Real:
    return (Wd(s, c, v, u, y) + (levB(s, v) if v == u and y == 0 else 0) - (Wd(28, c, 0, 0, y) if v == u else 0)
        + sum(bb(r, q, y) * (sum(chi(e, c + r - 1) * chi(f, c + q - 1) * WLL(s, v, u, e, f, ad(r, q)) for e in range(2) for f in range(2))
            if c + r < 85 and c + q < 85 else 0) for r in range(3) for q in range(3))
        - sum((bp(r, y) if y < 3 else 0) * (uH(s, v, u, c + r - 1) if c + r < 85 else 0) for r in range(3)))

@table(3, nSub(0), 5, 5)
def ct4(l: Nat, i: Nat, k: Nat, y: Nat) -> Real:
    return ctl(4, nSub(l), i, k, y)

def vN(g: Nat, c: Nat, a: Real, b: Real) -> Real:
    return -4 * gn(40 + g) * sum(exp(-(ga(40 + g) * dl2) * ((c - (12 * real(n) - 54)) ** 2 + 2 * (c - (12 * real(n) - 54)) * a + b)) for n in range(10))

@table(3, 85, nSub(0), 5, 91)
def vC(l: Nat, c: Nat, i: Nat, k: Nat, g: Nat) -> Real:
    return (vN(g, c, ct4(l, i, k, 1), ct4(l, i, k, 2)) if g < 63 else sum(uKc(g - 63, c, y) * ct4(l, i, k, y) for y in range(5))) if i < nSub(l) else 0

@table(3, 85, nSub(0), 5, 91)
def vX(l: Nat, c: Nat, i: Nat, k: Nat, g: Nat) -> Real:
    return vC(l, c, i, k, g) - epN(l, g) * abs(vC(l, c, i, k, g))

def vA(l: Nat, c: Nat, i: Nat, k: Nat, g: Nat) -> Real:
    return abs(vC(l, c, i, k, g) if epN(l, g) == 0 else 0)

@table(3, 85, nSub(0), 5)
def v0C(l: Nat, c: Nat, i: Nat, k: Nat) -> Real:
    return -sum(sEc(c, y) * ct4(l, i, k, y) for y in range(5)) / 2 - muD() - sum(Wd(28, c, 0, 0, y) * ct4(l, i, k, y) for y in range(5))

assert all(0 < nSub(l) and all(-10 <= v0C(l, c, i, k) and all(0 <= vC(l, c, i, k, g) - (0 if epN(l, g) == 0 else abs(vC(l, c, i, k, g)) / epN(l, g)) + hyK(l) * abs(wE(l + 1, g)) for g in range(91))
    for c in range(85) for i in range(nSub(l)) for k in range(5)) for l in range(3))

@table(2, 1501, 91)
def mLo(e: Nat, i: Nat, g: Nat) -> Real:
    return meshR(e, i) ** pR(g) * exp(-aR(g) * meshR(e, i + 1)) if i < 1500 else 0

@table(2, 1501, 91)
def mHi(e: Nat, i: Nat, g: Nat) -> Real:
    return meshR(e, min(i + 1, 1500)) ** pR(g) * exp(-aR(g) * meshR(e, i))

assert all(meshR(e, 0) == 0 and 0 < meshR(e, 1500) and all(0 <= meshR(e, i) for i in range(1500)) and all(pR(g) <= aR(g) * meshR(e, 1500) for g in range(91)) for e in range(2))
assert all(sum(abs(wE(e, g)) * mHi(1, i, g) for g in range(91)) <= (170 / sqrt(meshR(1, i + 1) + 1 / real(10) ** 40) if i < 1500 else 0) + hyC(e)
    for e in range(4) for i in range(1501))

# Only the first 12 and the last 28 Gaussians are needed below, as the others have positive coefficients.
def wide(x: Nat) -> Nat:
    return x if x < 12 else x + 51

@table(85, nSub(2), 5, 91, 2)
def vF(c: Nat, i: Nat, k: Nat, g: Nat, e: Nat) -> Real:
    return max(0, vC(2, c, i, k, g) + abs(wE(0, g))) if e == 0 else min(0, vC(2, c, i, k, g) + abs(wE(0, g)))

assert all(all(0 <= vC(2, c, i, k, 12 + g) + abs(wE(0, 12 + g)) for g in range(51))
    and all(0.2 <= sum(vF(c, i, k, wide(x), 0) * mLo(0, j, wide(x)) + vF(c, i, k, wide(x), 1) * mHi(0, j, wide(x)) for x in range(40)) + v0C(2, c, i, k) for j in range(1501))
    for c in range(85) for i in range(nSub(2)) for k in range(5))
assert (all(pR(g) == 0 or wE(0, g) == 0 for g in range(91)) and 21 * sum(abs(wE(0, g)) / (1 + aR(g)) ** 150 for g in range(91)) <= 0.19
    and hyC(0) <= 170 and 0.2 <= sum(vN(g, 85, 0, 0) for g in range(63)) - muD())

@table(152, 34, 34, 91)
def MR(s: Nat, v: Nat, u: Nat, g: Nat) -> Real:
    return meF(s, v, s, u, pR(g), aR(g)) if v < nX(s) and u < nX(s) else 0

@table(152, 34, 91)
def rhoR(s: Nat, v: Nat, g: Nat) -> Real:
    return sqrt(meF(s, v, s, v, pR(g) + pR(g), aR(g) + aR(g)) - sum(MR(s, v, u, g) ** 2 for u in range(nX(s)))) if v < nX(s) else 0

def kR(s: Nat) -> Nat:
    return nV(s) if s < 28 else 0

def Rent(s: Nat, l: Nat, c: Nat, i: Nat, k: Nat, v: Nat, u: Nat) -> Real:
    return ((0 if v < u else (1 if v == u else real(2)) * sum(vX(l, c, i, k, g) * MR(s, v, u, g) for g in range(91)))
        + (v0C(l, c, i, k) + DR(v + (2 - s), v + (s - 2)) - sum(vA(l, c, i, k, g) * rhoR(s, v, g) for g in range(91)) ** 2 / thD(s, v) if v == u else 0)
        - (sum(Wc(s, c, v, u, y) * ct4(l, i, k, y) for y in range(5)) if v < kR(s) and u < kR(s) else 0))

assert all(3 <= nX(s) and nX(s) <= 64 and lvl(s, c) < 3 and 0 < hyK(lvl(s, c)) and hyK(lvl(s, c)) <= hyB(s) and all(0 < thD(s, v) for v in range(nX(s)))
    and hyK(lvl(s, c)) * (340 / hyB(s) * (2 * real(nX(s)) + 1) + 170 * hyB(s) + hyC(lvl(s, c) + 1)) + sum(thD(s, v) for v in range(nX(s))) + 911 <= 1070 * real(nX(s)) for s in range(152) for c in range(85))
assert all(psd(nX(s), lambda v, u: Rent(s, lvl(s, c), c, i, k, v, u)) for c in range(85) for s in range(152) for i in range(nSub(lvl(s, c))) for k in range(5))

assert all(kaD(mo(2 + r) + (lenq(2 + r) - 1 - j), w) == kaD(mo(2 + r) + j, 1 - w)
    and all(uuD(mo(2 + r) + (lenq(2 + r) - 1 - j), w, s) == uuD(mo(2 + r) + j, w, s) for s in range(28))
    for r in range(nR()) for j in range(lenq(2 + r)) for w in range(2))

@table(19, 10, 10)
def tri(d: Nat, e: Nat, f: Nat) -> Real:
    return sum(cosk(k, 2 * d) * cosk(k, 2 * e) * cosk(k, 2 * f) / 168 for k in range(168))

@table(19, 16, 28, 3, 3, 10, 10)
def LTr(d: Nat, D: Nat, s: Nat, n: Nat, v: Nat, j: Nat, e: Nat) -> Real:
    return sum(0 if Le(D, s, n, v, j, f) == 0 else Le(D, s, n, v, j, f) * tri(d, e, f) for f in range(10))

def Kd(d: Nat, D: Nat, s: Nat, n: Nat, v: Nat, t: Nat, m: Nat, u: Nat) -> Real:
    return 2 * nuw(D) * sum(0 if Le(D, s, n, v, j, e) == 0 else Le(D, s, n, v, j, e) * LTr(d, D, t, m, u, j, e) for j in range(10) for e in range(10))

def Kp(d: Nat, a: Nat, i: Nat, b: Nat, j: Nat, c: Nat, k: Nat, e: Nat, l: Nat) -> Real:
    return Kd(d, (k + 2 - c) - (i + 2 - a), i + 2 - a, min(c, k), min(a, i), l + 2 - e, min(b, j), min(e, l)) if (
        inF(a, i) == 1 and inF(b, j) == 1 and inF(c, k) == 1 and inF(e, l) == 1 and i + 2 - a <= k + 2 - c) else 0

def cls(T: Nat) -> Nat:
    return 1 if T <= 30 else 0

def Dp(c: Nat, s: Nat) -> Real:
    return 0 if s <= 2 + 2 * c else 11 * real(s - 2)

def Wr(d: Nat, c: Nat, N: Nat, m: Nat, v: Nat, u: Nat) -> Real: ...

def kP(c: Nat, N: Nat, m: Nat) -> Nat:
    return 3 + 2 * c - N - (4 - m)

@table(59, 16, 24, 24)
def MP(m: Nat, g: Nat, v: Nat, u: Nat) -> Real:
    return me(v + (4 - m), v + (m - 4), u + (4 - m), u + (m - 4), 0, gb(g) / 375)

@table(59, 16, 24)
def rhoP(m: Nat, g: Nat, v: Nat) -> Real:
    return sqrt(me(v + (4 - m), v + (m - 4), v + (4 - m), v + (m - 4), 0 + 0, gb(g) / 375 + gb(g) / 375) - sum(MP(m, g, v, u) ** 2 for u in range(24)))

assert all(psd(24, lambda v, u: sum(vs(d, g) * MP(m, g, v, u) for g in range(16))
    + (0 + Dp(c, N + (v + (4 - m))) - sum(abs(vs(d, g)) * rhoP(m, g, v) for g in range(16)) ** 2 / 10 if v == u else 0)
    - (Wr(d, c, N, m, v, u) if v < kP(c, N, m) and u < kP(c, N, m) else 0))
    for m in range(59) for d in range(19) for c in range(2) for N in range(5))

def Wv(d: Nat, T: Nat, N: Nat, J: Nat, s: Nat, t: Nat) -> Real:
    return Wr(d, cls(T), N, T + N - J, min(s - N, T + s - 4 - J), min(t - N, T + t - 4 - J))

def gwf(d: Nat, T: Nat, s: Nat, t: Nat, N: Nat, i: Nat, j: Nat) -> Real:
    return sum(Ku(J, T + s - 4 - J, i) * Ku(J, T + t - 4 - J, j) * Wv(d, T, N, J, s, t) for J in range(T + min(s, t) - 3))

def gwN() -> Nat: ...
def gwD(x: Nat, e: Nat) -> Nat: ...
def gwO(T: Nat, s: Nat, t: Nat, N: Nat) -> Nat: ...

def gwE(T: Nat, s: Nat, t: Nat, N: Nat, i: Nat, j: Nat) -> Nat:
    return gwO(T, s, t, N) + i * (T + t - 3) + j

@table(19, gwN())
def gwT(d: Nat, e: Nat) -> Real:
    return gwf(d, gwD(0, e), gwD(1, e), gwD(2, e), gwD(3, e), gwD(4, e), gwD(5, e))

assert all(gwD(0, gwE(T, s, t, N, i, j)) == T and gwD(1, gwE(T, s, t, N, i, j)) == s and gwD(2, gwE(T, s, t, N, i, j)) == t
    and gwD(3, gwE(T, s, t, N, i, j)) == N and gwD(4, gwE(T, s, t, N, i, j)) == i and gwD(5, gwE(T, s, t, N, i, j)) == j
    for T in range(55) for s in range(3 + 2 * cls(T)) for t in range(3 + 2 * cls(T)) for N in range(min(s, t) + 1)
    for i in range(T + s - 3) for j in range(T + t - 3))

def Wp(d: Nat, T: Nat, s: Nat, a: Nat, i: Nat, t: Nat, b: Nat, j: Nat) -> Real:
    return sum(Ku(N, s - N, a) * Ku(N, t - N, b) * gwT(d, gwE(T, s, t, N, i, j)) for N in range(min(s, t) + 1))

def Pent(d: Nat, T: Nat, s: Nat, a: Nat, i: Nat, t: Nat, b: Nat, j: Nat) -> Real:
    return (Wp(d, T, s, a, i, t, b, j) - Kp(d, s - a, T + s - 4 - i, a, i, t - b, T + t - 4 - j, b, j)
        + (pen(s - a, T + s - 4 - i) + pen(a, i) if s == t and a == b and i == j else 0))

def blN(T: Nat) -> Nat: ...
def blD(x: Nat, T: Nat, e: Nat) -> Nat: ...
def blE(T: Nat, s: Nat, a: Nat, i: Nat) -> Nat: ...

assert all(blE(T, s, a, i) < blN(T) and blD(0, T, blE(T, s, a, i)) == s and blD(1, T, blE(T, s, a, i)) == a and blD(2, T, blE(T, s, a, i)) == i
    for T in range(55) for s in range(3 + 2 * cls(T)) for a in range(s + 1) for i in range(T + s - 3))
assert all(psd(blN(T), lambda x, y: Pent(d, T, blD(0, T, x), blD(1, T, x), blD(2, T, x), blD(0, T, y), blD(1, T, y), blD(2, T, y)))
    for T in range(55) for d in range(19))

eNuc = sum(16 / (0.28 * real(a - b)) for a in range(10) for b in range(a))

ePauli = sum(pvD(s, p, i, n * 84 + a) * Gp(p, a, b) * pvD(s, p, i, n * 84 + b)
    for s in range(28) for p in range(2) for i in range(12) for n in range(nV(s)) for a in range(84) for b in range(84))
eWide = sum((rootK(x // 4, k) * shD(x, k)) ** 2 / 336 for k in range(168) for x in range(28))
eNear = sum(hD(k, m) ** 2 / 336 for k in range(168) for m in range(10))
eLow = 40 * muD() - ePauli - eWide - eNear - 780 * (sum(abs(epsK(g)) for g in range(7)) + 0.000012)

eFar = 20 * sum(gc(g) for g in range(40)) + sum(4 * sum(gc(g) * exp(-ga(g) * (0.28 * (real(a) - b)) ** 2) for g in range(40)) * 4 for a in range(10) for b in range(10)) / 2
eBot = eLow + eNuc - eFar - 0.016

def bzD() -> Real: ...
def hzD() -> Real: ...
def bxD(m: Nat, r: Nat) -> Real: ...

bz = abs(bzD()) + 0.001

@table(18, 5)
def bx(m: Nat, r: Nat) -> Real:
    return 1 / 2 if r == 0 else abs(bxD(m, r)) + 0.001

def cen(i: Nat) -> Real:
    return hzD() * (real(i) - 56)

@table(113, 113)
def Sz(i: Nat, j: Nat) -> Real:
    return exp(-(bz / 2) * (cen(i) - cen(j)) ** 2)

def g2(A: Real, B: Real, d: Real) -> Real:
    return sqrt(pi / (A + B)) * exp(-(A * B / (A + B)) * d ** 2)

def mI(m: Nat, s: Real) -> Real:
    return pi * (fac(m) / s ** (m + 1))

@table(59, 113, 113)
def Nz(g: Nat, i: Nat, j: Nat) -> Real:
    return sum(g2(2 * bz, ga(g) * dl2, (cen(i) + cen(j)) / 2 - (12 * real(n) - 54)) for n in range(10))

@table(18, 5, 5, 59)
def Nt(m: Nat, r: Nat, s: Nat, g: Nat) -> Real:
    return gc(g) * mI(m, bx(m, r) + (ga(g) / 750 + bx(m, s)))

def Spf(m: Nat, r: Nat, s: Nat, i: Nat, j: Nat) -> Real:
    return mI(m, bx(m, r) + bx(m, s)) * (Sz(i, j) * sqrt(pi / (2 * bz)))

def Kpf(m: Nat, r: Nat, s: Nat, i: Nat, j: Nat) -> Real:
    return Spf(m, r, s, i, j) * (750 * ((real(m) + 1) * (1 / 2 + 2 * bx(m, r) * bx(m, s)) / (bx(m, r) + bx(m, s)) - m)
        + 45000 / 49 * (bz * (1 - bz * (cen(i) - cen(j)) ** 2)))

def Npf(m: Nat, r: Nat, s: Nat, i: Nat, j: Nat) -> Real:
    return Sz(i, j) * sum(Nt(m, r, s, g) * Nz(g, i, j) for g in range(59)) - 0.000001 * Spf(m, r, s, i, j)

def uA(g: Nat) -> Real:
    return ga(g) if g < 103 else 0

def uW(g: Nat) -> Real:
    return gn(g) if g < 103 else 0.000006

def tvI(b: Nat, c: Nat, d: Nat, s: Real, t: Real, a: Real) -> Real:
    return sum(choose(d, k) * choose(b, k) * (a / (t + a)) ** (d - k + (b - k)) * mI(k, t + a) * mI(c + (d - k), s + t * a / (t + a)) for k in range(min(b, d) + 1))

@table(104, 225)
def wz(g: Nat, d: Nat) -> Real:
    return sqrt(pi / (2 * bz + uA(g) * dl2)) * g2(2 * bz, 2 * bz * (uA(g) * dl2) / (2 * bz + uA(g) * dl2), hzD() * d / 2)

def thk(k: Nat) -> Real:
    return pi * (k + 1 / 2) / 225

@table(225, 104)
def wzh(k: Nat, g: Nat) -> Real:
    return uW(g) * sum(2 * nuw(d) * wz(g, d) * cos(thk(k) * d) for d in range(225)) / 225

@table(2, 225, 113, 113)
def Tz(p: Nat, k: Nat, i: Nat, j: Nat) -> Real:
    return Sz(i, j) * (cos(thk(k) * (real(i) + j - 112)) if p == 0 else sin(thk(k) * (real(i) + j - 112)))

@table(24, 225)
def VLk(l: Nat, k: Nat) -> Real:
    return sum(wzh(k, g) / (1 + 2 * (uA(g) / 750)) ** (l + 1) for g in range(104))

@table(24, 24, 24)
def Kc(a: Nat, b: Nat, l: Nat) -> Real:
    return Ku(a, b, l) * (sqrt(fac(a)) * sqrt(pi) * (sqrt(fac(b)) * sqrt(pi)))

# Orbitals of class c have angular momentum c // 2 and parity c % 2. The virtual ones come first.
def nA() -> Nat: ...
def nT0() -> Nat: ...
def nvc(c: Nat) -> Nat: ...
def ntc(c: Nat) -> Nat: ...
def vlo(c: Nat) -> Nat: ...
def nrm0(m: Nat) -> Nat: ...
def cV0(a: Nat) -> Nat: ...
def cO0(i: Nat) -> Nat: ...
def jO0(i: Nat) -> Nat: ...
def chz(x: Nat, k: Nat) -> Real: ...
def VD(c: Nat, j: Nat, x: Nat) -> Real: ...
def OD(c: Nat, j: Nat, r: Nat, k: Nat) -> Real: ...

nU = vlo(36)

def nr(m: Nat) -> Nat:
    return nrm0(m) + 1

assert all(vlo(c) + nvc(c) <= nU and all((cV0(a) == c and vlo(c) <= a and a < vlo(c) + nvc(c))
    or (cV0(a) != c and (a < vlo(c) or vlo(c) + nvc(c) <= a)) for a in range(nU)) for c in range(100))
assert all(cV0(a) < 36 for a in range(nU)) and all(nvc(c) <= ntc(c) for c in range(36))
assert all(cO0(i) < 24 and nvc(cO0(i)) <= jO0(i) and jO0(i) < ntc(cO0(i))
    and all(i == j or cO0(i) != cO0(j) or jO0(i) != jO0(j) for j in range(40)) for i in range(40))

@table(36, nT0(), 5, 113)
def Craw(c: Nat, j: Nat, r: Nat, k: Nat) -> Real:
    return (sum(VD(c, j, x) * chz(x, k) for x in range(nA())) if r == 0 else 0) if j < nvc(c) else OD(c, j, r, k)

assert all(Craw(c, j, r, 112 - k) == sg(c % 2) * Craw(c, j, r, k) for c in range(36) for j in range(ntc(c)) for r in range(nr(c // 2)) for k in range(113))

@table(2, 18, nr(0), nr(0), 113, 113)
def OB(e: Nat, m: Nat, r: Nat, s: Nat, i: Nat, j: Nat) -> Real:
    return (Spf(m, r, s, i, j) if e == 0 else 1.0000001 * Kpf(m, r, s, i, j) - 4 * Npf(m, r, s, i, j)) if r < nr(m) and s < nr(m) else 0

@table(2, 36, nT0(), nr(0), 113)
def OC(e: Nat, c: Nat, l: Nat, r: Nat, i: Nat) -> Real:
    return sum(OB(e, c // 2, r, s, i, j) * Craw(c, l, s, j) for s in range(nr(c // 2)) for j in range(113))

@table(2, 36, nT0(), nT0())
def OM(e: Nat, c: Nat, j: Nat, l: Nat) -> Real:
    return sum(Craw(c, j, r, i) * OC(e, c, l, r, i) for r in range(nr(c // 2)) for i in range(113))

@table(36, nT0(), nT0())
def GS(c: Nat, j: Nat, k: Nat) -> Real:
    return (real(1) if j == k else 0) - sum(sum(GS(c, i, l) * OM(0, c, l, j) for l in range(ntc(c)))
        / sum(GS(c, i, l) * GS(c, i, u) * OM(0, c, l, u) for l in range(ntc(c)) for u in range(ntc(c))) * GS(c, i, k) for i in range(j)) if j < ntc(c) else 0

@table(36, nT0())
def GN(c: Nat, i: Nat) -> Real:
    return sum(GS(c, i, l) * GS(c, i, u) * OM(0, c, l, u) for l in range(ntc(c)) for u in range(ntc(c)))

@table(36, nT0(), nT0())
def GO(c: Nat, j: Nat, k: Nat) -> Real:
    return 1 / sqrt(GN(c, j)) * GS(c, j, k)

@table(40, 5, 113)
def Co(i: Nat, r: Nat, k: Nat) -> Real:
    return sum(GO(cO0(i), jO0(i), l) * Craw(cO0(i), l, r, k) for l in range(ntc(cO0(i))))

def jV0(a: Nat) -> Nat:
    return a - vlo(cV0(a))

@table(nU, nA())
def Uv(a: Nat, x: Nat) -> Real:
    return sum(GO(cV0(a), jV0(a), l) * VD(cV0(a), l, x) for l in range(nvc(cV0(a))))

assert all(all(0 < GN(c, j) for j in range(ntc(c))) and all(l < nvc(c) or GO(c, j, l) == 0 for j in range(nvc(c)) for l in range(ntc(c))) for c in range(36))
assert all(x % 2 == cV0(a) % 2 or Uv(a, x) == 0 for a in range(nU) for x in range(nA()))

def hU(c: Nat, j: Nat, k: Nat) -> Real:
    return sum(GO(c, j, l) * GO(c, k, u) * OM(1, c, l, u) for l in range(ntc(c)) for u in range(ntc(c)))

# The amplitudes of double excitations.
def tD(x: Nat, e: Nat) -> Nat: ...
def tO(i: Nat, j: Nat, c: Nat) -> Nat: ...
def tS() -> Real: ...
def nW() -> Nat: ...

def sec(M: Nat, m: Nat, p: Nat) -> Nat:
    return min(99, 2 * (M - m) + p % 2) if m <= M else 99

@table(40, 40, nU)
def sb(i: Nat, j: Nat, a: Nat) -> Nat:
    return sec(cO0(i) // 2 + cO0(j) // 2, cV0(a) // 2, cO0(i) + cO0(j) + cV0(a))

def tRaw(i: Nat, j: Nat, a: Nat, b: Nat) -> Nat:
    e = tO(i, j, cV0(a)) + jV0(a) * nvc(cV0(b)) + jV0(b)
    v = tD(0, e) * 256 + tD(1, e)
    return 32768 + v // 2 if v % 2 == 0 else 32767 - v // 2

def tTwo(i: Nat, j: Nat, a: Nat, b: Nat) -> Nat:
    return 32768 if a == b else tRaw(i, j, a, b) if a < b else 65536 - tRaw(i, j, b, a)

@table(40, 40, nU, nW())
def tN(i: Nat, j: Nat, a: Nat, b: Nat) -> Nat:
    return 32768 if i == j or nvc(sb(i, j, a)) <= b else tTwo(i, j, a, vlo(sb(i, j, a)) + b) if i < j else 65536 - tTwo(j, i, a, vlo(sb(i, j, a)) + b)

@table(65537)
def tV(v: Nat) -> Real:
    return (real(v) - 32768) * tS()

assert all(tN(j, i, a, b) + tN(i, j, a, b) == 65536 and tN(i, j, vlo(sb(i, j, a)) + b, jV0(a)) + tN(i, j, a, b) == 65536
    for i in range(40) for j in range(40) for a in range(nU) for b in range(nvc(sb(i, j, a))))

def mulN(a: Nat, b: Nat) -> Nat:
    return a * b + (65536 - a) * (65536 - b)

def Rn(i: Nat, a: Nat, j: Nat, b: Nat) -> Real:
    return (real(sum(mulN(tN(i, k, a, c), tN(j, k, b, c)) for k in range(40) for c in range(nvc(sb(i, k, a))))) / 2
        - real(sum(nvc(sb(i, k, a)) for k in range(40))) * 1073741824) * tS() ** 2

# The interaction, and the pair densities, in Fourier modes along the field.
def vN0() -> Nat: ...
def vE(a: Nat, b: Nat, c: Nat, r: Nat, s: Nat, t: Nat, u: Nat) -> Nat: ...
def vD(x: Nat, e: Nat) -> Nat: ...

@table(vN0(), 104)
def TVT(e: Nat, g: Nat) -> Real:
    d = vD(0, e) + vD(1, e) - vD(2, e)
    return tvI(vD(1, e), vD(2, e), d, bx(vD(0, e), vD(3, e)) + bx(vD(2, e), vD(5, e)), bx(vD(1, e), vD(4, e)) + bx(d, vD(6, e)), uA(g) / 750)

@table(vN0(), 225)
def VKT(e: Nat, k: Nat) -> Real:
    return sum(wzh(k, g) * TVT(e, g) for g in range(104))

assert all(a + b != c + d or all(vD(0, vE(a, b, c, r, s, t, u)) == a and vD(1, vE(a, b, c, r, s, t, u)) == b and vD(2, vE(a, b, c, r, s, t, u)) == c
    and vD(3, vE(a, b, c, r, s, t, u)) == r and vD(4, vE(a, b, c, r, s, t, u)) == s and vD(5, vE(a, b, c, r, s, t, u)) == t and vD(6, vE(a, b, c, r, s, t, u)) == u
    for r in range(nr(a)) for s in range(nr(b)) for t in range(nr(c)) for u in range(nr(d)))
    for a in range(12) for b in range(18) for c in range(18) for d in range(18))

@table(40, nr(0), 2, 225, 113)
def Mo(i: Nat, r: Nat, p: Nat, k: Nat, j: Nat) -> Real:
    return sum(Co(i, r, l) * Tz(p, k, j, l) for l in range(113)) if r < nr(cO0(i) // 2) else 0

@table(nA(), 2, 225, 113)
def Mc(x: Nat, p: Nat, k: Nat, j: Nat) -> Real:
    return sum(chz(x, l) * Tz(p, k, j, l) for l in range(113))

@table(40, nr(0), 40, nr(0), 225)
def roo(i: Nat, r: Nat, j: Nat, s: Nat, k: Nat) -> Real:
    p = (cO0(i) + cO0(j)) % 2
    return sum(Mo(i, r, p, k, l) * Co(j, s, l) for l in range(113)) if r < nr(cO0(i) // 2) and s < nr(cO0(j) // 2) else 0

@table(40, nr(0), 225, nA())
def roc(i: Nat, r: Nat, k: Nat, x: Nat) -> Real:
    p = (cO0(i) + x) % 2
    return sum(Mo(i, r, p, k, l) * chz(x, l) for l in range(113)) if r < nr(cO0(i) // 2) else 0

@table(40, nr(0), 225, nU)
def rov(i: Nat, r: Nat, k: Nat, a: Nat) -> Real:
    return sum(0 if Uv(a, x) == 0 else Uv(a, x) * roc(i, r, k, x) for x in range(nA())) if r < nr(cO0(i) // 2) else 0

@table(nA(), nA(), 225)
def rcc(x: Nat, y: Nat, k: Nat) -> Real:
    return sum(Mc(x, (x + y) % 2, k, l) * chz(y, l) for l in range(113))

def selO(i: Nat, j: Nat, k: Nat, l: Nat) -> Nat:
    return 1 if cO0(i) // 2 + cO0(j) // 2 == cO0(k) // 2 + cO0(l) // 2 and (cO0(i) + cO0(k)) % 2 == (cO0(j) + cO0(l)) % 2 else 0

@table(40, 40, 40, 40)
def gO(i: Nat, j: Nat, k: Nat, l: Nat) -> Real:
    def term(r: Nat, s: Nat, t: Nat, u: Nat) -> Real:
        e = vE(cO0(i) // 2, cO0(j) // 2, cO0(k) // 2, r, s, t, u)
        return sum(VKT(e, x) * roo(i, r, k, t, x) * roo(j, s, l, u, x) for x in range(225))
    return sum(term(r, s, t, u) for r in range(nr(cO0(i) // 2)) for s in range(nr(cO0(j) // 2))
        for t in range(nr(cO0(k) // 2)) for u in range(nr(cO0(l) // 2))) if selO(i, j, k, l) == 1 and j <= i and k <= i and l <= i else 0

def gS(i: Nat, j: Nat, k: Nat, l: Nat) -> Real:
    return gO(i, j, k, l) if j <= i and k <= i and l <= i else gO(j, i, l, k) if k <= j and l <= j else gO(k, l, i, j) if l <= k else gO(l, k, j, i)

@table(40, 40, 40, 40)
def cHn(i: Nat, j: Nat, k: Nat, l: Nat) -> Real:
    return (real(sum(mulN(tN(i, j, a, b), tN(k, l, a, b)) for a in range(nU) for b in range(nvc(sb(i, j, a))))) / 2
        - real(sum(nvc(sb(i, j, a)) for a in range(nU))) * 1073741824) * tS() ** 2 if selO(i, j, k, l) == 1 else 0

def cOn(i: Nat, j: Nat) -> Real:
    return sum(cHn(i, k, j, k) for k in range(40)) / 2

uNorm = 1 + sum(cOn(i, i) for i in range(40)) / 2
uRef = sum(hU(cO0(i), jO0(i), jO0(i)) for i in range(40)) + sum(gS(i, j, i, j) - gS(i, j, j, i) for i in range(40) for j in range(40)) / 2
uHole = sum((hU(cO0(i), jO0(i), jO0(j)) + sum(gS(k, i, k, j) - gS(k, i, j, k) for k in range(40))) * cOn(i, j) if cO0(j) == cO0(i) else 0
    for i in range(40) for j in range(40))
uHH = sum(gS(i, j, k, l) * cHn(i, j, k, l) for i in range(40) for j in range(40) for k in range(40) for l in range(40))

@table(nU, nW())
def cVn(a: Nat, b: Nat) -> Real:
    return sum(Rn(i, a, i, vlo(cV0(a)) + b) for i in range(40)) / 2 if b < nvc(cV0(a)) else 0

def exV(i: Nat, a: Nat, b: Nat) -> Real:
    def term(r: Nat, u: Nat) -> Real:
        e = vE(cO0(i) // 2, cV0(a) // 2, cV0(b) // 2, r, 0, 0, u)
        return sum(VKT(e, x) * rov(i, r, x, b) * rov(i, u, x, a) for x in range(225))
    return sum(term(r, u) for r in range(nr(cO0(i) // 2)) for u in range(nr(cO0(i) // 2)))

uPart = sum((hU(cV0(a), jV0(a), b) - sum(exV(i, a, vlo(cV0(a)) + b) for i in range(40))) * cVn(a, b) for a in range(nU) for b in range(nvc(cV0(a))))

@table(40, 40, 18, 225)
def PotO(i: Nat, j: Nat, m: Nat, k: Nat) -> Real:
    return sum(VKT(vE(cO0(i) // 2, m, cO0(j) // 2, r, 0, t, 0), k) * roo(i, r, j, t, k) for r in range(nr(cO0(i) // 2)) for t in range(nr(cO0(j) // 2)))

@table(nU)
def dirV(a: Nat) -> Real:
    @table(225, nA())
    def half(k: Nat, y: Nat) -> Real:
        return sum(0 if Uv(a, x) == 0 else Uv(a, x) * rcc(x, y, k) for x in range(nA()))
    @table(a + 1, 225)
    def full(b: Nat, k: Nat) -> Real:
        return sum(0 if Uv(b, y) == 0 else Uv(b, y) * half(k, y) for y in range(nA()))
    m = cV0(a) // 2
    def term(i: Nat, j: Nat, b: Nat) -> Real:
        return 0 if a < b else (1 if a == b else real(2)) * (sum(PotO(i, j, m, k) * full(b, k) for k in range(225)) * ((cVn(a, jV0(b)) if i == j else 0) - Rn(j, a, i, b)))
    def pair(i: Nat, j: Nat) -> Real:
        c = sec(cO0(i) // 2 + m, cO0(j) // 2, cO0(i) + cO0(j) + cV0(a))
        return sum(term(i, j, vlo(c) + b) for b in range(nvc(c)))
    return sum(pair(i, j) for i in range(40) for j in range(40))

def oLo(m: Nat) -> Nat: ...
def oLen(m: Nat) -> Nat: ...

assert all(oLo(m) + oLen(m) <= 40 and all((cO0(i) // 2 == m and oLo(m) <= i and i < oLo(m) + oLen(m))
    or (cO0(i) // 2 != m and (i < oLo(m) or oLo(m) + oLen(m) <= i)) for i in range(40)) for m in range(12))

@table(40, nU)
def ringV(k: Nat, c: Nat) -> Real:
    def part(i: Nat, r: Nat, x: Nat) -> Real:
        lo = vlo(sb(i, k, c))
        return sum(tV(tN(i, k, c, b)) * rov(i, r, x, lo + b) for b in range(nvc(sb(i, k, c))))
    @table(12, nr(0), 225)
    def Y(m: Nat, r: Nat, x: Nat) -> Real:
        return sum(part(oLo(m) + i, r, x) for i in range(oLen(m))) if r < nr(m) else 0
    mk = cO0(k) // 2
    mc = cV0(c) // 2
    def one(m: Nat, r: Nat) -> Real:
        @table(12, nr(0))
        def E(n: Nat, u: Nat) -> Nat:
            return vE(m, min(17, n + mk - mc), min(17, m + mk - mc), r, 0, 0, u)
        return sum(Y(m, r, x) * (sum(VKT(E(n, u), x) * Y(n, u, x) for n in range(12) for u in range(nr(n)))
            - sum(VKT(vE(m, mk, min(17, m + mk - mc), r, u, 0, 0), x) * rov(k, u, x, c) for u in range(nr(mk)))) for x in range(225))
    return sum(one(m, r) if mc <= m + mk and m + mk < mc + 18 else 0 for m in range(12) for r in range(nr(m)))

def trU(i: Nat, j: Nat) -> Nat: ...
def trD(x: Nat, e: Nat) -> Nat: ...
def trN() -> Nat: ...

assert all(trD(0, trU(x, y)) == max(x, y) and trD(1, trU(x, y)) == min(x, y) for x in range(nA()) for y in range(nA()))

@table(23, trN(), 225)
def VR(l: Nat, e: Nat, k: Nat) -> Real:
    return VLk(l, k) * rcc(trD(0, e), trD(1, e), k)

@table(23, trN(), trN())
def VLT(l: Nat, e: Nat, f: Nat) -> Real:
    x = trD(0, f)
    y = trD(1, f)
    return sum(VR(l, e, k) * rcc(x, y, k) for k in range(225)) if f <= e and (trD(0, e) + trD(1, e)) % 2 == (x + y) % 2 else 0

def ladP(i: Nat, j: Nat) -> Real:
    M = cO0(i) // 2 + cO0(j) // 2
    @table(nU, nA())
    def T1(a: Nat, y: Nat) -> Real:
        lo = vlo(sb(i, j, a))
        return sum(tV(tN(i, j, a, b)) * Uv(lo + b, y) for b in range(nvc(sb(i, j, a))))
    @table(M + 1, nA(), nA())
    def T2(m: Nat, x: Nat, y: Nat) -> Real:
        lo = vlo(2 * m + x % 2)
        return sum(Uv(lo + a, x) * T1(lo + a, y) for a in range(nvc(2 * m + x % 2)))
    @table(M + 1, nA(), nA())
    def T3(l: Nat, x: Nat, y: Nat) -> Real:
        return sum(Kc(m, M - m, l) * T2(m, x, y) for m in range(M + 1))
    @table(nA(), nA())
    def live(x: Nat, y: Nat) -> Nat:
        return (x + y + cO0(i) + cO0(j)) % 2
    def row(l: Nat, e: Nat, z: Nat, y: Nat) -> Real:
        return sum(0 if live(z, w) == 1 else T3(l, z, w) * VLT(l, max(e, trU(y, w)), min(e, trU(y, w))) for w in range(nA()))
    return sum(0 if x < z else (1 if x == z else real(2)) * sum(0 if live(x, y) == 1 else T3(l, x, y) * row(l, trU(x, z), z, y) for y in range(nA()))
        for l in range(M + 1) for x in range(nA()) for z in range(nA()))

@table(40, 40)
def ladV(i: Nat, j: Nat) -> Real:
    return 0 if i < j else (1 if i == j else real(2)) * ladP(i, j)

uTot = (uNorm * uRef + (uPart + sum(dirV(a) for a in range(nU))) - uHole + sum(ladV(i, j) for i in range(40) for j in range(40)) / 4 + uHH / 4
    + sum(ringV(k, c) for k in range(40) for c in range(nU)))

assert -1214.4166 <= show(eBot)
assert 0 < uNorm
assert uTot < (-1180.37653 + 30000 - (eNuc + 0.002)) * uNorm
```

The certificate's arrays, by value or by size: bzD = 0.16549323621227888; hzD = 1.55; bxD: 18 × 5; nA = 28; nT0 = 14; nvc: 100; ntc: 36; vlo: 100; nrm0 = [2, 1, 1, 0, 0, 0, 0, 0, 0, 0, 0, 0, 0, 0, 0, 0, 0, 0]; cV0: 208; cO0: 40; jO0: 40; chz: 28 × 113; VD: 36 × 14 × 28; OD: 36 × 14 × 5 × 113; tD: 2 × 462830; tO: 40 × 40 × 36; tS = 9.5367431640625e-07; nW = 11; vN0 = 6270; vE: 12 × 18 × 18 × 5 × 5 × 5 × 5; vD: 7 × 6270; oLo = [0, 9, 15, 20, 24, 28, 31, 34, 36, 38, 39, 40]; oLen = [9, 6, 5, 4, 4, 3, 3, 2, 2, 1, 1, 0]; trU: 28 × 28; trD: 2 × 406; trN = 406; meshA: 1501; meshB: 1501; vsD: 19 × 16; meshU: 301; rootK: 7 × 168; epsK: 7; Wr: 19 × 2 × 5 × 59 × 5 × 5; gwN = 1066189; gwD: 6 × 1066189; gwO: 55 × 5 × 5 × 5; blN: 55; blD: 3 × 55 × 470; blE: 55 × 5 × 5 × 56; LeD: 16 × 28 × 3 × 3 × 10 × 10; pnD: 28 × 3; BtD: 16 × 60 × 4 × 28; chiD: 90; nR = 12; mo = [0, 4, 14, 26, 36, 46, 58, 70, 80, 90, 100, 110, 120, 130, 140]; lenq = [4, 10, 12, 10, 10, 12, 12, 10, 10, 10, 10, 10, 10, 10]; grp: 140; nq: 168; sdq = [1, 1, 1, 1, 1, 3, 3, 6, 6, 6, 6, 6, 6, 6]; hq = [84, 84, 84, 84, 84, 28, 28, 14, 14, 14, 14, 14, 14, 14]; ro = [0, 84, 168, 252, 280, 308, 322, 336, 350, 364, 378, 392, 406]; shl: 406; posb: 406; eta = 0.00383; kaD: 140 × 2; uuD: 140 × 2 × 28; ZD: 2 × 17 × 177336; zNode: 3 × 168; yD: 3 × 467012; yO: 169; FD: 2 × 1315104; FO: 28 × 2 × 406; Flo: 28 × 2 × 406; Flen: 28 × 2 × 406; Fsc: 28 × 2 × 14; Bas: 28 × 2 × 32 × 84; useD: 28 × 3 × 2 × 14; cLo: 28 × 2 × 284; cLen: 28 × 2 × 284; ooN = 13582; ooD: 3 × 13582; ooE: 2 × 406 × 406; loN = 1993; loD: 2 × 1993; loE: 2 × 84 × 406; ohN = 5740; ohD: 3 × 5740; ohO: 14 × 14; lhN = 812; ….

The calls to `show` printed:

```text
[-1213.500687220336258440963 +/- 1.55e-22]
```

## Proof

Comments that start with `-->` or `/->` are Lean's own output: what is new in the first goal and its hypotheses before the next tactic, apart from very long entries. In them, … is a subterm that hasn't changed since that goal or hypothesis was last shown.

```lean
-- Left out here: 958 repetitive declarations (Config, unit, unitOf, …, sum_remove_le).
section
noncomputable section
namespace NS
open QM Finset ComplexConjugate
open scoped RealInnerProductSpace
section
variable {X Y 𝕜 ι : Type*} [MeasurableSpace X] [MeasurableSpace Y] [RCLike 𝕜] {f g : X → 𝕜}

@[fun_prop] structure Bd (f : X → 𝕜) : Prop where
  sm : StronglyMeasurable f
  bound : ∃ C, ∀ x, ‖f x‖ ≤ C

@[fun_prop] theorem Bd.const (c : 𝕜) : Bd fun _ : X => c := ⟨stronglyMeasurable_const, ‖c‖, fun _ => le_rfl⟩
theorem Bd.comp (hf : Bd f) {e : Y → X} (he : Measurable e) : Bd fun y => f (e y) :=
  ⟨hf.1.comp_measurable he, hf.2.imp fun _ h _ => h _⟩
@[fun_prop] theorem Bd.add : Bd f → Bd g → Bd fun x => f x + g x
  | ⟨hf, C, hC⟩, ⟨hg, D, hD⟩ => ⟨hf.add hg, C + D, fun x => norm_add_le_of_le (hC x) (hD x)⟩
@[fun_prop] theorem Bd.mul : Bd f → Bd g → Bd fun x => f x * g x
  | ⟨hf, C, hC⟩, ⟨hg, D, hD⟩ => ⟨hf.mul hg, C * D, fun x => norm_mul_le_of_le (hC x) (hD x)⟩
@[fun_prop] theorem Bd.neg (hf : Bd f) : Bd fun x => -f x := by simpa using (Bd.const (-1)).mul hf
@[fun_prop] theorem Bd.sub (hf : Bd f) (hg : Bd g) : Bd fun x => f x - g x := by
  simpa [sub_eq_add_neg] using hf.add hg.neg
@[fun_prop] theorem Bd.div_const (hf : Bd f) (c : 𝕜) : Bd fun x => f x / c := by
  simpa [div_eq_mul_inv] using hf.mul (.const c⁻¹)
@[fun_prop] theorem Bd.pow (hf : Bd f) (n : ℕ) : Bd fun x => f x ^ n := by
  induction n with
  --> ⊢ Bd fun x => f x ^ 0
  | zero => simpa using Bd.const 1
  --> h : Bd fun x => f x ^ n  ⊢ Bd fun x => f x ^ (n + 1)
  | succ n h => simpa [pow_succ] using h.mul hf
@[fun_prop] theorem Bd.sum (s : Finset ι) {f : ι → X → 𝕜} (h : ∀ i, Bd (f i)) :
    Bd fun x => ∑ i ∈ s, f i x := by
  rw [← Finset.sum_fn]
  --> ⊢ Bd (∑ c ∈ s, f c)
  exact Finset.sum_induction _ Bd (fun _ _ => Bd.add) (Bd.const 0) fun i _ => h i
@[fun_prop] theorem Bd.ite {p : Prop} [Decidable p] (hf : Bd f) (hg : Bd g) :
    Bd fun x => if p then f x else g x := by split_ifs <;> assumption
@[fun_prop] theorem Bd.ofReal {f : X → ℝ} (hf : Bd f) : Bd fun x => (f x : ℂ) :=
  ⟨Complex.continuous_ofReal.comp_stronglyMeasurable hf.1, by simpa using hf.2⟩
@[fun_prop] theorem Bd.norm (hf : Bd f) : Bd fun x => ‖f x‖ := ⟨hf.1.norm, by simpa using hf.2⟩
theorem Bd.cj {f : X → ℂ} (hf : Bd f) : Bd fun x => conj (f x) :=
  ⟨Complex.continuous_conj.comp_stronglyMeasurable hf.1, by simpa using hf.2⟩
@[fun_prop] theorem Bd.re {f : X → ℂ} (hf : Bd f) : Bd fun x => (f x).re :=
  ⟨Complex.continuous_re.comp_stronglyMeasurable hf.1,
    hf.2.imp fun _ h x => (Complex.abs_re_le_norm _).trans (h x)⟩
theorem Bd.int {μ : Measure X} (hf : Bd f) (hg : Integrable g μ) : Integrable (fun x => f x * g x) μ :=
  hg.bdd_mul hf.1.aestronglyMeasurable (.of_forall hf.2.choose_spec)
theorem Bd.int' {μ : Measure X} (hf : Bd f) (hg : Integrable g μ) : Integrable (fun x => g x * f x) μ := by
  simpa only [mul_comm] using hf.int hg
end

section
variable {X 𝕜 ι : Type*} [MeasureSpace X] [RCLike 𝕜] {f g : X → 𝕜}
structure Tm (f : X → 𝕜) : Prop where
  bd : Bd f
  int : Integrable f
theorem Bd.tm (hf : Bd f) (hg : Tm g) : Tm fun x => f x * g x := ⟨hf.mul hg.1, hf.int hg.2⟩
theorem Tm.mul (hf : Tm f) (hg : Bd g) : Tm fun x => f x * g x := ⟨hf.1.mul hg, hg.int' hf.2⟩
theorem Tm.zero : Tm fun _ : X => (0 : 𝕜) := ⟨.const 0, integrable_zero _ _ _⟩
theorem Tm.add (hf : Tm f) (hg : Tm g) : Tm fun x => f x + g x := ⟨hf.1.add hg.1, hf.2.add hg.2⟩
theorem Tm.sub (hf : Tm f) (hg : Tm g) : Tm fun x => f x - g x := ⟨hf.1.sub hg.1, hf.2.sub hg.2⟩
theorem Tm.cmul (hf : Tm f) (c : 𝕜) : Tm fun x => c * f x := (Bd.const c).tm hf
theorem Tm.sum (s : Finset ι) {f : ι → X → 𝕜} (h : ∀ i, Tm (f i)) : Tm fun x => ∑ i ∈ s, f i x :=
  ⟨.sum _ fun i => (h i).1, integrable_finsetSum _ fun i _ => (h i).2⟩
theorem Tm.ofReal {f : X → ℝ} (hf : Tm f) : Tm fun x => (f x : ℂ) := ⟨hf.1.ofReal, hf.2.ofReal⟩
theorem Tm.cj {f : X → ℂ} (hf : Tm f) : Tm fun x => conj (f x) :=
  ⟨hf.1.cj, hf.2.mono hf.1.cj.1.aestronglyMeasurable (by simp)⟩
theorem cinner (a b : ℂ) : ⟪a, b⟫ = (conj a * b).re := by simp [mul_comm]
theorem Tm.inner {f g : X → ℂ} (hf : Tm f) (hg : Tm g) : Integrable fun x => ⟪f x, g x⟫ := by
  simp only [cinner]; /-> ⊢ Integrable (fun x => ((starRingEnd ℂ) (f x) * g x).re) volume -/ exact (hf.cj.mul hg.1).2.re
theorem Tm.sq {f : X → ℂ} (hf : Tm f) : Integrable fun x => ‖f x‖ ^ 2 := by
  simpa only [real_inner_self_eq_norm_sq] using hf.inner hf

def carrier (X : Type*) [MeasureSpace X] : Submodule ℝ (X → ℂ) where
  carrier := {f | Tm f}
  zero_mem' := Tm.zero
  add_mem' := Tm.add
  smul_mem' c f h := by
    --> ⊢ c • f ∈ {f | Tm f}
    show Tm fun x => c • f x
    simpa using Tm.cmul h (c : ℂ)

def H (X : Type*) [MeasureSpace X] : Type _ := carrier X
end
section
variable {X ι : Type*} [MeasureSpace X]
instance : AddCommGroup (H X) := (carrier X).addCommGroup
instance : Module ℝ (H X) := (carrier X).module
def H.f (Φ : H X) : X → ℂ := Subtype.val Φ
def H.mk (f : X → ℂ) (h : Tm f) : H X := ⟨f, h⟩
variable (Φ Ψ : H X)
@[ext] theorem H.ext (h : ∀ x, Φ.f x = Ψ.f x) : Φ = Ψ := Subtype.ext (funext h)
@[simp] theorem f_mk (f : X → ℂ) (h) : (H.mk f h).f = f := rfl
@[simp] theorem f_zero (x) : (0 : H X).f x = 0 := rfl
@[simp] theorem f_add (x) : (Φ + Ψ).f x = Φ.f x + Ψ.f x := rfl
@[simp] theorem f_sub (x) : (Φ - Ψ).f x = Φ.f x - Ψ.f x := rfl
@[simp] theorem f_neg (x) : (-Φ).f x = -Φ.f x := rfl
@[simp] theorem f_smul (c : ℝ) (x) : (c • Φ).f x = c * Φ.f x := Complex.real_smul
@[simp] theorem f_sum (s : Finset ι) (Φ : ι → H X) (x) : (∑ i ∈ s, Φ i).f x = ∑ i ∈ s, (Φ i).f x := by
  induction s using Finset.cons_induction <;> simp [*]
theorem H.tm : Tm Φ.f := Subtype.prop Φ

@[instance_reducible] def core : PreInnerProductSpace.Core ℝ (H X) where
  inner Φ Ψ := ∫ x, ⟪Φ.f x, Ψ.f x⟫
  conj_inner_symm Φ Ψ := by simp only [real_inner_comm, conj_trivial]
  re_inner_nonneg Φ := integral_nonneg fun _ => real_inner_self_nonneg
  add_left Φ Φ' Ψ := by
    --> ⊢ ∫ (x : X), ⟪(Φ + Φ').f x, Ψ.f x⟫ = (∫ (x : X), ⟪Φ.f x, Ψ.f x⟫) + ∫ (x : X), ⟪Φ'.f x, Ψ.f x⟫
    simp only [f_add, inner_add_left, integral_add (Φ.tm.inner Ψ.tm) (Φ'.tm.inner Ψ.tm)]
  smul_left Φ Ψ c := by
    --> ⊢ ∫ (x : X), ⟪(c • Φ).f x, Ψ.f x⟫ = (starRingEnd ℝ) c * ∫ (x : X), ⟪Φ.f x, Ψ.f x⟫
    simp only [f_smul, ← Complex.real_smul, real_inner_smul_left, integral_const_mul, conj_trivial]

instance : SeminormedAddCommGroup (H X) := InnerProductSpace.Core.toSeminormedAddCommGroup (c := core)
instance : InnerProductSpace ℝ (H X) := .ofCore core
theorem inner_eq : ⟪Φ, Ψ⟫ = ∫ x, ⟪Φ.f x, Ψ.f x⟫ := rfl
theorem inner_re : ⟪Φ, Ψ⟫ = (∫ x, conj (Φ.f x) * Ψ.f x).re := by
  simp only [inner_eq, cinner]; /-> ⊢ ∫ (x : X), ((starRingEnd ℂ) (Φ.f x) * Ψ.f x).re = (∫ (x : X), (starRingEnd ℂ) (Φ.f x) * Ψ.f x).re -/ exact integral_re (Φ.tm.cj.mul Ψ.tm.1).2
theorem inner_sq : ⟪Φ, Φ⟫ = ∫ x, ‖Φ.f x‖ ^ 2 := by
  rw [inner_eq]; /-> ⊢ ∫ (x : X), ⟪Φ.f x, Φ.f x⟫ = ∫ (x : X), ‖Φ.f x‖ ^ 2 -/ simp only [real_inner_self_eq_norm_sq]

open Classical in
def ml (v : X → ℂ) : Module.End ℝ (H X) := if h : Bd v then
  { toFun Φ := .mk (fun x => v x * Φ.f x) (h.tm Φ.tm)
    map_add' Φ Ψ := by ext; /-> x✝ : X  ⊢ (H.mk (fun x => v x * (Φ + Ψ).f x) ⋯).f x✝ = (H.mk (fun x => v x * Φ.f x) ⋯ + H.mk (fun x => v x * Ψ.f x) ⋯).f x✝ -/ simp [mul_add]
    map_smul' c Φ := by ext; simp [mul_left_comm] } else 0
theorem f_ml {v : X → ℂ} (h : Bd v) (Φ : H X) (x) : (ml v Φ).f x = v x * Φ.f x := by simp [ml, h]
theorem ml_adj {v : X → ℂ} (h : Bd v) (Φ Ψ : H X) : ⟪ml v Φ, Ψ⟫ = ⟪Φ, ml (fun x => conj (v x)) Ψ⟫ := by
  simp only [inner_re, f_ml h, f_ml h.cj, map_mul, mul_assoc, mul_left_comm]

def mq (w : X → ℝ) (Φ Ψ : H X) : ℝ := ∫ x, w x * ⟪Φ.f x, Ψ.f x⟫
variable {w w' : X → ℝ}
theorem Bd.mqi (h : Bd w) (Φ Ψ : H X) : Integrable fun x => w x * ⟪Φ.f x, Ψ.f x⟫ := h.int (Φ.tm.inner Ψ.tm)
theorem mq_eq (h : Bd w) (Φ Ψ : H X) : mq w Φ Ψ = ⟪Φ, ml (fun x => w x) Ψ⟫ := by
  simp only [mq, inner_eq, f_ml h.ofReal, ← Complex.real_smul, real_inner_smul_right]
theorem mq_comm : mq w Φ Ψ = mq w Ψ Φ := by simp only [mq, real_inner_comm]
theorem mq_add (h : Bd w) (h' : Bd w') (Φ Ψ : H X) : mq (fun x => w x + w' x) Φ Ψ = mq w Φ Ψ + mq w' Φ Ψ := by
  simp only [mq, add_mul, integral_add (h.mqi Φ Ψ) (h'.mqi Φ Ψ)]
theorem mq_sub (h : Bd w) (h' : Bd w') (Φ Ψ : H X) : mq (fun x => w x - w' x) Φ Ψ = mq w Φ Ψ - mq w' Φ Ψ := by
  simp only [mq, sub_mul, integral_sub (h.mqi Φ Ψ) (h'.mqi Φ Ψ)]
theorem mq_cmul (c : ℝ) : mq (fun x => c * w x) Φ Ψ = c * mq w Φ Ψ := by
  simp only [mq, mul_assoc, integral_const_mul]
theorem mq_mulc (c : ℝ) : mq (fun x => w x * c) Φ Ψ = mq w Φ Ψ * c := by
  simp only [mul_comm _ c, mq_cmul]
theorem mq_const (c : ℝ) : mq (fun _ => c) Φ Ψ = c * ⟪Φ, Ψ⟫ := by simp only [mq, inner_eq, integral_const_mul]
theorem mq_sum (s : Finset ι) {w : ι → X → ℝ} (h : ∀ i, Bd (w i)) (Φ Ψ : H X) :
    mq (fun x => ∑ i ∈ s, w i x) Φ Ψ = ∑ i ∈ s, mq (w i) Φ Ψ := by
  simp only [mq, sum_mul, integral_finsetSum _ fun i _ => (h i).mqi Φ Ψ]
theorem mq_mono (h : Bd w) (h' : Bd w') (hl : ∀ x, w x ≤ w' x) (Φ : H X) : mq w Φ Φ ≤ mq w' Φ Φ :=
  integral_mono (h.mqi _ _) (h'.mqi _ _) fun x => mul_le_mul_of_nonneg_right (hl x) real_inner_self_nonneg
theorem mq_ite {p : Prop} [Decidable p] : mq (fun x => if p then w x else 0) Φ Ψ = if p then mq w Φ Ψ else 0 := by
  split_ifs <;> simp [mq]

theorem cquad (s : Finset ι) (A : ι → ι → ℝ) (z : ι → ℂ) : ∑ i ∈ s, ∑ j ∈ s, A i j * ⟪z i, z j⟫ =
    ∑ i ∈ s, ∑ j ∈ s, (z i).re * A i j * (z j).re + ∑ i ∈ s, ∑ j ∈ s, (z i).im * A i j * (z j).im := by
  simp only [← sum_add_distrib, cinner]; congr! 2; simp; /-> x✝¹ : ι;  a✝¹ : x✝¹ ∈ s;  x✝ : ι;  a✝ : x✝ ∈ s  ⊢ A x✝¹ x✝ * ((z x✝¹).re * (z x✝).re + (z x✝¹).im * (z x✝).im) = (z x✝¹).re * A x✝¹ x✝ * (z x✝).re + (z x✝¹).im * A x✝¹ x✝ * (z x✝).im -/ ring

theorem mq_psd (s : Finset ι) {w : ι → ι → X → ℝ} (h : ∀ i j, Bd (w i j))
    (hp : ∀ x (c : ι → ℝ), 0 ≤ ∑ i ∈ s, ∑ j ∈ s, c i * w i j x * c j) (Φ : ι → H X) :
    0 ≤ ∑ i ∈ s, ∑ j ∈ s, mq (w i j) (Φ i) (Φ j) := by
  simp only [mq, ← integral_finsetSum _ fun j _ => (h _ j).mqi _ (Φ j)]
  --> ⊢ 0 ≤ ∑ i ∈ s, ∫ (a : X), ∑ i_1 ∈ s, w i i_1 a * ⟪(Φ i).f a, (Φ i_1).f a⟫
  rw [← integral_finsetSum _ fun i _ => integrable_finsetSum _ fun j _ => (h i j).mqi _ _]
  --> ⊢ 0 ≤ ∫ (a : X), ∑ i ∈ s, ∑ i_1 ∈ s, w i i_1 a * ⟪(Φ i).f a, (Φ i_1).f a⟫
  exact integral_nonneg fun x => by rw [cquad]; /-> x : X  ⊢ 0 x ≤ ∑ i ∈ s, ∑ j ∈ s, ((Φ i).f x).re * w i j x * ((Φ j).f x).re + ∑ i ∈ s, ∑ j ∈ s, ((Φ i).f x).im * w i j x * ((Φ j).f x).im -/ exact add_nonneg (hp x _) (hp x _)

theorem vpsd {n : ℕ} {A : ℕ → ℕ → ℝ} (h : Numerics.psd n A) (Φ : ℕ → H X) :
    0 ≤ ∑ i ∈ range n, ∑ j ∈ range n, A i j * ⟪Φ i, Φ j⟫ := by
  simpa only [mq_const] using mq_psd (range n) (w := fun i j _ => A i j) (fun _ _ => .const _) (fun _ => h) Φ
end

section
variable {V ι : Type*} [SeminormedAddCommGroup V] [InnerProductSpace ℝ V]
theorem amgm {e : ℝ} (he : 0 < e) (a b : V) : 2 * |⟪a, b⟫| ≤ e * ⟪a, a⟫ + ⟪b, b⟫ / e := by
  simp only [real_inner_self_eq_norm_sq]
  --> ⊢ 2 * |⟪a, b⟫| ≤ e * ‖a‖ ^ 2 + ‖b‖ ^ 2 / e
  have := abs_real_inner_le_norm a b
  --> this : |⟪a, b⟫| ≤ ‖a‖ * ‖b‖
  have h : 0 ≤ (e * ‖a‖ - ‖b‖) ^ 2 / e := by positivity
  have : (e * ‖a‖ - ‖b‖) ^ 2 / e = e * ‖a‖ ^ 2 + ‖b‖ ^ 2 / e - 2 * (‖a‖ * ‖b‖) := by field_simp; /-> ⊢ (e * ‖a‖ - ‖b‖) ^ 2 = e ^ 2 * ‖a‖ ^ 2 + ‖b‖ ^ 2 - e * ‖a‖ * ‖b‖ * 2 -/ ring
  linarith
theorem vcs (s : Finset ι) (c : ι → ℝ) (v : ι → V) :
    ⟪∑ i ∈ s, c i • v i, ∑ i ∈ s, c i • v i⟫ ≤ (∑ i ∈ s, c i ^ 2) * ∑ i ∈ s, ⟪v i, v i⟫ := by
  simp only [real_inner_self_eq_norm_sq]
  --> ⊢ ‖∑ i ∈ s, c i • v i‖ ^ 2 ≤ (∑ i ∈ s, c i ^ 2) * ∑ x ∈ s, ‖v x‖ ^ 2
  refine le_trans ?_ ((sum_mul_sq_le_sq_mul_sq s (fun i => |c i|) fun i => ‖v i‖).trans (by simp))
  --> ⊢ ‖∑ i ∈ s, c i • v i‖ ^ 2 ≤ (∑ i ∈ s, |c i| * ‖v i‖) ^ 2
  gcongr; /-> ⊢ ‖∑ i ∈ s, c i • v i‖ ≤ ∑ i ∈ s, |c i| * ‖v i‖ -/ exact (norm_sum_le _ _).trans (by simp [norm_smul])
theorem inner_ss {κ : Type*} (s : Finset ι) (t : Finset κ) (v : ι → V) (u : κ → V) :
    ⟪∑ i ∈ s, v i, ∑ j ∈ t, u j⟫ = ∑ i ∈ s, ∑ j ∈ t, ⟪v i, u j⟫ := by
  rw [sum_inner]; /-> ⊢ ∑ i ∈ s, ⟪v i, ∑ j ∈ t, u j⟫ = ∑ i ∈ s, ∑ j ∈ t, ⟪v i, u j⟫ -/ simp only [inner_sum]
theorem inner_mm (a b : ℝ) (v u : V) : ⟪a • v, b • u⟫ = a * b * ⟪v, u⟫ := by
  rw [real_inner_smul_left, real_inner_smul_right, mul_assoc]
end

variable {E E' F ι : Type*} [NormedAddCommGroup E] [NormedSpace ℝ E] [MeasureSpace E] [BorelSpace E]
  [FiniteDimensional ℝ E] [(volume : Measure E).IsAddHaarMeasure]
  [NormedAddCommGroup E'] [NormedSpace ℝ E'] [MeasureSpace E'] [BorelSpace E']
  [FiniteDimensional ℝ E'] [(volume : Measure E').IsAddHaarMeasure]
  [NormedAddCommGroup F] [NormedSpace ℝ F] [MeasureSpace F] [BorelSpace F]
  [FiniteDimensional ℝ F] [(volume : Measure F).IsAddHaarMeasure] (s : Slice E F) {t : Slice E' F}
  {f g f' g' v : E → ℂ}

@[simp] theorem put_get (x : F) : s.put x (s.get x) = x := by simp [Slice.put]
theorem meas_put : Measurable fun p : F × E => s.put p.1 p.2 := by unfold Slice.put; fun_prop
theorem meas_put' (x : F) : Measurable (s.put x) := by unfold Slice.put; /-> ⊢ Measurable fun y => x + s.embed (y - s.get x) -/ fun_prop
theorem H.sl (Φ : H F) (s : Slice E F) (x : F) : Bd fun y => Φ.f (s.put x y) := Φ.tm.1.comp (meas_put' s x)
theorem Bd.get {𝕜 : Type*} [RCLike 𝕜] {v : E → 𝕜} (h : Bd v) (s : Slice E F) : Bd fun x => v (s.get x) :=
  h.comp s.get.measurable

theorem rk_int (hf : Tm f) (hg : Bd g) (Φ : H F) :
    Integrable (fun p : F × E => f (s.get p.1) * (g p.2 * Φ.f (s.put p.1 p.2))) (volume.prod volume) := by
  have := s.measurePreserving_exchange.integrable_comp_of_integrable (((hg.get s).int Φ.tm.2).mul_prod hf.2)
  --> this : Integrable ((fun z => g (s.get z.1) * Φ.f z.1 * f z.2) ∘ fun p => (s.put p.1 p.2, s.get p.1)) (volume.prod volume)
  refine this.congr (.of_forall fun p => ?_); /-> p : F × E  ⊢ ((fun z => g (s.get z.1) * Φ.f z.1 * f z.2) ∘ fun p => (s.put p.1 p.2, s.get p.1)) p = … p -/ simp [mul_comm]

theorem rk_tm (hf : Tm f) (hg : Tm g) (Φ : H F) : Tm fun x => f (s.get x) * ∫ y, g y * Φ.f (s.put x y) := by
  obtain ⟨C, hC⟩ := Φ.tm.1.2
  --> C : ℝ;  hC : ∀ (x : F), ‖Φ.f x‖ ≤ C
  refine ⟨(hf.1.get s).mul ⟨((hg.1.comp measurable_snd).mul (Φ.tm.1.comp (meas_put s))).1.integral_prod_right',
    ∫ y, ‖g y‖ * C, fun x => ?_⟩, by simpa only [integral_const_mul] using (rk_int s hf hg.1 Φ).integral_prod_left⟩
  --> x : F  ⊢ ‖∫ (y : E), g y * Φ.f (s.put x y)‖ ≤ ∫ (y : E), ‖g y‖ * C
  exact norm_integral_le_of_norm_le (hg.2.norm.mul_const C) (.of_forall fun y => norm_mul_le_of_le le_rfl (hC _))

open Classical in
def rk (f g : E → ℂ) : Module.End ℝ (H F) := if h : Tm f ∧ Tm g then
  { toFun Φ := .mk _ (rk_tm s h.1 h.2 Φ)
    map_add' Φ Ψ := by
      --> ⊢ H.mk (fun x => f (s.get x) * ∫ (y : E), g y * (Φ + Ψ).f (s.put x y)) ⋯ = H.mk (fun x => f (s.get x) * ∫ (y : E), g y * Φ.f (s.put x y)) ⋯ + H.mk (fun x => f (s.get x) * ∫ (y : E), g y * Ψ.f (s.put x y)) ⋯
      ext x; /-> x : F  ⊢ (H.mk … ⋯).f x = (… + …).f x -/ simp [mul_add, integral_add (h.2.mul (Φ.sl s x)).2 (h.2.mul (Ψ.sl s x)).2]
    map_smul' c Φ := by ext; simp [mul_left_comm _ (c : ℂ), integral_const_mul] } else 0
theorem f_rk (hf : Tm f) (hg : Tm g) (Φ : H F) (x) :
    (rk s f g Φ).f x = f (s.get x) * ∫ y, g y * Φ.f (s.put x y) := by simp [rk, hf, hg]

theorem rk_adj (hf : Tm f) (hg : Tm g) (Φ Ψ : H F) :
    ⟪rk s f g Φ, Ψ⟫ = ⟪Φ, rk s (fun y => conj (g y)) (fun y => conj (f y)) Ψ⟫ := by
  rw [inner_re, inner_re]; congr 1
  --> ⊢ ∫ (x : F), (starRingEnd ℂ) (((rk s f g) Φ).f x) * Ψ.f x = ∫ (x : F), (starRingEnd ℂ) (Φ.f x) * (… Ψ).f x
  have h1 := (Ψ.tm.1.comp measurable_fst).int' (rk_int s hf.cj hg.cj.1 (.mk _ Φ.tm.cj))
  --> h1 : Integrable (fun x => (starRingEnd ℂ) (f (s.get x.1)) * ((starRingEnd ℂ) (g x.2) * (H.mk (fun x => (starRingEnd ℂ) (Φ.f x)) ⋯).f (s.put x.1 x.2)) * Ψ.f x.1) (volume.prod volume)
  have h2 := (Φ.tm.cj.1.comp measurable_fst).int (rk_int s hg.cj hf.cj.1 Ψ)
  --> h2 : Integrable (fun x => (starRingEnd ℂ) (Φ.f x.1) * ((starRingEnd ℂ) (g (s.get x.1)) * ((starRingEnd ℂ) (f x.2) * Ψ.f (s.put x.1 x.2)))) (volume.prod volume)
  have e1 := integral_prod _ h1
  --> e1 : ∫ (z : F × E), (starRingEnd ℂ) (f (s.get z.1)) * ((starRingEnd ℂ) (g z.2) * (H.mk (fun x => (starRingEnd ℂ) (Φ.f x)) ⋯).f (s.put z.1 z.2)) * Ψ.f z.1 ∂volume.prod volume = ∫ (x : F) (y : E), (starRingEnd ℂ) (f (s.get (x, y).1)) * ((starRingEnd ℂ) (g (x, y).2) * (H.mk (fun x => (starRingEnd ℂ) (Φ.f x)) ⋯).f (s.put (x, y).1 (x, y).2)) * Ψ.f (x, y).1
  have e2 := integral_prod _ h2
  --> e2 : ∫ (z : F × E), (starRingEnd ℂ) (Φ.f z.1) * ((starRingEnd ℂ) (g (s.get z.1)) * ((starRingEnd ℂ) (f z.2) * Ψ.f (s.put z.1 z.2))) ∂volume.prod volume = ∫ (x : F) (y : E), (starRingEnd ℂ) (Φ.f (x, y).1) * ((starRingEnd ℂ) (g (s.get (x, y).1)) * ((starRingEnd ℂ) (f (x, y).2) * Ψ.f (s.put (x, y).1 (x, y).2)))
  simp only [integral_const_mul, integral_mul_const, f_mk] at e1 e2
  --> e1 : ∫ (z : F × E), (starRingEnd ℂ) (f (s.get z.1)) * ((starRingEnd ℂ) (g z.2) * (starRingEnd ℂ) (Φ.f (s.put z.1 z.2))) * Ψ.f z.1 ∂volume.prod volume = ∫ (x : F), ((starRingEnd ℂ) (f (s.get x)) * ∫ (a : E), (starRingEnd ℂ) (g a) * (starRingEnd ℂ) (Φ.f (s.put x a))) * Ψ.f x
  --> e2 : … = ∫ (x : F), (starRingEnd ℂ) (Φ.f x) * ((starRingEnd ℂ) (g (s.get x)) * ∫ (a : E), (starRingEnd ℂ) (f a) * Ψ.f (s.put x a))
  simp only [f_rk s hf hg, f_rk s hg.cj hf.cj, map_mul, ← integral_conj, ← e1, ← e2]
  --> ⊢ ∫ (z : F × E), (starRingEnd ℂ) (f (s.get z.1)) * ((starRingEnd ℂ) (g z.2) * (starRingEnd ℂ) (Φ.f (s.put z.1 z.2))) * Ψ.f z.1 ∂volume.prod volume = ∫ (z : F × E), (starRingEnd ℂ) (Φ.f z.1) * ((starRingEnd ℂ) (g (s.get z.1)) * ((starRingEnd ℂ) (f z.2) * Ψ.f (s.put z.1 z.2))) ∂volume.prod volume
  have h := s.measurePreserving_exchange
  --> h : MeasurePreserving (fun p => (s.put p.1 p.2, s.get p.1)) (volume.prod volume) (volume.prod volume)
  conv_rhs => rw [← h.map_eq]
  --> ⊢ … = ∫ (z : F × E), … ∂Measure.map (fun p => (s.put p.1 p.2, s.get p.1)) (volume.prod volume)
  rw [integral_map h.aemeasurable (h.map_eq.symm ▸ h2.1)]
  --> ⊢ … = ∫ (x : F × E), (starRingEnd ℂ) (Φ.f (s.put x.1 x.2, s.get x.1).1) * ((starRingEnd ℂ) (g (s.get (s.put x.1 x.2, s.get x.1).1)) * ((starRingEnd ℂ) (f (s.put x.1 x.2, s.get x.1).2) * Ψ.f (s.put (s.put x.1 x.2, s.get x.1).1 (s.put x.1 x.2, s.get x.1).2))) ∂volume.prod volume
  congr 1; ext p; simp; /-> p : F × E  ⊢ (starRingEnd ℂ) (f (s.get p.1)) * ((starRingEnd ℂ) (g p.2) * (starRingEnd ℂ) (Φ.f (s.put p.1 p.2))) * Ψ.f p.1 = (starRingEnd ℂ) (Φ.f (s.put p.1 p.2)) * ((starRingEnd ℂ) (g p.2) * ((starRingEnd ℂ) (f (s.get p.1)) * Ψ.f p.1)) -/ ring

theorem rk_rk (hf : Tm f) (hg : Tm g) (hf' : Tm f') (hg' : Tm g') {c : ℝ} (h : ∫ y, g y * f' y = c) (Φ : H F) :
    rk s f g (rk s f' g' Φ) = c • rk s f g' Φ := by
  ext x
  --> x : F  ⊢ ((rk s f g) ((rk s f' g') Φ)).f x = (c • (rk s f g') Φ).f x
  simp only [f_rk s hf hg, f_rk s hf' hg', f_rk s hf hg', f_smul, Slice.get_put, Slice.put_put, ← mul_assoc,
    integral_mul_const, h]; /-> ⊢ f (s.get x) * ↑c * ∫ (y : E), g' y * Φ.f (s.put x y) = ↑c * f (s.get x) * ∫ (y : E), g' y * Φ.f (s.put x y) -/ ring

def ms (v : E → ℂ) : Module.End ℝ (H F) := ml fun x => v (s.get x)
theorem f_ms (h : Bd v) (Φ : H F) (x) : (ms s v Φ).f x = v (s.get x) * Φ.f x := f_ml (h.get s) _ _
theorem ms_adj (h : Bd v) (Φ Ψ : H F) : ⟪ms s v Φ, Ψ⟫ = ⟪Φ, ms s (fun x => conj (v x)) Ψ⟫ := ml_adj (h.get s) _ _
theorem ms_rk (h : Bd v) (hf : Tm f) (hg : Tm g) (Φ : H F) :
    ms s v (rk s f g Φ) = rk s (fun y => v y * f y) g Φ := by
  ext x; /-> x : F  ⊢ ((ms s v) ((rk s f g) Φ)).f x = ((rk s (fun y => v y * f y) g) Φ).f x -/ simp only [f_ms s h, f_rk s hf hg, f_rk s (h.tm hf) hg, mul_assoc]
theorem ml_cont (v : F → ℂ) (h : Bd v) : Continuous (ml v : H F → H F) := by
  obtain ⟨C, hC⟩ := h.2
  --> C : ℝ;  hC : ∀ (x : F), ‖v x‖ ≤ C
  have h0 : 0 ≤ C := (norm_nonneg _).trans (hC 0)
  refine AddMonoidHomClass.continuous_of_bound (ml v) C fun Φ => le_of_sq_le_sq ?_ (by positivity)
  --> Φ : H F  ⊢ ‖(ml v) Φ‖ ^ 2 ≤ (C * ‖Φ‖) ^ 2
  rw [mul_pow, ← real_inner_self_eq_norm_sq, ← real_inner_self_eq_norm_sq, inner_sq, inner_sq, ← integral_const_mul]
  --> ⊢ ∫ (x : F), ‖((ml v) Φ).f x‖ ^ 2 ≤ ∫ (a : F), C ^ 2 * ‖Φ.f a‖ ^ 2
  refine integral_mono (H.tm _).sq (Φ.tm.sq.const_mul _) fun x => ?_
  --> x : F  ⊢ ‖((ml v) Φ).f x‖ ^ 2 ≤ C ^ 2 * ‖Φ.f x‖ ^ 2
  simp only [f_ml h, norm_mul, mul_pow]; gcongr; /-> ⊢ ‖v x‖ ≤ C -/ exact hC x

def Indep (s : Slice E F) (t : Slice E' F) : Prop := (∀ y, s.get (t.embed y) = 0) ∧ ∀ y, t.get (s.embed y) = 0
variable {s}
theorem Indep.symm (h : Indep s t) : Indep t s := And.symm h
theorem Indep.get (h : Indep s t) (x y) : s.get (t.put x y) = s.get x := by
  simp only [Slice.put, map_add, h.1, add_zero]
theorem Indep.put (h : Indep s t) (x y z) : s.put (t.put x y) z = t.put (s.put x z) y := by
  rw [Slice.put, h.get, Slice.put.eq_1 t (s.put x z), h.symm.get]; simp only [Slice.put]; /-> ⊢ x + t.embed (y - t.get x) + s.embed (z - s.get x) = x + s.embed (z - s.get x) + t.embed (y - t.get x) -/ abel

theorem rk_ml {w : F → ℂ} (hw : Bd w) (hi : ∀ x y, w (s.put x y) = w x) (hf : Tm f) (hg : Tm g) (Φ : H F) :
    rk s f g (ml w Φ) = ml w (rk s f g Φ) := by
  ext x; /-> x : F  ⊢ ((rk s f g) ((ml w) Φ)).f x = ((ml w) ((rk s f g) Φ)).f x -/ simp only [f_rk s hf hg, f_ml hw, hi, mul_left_comm _ (w x), integral_const_mul]

inductive Lc (s : Slice E F) : Module.End ℝ (H F) → Module.End ℝ (H F) → Prop
  | m {v : E → ℂ} : Bd v → Lc s (ms s v) (ms s fun y => conj (v y))
  | r {f g : E → ℂ} : Tm f → Tm g → Lc s (rk s f g) (rk s (fun y => conj (g y)) fun y => conj (f y))

variable {A A' B B' : Module.End ℝ (H F)}
theorem Lc.symm (h : Lc s A A') : Lc s A' A := by
  cases h with
  --> v✝ : E → ℂ;  h : Bd v✝  ⊢ Lc s (ms s fun y => (starRingEnd ℂ) (v✝ y)) (ms s v✝)
  | m h => simpa using Lc.m (s := s) h.cj
  --> f✝ g✝ : E → ℂ;  h : Tm f✝;  h' : Tm g✝
  --> ⊢ Lc s (rk s (fun y => (starRingEnd ℂ) (g✝ y)) fun y => (starRingEnd ℂ) (f✝ y)) (rk s f✝ g✝)
  | r h h' => simpa using Lc.r (s := s) h'.cj h.cj
theorem Lc.adj (h : Lc s A A') (Φ Ψ : H F) : ⟪A Φ, Ψ⟫ = ⟪Φ, A' Ψ⟫ := by
  cases h with
  --> v✝ : E → ℂ;  h : Bd v✝  ⊢ ⟪(ms s v✝) Φ, Ψ⟫ = ⟪Φ, (ms s fun y => (starRingEnd ℂ) (v✝ y)) Ψ⟫
  | m h => exact ms_adj s h _ _
  --> f✝ g✝ : E → ℂ;  h : Tm f✝;  h' : Tm g✝
  --> ⊢ ⟪(rk s f✝ g✝) Φ, Ψ⟫ = ⟪Φ, (rk s (fun y => (starRingEnd ℂ) (g✝ y)) fun y => (starRingEnd ℂ) (f✝ y)) Ψ⟫
  | r h h' => exact rk_adj s h h' _ _
theorem Lc.comm (h : Lc s A A') (k : Lc t B B') (hi : Indep s t) (Φ : H F) : A (B Φ) = B (A Φ) := by
  cases h with
  --> v✝ : E → ℂ;  h : Bd v✝  ⊢ (ms s v✝) (B Φ) = B ((ms s v✝) Φ)
  | m h => cases k with
    --> h : Bd v✝¹;  v✝ : E' → ℂ;  k : Bd v✝  ⊢ (ms s v✝¹) ((ms t v✝) Φ) = (ms t v✝) ((ms s v✝¹) Φ)
    | m k => ext; /-> x✝ : F  ⊢ ((ms s v✝¹) ((ms t v✝) Φ)).f x✝ = ((ms t v✝) ((ms s v✝¹) Φ)).f x✝ -/ simp only [f_ms _ h, f_ms _ k, mul_left_comm]
    --> f✝ g✝ : E' → ℂ;  k : Tm f✝;  k' : Tm g✝  ⊢ (ms s v✝) ((rk t f✝ g✝) Φ) = (rk t f✝ g✝) ((ms s v✝) Φ)
    | r k k' => exact (rk_ml (h.get s) (by simp [hi.get]) k k' Φ).symm
  --> f g : E → ℂ;  h : Tm f;  h' : Tm g  ⊢ (rk s f g) (B Φ) = B ((rk s f g) Φ)
  | @r f g h h' => cases k with
    --> v✝ : E' → ℂ;  k : Bd v✝  ⊢ (rk s f g) ((ms t v✝) Φ) = (ms t v✝) ((rk s f g) Φ)
    | m k => exact rk_ml (k.get t) (by simp [hi.symm.get]) h h' Φ
    | @r f' g' k k' =>
      --> f' g' : E' → ℂ;  k : Tm f';  k' : Tm g'  ⊢ (rk s f g) ((rk t f' g') Φ) = (rk t f' g') ((rk s f g) Φ)
      ext x
      --> x : F  ⊢ ((rk s f g) ((rk t f' g') Φ)).f x = ((rk t f' g') ((rk s f g) Φ)).f x
      have hb : Bd fun p : E × E' => Φ.f (t.put (s.put x p.1) p.2) :=
        Φ.tm.1.comp (by unfold Slice.put; /-> ⊢ Measurable fun p => x + s.embed (p.1 - s.get x) + t.embed (p.2 - t.get (x + s.embed (p.1 - s.get x))) -/ fun_prop)
      have := integral_integral_swap (f := fun a b => g a * g' b * Φ.f (t.put (s.put x a) b))
        (hb.int' (h'.2.mul_prod k'.2))
      --> this : ∫ (x_1 : E) (y : E'), g x_1 * g' y * Φ.f (t.put (s.put x x_1) y) = ∫ (y : E') (x_1 : E), g x_1 * g' y * Φ.f (t.put (s.put x x_1) y)
      simp only [f_rk _ h h', f_rk _ k k', hi.get, hi.symm.get, hi.put, mul_left_comm (g _) (f' _),
        mul_left_comm (g' _) (f _), integral_const_mul]
      --> ⊢ f (s.get x) * (f' (t.get x) * ∫ (a : E), g a * ∫ (y : E'), g' y * Φ.f (t.put (s.put x a) y)) = f' (t.get x) * (f (s.get x) * ∫ (a : E'), g' a * ∫ (y : E), g y * Φ.f (t.put (s.put x y) a))
      rw [mul_left_comm]; congr 2
      --> ⊢ ∫ (a : E), g a * ∫ (y : E'), g' y * Φ.f (t.put (s.put x a) y) = ∫ (a : E'), g' a * ∫ (y : E), g y * Φ.f (t.put (s.put x y) a)
      simp only [← integral_const_mul, ← mul_assoc, this]
      --> ⊢ ∫ (y : E') (x_1 : E), g x_1 * g' y * Φ.f (t.put (s.put x x_1) y) = ∫ (a : E') (a_1 : E), g' a * g a_1 * Φ.f (t.put (s.put x a_1) a)
      simp only [mul_comm]

theorem inner_rk_rk (hf : Tm f) (hg : Tm g) (h1 : ∫ y, ‖f y‖ ^ 2 = 1) (Φ : H F) :
    Integrable (fun x => ‖∫ y, g y * Φ.f (s.put x y)‖ ^ 2) s.rest ∧
      ∫ x, ‖∫ y, g y * Φ.f (s.put x y)‖ ^ 2 ∂s.rest = ⟪rk s f g Φ, rk s f g Φ⟫ := by
  have := s.fubini (rk s f g Φ).tm.sq
  --> this : Integrable (fun x => ∫ (y : E), ‖((rk s f g) Φ).f (s.put x y)‖ ^ 2) s.rest ∧ ∫ (x : F), ∫ (y : E), ‖((rk s f g) Φ).f (s.put x y)‖ ^ 2 ∂s.rest = ∫ (x : F), ‖((rk s f g) Φ).f x‖ ^ 2
  rw [← inner_sq] at this
  --> this : … ∧ … = ⟪(rk s f g) Φ, (rk s f g) Φ⟫
  simpa only [f_rk s hf hg, Slice.get_put, Slice.put_put, norm_mul, mul_pow, integral_mul_const, h1, one_mul]
    using this

theorem sum_window {M : Type*} [AddCommMonoid M] {n lo len : ℕ} {f : ℕ → M} (h : lo + len ≤ n)
    (h0 : ∀ i < n, i < lo ∨ lo + len ≤ i → f i = 0) : ∑ i ∈ range len, f (lo + i) = ∑ i ∈ range n, f i := by
  have := sum_Ico_eq_sum_range f lo (lo + len)
  --> this : ∑ k ∈ Ico lo (lo + len), f k = ∑ k ∈ range (lo + len - lo), f (lo + k)
  rw [Nat.add_sub_cancel_left] at this
  --> this : ∑ k ∈ Ico lo (lo + len), f k = ∑ k ∈ range len, f (lo + k)
  rw [← this]
  --> ⊢ ∑ k ∈ Ico lo (lo + len), f k = ∑ i ∈ range n, f i
  exact sum_subset (fun i hi => by simp at *; omega) fun i hi h => h0 i (by simpa using hi) (by simp at h; /-> i : ℕ;  hi : i ∈ range n;  h : lo ≤ i → lo + len ≤ i  ⊢ i < lo ∨ lo + len ≤ i -/ omega)

theorem sum_below {M : Type*} [AddCommMonoid M] {n len : ℕ} {f : ℕ → M} (h : len ≤ n)
    (h0 : ∀ i < n, len ≤ i → f i = 0) : ∑ i ∈ range len, f i = ∑ i ∈ range n, f i :=
  sum_subset (range_mono h) fun i hi h => h0 i (by simpa using hi) (by simpa using h)

theorem sum_lt {M : Type*} [AddCommMonoid M] {n len : ℕ} (h : len ≤ n) (f : ℕ → M) :
    ∑ i ∈ range n, (if i < len then f i else 0) = ∑ i ∈ range len, f i := by
  rw [← sum_filter]; congr 1; ext; simp; omega

theorem sum_mul_range {M : Type*} [AddCommMonoid M] (n m : ℕ) (f : ℕ → M) :
    ∑ p ∈ range (n * m), f p = ∑ i ∈ range n, ∑ j ∈ range m, f (i * m + j) := by
  rw [← sum_range_div_mod]; simp only [Nat.div_add_mod']

theorem skip0 (c x : ℝ) [Decidable (c = 0)] : (if c = 0 then 0 else c * x) = c * x := by split_ifs with h <;> simp [h]

/-- Strip matching outer sums. -/
macro "sc" i:ident h:ident : tactic => `(tactic| refine Finset.sum_congr rfl fun $i $h => ?_)
end NS
end
end

-- Module Lan
section
noncomputable section
set_option autoImplicit false
set_option maxHeartbeats 400000
namespace NS
open QM Finset ComplexConjugate Numerics
open scoped RealInnerProductSpace
open Complex (normSq)

def fm (p q : ℕ) (a : ℝ) (z : ℂ) : ℂ := z ^ p * conj z ^ q * (Real.exp (-a * normSq z) : ℝ)

theorem int_gauss {a : ℝ} (ha : 0 < a) : Integrable fun z : ℂ => Real.exp (-a * normSq z) := by
  apply Integrable.of_integral_ne_zero
  --> ⊢ ∫ (a_1 : ℂ), Real.exp (-a * normSq a_1) ≠ 0
  simp only [← Complex.sq_norm]
  --> ⊢ ∫ (a_1 : ℂ), Real.exp (-a * ‖a_1‖ ^ 2) ≠ 0
  rw [GaussianFourier.integral_rexp_neg_mul_sq_norm ha]; /-> ⊢ (Real.pi / a) ^ (↑(Module.finrank ℝ ℂ) / 2) ≠ 0 -/ positivity

theorem tm_gauss {f : ℂ → ℂ} (hf : Continuous f) {a : ℝ} (ha : 0 < a) (n : ℝ)
    (h : ∀ z, ‖f z‖ ≤ Real.exp (n * ‖z‖ + -a * normSq z)) : Tm f := by
  have k (z : ℂ) : ‖f z‖ ≤ Real.exp (n ^ 2 / (2 * a)) * Real.exp (-(a / 2) * normSq z) := by
    refine (h z).trans ?_
    --> ⊢ Real.exp (n * ‖z‖ + -a * normSq z) ≤ Real.exp (n ^ 2 / (2 * a)) * Real.exp (-(a / 2) * normSq z)
    rw [← Real.exp_add, ← Complex.sq_norm, Real.exp_le_exp, ← sub_nonneg]
    --> ⊢ 0 ≤ n ^ 2 / (2 * a) + -(a / 2) * ‖z‖ ^ 2 - (n * ‖z‖ + -a * ‖z‖ ^ 2)
    convert (by positivity : 0 ≤ (n - a * ‖z‖) ^ 2 / (2 * a)) using 1; field_simp; /-> ⊢ n ^ 2 + -(a ^ 2 * ‖z‖ ^ 2) - 2 * a * ‖z‖ * (n + -(a * ‖z‖)) = (n - a * ‖z‖) ^ 2 -/ ring
  refine ⟨⟨hf.stronglyMeasurable, _, fun z => (k z).trans (mul_le_of_le_one_right (by positivity) ?_)⟩,
    ((int_gauss (half_pos ha)).const_mul _).mono' hf.aestronglyMeasurable (.of_forall k)⟩
  --> z : ℂ  ⊢ Real.exp (-(a / 2) * normSq z) ≤ 1
  rw [Real.exp_le_one_iff]; /-> ⊢ -(a / 2) * normSq z ≤ 0 -/ nlinarith [Complex.normSq_nonneg z]

theorem tm_fm (p q : ℕ) {a : ℝ} (ha : 0 < a) : Tm (fm p q a) := by
  refine tm_gauss (by unfold fm; fun_prop) ha (p + q : ℕ) fun z => ?_
  --> z : ℂ  ⊢ ‖fm p q a z‖ ≤ Real.exp (↑(p + q) * ‖z‖ + -a * normSq z)
  simp only [fm, norm_mul, norm_pow, Complex.norm_conj, Complex.norm_real, Real.norm_eq_abs, Real.abs_exp,
    Real.exp_add, ← pow_add, Real.exp_nat_mul]
  --> ⊢ ‖z‖ ^ (p + q) * Real.exp (-a * normSq z) ≤ Real.exp ‖z‖ ^ (p + q) * Real.exp (-a * normSq z)
  gcongr; /-> ⊢ ‖z‖ ≤ Real.exp ‖z‖ -/ linarith [Real.add_one_le_exp ‖z‖]

theorem conj_fm (p q a z) : conj (fm p q a z) = fm q p a z := by
  simp only [fm, map_mul, map_pow, Complex.conj_conj, Complex.conj_ofReal]; ring
theorem fm_mul (p q a p' q' a' z) : fm p q a z * fm p' q' a' z = fm (p + p') (q + q') (a + a') z := by
  simp only [fm, neg_add, add_mul, Real.exp_add, Complex.ofReal_mul]; /-> ⊢ z ^ p * (starRingEnd ℂ) z ^ q * ↑(Real.exp (-a * normSq z)) * (z ^ p' * (starRingEnd ℂ) z ^ q' * ↑(Real.exp (-a' * normSq z))) = z ^ (p + p') * (starRingEnd ℂ) z ^ (q + q') * (↑(Real.exp (-a * normSq z)) * ↑(Real.exp (-a' * normSq z))) -/ ring
theorem fm_self (p a z) : fm p p a z = (normSq z ^ p * Real.exp (-a * normSq z) : ℝ) := by
  simp only [fm, ← mul_pow, Complex.mul_conj, Complex.ofReal_mul, Complex.ofReal_pow]

theorem int_fm (p q : ℕ) {a : ℝ} (ha : 0 < a) :
    ∫ z, fm p q a z = (if p = q then Real.pi * (fac p / a ^ (p + 1)) else 0 : ℝ) := by
  split_ifs with h
  --> h : p = q  ⊢ ∫ (z : ℂ), fm p q a z = ↑(Real.pi * (fac p / a ^ (p + 1)))
  · subst h
    --> ⊢ ∫ (z : ℂ), fm p p a z = ↑(Real.pi * (fac p / a ^ (p + 1)))
    simp only [fm_self]; rw [integral_complex_ofReal]; congr 1
    --> ⊢ ∫ (x : ℂ), normSq x ^ p * Real.exp (-a * normSq x) = Real.pi * (fac p / a ^ (p + 1))
    have := Complex.integral_rpow_mul_exp_neg_mul_rpow (p := 2) (q := (2 * p : ℕ)) (b := a) (by norm_num)
      (by linarith [(2 * p).cast_nonneg (α := ℝ)]) ha
    --> this : ∫ (x : ℂ), ‖x‖ ^ ↑(2 * p) * Real.exp (-a * ‖x‖ ^ 2) = 2 * Real.pi / 2 * a ^ (-(↑(2 * p) + 2) / 2) * Real.Gamma ((↑(2 * p) + 2) / 2)
    simp only [Real.rpow_natCast, Real.rpow_two, pow_mul, Complex.sq_norm] at this
    --> this : ∫ (x : ℂ), normSq x ^ p * Real.exp (-a * normSq x) = …
    rw [this, show (((2 * p : ℕ) : ℝ) + 2) / 2 = p + 1 by push_cast; ring, Real.Gamma_nat_eq_factorial,
      show -(((2 * p : ℕ) : ℝ) + 2) / 2 = -((p + 1 : ℕ) : ℝ) by push_cast; ring, Real.rpow_neg ha.le,
      Real.rpow_natCast, fac]; /-> ⊢ 2 * Real.pi / 2 * (a ^ (p + 1))⁻¹ * ↑p.factorial = Real.pi * (↑p.factorial / a ^ (p + 1)) -/ ring
  --> h : ¬p = q  ⊢ ∫ (z : ℂ), fm p q a z = ↑0
  · have hne : (p : ℂ) - q ≠ 0 := sub_ne_zero.2 (by exact_mod_cast h)
    set w := Circle.exp (Real.pi / (p - q)) with hw
    have h1 : (w : ℂ) ^ p * conj (w : ℂ) ^ q = -1 := by
      rw [hw, Circle.coe_exp, ← Complex.exp_conj, ← Complex.exp_nat_mul, ← Complex.exp_nat_mul, ← Complex.exp_add,
        ← Complex.exp_pi_mul_I, map_mul, Complex.conj_ofReal, Complex.conj_I]
      --> ⊢ Complex.exp (↑p * (↑(Real.pi / (↑p - ↑q)) * Complex.I) + ↑q * (↑(Real.pi / (↑p - ↑q)) * -Complex.I)) = Complex.exp (↑Real.pi * Complex.I)
      congr 1; push_cast; field_simp; /-> ⊢ ↑p + -↑q = ↑p - ↑q -/ ring
    have h2 := (rotation w).measurePreserving.integral_comp (rotation w).toHomeomorph.measurableEmbedding (fm p q a)
    --> h2 : ∫ (x : ℂ), fm p q a ((rotation w) x) ∂volume = ∫ (y : ℂ), fm p q a y ∂volume
    have h3 (z) : fm p q a (rotation w z) = -fm p q a z := by
      simp only [fm, rotation_apply, map_mul, Circle.normSq_coe, one_mul, mul_pow]
      --> ⊢ ↑w ^ p * z ^ p * ((starRingEnd ℂ) ↑w ^ q * (starRingEnd ℂ) z ^ q) * ↑(Real.exp (-a * normSq z)) = -(z ^ p * (starRingEnd ℂ) z ^ q * ↑(Real.exp (-a * normSq z)))
      linear_combination (z ^ p * conj z ^ q * (Real.exp (-a * normSq z) : ℝ)) * h1
    simp only [h3, integral_neg] at h2
    --> h2 : -∫ (a_1 : ℂ), fm p q a a_1 ∂volume = ∫ (a_1 : ℂ), fm p q a a_1 ∂volume
    push_cast; /-> ⊢ ∫ (z : ℂ), fm p q a z = 0 -/ linear_combination -h2 / 2

def Hg {R : Type*} [CommRing R] (a b : R) : ℕ → ℕ → R
  | 0, j => a ^ j
  | n + 1, j => b * Hg a b n j - j * Hg a b n (j - 1)

theorem Hg_eq (a b : ℂ) (n j : ℕ) : Hg a b n j =
    ∑ k ∈ range (n + 1), n.choose k * ((-1) ^ k * j.descFactorial k * a ^ (j - k) * b ^ (n - k)) := by
  induction n generalizing j with
  --> ⊢ Hg a b 0 j = ∑ k ∈ range (0 + 1), ↑(Nat.choose 0 k) * (… * b ^ (0 - k))
  | zero => simp [Hg]
  | succ n ih =>
    --> ih : ∀ (j : ℕ), Hg a b n j = ∑ k ∈ range (n + 1), ↑(n.choose k) * ((-1) ^ k * ↑(j.descFactorial k) * a ^ (j - k) * b ^ (n - k))
    --> ⊢ Hg a b (n + 1) j = ∑ k ∈ range (n + 1 + 1), ↑((n + 1).choose k) * (… * b ^ (n + 1 - k))
    rw [Finset.sum_choose_succ_mul (fun k l => (-1 : ℂ) ^ k * j.descFactorial k * a ^ (j - k) * b ^ l), Hg, ih, ih,
      mul_sum, mul_sum, ← sum_add_distrib, ← sum_sub_distrib]
    --> ⊢ ∑ x ∈ range (n + 1), (b * (↑(n.choose x) * ((-1) ^ x * ↑(j.descFactorial x) * a ^ (j - x) * b ^ (n - x))) - ↑j * (↑(n.choose x) * ((-1) ^ x * ↑((j - 1).descFactorial x) * a ^ (j - 1 - x) * b ^ (n - x)))) = ∑ x ∈ range (n + 1), (↑(n.choose x) * ((-1) ^ x * ↑(j.descFactorial x) * a ^ (j - x) * b ^ (n + 1 - x)) + ↑(n.choose x) * ((-1) ^ (x + 1) * ↑(j.descFactorial (x + 1)) * a ^ (j - (x + 1)) * b ^ (n - x)))
    sc k hk
    --> k : ℕ;  hk : k ∈ range (n + 1)
    --> ⊢ b * (↑(n.choose k) * ((-1) ^ k * ↑(j.descFactorial k) * a ^ (j - k) * b ^ (n - k))) - ↑j * (↑(n.choose k) * ((-1) ^ k * ↑((j - 1).descFactorial k) * a ^ (j - 1 - k) * b ^ (n - k))) = ↑(n.choose k) * ((-1) ^ k * ↑(j.descFactorial k) * a ^ (j - k) * b ^ (n + 1 - k)) + ↑(n.choose k) * ((-1) ^ (k + 1) * ↑(j.descFactorial (k + 1)) * a ^ (j - (k + 1)) * b ^ (n - k))
    rw [show n + 1 - k = n - k + 1 by simp at hk; /-> hk : k ≤ n -/ omega]
    --> ⊢ … = ↑(n.choose k) * (… * b ^ (n - k + 1)) + …
    cases j with
    --> ⊢ b * (↑(n.choose k) * ((-1) ^ k * ↑(Nat.descFactorial 0 k) * a ^ (0 - k) * b ^ (n - k))) - ↑0 * (↑(n.choose k) * ((-1) ^ k * ↑((0 - 1).descFactorial k) * a ^ (0 - 1 - k) * b ^ (n - k))) = ↑(n.choose k) * ((-1) ^ k * ↑(Nat.descFactorial 0 k) * a ^ (0 - k) * b ^ (n - k + 1)) + ↑(n.choose k) * ((-1) ^ (k + 1) * ↑(Nat.descFactorial 0 (k + 1)) * a ^ (0 - (k + 1)) * b ^ (n - k))
    | zero => simp; /-> ⊢ b * (↑(n.choose k) * ((-1) ^ k * ↑(Nat.descFactorial 0 k) * b ^ (n - k))) = ↑(n.choose k) * ((-1) ^ k * ↑(Nat.descFactorial 0 k) * b ^ (n - k + 1)) -/ ring
    --> ⊢ b * (↑(n.choose k) * ((-1) ^ k * ↑((j + 1).descFactorial k) * a ^ (j + 1 - k) * b ^ (n - k))) - ↑(j + 1) * (↑(n.choose k) * ((-1) ^ k * ↑((j + 1 - 1).descFactorial k) * a ^ (j + 1 - 1 - k) * b ^ (n - k))) = ↑(n.choose k) * ((-1) ^ k * ↑((j + 1).descFactorial k) * a ^ (j + 1 - k) * b ^ (n - k + 1)) + ↑(n.choose k) * ((-1) ^ (k + 1) * ↑((j + 1).descFactorial (k + 1)) * a ^ (j + 1 - (k + 1)) * b ^ (n - k))
    | succ j => simp only [Nat.succ_descFactorial_succ, Nat.add_sub_cancel, Nat.add_sub_add_right]; push_cast; /-> ⊢ … - (↑j + 1) * (↑(n.choose k) * ((-1) ^ k * ↑(j.descFactorial k) * a ^ (j - k) * b ^ (n - k))) = … + ↑(n.choose k) * ((-1) ^ (k + 1) * ((↑j + 1) * ↑(j.descFactorial k)) * a ^ (j - k) * b ^ (n - k)) -/ ring

theorem Hg_deriv {a b : ℝ → ℂ} {a' b' : ℂ} {t : ℝ} (ha : HasDerivAt a a' t) (hb : HasDerivAt b b' t) (n j : ℕ) :
    HasDerivAt (fun t => Hg (a t) (b t) n j) (j * Hg (a t) (b t) n (j - 1) * a' + n * Hg (a t) (b t) (n - 1) j * b') t := by
  induction n generalizing j with
  --> ⊢ HasDerivAt (fun t => Hg (a t) (b t) 0 j) (↑j * Hg (a t) (b t) 0 (j - 1) * a' + ↑0 * Hg (a t) (b t) (0 - 1) j * b') t
  | zero => simpa [Hg] using ha.fun_pow j
  | succ n ih =>
    --> ih : ∀ (j : ℕ), HasDerivAt (fun t => Hg (a t) (b t) n j) (↑j * Hg (a t) (b t) n (j - 1) * a' + ↑n * Hg (a t) (b t) (n - 1) j * b') t
    --> ⊢ HasDerivAt (fun t => Hg (a t) (b t) (n + 1) j) (↑j * Hg (a t) (b t) (n + 1) (j - 1) * a' + ↑(n + 1) * Hg (a t) (b t) (n + 1 - 1) j * b') t
    refine ((hb.fun_mul (ih j)).fun_sub ((ih (j - 1)).const_mul (j : ℂ))).congr_deriv ?_
    --> ⊢ b' * Hg (a t) (b t) n j + b t * (↑j * Hg (a t) (b t) n (j - 1) * a' + ↑n * Hg (a t) (b t) (n - 1) j * b') - ↑j * (↑(j - 1) * Hg (a t) (b t) n (j - 1 - 1) * a' + ↑n * Hg (a t) (b t) (n - 1) (j - 1) * b') = … + …
    cases n <;> simp only [Hg, Nat.add_sub_cancel] <;> push_cast <;> ring

def gs (z : ℂ) : ℂ := (Real.exp (-(1 / 2) * normSq z) : ℝ)
def nm (n j : ℕ) : ℝ := 1 / (√(fac n) * √(fac j) * √Real.pi)
def ph (I : ℕ × ℕ) (z : ℂ) : ℂ := nm I.1 I.2 * (Hg z (conj z) I.1 I.2 * gs z)
theorem fac_pos (n) : 0 < fac n := by unfold fac; positivity

theorem ph_eq (n j : ℕ) (z : ℂ) :
    ph (n, j) z = ∑ k ∈ range (n + 1), (hc n j k / √Real.pi : ℝ) * fm (j - k) (n - k) (1 / 2) z := by
  simp only [ph, Hg_eq, sum_mul, mul_sum]; sc k hk
  --> k : ℕ;  hk : k ∈ range (n + 1)
  --> ⊢ ↑(nm n j) * (↑(n.choose k) * ((-1) ^ k * ↑(j.descFactorial k) * z ^ (j - k) * (starRingEnd ℂ) z ^ (n - k)) * gs z) = …
  simp only [fm, gs, nm, hc, Nat.descFactorial_eq_factorial_mul_choose, fac]; push_cast; /-> ⊢ 1 / (↑√↑n.factorial * ↑√↑j.factorial * ↑√Real.pi) * (↑(n.choose k) * ((-1) ^ k * (↑k.factorial * ↑(j.choose k)) * z ^ (j - k) * (starRingEnd ℂ) z ^ (n - k)) * Complex.exp (-(1 / 2) * ↑(normSq z))) = (-1) ^ k * ↑(n.choose k) * ↑(j.choose k) * ↑k.factorial / (↑√↑n.factorial * ↑√↑j.factorial) / ↑√Real.pi * (z ^ (j - k) * (starRingEnd ℂ) z ^ (n - k) * Complex.exp (-(1 / 2) * ↑(normSq z))) -/ ring

theorem tm_ph (I : ℕ × ℕ) : Tm (ph I) := by
  rw [funext (ph_eq I.1 I.2)]; /-> ⊢ Tm fun x => ∑ k ∈ range (I.1 + 1), ↑(hc I.1 I.2 k / √Real.pi) * fm (I.2 - k) (I.1 - k) (1 / 2) x -/ exact .sum _ fun k => (tm_fm _ _ (by norm_num)).cmul _

theorem int_me (I J : ℕ × ℕ) (p q : ℕ) {a : ℝ} (ha : 0 ≤ a) : ∫ z, conj (ph I z) * (fm p q a z * ph J z) =
    (if J.2 + I.1 + p = I.2 + J.1 + q then me I.1 I.2 J.1 J.2 p a else 0 : ℝ) := by
  obtain ⟨n1, j1⟩ := I; obtain ⟨n2, j2⟩ := J
  --> n1 j1 n2 j2 : ℕ
  --> ⊢ ∫ (z : ℂ), (starRingEnd ℂ) (ph (n1, j1) z) * (fm p q a z * ph (n2, j2) z) = ↑(if (n2, j2).2 + (n1, j1).1 + p = (n1, j1).2 + (n2, j2).1 + q then me (n1, j1).1 (n1, j1).2 (n2, j2).1 (n2, j2).2 p a else 0)
  have h1 : 0 < 1 + a := by positivity
  have e (z) : conj (ph (n1, j1) z) * (fm p q a z * ph (n2, j2) z) = ∑ k ∈ range (n1 + 1), ∑ l ∈ range (n2 + 1),
      (hc n1 j1 k / √Real.pi * (hc n2 j2 l / √Real.pi) : ℝ) *
        fm (n1 - k + (p + (j2 - l))) (j1 - k + (q + (n2 - l))) (1 + a) z := by
    rw [ph_eq, ph_eq, map_sum, mul_sum, sum_mul_sum]; sc k hk; sc l hl
    --> k : ℕ;  hk : k ∈ range (n1 + 1);  l : ℕ;  hl : l ∈ range (n2 + 1)
    --> ⊢ (starRingEnd ℂ) (↑(hc n1 j1 k / √Real.pi) * fm (j1 - k) (n1 - k) (1 / 2) z) * (fm p q a z * (↑(hc n2 j2 l / √Real.pi) * fm (j2 - l) (n2 - l) (1 / 2) z)) = …
    rw [show 1 + a = 1 / 2 + (a + 1 / 2) by ring, ← fm_mul, ← fm_mul, map_mul, conj_fm, Complex.conj_ofReal,
      Complex.ofReal_mul]; /-> ⊢ ↑(hc n1 j1 k / √Real.pi) * fm (n1 - k) (j1 - k) (1 / 2) z * … = ↑(hc n1 j1 k / √Real.pi) * ↑(hc n2 j2 l / √Real.pi) * (fm (n1 - k) (j1 - k) (1 / 2) z * (fm p q a z * fm (j2 - l) (n2 - l) (1 / 2) z)) -/ ring
  simp only [e]
  --> ⊢ ∫ (z : ℂ), ∑ k ∈ range (n1 + 1), ∑ l ∈ range (n2 + 1), ↑(hc n1 j1 k / √Real.pi * (hc n2 j2 l / √Real.pi)) * fm (n1 - k + (p + (j2 - l))) (j1 - k + (q + (n2 - l))) (1 + a) z = ↑(if j2 + n1 + p = j1 + n2 + q then me n1 j1 n2 j2 p a else 0)
  rw [integral_finsetSum _ fun k _ => (Tm.sum _ fun l => (tm_fm _ _ h1).cmul _).2]
  --> ⊢ ∑ i ∈ range (n1 + 1), ∫ (a_1 : ℂ), ∑ i_1 ∈ range (n2 + 1), ↑(hc n1 j1 i / √Real.pi * (hc n2 j2 i_1 / √Real.pi)) * fm (n1 - i + (p + (j2 - i_1))) (j1 - i + (q + (n2 - i_1))) (1 + a) a_1 = …
  simp only [integral_finsetSum _ fun l _ => ((tm_fm (_ + (p + (j2 - l))) (_ + (q + (n2 - l))) h1).cmul
    ((_ * (hc n2 j2 l / √Real.pi) : ℝ) : ℂ)).2, integral_const_mul, int_fm _ _ h1]
  --> ⊢ ∑ x ∈ range (n1 + 1), ∑ x_1 ∈ range (n2 + 1), ↑(hc n1 j1 x / √Real.pi * (hc n2 j2 x_1 / √Real.pi)) * ↑(if n1 - x + (p + (j2 - x_1)) = j1 - x + (q + (n2 - x_1)) then Real.pi * (fac (n1 - x + (p + (j2 - x_1))) / (1 + a) ^ (n1 - x + (p + (j2 - x_1)) + 1)) else 0) = …
  simp only [← Complex.ofReal_mul, ← Complex.ofReal_sum]; congr 1
  --> ⊢ (∑ i ∈ range (n1 + 1), ∑ i_1 ∈ range (n2 + 1), hc n1 j1 i / √Real.pi * (hc n2 j2 i_1 / √Real.pi) * if n1 - i + (p + (j2 - i_1)) = j1 - i + (q + (n2 - i_1)) then Real.pi * (fac (n1 - i + (p + (j2 - i_1))) / (1 + a) ^ (n1 - i + (p + (j2 - i_1)) + 1)) else 0) = if j2 + n1 + p = j1 + n2 + q then me n1 j1 n2 j2 p a else 0
  rw [← boole_mul _ (me _ _ _ _ _ _)]
  --> ⊢ … = (if j2 + n1 + p = j1 + n2 + q then 1 else 0) * me n1 j1 n2 j2 p a
  simp only [me, mul_sum]; sc k hk; sc l hl
  --> k : ℕ;  hk : k ∈ range (n1 + 1);  l : ℕ;  hl : l ∈ range (n2 + 1)
  --> ⊢ (hc n1 j1 k / √Real.pi * (hc n2 j2 l / √Real.pi) * if n1 - k + (p + (j2 - l)) = j1 - k + (q + (n2 - l)) then Real.pi * (fac (n1 - k + (p + (j2 - l))) / (1 + a) ^ (n1 - k + (p + (j2 - l)) + 1)) else 0) = … * (hc n1 j1 k * (hc n2 j2 l * (fac (j2 + n1 + p - (k + l)) / (1 + a) ^ (j2 + n1 + p - (k + l) + 1))))
  simp only [mem_range] at hk hl
  --> hk : k < n1 + 1;  hl : l < n2 + 1
  by_cases h : j1 < k; /-> h : j1 < k -/ · simp [hc, Nat.choose_eq_zero_of_lt h]
  --> h : ¬j1 < k
  by_cases h' : j2 < l; /-> h' : j2 < l -/ · simp [hc, Nat.choose_eq_zero_of_lt h']
  --> h' : ¬j2 < l
  rw [div_mul_div_comm, Real.mul_self_sqrt Real.pi_pos.le]
  --> ⊢ (hc n1 j1 k * hc n2 j2 l / Real.pi * …) = …
  split_ifs <;> try omega
  --> h✝¹ : n1 - k + (p + (j2 - l)) = j1 - k + (q + (n2 - l));  h✝ : j2 + n1 + p = j1 + n2 + q
  --> ⊢ hc n1 j1 k * hc n2 j2 l / Real.pi * (Real.pi * …) = 1 * …
  · rw [show n1 - k + (p + (j2 - l)) = j2 + n1 + p - (k + l) by omega]; /-> ⊢ hc n1 j1 k * hc n2 j2 l / Real.pi * (Real.pi * …) = 1 * (hc n1 j1 k * (hc n2 j2 l * (fac (j2 + n1 + p - (k + l)) / (1 + a) ^ (j2 + n1 + p - (k + l) + 1)))) -/ field_simp
  --> h✝¹ : ¬n1 - k + (p + (j2 - l)) = j1 - k + (q + (n2 - l));  h✝ : ¬j2 + n1 + p = j1 + n2 + q
  --> ⊢ hc n1 j1 k * hc n2 j2 l / Real.pi * 0 = 0 * …
  · simp

structure Cov (ψ a b : ℂ → ℂ) : Prop where
  t : Tm ψ
  ta : Tm a
  tb : Tm b
  d : ∀ v z : ℂ, HasDerivAt (fun t : ℝ => ψ (z + t * v)) (conj v * a z - v * b z - (conj v * z - v * conj z) / 2 * ψ z) 0

theorem d_line (z v : ℂ) : HasDerivAt (fun t : ℝ => z + t * v) v 0 := by
  simpa using (((hasDerivAt_id (0 : ℝ)).ofReal_comp).mul_const v).const_add z
theorem d_conj {f : ℝ → ℂ} {d : ℂ} {t : ℝ} (h : HasDerivAt f d t) : HasDerivAt (fun t => conj (f t)) (conj d) t := h.star
theorem d_rad {w : ℝ → ℝ} {w' : ℝ} (z v : ℂ) (h : HasDerivAt w w' (normSq z)) :
    HasDerivAt (fun t : ℝ => (w (normSq (z + t * v)) : ℂ)) (w' * (conj v * z + v * conj z)) 0 := by
  have h1 := (d_line z v).norm_sq
  --> h1 : HasDerivAt (fun x => ‖z + ↑x * v‖ ^ 2) (2 * ⟪z + ↑0 * v, v⟫) 0
  simp only [Complex.sq_norm] at h1
  --> h1 : HasDerivAt (fun x => normSq (z + ↑x * v)) (2 * ⟪z + ↑0 * v, v⟫) 0
  refine (h.comp_of_eq 0 h1 (by simp)).ofReal_comp.congr_deriv ?_
  --> ⊢ ↑(w' * (2 * ⟪z + ↑0 * v, v⟫)) = ↑w' * ((starRingEnd ℂ) v * z + v * (starRingEnd ℂ) z)
  apply Complex.ext <;> simp <;> ring_nf <;> simp

theorem fac_succ (n : ℕ) : √(fac (n + 1)) = √(n + 1 : ℕ) * √(fac n) := by
  rw [← Real.sqrt_mul (by positivity)]; /-> ⊢ √(fac (n + 1)) = √(↑(n + 1) * fac n) -/ simp [fac, Nat.factorial_succ]

theorem cov_ph (n j : ℕ) : Cov (ph (n, j)) (fun z => (√n : ℝ) * ph (n - 1, j) z)
    (fun z => (√(n + 1 : ℕ) : ℝ) * ph (n + 1, j) z) := by
  refine ⟨tm_ph _, (tm_ph _).cmul _, (tm_ph _).cmul _, fun v z => ?_⟩
  --> v z : ℂ
  --> ⊢ HasDerivAt (fun t => ph (n, j) (z + ↑t * v)) ((starRingEnd ℂ) v * (↑√↑n * ph (n - 1, j) z) - v * (↑√↑(n + 1) * ph (n + 1, j) z) - ((starRingEnd ℂ) v * z - v * (starRingEnd ℂ) z) / 2 * ph (n, j) z) 0
  have e (n : ℕ) : √(n + 1 : ℕ) * nm (n + 1) j = nm n j := by
    have := fac_pos n; have := fac_pos j
    --> this✝ : 0 < fac n;  this : 0 < fac j
    simp only [nm, fac_succ]; /-> ⊢ √↑(n + 1) * (1 / (√↑(n + 1) * √(fac n) * √(fac j) * √Real.pi)) = 1 / (√(fac n) * √(fac j) * √Real.pi) -/ field_simp
  have e' : √n * nm (n - 1) j = n * nm n j := by
    cases n with
    --> ⊢ √↑0 * nm (0 - 1) j = ↑0 * nm 0 j
    | zero => simp
    --> ⊢ √↑(n + 1) * nm (n + 1 - 1) j = ↑(n + 1) * nm (n + 1) j
    | succ n => rw [Nat.add_sub_cancel, ← e n, ← mul_assoc, Real.mul_self_sqrt (by positivity)]
  have := ((Hg_deriv (d_line z v) (d_conj (d_line z v)) n j).fun_mul
    (d_rad z v (((hasDerivAt_id' _).const_mul (-(1 / 2 : ℝ))).exp))).const_mul (nm n j : ℂ)
  refine this.congr_deriv ?_
  --> ⊢ ↑(nm n j) * ((↑j * Hg (z + ↑0 * v) ((starRingEnd ℂ) (z + ↑0 * v)) n (j - 1) * v + ↑n * Hg (z + ↑0 * v) ((starRingEnd ℂ) (z + ↑0 * v)) (n - 1) j * (starRingEnd ℂ) v) * ↑(Real.exp (-(1 / 2) * normSq (z + ↑0 * v))) + Hg (z + ↑0 * v) ((starRingEnd ℂ) (z + ↑0 * v)) n j * (↑(Real.exp (-(1 / 2) * normSq z) * (-(1 / 2) * 1)) * ((starRingEnd ℂ) v * z + v * (starRingEnd ℂ) z))) = … - …
  simp only [ph, ← mul_assoc ((√_ : ℝ) : ℂ), ← Complex.ofReal_mul, e, e', Hg, gs, Complex.ofReal_zero, zero_mul, add_zero]
  push_cast; ring

theorem ibp {f P Q : ℂ → ℂ} (hf : Tm f) (hP : Tm P) (hQ : Tm Q)
    (h : ∀ v z : ℂ, HasDerivAt (fun t : ℝ => f (z + t * v)) (conj v * P z + v * Q z) 0) :
    ∫ z, P z = 0 ∧ ∫ z, Q z = 0 := by
  have k (v : ℂ) : conj v * (∫ z, P z) + v * ∫ z, Q z = 0 := by
    have := integral_bilinear_hasLineDerivAt_right_eq_neg_left_of_integrable (μ := volume) (v := v)
      (B := ContinuousLinearMap.mul ℝ ℂ) (f := fun _ => 1) (f' := fun _ => 0) (g := f)
      (g' := fun z => conj v * P z + v * Q z) (by simp) (by simpa only [ContinuousLinearMap.mul_apply', one_mul] using ((hP.cmul (conj v)).add (hQ.cmul v)).2)
      (by simpa using hf.2) (fun _ _ => hasDerivAt_const (0 : ℝ) (1 : ℂ)) (fun z _ => by simpa [HasLineDerivAt] using h v z)
    --> this : ∫ (x : ℂ), ((ContinuousLinearMap.mul ℝ ℂ) 1) ((starRingEnd ℂ) v * P x + v * Q x) = -∫ (x : ℂ), ((ContinuousLinearMap.mul ℝ ℂ) 0) (f x)
    simpa [integral_add (hP.cmul _).2 (hQ.cmul _).2, integral_const_mul] using this
  have a := k 1; have b := k Complex.I
  --> a : ((starRingEnd ℂ) 1 * ∫ (z : ℂ), P z) + 1 * ∫ (z : ℂ), Q z = 0
  --> b : ((starRingEnd ℂ) Complex.I * ∫ (z : ℂ), P z) + Complex.I * ∫ (z : ℂ), Q z = 0
  simp only [map_one, Complex.conj_I] at a b
  --> a : (1 * ∫ (z : ℂ), P z) + 1 * ∫ (z : ℂ), Q z = 0
  --> b : (-Complex.I * ∫ (z : ℂ), P z) + Complex.I * ∫ (z : ℂ), Q z = 0
  have := Complex.I_sq
  --> this : Complex.I ^ 2 = -1
  constructor <;> grind

theorem Cov.adj {φ a b ψ a' b' : ℂ → ℂ} (h : Cov φ a b) (k : Cov ψ a' b') :
    (∫ z, conj (φ z) * a' z = ∫ z, conj (b z) * ψ z) ∧ ∫ z, conj (φ z) * b' z = ∫ z, conj (a z) * ψ z := by
  have := ibp (h.t.cj.mul k.t.1) ((h.t.cj.mul k.ta.1).sub (h.tb.cj.mul k.t.1))
    ((h.ta.cj.mul k.t.1).sub (h.t.cj.mul k.tb.1)) fun v z =>
      ((d_conj (h.d v z)).fun_mul (k.d v z)).congr_deriv (by simp [map_ofNat]; /-> v z : ℂ  ⊢ (long) -/ ring)
  --> this : ∫ (z : ℂ), (starRingEnd ℂ) (φ z) * a' z - (starRingEnd ℂ) (b z) * ψ z = 0 ∧ ∫ (z : ℂ), (starRingEnd ℂ) (a z) * ψ z - (starRingEnd ℂ) (φ z) * b' z = 0
  rw [integral_sub (h.t.cj.mul k.ta.1).2 (h.tb.cj.mul k.t.1).2,
    integral_sub (h.ta.cj.mul k.t.1).2 (h.t.cj.mul k.tb.1).2, sub_eq_zero, sub_eq_zero] at this
  --> this : ∫ (a : ℂ), (starRingEnd ℂ) (φ a) * a' a = ∫ (a : ℂ), (starRingEnd ℂ) (b a) * ψ a ∧ ∫ (a_1 : ℂ), (starRingEnd ℂ) (a a_1) * ψ a_1 = ∫ (a : ℂ), (starRingEnd ℂ) (φ a) * b' a
  exact ⟨this.1, this.2.symm⟩

def co (ψ : ℂ → ℂ) (I : ℕ × ℕ) : ℂ := ∫ z, conj (ph I z) * ψ z
theorem co_cmul (c : ℂ) (ψ I) : co (fun z => c * ψ z) I = c * co ψ I := by
  simp only [co, mul_left_comm _ c, integral_const_mul]

theorem Cov.co {ψ a b : ℂ → ℂ} (h : Cov ψ a b) (n j : ℕ) :
    co a (n, j) = (√(n + 1 : ℕ) : ℝ) * co ψ (n + 1, j) ∧ co b (n, j) = (√n : ℝ) * co ψ (n - 1, j) := by
  simpa only [map_mul, Complex.conj_ofReal, mul_assoc, integral_const_mul, NS.co] using (cov_ph n j).adj h

theorem ortho (I J : ℕ × ℕ) : co (ph J) I = (if I = J then 1 else 0 : ℝ) := by
  obtain ⟨n, j⟩ := I; obtain ⟨n', j'⟩ := J
  --> n j n' j' : ℕ  ⊢ co (ph (n', j')) (n, j) = ↑(if (n, j) = (n', j') then 1 else 0)
  have ne (n : ℕ) : ((√(n + 1 : ℕ) : ℝ) : ℂ) ≠ 0 := Complex.ofReal_ne_zero.2 (by positivity)
  induction n generalizing n' with
  --> ⊢ co (ph (n', j')) (0, j) = ↑(if (0, j) = (n', j') then 1 else 0)
  | zero => cases n' with
    | zero =>
      --> ⊢ co (ph (0, j')) (0, j) = ↑(if (0, j) = (0, j') then 1 else 0)
      have := int_me (0, j) (0, j') 0 0 le_rfl
      --> this : ∫ (z : ℂ), (starRingEnd ℂ) (ph (0, j) z) * (fm 0 0 0 z * ph (0, j') z) = ↑(if (0, j').2 + (0, j).1 + 0 = (0, j).2 + (0, j').1 + 0 then me (0, j).1 (0, j).2 (0, j').1 (0, j').2 0 0 else 0)
      simp only [fm, pow_zero, neg_zero, zero_mul, Real.exp_zero, Complex.ofReal_one, one_mul] at this
      --> this : ∫ (z : ℂ), (starRingEnd ℂ) (ph (0, j) z) * ph (0, j') z = ↑(if j' + 0 + 0 = j + 0 + 0 then me 0 j 0 j' 0 0 else 0)
      rw [co, this]; congr 1
      --> ⊢ (if j' + 0 + 0 = j + 0 + 0 then me 0 j 0 j' 0 0 else 0) = if (0, j) = (0, j') then 1 else 0
      by_cases h : j = j'
      --> h : j = j'
      · subst h
        --> this : ∫ (z : ℂ), (starRingEnd ℂ) (ph (0, j) z) * ph (0, j) z = ↑(if j + 0 + 0 = j + 0 + 0 then me 0 j 0 j 0 0 else 0)
        --> ⊢ (if j + 0 + 0 = j + 0 + 0 then me 0 j 0 j 0 0 else 0) = if (0, j) = (0, j) then 1 else 0
        have := fac_pos j
        --> this : 0 < fac j
        simp [me, hc, show fac 0 = 1 by simp [fac]]; field_simp; /-> ⊢ fac j = √(fac j) ^ 2 -/ exact (Real.sq_sqrt this.le).symm
      --> h : ¬j = j'
      · simp [h, Ne.symm h]
    | succ n' =>
      --> ⊢ co (ph (n' + 1, j')) (0, j) = ↑(if (0, j) = (n' + 1, j') then 1 else 0)
      have := ((cov_ph n' j').co 0 j).2
      --> this : co (fun z => ↑√↑(n' + 1) * ph (n' + 1, j') z) (0, j) = ↑√↑0 * co (ph (n', j')) (0 - 1, j)
      rw [co_cmul] at this
      --> this : ↑√↑(n' + 1) * co (ph (n' + 1, j')) (0, j) = ↑√↑0 * co (ph (n', j')) (0 - 1, j)
      exact mul_left_cancel₀ (ne n') (by rw [this]; /-> ⊢ ↑√↑0 * co (ph (n', j')) (0 - 1, j) = ↑√↑(n' + 1) * ↑(if (0, j) = (n' + 1, j') then 1 else 0) -/ simp)
  | succ n ih =>
    --> ih : ∀ (n' : ℕ), co (ph (n', j')) (n, j) = ↑(if (n, j) = (n', j') then 1 else 0)
    --> ⊢ co (ph (n', j')) (n + 1, j) = ↑(if (n + 1, j) = (n', j') then 1 else 0)
    have := ((cov_ph n' j').co n j).1
    --> this : co (fun z => ↑√↑n' * ph (n' - 1, j') z) (n, j) = ↑√↑(n + 1) * co (ph (n', j')) (n + 1, j)
    rw [co_cmul, ih] at this
    --> this : ↑√↑n' * ↑(if (n, j) = (n' - 1, j') then 1 else 0) = ↑√↑(n + 1) * co (ph (n', j')) (n + 1, j)
    apply mul_left_cancel₀ (ne n); rw [← this]
    --> ⊢ ↑√↑n' * ↑(if (n, j) = (n' - 1, j') then 1 else 0) = ↑√↑(n + 1) * ↑(if (n + 1, j) = (n', j') then 1 else 0)
    cases n' with
    --> this : ↑√↑0 * ↑(if (n, j) = (0 - 1, j') then 1 else 0) = ↑√↑(n + 1) * co (ph (0, j')) (n + 1, j)
    --> ⊢ ↑√↑0 * ↑(if (n, j) = (0 - 1, j') then 1 else 0) = ↑√↑(n + 1) * ↑(if (n + 1, j) = (0, j') then 1 else 0)
    | zero => simp
    --> this : ↑√↑(n' + 1) * ↑(if (n, j) = (n' + 1 - 1, j') then 1 else 0) = ↑√↑(n + 1) * co (ph (n' + 1, j')) (n + 1, j)
    --> ⊢ ↑√↑(n' + 1) * ↑(if (n, j) = (n' + 1 - 1, j') then 1 else 0) = ↑√↑(n + 1) * ↑(if (n + 1, j) = (n' + 1, j') then 1 else 0)
    | succ n' => by_cases h : n = n' <;> simp [h]

def PH (I : ℕ × ℕ) : H ℂ := .mk _ (tm_ph I)
theorem PH_inner (I J) : ⟪PH I, PH J⟫ = if I = J then 1 else 0 := by
  rw [inner_re]; /-> ⊢ (∫ (x : ℂ), (starRingEnd ℂ) ((PH I).f x) * (PH J).f x).re = if I = J then 1 else 0 -/ exact (congrArg Complex.re (ortho I J)).trans (Complex.ofReal_re _)

theorem Tm.lp {X : Type*} [MeasureSpace X] {f : X → ℂ} (h : Tm f) : MemLp f 2 :=
  (memLp_two_iff_integrable_sq_norm h.2.1).2 h.sq

theorem complete {g : ℂ → ℂ} (hg : MemLp g 2) (h : ∀ I, co g I = 0) : g =ᵐ[volume] 0 := by
  let Z (f : ℂ → ℂ) := Integrable (fun z => conj (f z) * (gs z * g z)) ∧ ∫ z, conj (f z) * (gs z * g z) = 0
  have lin {f f' k : ℂ → ℂ} (a b : ℂ) (h : Z f) (h' : Z f') (e : ∀ z, k z = a * f z + b * f' z) : Z k := by
    simp only [Z, e, map_add, map_mul, add_mul, mul_assoc]
    --> ⊢ Integrable (fun z => (starRingEnd ℂ) a * ((starRingEnd ℂ) (f z) * (gs z * g z)) + (starRingEnd ℂ) b * ((starRingEnd ℂ) (f' z) * (gs z * g z))) volume ∧ ∫ (z : ℂ), (starRingEnd ℂ) a * ((starRingEnd ℂ) (f z) * (gs z * g z)) + (starRingEnd ℂ) b * ((starRingEnd ℂ) (f' z) * (gs z * g z)) = 0
    exact ⟨(h.1.const_mul _).add (h'.1.const_mul _), by
      --> ⊢ ∫ (z : ℂ), (starRingEnd ℂ) a * ((starRingEnd ℂ) (f z) * (gs z * g z)) + (starRingEnd ℂ) b * ((starRingEnd ℂ) (f' z) * (gs z * g z)) = 0
      rw [integral_add (h.1.const_mul _) (h'.1.const_mul _), integral_const_mul, integral_const_mul, h.2, h'.2]; /-> ⊢ (starRingEnd ℂ) a * 0 + (starRingEnd ℂ) b * 0 = 0 -/ simp⟩
  have h0 (n j : ℕ) : Z fun z => nm n j * Hg z (conj z) n j := by
    have e (z : ℂ) : conj (nm n j * Hg z (conj z) n j) * (gs z * g z) = conj (ph (n, j) z) * g z := by
      simp only [ph, gs, map_mul, Complex.conj_ofReal]; /-> ⊢ ↑(nm n j) * (starRingEnd ℂ) (Hg z ((starRingEnd ℂ) z) n j) * (↑(Real.exp (-(1 / 2) * normSq z)) * g z) = ↑(nm n j) * ((starRingEnd ℂ) (Hg z ((starRingEnd ℂ) z) n j) * ↑(Real.exp (-(1 / 2) * normSq z))) * g z -/ ring
    simp only [Z, e]; /-> ⊢ Integrable (fun z => (starRingEnd ℂ) (ph (n, j) z) * g z) volume ∧ ∫ (z : ℂ), (starRingEnd ℂ) (ph (n, j) z) * g z = 0 -/ exact ⟨(tm_ph _).cj.lp.integrable_mul hg, h _⟩
  have h1 (q n j : ℕ) : Z fun z => conj z ^ q * Hg z (conj z) n j := by
    induction q generalizing n j with
    | zero =>
      --> ⊢ Z fun z => (starRingEnd ℂ) z ^ 0 * Hg z ((starRingEnd ℂ) z) n j
      have := fac_pos n; have := fac_pos j
      --> this✝ : 0 < fac n;  this : 0 < fac j
      have : (nm n j : ℂ) ≠ 0 := Complex.ofReal_ne_zero.2 (by unfold nm; /-> ⊢ 1 / (√(fac n) * √(fac j) * √Real.pi) ≠ 0 -/ positivity)
      exact lin (nm n j : ℂ)⁻¹ 0 (h0 n j) (h0 n j) fun z => by simp [this]
    --> ih : ∀ (n j : ℕ), Z fun z => (starRingEnd ℂ) z ^ q * Hg z ((starRingEnd ℂ) z) n j
    --> ⊢ Z fun z => (starRingEnd ℂ) z ^ (q + 1) * Hg z ((starRingEnd ℂ) z) n j
    | succ q ih => exact lin 1 j (ih (n + 1) j) (ih n (j - 1)) fun z => by rw [Hg]; /-> z : ℂ  ⊢ … = 1 * ((starRingEnd ℂ) z ^ q * ((starRingEnd ℂ) z * Hg z ((starRingEnd ℂ) z) n j - ↑j * Hg z ((starRingEnd ℂ) z) n (j - 1))) + ↑j * ((starRingEnd ℂ) z ^ q * Hg z ((starRingEnd ℂ) z) n (j - 1)) -/ ring
  have h2 (v : ℂ) (k q j : ℕ) : Z fun z => (⟪z, v⟫ : ℝ) ^ k * (conj z ^ q * z ^ j) := by
    induction k generalizing q j with
    --> ⊢ Z fun z => ↑⟪z, v⟫ ^ 0 * ((starRingEnd ℂ) z ^ q * z ^ j)
    | zero => simpa [Hg] using h1 q 0 j
    | succ k ih =>
      --> ih : ∀ (q j : ℕ), Z fun z => ↑⟪z, v⟫ ^ k * ((starRingEnd ℂ) z ^ q * z ^ j)
      --> ⊢ Z fun z => ↑⟪z, v⟫ ^ (k + 1) * ((starRingEnd ℂ) z ^ q * z ^ j)
      refine lin (v / 2) (conj v / 2) (ih (q + 1) j) (ih q (j + 1)) fun z => ?_
      --> z : ℂ
      --> ⊢ … = v / 2 * (↑⟪z, v⟫ ^ k * ((starRingEnd ℂ) z ^ (q + 1) * z ^ j)) + (starRingEnd ℂ) v / 2 * (↑⟪z, v⟫ ^ k * ((starRingEnd ℂ) z ^ q * z ^ (j + 1)))
      simp only [cinner, Complex.re_eq_add_conj, map_mul, Complex.conj_conj]; /-> ⊢ (((starRingEnd ℂ) z * v + z * (starRingEnd ℂ) v) / 2) ^ (k + 1) * ((starRingEnd ℂ) z ^ q * z ^ j) = v / 2 * ((((starRingEnd ℂ) z * v + z * (starRingEnd ℂ) v) / 2) ^ k * …) + (starRingEnd ℂ) v / 2 * ((((starRingEnd ℂ) z * v + z * (starRingEnd ℂ) v) / 2) ^ k * …) -/ ring
  have t : Tm fun z : ℂ => (Real.exp (1 * ‖z‖) : ℝ) * gs z :=
    tm_gauss (by unfold gs; fun_prop) one_half_pos 1 fun z => by
      --> z : ℂ  ⊢ ‖↑(Real.exp (1 * ‖z‖)) * gs z‖ ≤ Real.exp (1 * ‖z‖ + -(1 / 2) * normSq z)
      simp only [gs, norm_mul, Complex.norm_real, Real.norm_eq_abs, Real.abs_exp, Real.exp_add, le_rfl]
  have h3 (L : ℂ →L[ℝ] ℝ) : (fun z => L (gs z * g z)) =ᵐ[volume] 0 := by
    have e (r : ℝ) (w : ℂ) : L (r * w) = r * L w := by rw [← Complex.real_smul, map_smul]; /-> ⊢ r • L w = r * L w -/ rfl
    refine ae_eq_zero_of_moments one_pos ?_ fun v k => ?_
    --> ⊢ Integrable (fun x => Real.exp (1 * ‖x‖) * L (gs x * g x)) volume
    · simpa only [Pi.mul_apply, mul_assoc, e] using L.integrable_comp (t.lp.integrable_mul hg)
    --> v : ℂ;  k : ℕ  ⊢ ∫ (x : ℂ), ⟪x, v⟫ ^ k * L (gs x * g x) = 0
    · have := L.integral_comp_comm (h2 v k 0 0).1
      --> this : ∫ (x : ℂ), L ((starRingEnd ℂ) ((fun z => ↑⟪z, v⟫ ^ k * ((starRingEnd ℂ) z ^ 0 * z ^ 0)) x) * (gs x * g x)) ∂volume = L (∫ (x : ℂ), (starRingEnd ℂ) ((fun z => ↑⟪z, v⟫ ^ k * ((starRingEnd ℂ) z ^ 0 * z ^ 0)) x) * (gs x * g x) ∂volume)
      rw [(h2 v k 0 0).2] at this
      --> this : ∫ (x : ℂ), L ((starRingEnd ℂ) ((fun z => ↑⟪z, v⟫ ^ k * ((starRingEnd ℂ) z ^ 0 * z ^ 0)) x) * (gs x * g x)) ∂volume = L 0
      simpa only [pow_zero, mul_one, ← Complex.ofReal_pow, Complex.conj_ofReal, e, map_zero] using this
  filter_upwards [h3 Complex.reCLM, h3 Complex.imCLM] with z a b
  --> z : ℂ;  a : Complex.reCLM (gs z * g z) = 0 z;  b : Complex.imCLM (gs z * g z) = 0 z  ⊢ g z = 0 z
  have : gs z * g z = 0 := Complex.ext a b
  simpa [gs] using this

theorem parseval {ψ : ℂ → ℂ} (h : MemLp ψ 2) : HasSum (fun I => ‖co ψ I‖ ^ 2) (∫ z, ‖ψ z‖ ^ 2) := by
  have e {f : ℂ → ℂ} (hf : MemLp f 2) (g : Lp ℂ 2 (volume : Measure ℂ)) :
      inner ℂ (hf.toLp f) g = ∫ z, conj (f z) * g z := by
    rw [L2.inner_def]; apply integral_congr_ae
    --> ⊢ (fun a => inner ℂ (↑↑(MemLp.toLp f hf) a) (↑↑g a)) =ᵐ[volume] fun a => (starRingEnd ℂ) (f a) * ↑↑g a
    filter_upwards [hf.coeFn_toLp] with z hz; /-> z : ℂ;  hz : ↑↑(MemLp.toLp f hf) z = f z  ⊢ inner ℂ (↑↑(MemLp.toLp f hf) z) (↑↑g z) = (starRingEnd ℂ) (f z) * ↑↑g z -/ simp [hz, mul_comm]
  have e' {f g : ℂ → ℂ} (hf : MemLp f 2) (hg : MemLp g 2) : inner ℂ (hf.toLp f) (hg.toLp g) = ∫ z, conj (f z) * g z := by
    rw [e]; apply integral_congr_ae
    --> ⊢ (fun a => (starRingEnd ℂ) (f a) * ↑↑(MemLp.toLp g hg) a) =ᵐ[volume] fun a => (starRingEnd ℂ) (f a) * g a
    filter_upwards [hg.coeFn_toLp] with z hz; /-> z : ℂ;  hz : ↑↑(MemLp.toLp g hg) z = g z  ⊢ (starRingEnd ℂ) (f z) * ↑↑(MemLp.toLp g hg) z = (starRingEnd ℂ) (f z) * g z -/ simp [hz]
  have o : Orthonormal ℂ fun I => (tm_ph I).lp.toLp _ := orthonormal_iff_ite.2 fun I J => by
    --> I J : ℕ × ℕ  ⊢ inner ℂ (MemLp.toLp (ph I) ⋯) (MemLp.toLp (ph J) ⋯) = if I = J then 1 else 0
    rw [e']; /-> ⊢ ∫ (z : ℂ), (starRingEnd ℂ) (ph I z) * ph J z = if I = J then 1 else 0 -/ exact (ortho I J).trans (by split_ifs <;> simp)
  --> o : Orthonormal ℂ fun I => MemLp.toLp (ph I) ⋯
  let b := HilbertBasis.mkOfOrthogonalEqBot o (by
    --> ⊢ (Submodule.span ℂ (Set.range fun I => MemLp.toLp (ph I) ⋯))ᗮ = ⊥
    rw [Submodule.eq_bot_iff]; intro g hg
    --> g : ↥(Lp ℂ 2 volume);  hg : g ∈ (Submodule.span ℂ (Set.range fun I => MemLp.toLp (ph I) ⋯))ᗮ  ⊢ g = 0
    exact Lp.eq_zero_iff_ae_eq_zero.2 (complete (Lp.memLp g) fun I =>
      (e (tm_ph I).lp g).symm.trans (hg _ (Submodule.subset_span ⟨I, rfl⟩))))
  have := b.hasSum_inner_mul_inner (h.toLp ψ) (h.toLp ψ)
  --> this : HasSum (fun i => inner ℂ (MemLp.toLp ψ h) (b i) * inner ℂ (b i) (MemLp.toLp ψ h)) (inner ℂ (MemLp.toLp ψ h) (MemLp.toLp ψ h))
  rw [e'] at this
  --> this : HasSum … (∫ (z : ℂ), (starRingEnd ℂ) (ψ z) * ψ z)
  simp only [b, HilbertBasis.coe_mkOfOrthogonalEqBot, ← inner_conj_symm (𝕜 := ℂ) (h.toLp ψ)] at this
  --> this : HasSum (fun i => (starRingEnd ℂ) (inner ℂ (MemLp.toLp (ph i) ⋯) (MemLp.toLp ψ h)) * inner ℂ (MemLp.toLp (ph i) ⋯) (MemLp.toLp ψ h)) …
  simp only [e', Complex.conj_mul', ← Complex.ofReal_pow, integral_complex_ofReal] at this
  --> this : HasSum (fun i => ↑(‖∫ (z : ℂ), (starRingEnd ℂ) (ph i z) * ψ z‖ ^ 2)) ↑(∫ (x : ℂ), ‖ψ x‖ ^ 2)
  exact Complex.hasSum_ofReal.1 this

theorem Cov.bessel {ψ a b : ℂ → ℂ} (h : Cov ψ a b) (S : Finset (ℕ × ℕ)) :
    2 * ∑ I ∈ S, I.1 * ‖NS.co ψ I‖ ^ 2 + ∫ z, ‖ψ z‖ ^ 2 ≤ ∫ z, (‖a z‖ ^ 2 + ‖b z‖ ^ 2) := by
  have inj : Function.Injective fun I : ℕ × ℕ => (I.1 + 1, I.2) := fun I J h => by simpa [Prod.ext_iff] using h
  have sh {f : ℕ × ℕ → ℝ} {x} (h0 : ∀ j, f (0, j) = 0) := inj.hasSum_iff (f := f) (a := x) (by
    --> f : ℕ × ℕ → ℝ;  x : ℝ;  h0 : ∀ (j : ℕ), f (0, j) = 0
    --> ⊢ ∀ x ∉ Set.range fun I => (I.1 + 1, I.2), f x = 0
    rintro ⟨_ | n, j⟩ h; /-> j : ℕ;  h : (0, j) ∉ Set.range fun I => (I.1 + 1, I.2)  ⊢ f (0, j) = 0 -/ exacts [h0 j, absurd ⟨(n, j), rfl⟩ h])
  --> sh : ∀ {f : ℕ × ℕ → ℝ} {x : ℝ}, (∀ (j : ℕ), f (0, j) = 0) → (HasSum (f ∘ fun I => (I.1 + 1, I.2)) x ↔ HasSum f x)
  have n2 (n : ℕ) (c : ℂ) : ‖((√n : ℝ) : ℂ) * c‖ ^ 2 = n * ‖c‖ ^ 2 := by simp [mul_pow]
  have ha : HasSum (fun I : ℕ × ℕ => I.1 * ‖NS.co ψ I‖ ^ 2) (∫ z, ‖a z‖ ^ 2) :=
    (sh (by simp)).1 ((parseval h.ta.lp).congr_fun fun ⟨n, j⟩ => by rw [(h.co n j).1, n2]; /-> x✝ : ℕ × ℕ;  n j : ℕ  ⊢ ((fun I => ↑I.1 * ‖NS.co ψ I‖ ^ 2) ∘ fun I => (I.1 + 1, I.2)) (n, j) = ↑(n + 1) * ‖NS.co ψ (n + 1, j)‖ ^ 2 -/ rfl)
  have hb := ((sh (fun j => by simp [(h.co 0 j).2])).2 (parseval h.tb.lp)).unique
    ((ha.add (parseval h.t.lp)).congr_fun fun ⟨n, j⟩ => by
      --> x✝ : ℕ × ℕ;  n j : ℕ
      --> ⊢ ((fun I => ‖NS.co b I‖ ^ 2) ∘ fun I => (I.1 + 1, I.2)) (n, j) = ↑(n, j).1 * ‖NS.co ψ (n, j)‖ ^ 2 + ‖NS.co ψ (n, j)‖ ^ 2
      simp only [Function.comp, (h.co _ _).2, n2, Nat.add_sub_cancel]; push_cast; /-> ⊢ (↑n + 1) * ‖NS.co ψ (n, j)‖ ^ 2 = ↑n * ‖NS.co ψ (n, j)‖ ^ 2 + ‖NS.co ψ (n, j)‖ ^ 2 -/ ring)
  --> hb : ∫ (z : ℂ), ‖b z‖ ^ 2 = (∫ (z : ℂ), ‖a z‖ ^ 2) + ∫ (z : ℂ), ‖ψ z‖ ^ 2
  rw [integral_add h.ta.sq h.tb.sq]
  --> ⊢ 2 * ∑ I ∈ S, ↑I.1 * ‖NS.co ψ I‖ ^ 2 + ∫ (z : ℂ), ‖ψ z‖ ^ 2 ≤ (∫ (a_1 : ℂ), ‖a a_1‖ ^ 2) + ∫ (a : ℂ), ‖b a‖ ^ 2
  linarith [sum_le_hasSum S (fun _ _ => by positivity) ha]

theorem Cov.sum {ι : Type*} (S : Finset ι) (c : ι → ℂ) {ψ a b : ι → ℂ → ℂ} (h : ∀ i, Cov (ψ i) (a i) (b i)) :
    Cov (fun z => ∑ i ∈ S, c i * ψ i z) (fun z => ∑ i ∈ S, c i * a i z) fun z => ∑ i ∈ S, c i * b i z :=
  ⟨.sum _ fun i => (h i).t.cmul _, .sum _ fun i => (h i).ta.cmul _, .sum _ fun i => (h i).tb.cmul _, fun v z =>
    (HasDerivAt.fun_sum fun i _ => ((h i).d v z).const_mul (c i)).congr_deriv (by
      --> ⊢ ∑ i ∈ S, c i * ((starRingEnd ℂ) v * a i z - v * b i z - ((starRingEnd ℂ) v * z - v * (starRingEnd ℂ) z) / 2 * ψ i z) = (starRingEnd ℂ) v * ∑ i ∈ S, c i * a i z - v * ∑ i ∈ S, c i * b i z - ((starRingEnd ℂ) v * z - v * (starRingEnd ℂ) z) / 2 * ∑ i ∈ S, c i * ψ i z
      simp only [mul_sum, ← sum_sub_distrib]; sc i hi; /-> i : ι;  hi : i ∈ S  ⊢ … = (starRingEnd ℂ) v * (c i * a i z) - v * (c i * b i z) - … * (c i * ψ i z) -/ ring)⟩

theorem Cov.hyd {ψ a b : ℂ → ℂ} (h : Cov ψ a b) (c : ℂ) {s e β : ℝ} (hs : 0 < s) (he : 1 / 2 ≤ e) (he' : e ≤ 1) (hβ : 0 ≤ β)
    {V : ℂ → ℝ} (hV : Bd V) (hl : ∀ z, V z ≤ (1 - e) * (β * (normSq (z - c) + s) ^ (-e)) -
      (normSq (z - c) + s) * (β * (normSq (z - c) + s) ^ (-e)) ^ 2 / 2) :
    ∫ z, V z * ‖ψ z‖ ^ 2 ≤ ∫ z, (‖a z‖ ^ 2 + ‖b z‖ ^ 2) := by
  have nn (z : ℂ) := Complex.normSq_nonneg (z - c)
  --> nn : ∀ (z : ℂ), 0 ≤ normSq (z - c)
  have pos (z : ℂ) : 0 < normSq (z - c) + s := by linarith [nn z]
  let w (z : ℂ) : ℝ := β * (normSq (z - c) + s) ^ (-e)
  let d (z : ℂ) : ℝ := (1 - e * (normSq (z - c) / (normSq (z - c) + s))) * w z
  have w0 (z) : 0 ≤ w z := by have := pos z; /-> this : 0 < normSq (z - c) + s -/ positivity
  have fr (z) : normSq (z - c) / (normSq (z - c) + s) ∈ Set.Icc 0 1 :=
    ⟨div_nonneg (nn z) (pos z).le, (div_le_one (pos z)).2 (by linarith)⟩
  have bw : Bd w := ⟨Measurable.stronglyMeasurable (by fun_prop), β * s ^ (-e), fun z => by
    --> z : ℂ  ⊢ ‖w z‖ ≤ β * s ^ (-e)
    rw [Real.norm_of_nonneg (w0 z)]
    --> ⊢ w z ≤ β * s ^ (-e)
    exact mul_le_mul_of_nonneg_left (Real.rpow_le_rpow_of_nonpos hs (by linarith [nn z]) (by linarith)) hβ⟩
  have bd : Bd d := ((Bd.const _).sub ((Bd.const _).mul ⟨Measurable.stronglyMeasurable (by fun_prop), 1, fun z => by
    --> z : ℂ  ⊢ ‖normSq (z - c) / (normSq (z - c) + s)‖ ≤ 1
    rw [Real.norm_of_nonneg (fr z).1]; exact (fr z).2⟩)).mul bw
  have nF (z) : ‖(z - c) * w z‖ ^ 2 ≤ (normSq (z - c) + s) * w z ^ 2 := by
    rw [norm_mul, mul_pow, Complex.sq_norm, Complex.norm_real, Real.norm_of_nonneg (w0 z)]; gcongr; /-> ⊢ normSq (z - c) ≤ normSq (z - c) + s -/ linarith
  have bF : Bd fun z => (z - c) * w z := ⟨Measurable.stronglyMeasurable (by fun_prop), √(β ^ 2 * s ^ (1 + -e + -e)), fun z => by
    --> z : ℂ  ⊢ ‖(z - c) * ↑(w z)‖ ≤ √(β ^ 2 * s ^ (1 + -e + -e))
    refine Real.le_sqrt_of_sq_le ((nF z).trans (le_trans (le_of_eq ?_) (mul_le_mul_of_nonneg_left
      (Real.rpow_le_rpow_of_nonpos hs (y := normSq (z - c) + s) (by linarith [nn z]) (by linarith)) (sq_nonneg β))))
    --> ⊢ (normSq (z - c) + s) * w z ^ 2 = β ^ 2 * (normSq (z - c) + s) ^ (1 + -e + -e)
    simp only [Real.rpow_add (pos z), w, Real.rpow_one]; /-> ⊢ (normSq (z - c) + s) * (β * (normSq (z - c) + s) ^ (-e)) ^ 2 = β ^ 2 * ((normSq (z - c) + s) * (normSq (z - c) + s) ^ (-e) * (normSq (z - c) + s) ^ (-e)) -/ ring⟩
  have tP := h.t.cj.mul h.t.1
  --> tP : Tm fun x => (starRingEnd ℂ) (ψ x) * ψ x
  have bq : Bd fun z => (z - c) ^ 2 / (normSq (z - c) + s : ℝ) := ⟨Measurable.stronglyMeasurable (by fun_prop), 1, fun z => by
    --> z : ℂ  ⊢ ‖(z - c) ^ 2 / ↑(normSq (z - c) + s)‖ ≤ 1
    rw [norm_div, norm_pow, Complex.sq_norm, Complex.norm_real, Real.norm_of_nonneg (pos z).le]; /-> ⊢ normSq (z - c) / (normSq (z - c) + s) ≤ 1 -/ exact (fr z).2⟩
  have tQ := (bd.ofReal.tm tP).add (bF.tm ((h.ta.cj.mul h.t.1).sub (h.t.cj.mul h.tb.1)))
  --> tQ : Tm fun x => ↑(d x) * ((starRingEnd ℂ) (ψ x) * ψ x) + (x - c) * ↑(w x) * ((starRingEnd ℂ) (a x) * ψ x - (starRingEnd ℂ) (ψ x) * b x)
  have key := (ibp (bF.tm tP) ((((bq.mul bw.ofReal).tm tP).cmul (-e : ℂ)).add (bF.tm ((h.t.cj.mul h.ta.1).sub (h.tb.cj.mul h.t.1)))) tQ
    fun v z => by
      --> v z : ℂ  ⊢ (long)
      have := ((d_line (z - c) v).fun_mul (d_rad (z - c) v ((((hasDerivAt_id' _).add_const s).rpow_const (p := -e)
        (.inl (pos z).ne')).const_mul β))).fun_mul ((d_conj (h.d v z)).fun_mul (h.d v z))
      simp only [w, add_sub_right_comm z]
      refine this.congr_deriv ?_
      simp only [d, w, Real.rpow_sub_one (pos z).ne', Complex.ofReal_zero, zero_mul, add_zero]
      generalize (normSq (z - c) + s) ^ (-e) = y
      --> y : ℝ  ⊢ (long)
      push_cast; simp only [← Complex.mul_conj, map_sub, map_mul, map_div₀, Complex.conj_conj, map_ofNat]; ring).2
  --> key : ∫ (z : ℂ), ↑(d z) * ((starRingEnd ℂ) (ψ z) * ψ z) + (z - c) * ↑(w z) * ((starRingEnd ℂ) (a z) * ψ z - (starRingEnd ℂ) (ψ z) * b z) = 0
  have k2 := integral_re tQ.2
  --> k2 : ∫ (x : ℂ), RCLike.re (↑(d x) * ((starRingEnd ℂ) (ψ x) * ψ x) + (x - c) * ↑(w x) * ((starRingEnd ℂ) (a x) * ψ x - (starRingEnd ℂ) (ψ x) * b x)) = RCLike.re (∫ (x : ℂ), ↑(d x) * ((starRingEnd ℂ) (ψ x) * ψ x) + (x - c) * ↑(w x) * ((starRingEnd ℂ) (a x) * ψ x - (starRingEnd ℂ) (ψ x) * b x))
  rw [key] at k2
  --> k2 : … = RCLike.re 0
  have iK : Integrable fun z => ‖a z‖ ^ 2 + ‖b z‖ ^ 2 := h.ta.sq.add h.tb.sq
  refine (integral_mono (hV.int h.t.sq) (iK.add tQ.2.re) fun z => ?_).trans (by rw [integral_add' iK tQ.2.re, k2]; /-> ⊢ (∫ (a_1 : ℂ), ‖a a_1‖ ^ 2 + ‖b a_1‖ ^ 2) + RCLike.re 0 ≤ ∫ (z : ℂ), ‖a z‖ ^ 2 + ‖b z‖ ^ 2 -/ simp)
  --> z : ℂ
  --> ⊢ V z * ‖ψ z‖ ^ 2 ≤ ((fun z => ‖a z‖ ^ 2 + ‖b z‖ ^ 2) + fun x => RCLike.re (↑(d x) * ((starRingEnd ℂ) (ψ x) * ψ x) + (x - c) * ↑(w x) * ((starRingEnd ℂ) (a x) * ψ x - (starRingEnd ℂ) (ψ x) * b x))) z
  simp only [Pi.add_apply, RCLike.re_to_complex, Complex.add_re, Complex.conj_mul', ← Complex.ofReal_pow, ← Complex.ofReal_mul,
    Complex.ofReal_re]
  --> ⊢ V z * ‖ψ z‖ ^ 2 ≤ ‖a z‖ ^ 2 + ‖b z‖ ^ 2 + (d z * ‖ψ z‖ ^ 2 + ((z - c) * ↑(w z) * ((starRingEnd ℂ) (a z) * ψ z - (starRingEnd ℂ) (ψ z) * b z)).re)
  have h1 := (abs_le.1 (Complex.abs_re_le_norm ((z - c) * w z * (conj (a z) * ψ z - conj (ψ z) * b z)))).1
  --> h1 : -‖(z - c) * ↑(w z) * ((starRingEnd ℂ) (a z) * ψ z - (starRingEnd ℂ) (ψ z) * b z)‖ ≤ ((z - c) * ↑(w z) * ((starRingEnd ℂ) (a z) * ψ z - (starRingEnd ℂ) (ψ z) * b z)).re
  have h2 : ‖(z - c) * w z * (conj (a z) * ψ z - conj (ψ z) * b z)‖ ≤ ‖(z - c) * w z‖ * (‖a z‖ * ‖ψ z‖ + ‖ψ z‖ * ‖b z‖) :=
    norm_mul_le_of_le le_rfl ((norm_sub_le _ _).trans (by simp))
  have h3 : V z ≤ d z - ‖(z - c) * w z‖ ^ 2 / 2 := by
    have : V z ≤ (1 - e) * w z - (normSq (z - c) + s) * w z ^ 2 / 2 := hl z
    have := mul_nonneg (mul_nonneg (by linarith : 0 ≤ e) (w0 z)) (sub_nonneg.2 (fr z).2)
    --> this : 0 ≤ e * w z * (1 - normSq (z - c) / (normSq (z - c) + s))
    simp only [d]; /-> ⊢ V z ≤ (1 - e * (normSq (z - c) / (normSq (z - c) + s))) * w z - ‖(z - c) * ↑(w z)‖ ^ 2 / 2 -/ linarith [nF z]
  generalize ‖(z - c) * w z‖ = F at *
  --> F : ℝ;  h2 : … ≤ F * (‖a z‖ * ‖ψ z‖ + ‖ψ z‖ * ‖b z‖);  h3 : V z ≤ d z - F ^ 2 / 2
  linarith [sq_nonneg (‖a z‖ - F * ‖ψ z‖ / 2), sq_nonneg (‖b z‖ - F * ‖ψ z‖ / 2),
    mul_le_mul_of_nonneg_right h3 (sq_nonneg ‖ψ z‖)]

theorem Kr_zero (a l) : Kr a 0 l = a.choose l := by rw [Kr]; /-> ⊢ (if 0 = 0 then ↑(a.choose l) else Kr a (0 - 1) l - if l = 0 then 0 else Kr a (0 - 1) (l - 1)) = ↑(a.choose l) -/ simp
theorem Kr_succ (a b l) : Kr a (b + 1) l = Kr a b l - if l = 0 then 0 else Kr a b (l - 1) := by rw [Kr]; /-> ⊢ (if b + 1 = 0 then ↑(a.choose l) else Kr a (b + 1 - 1) l - if l = 0 then 0 else Kr a (b + 1 - 1) (l - 1)) = … -/ simp
theorem Kr_big (a b l) (h : a + b < l) : Kr a b l = 0 := by
  induction b generalizing l with
  --> h : a + 0 < l  ⊢ Kr a 0 l = 0
  | zero => simp [Kr_zero, Nat.choose_eq_zero_of_lt (show a < l from h)]
  --> ih : ∀ (l : ℕ), a + b < l → Kr a b l = 0;  h : a + (b + 1) < l  ⊢ Kr a (b + 1) l = 0
  | succ b ih => simp [Kr_succ, ih l (by omega), ih (l - 1) (by omega)]

theorem Kr_eq {R : Type*} [Ring R] [Algebra ℂ R] {x y : R} (h : Commute x y) (a b : ℕ) :
    (x + y) ^ a * (x - y) ^ b = ∑ l ∈ range (a + b + 1), (Kr a b l : ℂ) • (x ^ (a + b - l) * y ^ l) := by
  induction b with
  | zero =>
    --> ⊢ (x + y) ^ a * (x - y) ^ 0 = ∑ l ∈ range (a + 0 + 1), ↑(Kr a 0 l) • (x ^ (a + 0 - l) * y ^ l)
    rw [add_comm, h.symm.add_pow, pow_zero, mul_one]; sc l hl
    --> l : ℕ;  hl : l ∈ range (a + 0 + 1)
    --> ⊢ y ^ l * x ^ (a - l) * ↑(a.choose l) = ↑(Kr a 0 l) • (x ^ (a + 0 - l) * y ^ l)
    simp [Kr_zero, Nat.cast_smul_eq_nsmul, (h.pow_pow _ _).eq, Nat.cast_comm]
  | succ b ih =>
    --> ih : (x + y) ^ a * (x - y) ^ b = ∑ l ∈ range (a + b + 1), ↑(Kr a b l) • (x ^ (a + b - l) * y ^ l)
    --> ⊢ (x + y) ^ a * (x - y) ^ (b + 1) = ∑ l ∈ range (a + (b + 1) + 1), ↑(Kr a (b + 1) l) • (x ^ (a + (b + 1) - l) * y ^ l)
    rw [pow_succ, ← mul_assoc, ih, mul_sub, sum_mul, sum_mul]
    --> ⊢ ∑ i ∈ range (a + b + 1), ↑(Kr a b i) • (x ^ (a + b - i) * y ^ i) * x - ∑ i ∈ range (a + b + 1), ↑(Kr a b i) • (x ^ (a + b - i) * y ^ i) * y = …
    simp only [Kr_succ, Complex.ofReal_sub, sub_smul, sum_sub_distrib]
    --> ⊢ … = ∑ x_1 ∈ range (a + (b + 1) + 1), ↑(Kr a b x_1) • (x ^ (a + (b + 1) - x_1) * y ^ x_1) - ∑ x_1 ∈ range (a + (b + 1) + 1), ↑(if x_1 = 0 then 0 else Kr a b (x_1 - 1)) • (x ^ (a + (b + 1) - x_1) * y ^ x_1)
    congr 1
    --> ⊢ ∑ i ∈ range (a + b + 1), ↑(Kr a b i) • (x ^ (a + b - i) * y ^ i) * x = ∑ x_1 ∈ range (a + (b + 1) + 1), ↑(Kr a b x_1) • (x ^ (a + (b + 1) - x_1) * y ^ x_1)
    · rw [sum_range_succ _ (a + (b + 1)), Kr_big a b (a + (b + 1)) (by omega), Complex.ofReal_zero, zero_smul, add_zero]
      --> ⊢ … = ∑ x_1 ∈ range (a + (b + 1)), …
      sc l hl
      --> l : ℕ;  hl : l ∈ range (a + (b + 1))
      --> ⊢ ↑(Kr a b l) • (x ^ (a + b - l) * y ^ l) * x = ↑(Kr a b l) • (x ^ (a + (b + 1) - l) * y ^ l)
      rw [show a + (b + 1) - l = a + b - l + 1 by simp at hl; omega, smul_mul_assoc, pow_succ, mul_assoc, mul_assoc,
        (h.pow_right l).eq]
    --> ⊢ ∑ i ∈ range (a + b + 1), ↑(Kr a b i) • (x ^ (a + b - i) * y ^ i) * y = ∑ x_1 ∈ range (a + (b + 1) + 1), ↑(if x_1 = 0 then 0 else Kr a b (x_1 - 1)) • (x ^ (a + (b + 1) - x_1) * y ^ x_1)
    · rw [sum_range_succ' _ (a + (b + 1))]; /-> ⊢ … = ∑ k ∈ range (a + (b + 1)), ↑(if k + 1 = 0 then 0 else Kr a b (k + 1 - 1)) • (x ^ (a + (b + 1) - (k + 1)) * y ^ (k + 1)) + ↑(if 0 = 0 then 0 else Kr a b (0 - 1)) • (x ^ (a + (b + 1) - 0) * y ^ 0) -/ simp [← add_assoc, pow_succ, mul_assoc]

theorem Hg_map {R S : Type*} [CommRing R] [CommRing S] (f : R →+* S) (a b n j) : f (Hg a b n j) = Hg (f a) (f b) n j := by
  induction n generalizing j <;> simp [Hg, *]

open MvPolynomial in
theorem Hg_op (d e : Derivation ℂ (MvPolynomial Bool ℂ) (MvPolynomial Bool ℂ)) (x y) (h1 : d x = 1) (h2 : d y = 0)
    (h3 : e x = 0) (h4 : e y = 1) (b c : ℂ) (p : Bool → ℂ) (n j m k : ℕ) :
    eval p (((b • 1 - d.toLinearMap) ^ n * (c • 1 - e.toLinearMap) ^ m : Module.End ℂ _) (x ^ j * y ^ k)) =
      Hg (eval p x) b n j * Hg (eval p y) c m k := by
  have one (d : Derivation ℂ (MvPolynomial Bool ℂ) (MvPolynomial Bool ℂ)) (x y) (h1 : d x = 1) (h2 : d y = 0) (b : ℂ) (n j : ℕ) :
      ((b • 1 - d.toLinearMap) ^ n : Module.End ℂ _) (x ^ j * y) = Hg x (C b) n j * y := by
    induction n generalizing j with
    --> ⊢ ((b • 1 - ↑d) ^ 0) (x ^ j * y) = Hg x (C b) 0 j * y
    | zero => simp [Hg]
    | succ n ih =>
      --> ih : ∀ (j : ℕ), ((b • 1 - ↑d) ^ n) (x ^ j * y) = Hg x (C b) n j * y
      --> ⊢ ((b • 1 - ↑d) ^ (n + 1)) (x ^ j * y) = Hg x (C b) (n + 1) j * y
      have : (b • 1 - d.toLinearMap : Module.End ℂ _) (x ^ j * y) = b • (x ^ j * y) - j • (x ^ (j - 1) * y) := by
        simp [h1, h2]; /-> ⊢ y * (↑j * x ^ (j - 1)) = ↑j * (x ^ (j - 1) * y) -/ ring
      --> this : (b • 1 - ↑d) (x ^ j * y) = b • (x ^ j * y) - j • (x ^ (j - 1) * y)
      rw [pow_succ, Module.End.mul_apply, this, map_sub, map_smul, map_nsmul, ih, ih, Hg, smul_eq_C_mul]; /-> ⊢ C b * (Hg x (C b) n j * y) - j • (Hg x (C b) n (j - 1) * y) = (C b * Hg x (C b) n j - ↑j * Hg x (C b) n (j - 1)) * y -/ ring
  --> one : ∀ (d : Derivation ℂ (MvPolynomial Bool ℂ) (MvPolynomial Bool ℂ)) (x y : MvPolynomial Bool ℂ), d x = 1 → d y = 0 → ∀ (b : ℂ) (n j : ℕ), ((b • 1 - ↑d) ^ n) (x ^ j * y) = Hg x (C b) n j * y
  have z : d (Hg y (C c) m k) = 0 := by induction m generalizing k <;> simp [Hg, *]
  rw [Module.End.mul_apply, mul_comm, one e y _ h4 (by simp [h3]), mul_comm, one d x _ h1 z]
  --> ⊢ (eval p) (Hg x (C b) n j * Hg y (C c) m k) = Hg ((eval p) x) b n j * Hg ((eval p) y) c m k
  simp [Hg_map]

def hh : ℝ := 1 / √2
theorem hh_sq : hh * hh = 1 / 2 := by rw [hh, div_mul_div_comm]; /-> ⊢ 1 * 1 / (√2 * √2) = 1 / 2 -/ simp
theorem hh_sq' : (hh : ℂ) * hh = 1 / 2 := by rw [← Complex.ofReal_mul, hh_sq]; /-> ⊢ ↑(1 / 2) = 1 / 2 -/ simp

open MvPolynomial in
theorem Hg_rot (Z r b c : ℂ) (n j m k : ℕ) :
    Hg (hh * (Z + r)) (hh * (b + c)) n j * Hg (hh * (Z - r)) (hh * (b - c)) m k =
      ∑ ν ∈ range (n + m + 1), ∑ l ∈ range (j + k + 1), hh ^ (n + m) * hh ^ (j + k) * Kr n m ν * Kr j k l *
        (Hg Z b (n + m - ν) (j + k - l) * Hg r c ν l) := by
  let d : Derivation ℂ (MvPolynomial Bool ℂ) _ := pderiv true
  let e : Derivation ℂ (MvPolynomial Bool ℂ) _ := pderiv false
  have h2 : (hh : ℂ) • (hh : ℂ) • (1 : MvPolynomial Bool ℂ) + (hh : ℂ) • (hh : ℂ) • 1 = 1 := by
    rw [smul_smul, hh_sq', ← add_smul]; /-> ⊢ (1 / 2 + 1 / 2) • 1 = 1 -/ norm_num
  have := Hg_op ((hh : ℂ) • (d + e)) ((hh : ℂ) • (d - e)) ((hh : ℂ) • (X true + X false)) ((hh : ℂ) • (X true - X false))
    (by simpa [d, e, -Complex.coe_smul] using h2) (by simp [d, e, -Complex.coe_smul]) (by simp [d, e, -Complex.coe_smul])
    (by simpa [d, e, -Complex.coe_smul] using h2) (hh * (b + c)) (hh * (b - c)) (fun t => if t then Z else r) n j m k
  --> this : (eval fun t => if t = true then Z else r) ((((↑hh * (b + c)) • 1 - ↑(↑hh • (d + e))) ^ n * ((↑hh * (b - c)) • 1 - ↑(↑hh • (d - e))) ^ m) ((↑hh • (X true + X false)) ^ j * (↑hh • (X true - X false)) ^ k)) = Hg ((eval fun t => if t = true then Z else r) (↑hh • (X true + X false))) (↑hh * (b + c)) n j * Hg ((eval fun t => if t = true then Z else r) (↑hh • (X true - X false))) (↑hh * (b - c)) m k
  have cm : Commute (b • 1 - d.toLinearMap : Module.End ℂ _) (c • 1 - e.toLinearMap) := by
    have z : ⁅d, e⁆ = 0 := derivation_ext fun i => by cases i <;> simp [d, e, Derivation.commutator_apply]
    have : Commute (d.toLinearMap : Module.End ℂ _) e.toLinearMap := LinearMap.ext fun p => by
      --> p : MvPolynomial Bool ℂ  ⊢ (↑d * ↑e) p = (↑e * ↑d) p
      simpa [Derivation.commutator_apply, sub_eq_zero] using congr($z p)
    --> this : Commute ↑d ↑e
    exact ((Commute.one_left _).smul_left b).sub_left (((Commute.one_right _).smul_right c).sub_right this)
  --> cm : Commute (b • 1 - ↑d) (c • 1 - ↑e)
  rw [show ((hh * (b + c) : ℂ) • 1 - ((hh : ℂ) • (d + e)).toLinearMap : Module.End ℂ _) =
      (hh : ℂ) • ((b • 1 - d.toLinearMap) + (c • 1 - e.toLinearMap)) by
        simp only [Derivation.coe_smul_linearMap, Derivation.coe_add_linearMap]; /-> ⊢ (↑hh * (b + c)) • 1 - ↑hh • (↑d + ↑e) = ↑hh • (b • 1 - ↑d + (c • 1 - ↑e)) -/ module,
    show ((hh * (b - c) : ℂ) • 1 - ((hh : ℂ) • (d - e)).toLinearMap : Module.End ℂ _) =
      (hh : ℂ) • ((b • 1 - d.toLinearMap) - (c • 1 - e.toLinearMap)) by
        simp only [Derivation.coe_smul_linearMap, Derivation.coe_sub_linearMap]; module] at this
  --> this : … (((↑hh • (b • 1 - ↑d + (c • 1 - ↑e))) ^ n * (↑hh • (b • 1 - ↑d - (c • 1 - ↑e))) ^ m) …) = …
  simp only [smul_pow, smul_mul_smul_comm, Kr_eq cm, Kr_eq (Commute.all (X true : MvPolynomial Bool ℂ) (X false)),
    LinearMap.smul_apply, LinearMap.sum_apply] at this
  --> this : … ((↑hh ^ n * ↑hh ^ m) • ∑ x ∈ range (n + m + 1), ↑(Kr n m x) • ((b • 1 - ↑d) ^ (n + m - x) * (c • 1 - ↑e) ^ x) ((↑hh ^ j * ↑hh ^ k) • ∑ l ∈ range (j + k + 1), ↑(Kr j k l) • (X true ^ (j + k - l) * X false ^ l))) = …
  simp only [map_smul, map_sum, smul_eval,
    Hg_op d e (X true) (X false) (by simp [d]) (by simp [d]) (by simp [e]) (by simp [e]), map_add, map_sub, eval_X,
    if_true, Bool.false_eq_true, if_false, mul_sum] at this
  --> this : ∑ x ∈ range (n + m + 1), ∑ i ∈ range (j + k + 1), ↑hh ^ n * ↑hh ^ m * (↑(Kr n m x) * (↑hh ^ j * ↑hh ^ k * (↑(Kr j k i) * (Hg Z b (n + m - x) (j + k - i) * Hg r c x i)))) = Hg (↑hh * (Z + r)) (↑hh * (b + c)) n j * Hg (↑hh * (Z - r)) (↑hh * (b - c)) m k
  rw [← this]; sc ν h; sc l h; /-> ν : ℕ;  h✝ : ν ∈ range (n + m + 1);  l : ℕ;  h : l ∈ range (j + k + 1)  ⊢ ↑hh ^ n * ↑hh ^ m * (↑(Kr n m ν) * (↑hh ^ j * ↑hh ^ k * (↑(Kr j k l) * …))) = ↑hh ^ (n + m) * ↑hh ^ (j + k) * ↑(Kr n m ν) * ↑(Kr j k l) * (Hg Z b (n + m - ν) (j + k - l) * Hg r c ν l) -/ ring

theorem ph_rot (Z r : ℂ) (n j m k : ℕ) : ph (n, j) (hh * (Z + r)) * ph (m, k) (hh * (Z - r)) =
    ∑ ν ∈ range (n + m + 1), ∑ l ∈ range (j + k + 1), (Ku n m ν * Ku j k l : ℝ) *
      (ph (n + m - ν, j + k - l) Z * ph (ν, l) r) := by
  have g : gs (hh * (Z + r)) * gs (hh * (Z - r)) = gs Z * gs r := by
    simp only [gs, ← Complex.ofReal_mul, ← Real.exp_add, map_mul, Complex.normSq_ofReal, hh_sq, Complex.normSq_add,
      Complex.normSq_sub]; congr 2; /-> ⊢ -(1 / 2) * (1 / 2 * (normSq Z + normSq r + 2 * (Z * (starRingEnd ℂ) r).re)) + -(1 / 2) * (1 / 2 * (normSq Z + normSq r - 2 * (Z * (starRingEnd ℂ) r).re)) = -(1 / 2) * normSq Z + -(1 / 2) * normSq r -/ ring
  have := Hg_rot Z r (conj Z) (conj r) n j m k
  --> this : Hg (↑hh * (Z + r)) (↑hh * ((starRingEnd ℂ) Z + (starRingEnd ℂ) r)) n j * Hg (↑hh * (Z - r)) (↑hh * ((starRingEnd ℂ) Z - (starRingEnd ℂ) r)) m k = ∑ ν ∈ range (n + m + 1), ∑ l ∈ range (j + k + 1), ↑hh ^ (n + m) * ↑hh ^ (j + k) * ↑(Kr n m ν) * ↑(Kr j k l) * (Hg Z ((starRingEnd ℂ) Z) (n + m - ν) (j + k - l) * Hg r ((starRingEnd ℂ) r) ν l)
  trans nm n j * nm m k * (gs (hh * (Z + r)) * gs (hh * (Z - r))) *
    (Hg (hh * (Z + r)) (hh * (conj Z + conj r)) n j * Hg (hh * (Z - r)) (hh * (conj Z - conj r)) m k)
  --> ⊢ … = ↑(nm n j) * ↑(nm m k) * (gs (↑hh * (Z + r)) * gs (↑hh * (Z - r))) * (Hg (↑hh * (Z + r)) (↑hh * ((starRingEnd ℂ) Z + (starRingEnd ℂ) r)) n j * Hg (↑hh * (Z - r)) (↑hh * ((starRingEnd ℂ) Z - (starRingEnd ℂ) r)) m k)
  · simp only [ph, map_mul, map_add, map_sub, Complex.conj_ofReal]; /-> ⊢ ↑(nm n j) * (… * gs (↑hh * (Z + r))) * (↑(nm m k) * (… * gs (↑hh * (Z - r)))) = ↑(nm n j) * ↑(nm m k) * (gs (↑hh * (Z + r)) * gs (↑hh * (Z - r))) * (Hg (↑hh * (Z + r)) (↑hh * ((starRingEnd ℂ) Z + (starRingEnd ℂ) r)) n j * Hg (↑hh * (Z - r)) (↑hh * ((starRingEnd ℂ) Z - (starRingEnd ℂ) r)) m k) -/ ring
  --> ⊢ ↑(nm n j) * ↑(nm m k) * (gs (↑hh * (Z + r)) * gs (↑hh * (Z - r))) * (Hg (↑hh * (Z + r)) (↑hh * ((starRingEnd ℂ) Z + (starRingEnd ℂ) r)) n j * Hg (↑hh * (Z - r)) (↑hh * ((starRingEnd ℂ) Z - (starRingEnd ℂ) r)) m k) = …
  rw [this, g]; simp only [mul_sum]; sc ν h; sc l h
  --> ν : ℕ;  h✝ : ν ∈ range (n + m + 1);  l : ℕ;  h : l ∈ range (j + k + 1)
  --> ⊢ ↑(nm n j) * ↑(nm m k) * (gs Z * gs r) * (↑hh ^ (n + m) * ↑hh ^ (j + k) * ↑(Kr n m ν) * ↑(Kr j k l) * (Hg Z ((starRingEnd ℂ) Z) (n + m - ν) (j + k - l) * Hg r ((starRingEnd ℂ) r) ν l)) = …
  have ne (n) : ((√(fac n) : ℝ) : ℂ) ≠ 0 := Complex.ofReal_ne_zero.2 (Real.sqrt_pos.2 (fac_pos n)).ne'
  simp only [ph, Ku, nm, ← hh.eq_1]; push_cast; field_simp [ne]
end NS
end
end

-- Module Tr
section
noncomputable section
set_option autoImplicit false
set_option maxHeartbeats 400000
namespace NS
open QM Finset ComplexConjugate Numerics
open scoped RealInnerProductSpace
open Complex (normSq)
open Filter Topology

def fl (m : ℤ) (ν : ℕ) : ℕ × ℕ := (ν + (-m).toNat, ν + m.toNat)
def flE : ℤ × ℕ ≃ ℕ × ℕ where
  toFun p := fl p.1 p.2
  invFun I := ((I.2 : ℤ) - I.1, min I.1 I.2)
  left_inv p := by ext <;> simp only [fl] <;> omega
  right_inv p := by ext <;> simp only [fl] <;> omega
@[simp] theorem fl_inj {m m' ν ν'} : fl m ν = fl m' ν' ↔ m = m' ∧ ν = ν' := by simp only [fl, Prod.ext_iff]; /-> ⊢ ν + (-m).toNat = ν' + (-m').toNat ∧ ν + m.toNat = ν' + m'.toNat ↔ m = m' ∧ ν = ν' -/ omega
theorem fl_sec (m ν) : ((fl m ν).2 : ℤ) - (fl m ν).1 = m := by simp only [fl]; /-> ⊢ ↑(ν + m.toNat) - ↑(ν + (-m).toNat) = m -/ omega
theorem fl_min (m ν) : min (fl m ν).1 (fl m ν).2 = ν := by simp only [fl]; /-> ⊢ min (ν + (-m).toNat) (ν + m.toNat) = ν -/ omega
theorem fl_nat (s o ν : ℕ) : fl ((s : ℤ) - o) ν = (ν + (o - s), ν + (s - o)) := by simp only [fl, Prod.ext_iff]; /-> ⊢ ν + (-(↑s - ↑o)).toNat = ν + (o - s) ∧ ν + (↑s - ↑o).toNat = ν + (s - o) -/ omega

theorem box_lim {M : Type*} [AddCommMonoid M] [TopologicalSpace M] {f : ℕ × ℕ → M} {a : M} (h : HasSum f a) :
    Tendsto (fun R : ℕ => ∑ m ∈ Icc (-R : ℤ) R, ∑ ν ∈ range R, f (fl m ν)) atTop (𝓝 a) := by
  have t : Tendsto (fun R : ℕ => Icc (-R : ℤ) R ×ˢ range R) atTop atTop :=
    tendsto_atTop_finset_of_monotone (fun a b h p hp => by simp at *; omega) fun p => ⟨p.1.natAbs + p.2 + 1, by
      --> p : ℤ × ℕ
      --> ⊢ p ∈ Icc (-↑(p.1.natAbs + p.2 + 1)) ↑(p.1.natAbs + p.2 + 1) ×ˢ range (p.1.natAbs + p.2 + 1)
      simp only [mem_product, mem_Icc, mem_range]; /-> ⊢ (-↑(p.1.natAbs + p.2 + 1) ≤ p.1 ∧ p.1 ≤ ↑(p.1.natAbs + p.2 + 1)) ∧ p.2 < p.1.natAbs + p.2 + 1 -/ omega⟩
  exact ((flE.hasSum_iff.2 h).comp t).congr fun R => sum_product ..

def ME (I J : ℕ × ℕ) (p : ℕ) (a : ℝ) : ℝ := me I.1 I.2 J.1 J.2 p a
theorem int_ME (m m' : ℤ) (ν ν' p q : ℕ) {a : ℝ} (ha : 0 ≤ a) :
    ∫ z, conj (ph (fl m ν) z) * (fm p q a z * ph (fl m' ν') z) =
      (if m - p + q = m' then ME (fl m ν) (fl m' ν') p a else 0 : ℝ) := by
  rw [int_me _ _ _ _ ha]; congr 1
  --> ⊢ (if (fl m' ν').2 + (fl m ν).1 + p = (fl m ν).2 + (fl m' ν').1 + q then me (fl m ν).1 (fl m ν).2 (fl m' ν').1 (fl m' ν').2 p a else 0) = if m - ↑p + ↑q = m' then ME (fl m ν) (fl m' ν') p a else 0
  exact if_congr (by have := fl_sec m ν; have := fl_sec m' ν'; omega) rfl rfl

theorem inner_ME (m m' : ℤ) (ν ν' p q : ℕ) {a : ℝ} (ha : 0 < a) (h : m - p + q = m') :
    ⟪PH (fl m ν), ml (fm p q a) (PH (fl m' ν'))⟫ = ME (fl m ν) (fl m' ν') p a := by
  simp only [inner_re, f_ml (tm_fm p q ha).1, PH, f_mk, int_ME _ _ _ _ _ _ ha.le, h, if_true, Complex.ofReal_re]

theorem bessel_ME (m m' : ℤ) (ν p q R : ℕ) {a : ℝ} (ha : 0 < a) (h : m - p + q = m') :
    ∑ ν' ∈ range R, ME (fl m ν) (fl m' ν') p a ^ 2 ≤ ME (fl m ν) (fl m ν) (p + q) (a + a) := by
  have o : Orthonormal ℝ fun ν => PH (fl m' ν) := orthonormal_iff_ite.2 fun _ _ => by simp [PH_inner]
  have := o.sum_inner_products_le (ml (fm q p a) (PH (fl m ν))) (s := range R)
  --> this : ∑ i ∈ range R, ‖⟪PH (fl m' i), (ml (fm q p a)) (PH (fl m ν))⟫‖ ^ 2 ≤ ‖(ml (fm q p a)) (PH (fl m ν))‖ ^ 2
  have e : ml (fm p q a) (ml (fm q p a) (PH (fl m ν))) = ml (fm (p + q) (p + q) (a + a)) (PH (fl m ν)) := by
    ext z; /-> z : ℂ  ⊢ ((ml (fm p q a)) ((ml (fm q p a)) (PH (fl m ν)))).f z = ((ml (fm (p + q) (p + q) (a + a))) (PH (fl m ν))).f z -/ simp only [f_ml (tm_fm _ _ ha).1, f_ml (tm_fm _ _ (add_pos ha ha)).1, ← mul_assoc, fm_mul, add_comm q p]
  simp only [Real.norm_eq_abs, sq_abs] at this
  --> this : ∑ x ∈ range R, ⟪PH (fl m' x), (ml (fm q p a)) (PH (fl m ν))⟫ ^ 2 ≤ ‖(ml (fm q p a)) (PH (fl m ν))‖ ^ 2
  rw [← real_inner_self_eq_norm_sq] at this
  --> this : … ≤ ⟪(ml (fm q p a)) (PH (fl m ν)), (ml (fm q p a)) (PH (fl m ν))⟫
  simpa only [real_inner_comm (ml _ _) (PH (fl m' _)), ml_adj (tm_fm q p ha).1, conj_fm, e, inner_ME _ _ _ _ _ _ ha h,
    inner_ME m m _ _ (p + q) (p + q) (add_pos ha ha) (by ring)] using this

def gu (p : ℕ) (a u : ℝ) : ℝ := u ^ p * Real.exp (-a * u)
theorem bd_gu (p : ℕ) {a : ℝ} (ha : 0 < a) : Bd fun z : ℂ => gu p a (normSq z) := by
  simpa only [fm_self, Complex.ofReal_re, gu] using (tm_fm p p ha).1.re

structure GF where
  G : ℕ
  P : ℕ → ℕ
  a : ℕ → ℝ
  pos : ∀ g, 0 < a g

namespace GF
variable (T : GF)
def pot (v : ℕ → ℝ) (u : ℝ) : ℝ := ∑ g ∈ range T.G, v g * gu (T.P g) (T.a g) u
def M (m : ℤ) (g ν ν' : ℕ) : ℝ := ME (fl m ν) (fl m ν') (T.P g) (T.a g)
def RM (v : ℕ → ℝ) (m : ℤ) (ν ν' : ℕ) : ℝ := ∑ g ∈ range T.G, v g * T.M m g ν ν'
def rho (m : ℤ) (N g ν : ℕ) : ℝ :=
  √(ME (fl m ν) (fl m ν) (T.P g + T.P g) (T.a g + T.a g) - ∑ ν' ∈ range N, T.M m g ν ν' ^ 2)
theorem bd_pot (v) : Bd fun z : ℂ => T.pot v (normSq z) := .sum _ fun g => (Bd.const _).mul (bd_gu _ (T.pos g))

theorem int_pot (v m m' ν ν') : ∫ z, conj (ph (fl m ν) z) * (T.pot v (normSq z) * ph (fl m' ν') z) =
    (if m = m' then T.RM v m ν ν' else 0 : ℝ) := by
  have e (z) : conj (ph (fl m ν) z) * (T.pot v (normSq z) * ph (fl m' ν') z) =
      ∑ g ∈ range T.G, v g * (conj (ph (fl m ν) z) * (fm (T.P g) (T.P g) (T.a g) z * ph (fl m' ν') z)) := by
    simp only [pot, Complex.ofReal_sum, sum_mul, mul_sum, fm_self, gu]; sc g hg; push_cast; /-> g : ℕ;  hg : g ∈ range T.G  ⊢ (starRingEnd ℂ) (ph (fl m ν) z) * (↑(v g) * (↑(normSq z) ^ T.P g * Complex.exp (-↑(T.a g) * ↑(normSq z))) * ph (fl m' ν') z) = ↑(v g) * ((starRingEnd ℂ) (ph (fl m ν) z) * (↑(normSq z) ^ T.P g * Complex.exp (-↑(T.a g) * ↑(normSq z)) * ph (fl m' ν') z)) -/ ring
  simp only [e]
  --> ⊢ ∫ (z : ℂ), ∑ g ∈ range T.G, ↑(v g) * ((starRingEnd ℂ) (ph (fl m ν) z) * (fm (T.P g) (T.P g) (T.a g) z * ph (fl m' ν') z)) = …
  rw [integral_finsetSum _ fun g _ => (((tm_ph _).cj.mul ((tm_fm _ _ (T.pos g)).1.mul (tm_ph _).1)).cmul _).2]
  --> ⊢ ∑ i ∈ range T.G, ∫ (a : ℂ), ↑(v i) * ((starRingEnd ℂ) (ph (fl m ν) a) * (fm (T.P i) (T.P i) (T.a i) a * ph (fl m' ν') a)) = …
  simp only [integral_const_mul, int_ME _ _ _ _ _ _ (T.pos _).le, sub_add_cancel]
  --> ⊢ ∑ x ∈ range T.G, ↑(v x) * ↑(if m = m' then ME (fl m ν) (fl m' ν') (T.P x) (T.a x) else 0) = …
  split_ifs with h <;> simp [RM, M, h]

theorem quad_RM (v m R c) : quad R (T.RM v m) c = ∑ g ∈ range T.G, v g * quad R (T.M m g) c := by
  unfold RM; /-> ⊢ quad R (fun ν ν' => ∑ g ∈ range T.G, v g * T.M m g ν ν') c = ∑ g ∈ range T.G, v g * quad R (T.M m g) c -/ simp only [quad_sum, quad_mul]

theorem M_symm (m g ν ν') : T.M m g ν ν' = T.M m g ν' ν := by
  rw [M, M, ← inner_ME m m _ _ _ (T.P g) (T.pos g) (by ring), ← inner_ME m m _ _ _ (T.P g) (T.pos g) (by ring),
    real_inner_comm, ml_adj (tm_fm _ _ (T.pos g)).1]; /-> ⊢ ⟪PH (fl m ν'), (ml fun x => (starRingEnd ℂ) (fm (T.P g) (T.P g) (T.a g) x)) (PH (fl m ν))⟫ = ⟪PH (fl m ν'), (ml (fm (T.P g) (T.P g) (T.a g))) (PH (fl m ν))⟫ -/ simp only [conj_fm]

theorem quad_M (m g R c) : quad R (T.M m g) c = mq (fun z => gu (T.P g) (T.a g) (normSq z))
    (∑ ν ∈ range R, c ν • PH (fl m ν)) (∑ ν ∈ range R, c ν • PH (fl m ν)) := by
  rw [mq_eq (bd_gu _ (T.pos g))]
  --> ⊢ quad R (T.M m g) c = ⟪∑ ν ∈ range R, c ν • PH (fl m ν), (ml fun x => ↑(gu (T.P g) (T.a g) (normSq x))) (∑ ν ∈ range R, c ν • PH (fl m ν))⟫
  simp only [gu, ← fm_self, map_sum, map_smul, inner_ss, inner_mm,
    inner_ME m m _ _ (T.P g) (T.P g) (T.pos g) (by ring), quad, M, mul_right_comm]

theorem M_psd (m g R c) : 0 ≤ quad R (T.M m g) c := by
  rw [quad_M]
  --> ⊢ 0 ≤ mq (fun z => gu (T.P g) (T.a g) (normSq z)) (∑ ν ∈ range R, c ν • PH (fl m ν)) (∑ ν ∈ range R, c ν • PH (fl m ν))
  exact integral_nonneg fun z => mul_nonneg (by have := Complex.normSq_nonneg z; unfold gu; positivity) real_inner_self_nonneg

theorem quad_pot (v m R c) : quad R (T.RM v m) c = mq (fun z => T.pot v (normSq z))
    (∑ ν ∈ range R, c ν • PH (fl m ν)) (∑ ν ∈ range R, c ν • PH (fl m ν)) := by
  simp only [quad_RM, quad_M, pot, mq_sum _ fun g => (Bd.const (v g)).mul (bd_gu (T.P g) (T.pos g)), mq_cmul]

theorem nrm (m R) (c : ℕ → ℝ) : ⟪∑ ν ∈ range R, c ν • PH (fl m ν), ∑ ν ∈ range R, c ν • PH (fl m ν)⟫ = ∑ ν ∈ range R, c ν ^ 2 := by
  rw [inner_ss]; sc ν h; simp only [inner_mm, PH_inner]; /-> ν : ℕ;  h : ν ∈ range R  ⊢ (∑ x ∈ range R, c ν * c x * if fl m ν = fl m x then 1 else 0) = c ν ^ 2 -/ simp [mem_range.1 h, sq]

theorem quad_low {v : ℕ → ℝ} {v0 : ℝ} (h : ∀ u ≥ 0, 0 ≤ T.pot v u + v0) (m R c) :
    0 ≤ quad R (T.RM v m) c + v0 * ∑ ν ∈ range R, c ν ^ 2 := by
  rw [quad_pot, ← nrm m, ← mq_const, ← mq_add (T.bd_pot v) (.const _)]
  --> ⊢ 0 ≤ mq (fun x => T.pot v (normSq x) + v0) (∑ ν ∈ range R, c ν • PH (fl m ν)) (∑ ν ∈ range R, c ν • PH (fl m ν))
  exact integral_nonneg fun z => mul_nonneg (h _ (Complex.normSq_nonneg z)) real_inner_self_nonneg

theorem quad_hyd {w : ℕ → ℝ} {κ C s b : ℝ} (hκ : 0 < κ) (hs : 0 < s) (hb : 0 < b)
    (h : ∀ u ≥ 0, T.pot w u ≤ κ / √(u + s) + C) (m R c) :
    quad R (T.RM w m) c ≤ ∑ ν ∈ range R, (2 * κ / b * (2 * (fl m ν).1 + 1) + (κ * b + C)) * c ν ^ 2 := by
  have := (Cov.sum (range R) (fun ν => (c ν : ℂ)) fun ν => cov_ph (fl m ν).1 (fl m ν).2).hyd 0 hs le_rfl (by norm_num) hb.le
    ((Bd.const (b / (2 * κ))).mul ((T.bd_pot w).sub (.const (κ * b + C)))) fun z => by
      --> z : ℂ
      --> ⊢ b / (2 * κ) * (T.pot w (normSq z) - (κ * b + C)) ≤ (1 - 1 / 2) * (b * (normSq (z - 0) + s) ^ (-(1 / 2))) - (normSq (z - 0) + s) * (b * (normSq (z - 0) + s) ^ (-(1 / 2))) ^ 2 / 2
      have h0 := Complex.normSq_nonneg z
      --> h0 : 0 ≤ normSq z
      have h1 : 0 < normSq z + s := by positivity
      rw [sub_zero, Real.rpow_neg h1.le, ← Real.sqrt_eq_rpow, mul_pow, inv_pow, Real.sq_sqrt h1.le]
      --> ⊢ … ≤ (1 - 1 / 2) * (b * (√(normSq z + s))⁻¹) - (normSq z + s) * (b ^ 2 * (normSq z + s)⁻¹) / 2
      grw [h _ h0]; apply le_of_eq; field_simp; /-> ⊢ κ + √(normSq z + s) * C - √(normSq z + s) * (b * κ + C) = κ * (2 - 1 - b * √(normSq z + s)) -/ ring
  --> this : ∫ (z : ℂ), b / (2 * κ) * (T.pot w (normSq z) - (κ * b + C)) * ‖∑ i ∈ range R, ↑(c i) * ph ((fl m i).1, (fl m i).2) z‖ ^ 2 ≤ ∫ (z : ℂ), ‖∑ i ∈ range R, ↑(c i) * (↑√↑(fl m i).1 * ph ((fl m i).1 - 1, (fl m i).2) z)‖ ^ 2 + ‖∑ i ∈ range R, ↑(c i) * (↑√↑((fl m i).1 + 1) * ph ((fl m i).1 + 1, (fl m i).2) z)‖ ^ 2
  have k (n : ℕ → ℕ) (I : ℕ → ℕ) : ∫ z, ‖∑ ν ∈ range R, (c ν : ℂ) * ((√(n ν) : ℝ) * ph (I ν, (fl m ν).2) z)‖ ^ 2 =
      ∑ ν ∈ range R, n ν * c ν ^ 2 := by
    have := inner_sq (∑ ν ∈ range R, c ν • √(n ν) • PH (I ν, (fl m ν).2))
    --> this : ⟪∑ ν ∈ range R, c ν • √↑(n ν) • PH (I ν, (fl m ν).2), ∑ ν ∈ range R, c ν • √↑(n ν) • PH (I ν, (fl m ν).2)⟫ = ∫ (x : ℂ), ‖(∑ ν ∈ range R, c ν • √↑(n ν) • PH (I ν, (fl m ν).2)).f x‖ ^ 2
    simp only [f_sum, f_smul] at this
    --> this : … = ∫ (x : ℂ), ‖∑ x_1 ∈ range R, ↑(c x_1) * (↑√↑(n x_1) * (PH (I x_1, (fl m x_1).2)).f x)‖ ^ 2
    refine this.symm.trans ?_
    --> ⊢ ⟪∑ ν ∈ range R, c ν • √↑(n ν) • PH (I ν, (fl m ν).2), ∑ ν ∈ range R, c ν • √↑(n ν) • PH (I ν, (fl m ν).2)⟫ = ∑ ν ∈ range R, ↑(n ν) * c ν ^ 2
    rw [inner_ss]; sc ν h
    --> ν : ℕ;  h : ν ∈ range R
    --> ⊢ ∑ j ∈ range R, ⟪c ν • √↑(n ν) • PH (I ν, (fl m ν).2), c j • √↑(n j) • PH (I j, (fl m j).2)⟫ = ↑(n ν) * c ν ^ 2
    rw [sum_eq_single_of_mem ν h fun x _ hx => by simp [inner_mm, PH_inner, fl, hx.symm], inner_mm, inner_mm, PH_inner]
    --> ⊢ c ν * c ν * (√↑(n ν) * √↑(n ν) * if (I ν, (fl m ν).2) = (I ν, (fl m ν).2) then 1 else 0) = ↑(n ν) * c ν ^ 2
    simp; /-> ⊢ c ν * c ν * ↑(n ν) = ↑(n ν) * c ν ^ 2 -/ ring
  rw [integral_add (Tm.sum _ fun _ => ((tm_ph _).cmul _).cmul _).sq (Tm.sum _ fun _ => ((tm_ph _).cmul _).cmul _).sq,
    k (fun ν => (fl m ν).1) fun ν => (fl m ν).1 - 1, k (fun ν => (fl m ν).1 + 1) fun ν => (fl m ν).1 + 1] at this
  --> this : … ≤ ∑ ν ∈ range R, ↑(fl m ν).1 * c ν ^ 2 + ∑ ν ∈ range R, ↑((fl m ν).1 + 1) * c ν ^ 2
  have e : b / (2 * κ) * (quad R (T.RM w m) c - (κ * b + C) * ∑ ν ∈ range R, c ν ^ 2) ≤ _ := le_trans (le_of_eq (by
    --> ⊢ b / (2 * κ) * (quad R (T.RM w m) c - (κ * b + C) * ∑ ν ∈ range R, c ν ^ 2) = ∫ (z : ℂ), b / (2 * κ) * (T.pot w (normSq z) - (κ * b + C)) * ‖∑ i ∈ range R, ↑(c i) * ph ((fl m i).1, (fl m i).2) z‖ ^ 2
    rw [quad_pot, ← nrm m, ← mq_const, ← mq_sub (T.bd_pot w) (.const _), ← mq_cmul, mq]
    --> ⊢ ∫ (x : ℂ), b / (2 * κ) * (T.pot w (normSq x) - (κ * b + C)) * ⟪(∑ ν ∈ range R, c ν • PH (fl m ν)).f x, (∑ ν ∈ range R, c ν • PH (fl m ν)).f x⟫ = …
    simp only [real_inner_self_eq_norm_sq, f_sum, f_smul]; rfl)) this
  --> e : b / (2 * κ) * (quad R (T.RM w m) c - (κ * b + C) * ∑ ν ∈ range R, c ν ^ 2) ≤ ∑ ν ∈ range R, ↑(fl m ν).1 * c ν ^ 2 + ∑ ν ∈ range R, ↑((fl m ν).1 + 1) * c ν ^ 2
  rw [← le_div_iff₀' (by positivity), sub_le_iff_le_add] at e
  --> e : quad R (T.RM w m) c ≤ (… + …) / (b / (2 * κ)) + (κ * b + C) * ∑ ν ∈ range R, c ν ^ 2
  refine e.trans (le_of_eq ?_)
  --> ⊢ (∑ ν ∈ range R, ↑(fl m ν).1 * c ν ^ 2 + ∑ ν ∈ range R, ↑((fl m ν).1 + 1) * c ν ^ 2) / (b / (2 * κ)) + (κ * b + C) * ∑ ν ∈ range R, c ν ^ 2 = …
  simp only [mul_sum, ← sum_add_distrib, sum_div]; sc ν h; push_cast; field_simp; /-> ν : ℕ;  h : ν ∈ range R  ⊢ c ν ^ 2 * ((↑(fl m ν).1 + (↑(fl m ν).1 + 1)) * 2 * κ + b * (b * κ + C)) = c ν ^ 2 * (2 * κ * (↑(fl m ν).1 * 2 + 1) + b * (b * κ + C)) -/ ring

def OK (v : ℕ → ℝ) (v0 : ℝ) (m : ℤ) (D : ℕ → ℝ) (k : ℕ) (W : ℕ → ℕ → ℝ) : Prop :=
  ∀ R ≥ 64, ∀ c, quad k W c ≤ quad R (T.RM v m) c + v0 * ∑ ν ∈ range R, c ν ^ 2 + ∑ ν ∈ range R, D ν * c ν ^ 2

theorem quad_cut {k R : ℕ} (h : k ≤ R) (W : ℕ → ℕ → ℝ) (c) :
    quad R (fun ν ν' => if ν < k ∧ ν' < k then W ν ν' else 0) c = quad k W c := by
  simp only [quad, ← sum_lt h, ite_and]; sc ν hν; split_ifs <;> simp

theorem schur {v : ℕ → ℝ} {v0 : ℝ} {m : ℤ} {D θ : ℕ → ℝ} {k N : ℕ} {W : ℕ → ℕ → ℝ} (hk : k ≤ N) (hN : N ≤ 64)
    (hθ : ∀ ν < N, 0 < θ ν)
    (hp : psd N fun ν ν' => T.RM v m ν ν' + (if ν = ν' then v0 + D ν - (∑ g ∈ range T.G, |v g| * T.rho m N g ν) ^ 2 / θ ν else 0)
      - (if ν < k ∧ ν' < k then W ν ν' else 0)) {hy : ℕ → ℝ}
    (ht : ∀ R c, 0 ≤ quad R (T.RM v m) c + ∑ ν ∈ range R, hy ν * c ν ^ 2)
    (hD : ∀ ν ≥ N, hy ν + ∑ i ∈ range N, θ i ≤ v0 + D ν) : T.OK v v0 m D k W := by
  intro R hR c
  --> R : ℕ;  hR : R ≥ 64;  c : ℕ → ℝ
  --> ⊢ quad k W c ≤ quad R (T.RM v m) c + v0 * ∑ ν ∈ range R, c ν ^ 2 + ∑ ν ∈ range R, D ν * c ν ^ 2
  have hNR : N ≤ R := by omega
  have sp (f : ℕ → ℝ) := (sum_range_add_sum_Ico f hNR).symm
  --> sp : ∀ (f : ℕ → ℝ), ∑ k ∈ range R, f k = ∑ k ∈ range N, f k + ∑ k ∈ Ico N R, f k
  have h1 : 0 ≤ quad N _ c := hp c
  --> h1 : 0 ≤ quad N (fun ν ν' => (T.RM v m ν ν' + if ν = ν' then v0 + D ν - (∑ g ∈ range T.G, |v g| * T.rho m N g ν) ^ 2 / θ ν else 0) - if ν < k ∧ ν' < k then W ν ν' else 0) c
  rw [quad_sub, quad_add, quad_cut hk, quad_diagonal] at h1
  --> h1 : 0 ≤ quad N (T.RM v m) c + ∑ i ∈ range N, (v0 + D i - (∑ g ∈ range T.G, |v g| * T.rho m N g i) ^ 2 / θ i) * c i ^ 2 - quad k W c
  have h2 := ht R fun ν => if ν ∈ Ico N R then c ν else 0
  --> h2 : 0 ≤ (quad R (T.RM v m) fun ν => if ν ∈ Ico N R then c ν else 0) + ∑ ν ∈ range R, hy ν * (if ν ∈ Ico N R then c ν else 0) ^ 2
  have it : range R ∩ Ico N R = Ico N R := by ext; /-> ⊢ a✝ ∈ range R ∩ Ico N R ↔ a✝ ∈ Ico N R -/ simp
  simp only [quad, ite_mul, mul_ite, zero_mul, mul_zero, ite_pow, zero_pow two_ne_zero, sum_ite_mem, it,
    sum_ite_irrel, sum_const_zero] at h2
  --> h2 : 0 ≤ ∑ x ∈ Ico N R, ∑ x_1 ∈ Ico N R, c x * T.RM v m x x_1 * c x_1 + ∑ x ∈ Ico N R, hy x * c x ^ 2
  have sy (ν ν') : T.RM v m ν ν' = T.RM v m ν' ν := by simp only [RM, T.M_symm m _ ν]
  have h3 : ∑ ν ∈ Ico N R, ∑ ν' ∈ range N, c ν * T.RM v m ν ν' * c ν' = ∑ ν ∈ range N, ∑ ν' ∈ Ico N R, c ν * T.RM v m ν ν' * c ν' := by
    rw [sum_comm]; sc i h; sc j h; rw [sy]; /-> i : ℕ;  h✝ : i ∈ range N;  j : ℕ;  h : j ∈ Ico N R  ⊢ c j * T.RM v m i j * c i = c i * T.RM v m i j * c j -/ ring
  have h4 (ν) (hν : ν ∈ range N) : 0 ≤ 2 * ∑ ν' ∈ Ico N R, c ν * T.RM v m ν ν' * c ν' +
      (∑ g ∈ range T.G, |v g| * T.rho m N g ν) ^ 2 / θ ν * c ν ^ 2 + θ ν * ∑ ν' ∈ Ico N R, c ν' ^ 2 := by
    have a : |∑ ν' ∈ Ico N R, T.RM v m ν ν' * c ν'| ≤ (∑ g ∈ range T.G, |v g| * T.rho m N g ν) * √(∑ ν' ∈ Ico N R, c ν' ^ 2) := by
      simp only [RM, sum_mul]; rw [sum_comm]
      --> ⊢ |∑ y ∈ range T.G, ∑ x ∈ Ico N R, v y * T.M m y ν x * c x| ≤ ∑ i ∈ range T.G, |v i| * T.rho m N i ν * √(∑ ν' ∈ Ico N R, c ν' ^ 2)
      refine (abs_sum_le_sum_abs _ _).trans (sum_le_sum fun g _ => ?_)
      --> g : ℕ;  x✝ : g ∈ range T.G
      --> ⊢ |∑ x ∈ Ico N R, v g * T.M m g ν x * c x| ≤ |v g| * T.rho m N g ν * √(∑ ν' ∈ Ico N R, c ν' ^ 2)
      simp only [mul_assoc, ← mul_sum, abs_mul]; gcongr
      --> ⊢ |∑ i ∈ Ico N R, T.M m g ν i * c i| ≤ T.rho m N g ν * √(∑ ν' ∈ Ico N R, c ν' ^ 2)
      rw [rho, ← Real.sqrt_mul' _ (by positivity)]
      --> ⊢ |∑ i ∈ Ico N R, T.M m g ν i * c i| ≤ √((ME (fl m ν) (fl m ν) (T.P g + T.P g) (T.a g + T.a g) - ∑ ν' ∈ range N, T.M m g ν ν' ^ 2) * ∑ ν' ∈ Ico N R, c ν' ^ 2)
      refine Real.abs_le_sqrt ((sum_mul_sq_le_sq_mul_sq _ _ _).trans ?_); gcongr
      --> ⊢ ∑ i ∈ Ico N R, T.M m g ν i ^ 2 ≤ … - ∑ ν' ∈ range N, T.M m g ν ν' ^ 2
      have := bessel_ME m m ν (T.P g) (T.P g) R (T.pos g) (by ring)
      --> this : ∑ ν' ∈ range R, ME (fl m ν) (fl m ν') (T.P g) (T.a g) ^ 2 ≤ ME (fl m ν) (fl m ν) (T.P g + T.P g) (T.a g + T.a g)
      rw [sp] at this; simp only [M]; /-> this : ∑ k ∈ range N, ME (fl m ν) (fl m k) (T.P g) (T.a g) ^ 2 + ∑ k ∈ Ico N R, ME (fl m ν) (fl m k) (T.P g) (T.a g) ^ 2 ≤ …  ⊢ ∑ i ∈ Ico N R, ME (fl m ν) (fl m i) (T.P g) (T.a g) ^ 2 ≤ … - ∑ ν' ∈ range N, ME (fl m ν) (fl m ν') (T.P g) (T.a g) ^ 2 -/ linarith
    have θ0 := hθ ν (mem_range.1 hν)
    --> θ0 : 0 < θ ν
    simp only [mul_assoc (c ν), ← mul_sum]
    --> ⊢ 0 ≤ 2 * (c ν * ∑ i ∈ Ico N R, T.RM v m ν i * c i) + … + θ ν * ∑ ν' ∈ Ico N R, c ν' ^ 2
    rw [← Real.sq_sqrt (x := ∑ ν' ∈ Ico N R, c ν' ^ 2) (by positivity)]
    --> ⊢ 0 ≤ … + θ ν * √(∑ ν' ∈ Ico N R, c ν' ^ 2) ^ 2
    generalize √(∑ ν' ∈ Ico N R, c ν' ^ 2) = τ at *
    --> τ : ℝ;  a : |∑ ν' ∈ Ico N R, T.RM v m ν ν' * c ν'| ≤ (∑ g ∈ range T.G, |v g| * T.rho m N g ν) * τ
    --> ⊢ 0 ≤ … + θ ν * τ ^ 2
    generalize ∑ g ∈ range T.G, |v g| * T.rho m N g ν = r at *
    --> r : ℝ;  a : |∑ ν' ∈ Ico N R, T.RM v m ν ν' * c ν'| ≤ r * τ
    --> ⊢ 0 ≤ 2 * (c ν * ∑ i ∈ Ico N R, T.RM v m ν i * c i) + r ^ 2 / θ ν * c ν ^ 2 + θ ν * τ ^ 2
    generalize ∑ ν' ∈ Ico N R, T.RM v m ν ν' * c ν' = x at *
    --> x : ℝ;  a : |x| ≤ r * τ  ⊢ 0 ≤ 2 * (c ν * x) + r ^ 2 / θ ν * c ν ^ 2 + θ ν * τ ^ 2
    have b := (abs_le.1 (show |c ν * x| ≤ |c ν| * (r * τ) by rw [abs_mul]; gcongr)).1
    --> b : -(|c ν| * (r * τ)) ≤ c ν * x
    have : 0 ≤ (r * |c ν| - θ ν * τ) ^ 2 / θ ν := by positivity
    have : (r * |c ν| - θ ν * τ) ^ 2 / θ ν = r ^ 2 / θ ν * |c ν| ^ 2 + θ ν * τ ^ 2 - 2 * (|c ν| * (r * τ)) := by field_simp; /-> ⊢ (r * |c ν| - θ ν * τ) ^ 2 = r ^ 2 * |c ν| ^ 2 + θ ν ^ 2 * τ ^ 2 - r * |c ν| * θ ν * τ * 2 -/ ring
    rw [sq_abs] at this; /-> this : (r * |c ν| - θ ν * τ) ^ 2 / θ ν = r ^ 2 / θ ν * c ν ^ 2 + θ ν * τ ^ 2 - 2 * (|c ν| * (r * τ)) -/ linarith
  have h5 := sum_nonneg h4
  --> h5 : 0 ≤ ∑ i ∈ range N, (2 * ∑ ν' ∈ Ico N R, c i * T.RM v m i ν' * c ν' + (∑ g ∈ range T.G, |v g| * T.rho m N g i) ^ 2 / θ i * c i ^ 2 + θ i * ∑ ν' ∈ Ico N R, c ν' ^ 2)
  have h6 := sum_le_sum fun ν (h : ν ∈ Ico N R) => mul_le_mul_of_nonneg_right (hD ν (mem_Ico.1 h).1) (sq_nonneg (c ν))
  --> h6 : ∑ i ∈ Ico N R, (hy i + ∑ i ∈ range N, θ i) * c i ^ 2 ≤ ∑ i ∈ Ico N R, (v0 + D i) * c i ^ 2
  rw [quad.eq_1 R]; rw [quad.eq_1 N] at h1
  --> ⊢ quad k W c ≤ ∑ i ∈ range R, ∑ j ∈ range R, c i * T.RM v m i j * c j + v0 * ∑ ν ∈ range R, c ν ^ 2 + ∑ ν ∈ range R, D ν * c ν ^ 2
  generalize hE : ∑ i ∈ range N, θ i = E at h6
  --> E : ℝ;  hE : ∑ i ∈ range N, θ i = E
  --> h6 : ∑ i ∈ Ico N R, (hy i + E) * c i ^ 2 ≤ ∑ i ∈ Ico N R, (v0 + D i) * c i ^ 2
  simp only [sp, sum_add_distrib, sum_sub_distrib, add_mul, sub_mul, ← mul_sum, ← sum_mul, hE] at h1 h5 h6 ⊢
  --> h1 : 0 ≤ … + (v0 * ∑ i ∈ range N, c i ^ 2 + ∑ x ∈ range N, D x * c x ^ 2 - ∑ x ∈ range N, (∑ g ∈ range T.G, |v g| * T.rho m N g x) ^ 2 / θ x * c x ^ 2) - quad k W c
  --> h5 : 0 ≤ 2 * ∑ i ∈ range N, … + ∑ x ∈ range N, (∑ g ∈ range T.G, |v g| * T.rho m N g x) ^ 2 / θ x * c x ^ 2 + E * ∑ ν' ∈ Ico N R, c ν' ^ 2
  --> h6 : ∑ x ∈ Ico N R, hy x * c x ^ 2 + E * ∑ i ∈ Ico N R, c i ^ 2 ≤ v0 * ∑ i ∈ Ico N R, c i ^ 2 + ∑ x ∈ Ico N R, D x * c x ^ 2
  --> ⊢ quad k W c ≤ ∑ x ∈ range N, ∑ j ∈ range N, c x * T.RM v m x j * c j + ∑ x ∈ range N, ∑ j ∈ Ico N R, c x * T.RM v m x j * c j + (∑ x ∈ Ico N R, ∑ j ∈ range N, c x * T.RM v m x j * c j + ∑ x ∈ Ico N R, ∑ j ∈ Ico N R, c x * T.RM v m x j * c j) + v0 * (∑ ν ∈ range N, c ν ^ 2 + ∑ ν ∈ Ico N R, c ν ^ 2) + (∑ ν ∈ range N, D ν * c ν ^ 2 + ∑ ν ∈ Ico N R, D ν * c ν ^ 2)
  linarith

theorem convex {ι : Type*} (S : Finset ι) {B : ι → ℝ} {v : ι → ℕ → ℝ} {v0 : ι → ℝ} {m D k} {W : ι → ℕ → ℕ → ℝ}
    (hB : ∀ b ∈ S, 0 ≤ B b) (h1 : ∑ b ∈ S, B b ≤ 1) (hD : ∑ b ∈ S, B b = 1 ∨ ∀ ν, 0 ≤ D ν) (h : ∀ b ∈ S, T.OK (v b) (v0 b) m D k (W b))
    {v' : ℕ → ℝ} {v0' : ℝ} {W' : ℕ → ℕ → ℝ} (hv : ∀ g < T.G, ∑ b ∈ S, B b * v b g ≤ v' g) (h0 : ∑ b ∈ S, B b * v0 b = v0')
    (hW : ∀ ν ν', ∑ b ∈ S, B b * W b ν ν' = W' ν ν') : T.OK v' v0' m D k W' := by
  intro R hR c
  --> R : ℕ;  hR : R ≥ 64;  c : ℕ → ℝ
  --> ⊢ quad k W' c ≤ quad R (T.RM v' m) c + v0' * ∑ ν ∈ range R, c ν ^ 2 + ∑ ν ∈ range R, D ν * c ν ^ 2
  have a := sum_le_sum fun b hb => mul_le_mul_of_nonneg_left (h b hb R hR c) (hB b hb)
  --> a : ∑ i ∈ S, B i * quad k (W i) c ≤ ∑ i ∈ S, B i * (quad R (T.RM (v i) m) c + v0 i * ∑ ν ∈ range R, c ν ^ 2 + ∑ ν ∈ range R, D ν * c ν ^ 2)
  obtain rfl : _ = W' := funext₂ hW
  --> hW : ∀ (ν ν' : ℕ), ∑ b ∈ S, B b * W b ν ν' = (fun a b => ∑ b_1 ∈ S, B b_1 * W b_1 a b) ν ν'
  --> ⊢ quad k (fun a b => ∑ b_1 ∈ S, B b_1 * W b_1 a b) c ≤ …
  have b : ∑ b ∈ S, B b * quad R (T.RM (v b) m) c ≤ quad R (T.RM v' m) c := by
    simp only [quad_RM, mul_sum]; rw [sum_comm]
    --> ⊢ ∑ y ∈ range T.G, ∑ x ∈ S, B x * (v x y * quad R (T.M m y) c) ≤ ∑ g ∈ range T.G, v' g * quad R (T.M m g) c
    refine sum_le_sum fun g hg => ?_
    --> g : ℕ;  hg : g ∈ range T.G  ⊢ ∑ x ∈ S, B x * (v x g * quad R (T.M m g) c) ≤ v' g * quad R (T.M m g) c
    simp only [← mul_assoc, ← sum_mul]; /-> ⊢ (∑ i ∈ S, B i * v i g) * quad R (T.M m g) c ≤ v' g * quad R (T.M m g) c -/ exact mul_le_mul_of_nonneg_right (hv g (mem_range.1 hg)) (T.M_psd ..)
  have d : (∑ b ∈ S, B b) * ∑ ν ∈ range R, D ν * c ν ^ 2 ≤ ∑ ν ∈ range R, D ν * c ν ^ 2 := by
    rcases hD with hD | hD
    --> hD : ∑ b ∈ S, B b = 1
    · simp [hD]
    --> hD : ∀ (ν : ℕ), 0 ≤ D ν
    · exact mul_le_of_le_one_left (sum_nonneg fun ν _ => mul_nonneg (hD ν) (sq_nonneg _)) h1
  simp only [mul_add, sum_add_distrib, ← mul_assoc, ← sum_mul, h0] at a
  --> a : ∑ i ∈ S, B i * quad k (W i) c ≤ ∑ x ∈ S, B x * quad R (T.RM (v x) m) c + v0' * ∑ ν ∈ range R, c ν ^ 2 + (∑ i ∈ S, B i) * ∑ ν ∈ range R, D ν * c ν ^ 2
  simp only [quad_sum, quad_mul]; /-> ⊢ ∑ x ∈ S, B x * quad k (W x) c ≤ … -/ linarith
end GF

variable {F ι : Type*} [NormedAddCommGroup F] [NormedSpace ℝ F] [MeasureSpace F] [BorelSpace F]
  [FiniteDimensional ℝ F] [(volume : Measure F).IsAddHaarMeasure] (s : Slice ℂ F)

def an (I : ℕ × ℕ) : Module.End ℝ (H F) := rk s (ph 0) fun z => conj (ph I z)
def cr (I : ℕ × ℕ) : Module.End ℝ (H F) := rk s (ph I) fun z => conj (ph 0 z)
theorem lc_cr (I) : Lc s (cr s I) (an s I) := by
  simpa only [Complex.conj_conj, cr, an] using Lc.r (s := s) (tm_ph I) (tm_ph 0).cj
theorem lc_an (I) : Lc s (an s I) (cr s I) := (lc_cr s I).symm
theorem f_an (I) (Φ : H F) (x) : (an s I Φ).f x = ph 0 (s.get x) * ∫ y, conj (ph I y) * Φ.f (s.put x y) :=
  f_rk s (tm_ph _) (tm_ph _).cj _ _
theorem f_cr (I) (Φ : H F) (x) : (cr s I Φ).f x = ph I (s.get x) * ∫ y, conj (ph 0 y) * Φ.f (s.put x y) :=
  f_rk s (tm_ph _) (tm_ph _).cj _ _
theorem an_cr (I J) (Φ : H F) : an s I (cr s J Φ) = if I = J then an s 0 Φ else 0 := by
  rw [an, cr, rk_rk s (tm_ph _) (tm_ph _).cj (tm_ph _) (tm_ph _).cj (ortho I J)]; /-> ⊢ (if I = J then 1 else 0) • (rk s (ph 0) fun x => (starRingEnd ℂ) (ph 0 x)) Φ = if I = J then (an s 0) Φ else 0 -/ simp [an]
@[simp] theorem an_an (I) (Φ : H F) : an s 0 (an s I Φ) = an s I Φ := by
  rw [an, an, rk_rk s (tm_ph _) (tm_ph _).cj (tm_ph _) (tm_ph _).cj (ortho 0 0)]; /-> ⊢ (if 0 = 0 then 1 else 0) • (rk s (ph 0) fun x => (starRingEnd ℂ) (ph I x)) Φ = (rk s (ph 0) fun z => (starRingEnd ℂ) (ph I z)) Φ -/ simp

theorem an_ml {V : F → ℂ} (hV : Bd V) (I J K) (Φ : H F) (x) : (an s I (ml V (cr s J (an s K Φ)))).f x =
    (∫ y, conj (ph I y) * (V (s.put x y) * ph J y)) * (an s K Φ).f x := by
  conv_rhs => rw [← an_an, f_an]
  --> ⊢ … = … * (ph 0 (s.get x) * ∫ (y : ℂ), (starRingEnd ℂ) (ph 0 y) * ((an s K) Φ).f (s.put x y))
  rw [f_an]
  --> ⊢ ph 0 (s.get x) * ∫ (y : ℂ), (starRingEnd ℂ) (ph I y) * ((ml V) ((cr s J) ((an s K) Φ))).f (s.put x y) = …
  simp only [f_ml hV, f_cr, Slice.get_put, Slice.put_put, ← mul_assoc, integral_mul_const]; /-> ⊢ (ph 0 (s.get x) * ∫ (a : ℂ), (starRingEnd ℂ) (ph I a) * V (s.put x a) * ph J a) * … = (∫ (a : ℂ), (starRingEnd ℂ) (ph I a) * V (s.put x a) * ph J a) * ph 0 (s.get x) * ∫ (y : ℂ), (starRingEnd ℂ) (ph 0 y) * ((an s K) Φ).f (s.put x y) -/ ring

theorem an_slice (I) (Φ : H F) : Integrable (fun x => ‖co (fun y => Φ.f (s.put x y)) I‖ ^ 2) s.rest ∧
    ∫ x, ‖co (fun y => Φ.f (s.put x y)) I‖ ^ 2 ∂s.rest = ⟪an s I Φ, an s I Φ⟫ :=
  inner_rk_rk (tm_ph 0) (tm_ph I).cj ((inner_sq (PH 0)).symm.trans (by rw [PH_inner]; simp)) Φ

theorem an_sum (Φ : H F) : HasSum (fun I => ⟪an s I Φ, an s I Φ⟫) ⟪Φ, Φ⟫ := by
  have ae : ∀ᵐ x ∂s.rest, HasSum (fun I => ‖co (fun y => Φ.f (s.put x y)) I‖ ^ 2) (∫ y, ‖Φ.f (s.put x y)‖ ^ 2) := by
    filter_upwards [(s.measurePreserving_put.integrable_comp_of_integrable Φ.tm.2).prod_right_ae] with x hx
    --> x : F;  hx : Integrable (fun y => (Φ.f ∘ fun p => s.put p.1 p.2) (x, y)) volume
    exact parseval (Tm.lp ⟨Φ.sl s x, hx⟩)
  have f := s.fubini Φ.tm.sq
  --> f : Integrable (fun x => ∫ (y : ℂ), ‖Φ.f (s.put x y)‖ ^ 2) s.rest ∧ ∫ (x : F), ∫ (y : ℂ), ‖Φ.f (s.put x y)‖ ^ 2 ∂s.rest = ∫ (x : F), ‖Φ.f x‖ ^ 2
  rw [inner_sq Φ, ← f.2]; simp only [← (an_slice s _ Φ).2]
  --> ⊢ HasSum (fun I => ∫ (x : F), ‖co (fun y => Φ.f (s.put x y)) I‖ ^ 2 ∂s.rest) (∫ (x : F), ∫ (y : ℂ), ‖Φ.f (s.put x y)‖ ^ 2 ∂s.rest)
  exact hasSum_integral_of_dominated_convergence (fun I x => ‖co (fun y => Φ.f (s.put x y)) I‖ ^ 2)
    (fun I => (an_slice s I Φ).1.1) (fun I => by simp) (ae.mono fun x h => h.summable)
    (f.1.congr (ae.mono fun x h => h.tsum_eq.symm)) ae

theorem an_bessel (Φ : H F) (S : Finset ι) {e : ι → ℕ × ℕ} (he : Set.InjOn e S) :
    ∑ i ∈ S, ⟪an s (e i) Φ, an s (e i) Φ⟫ ≤ ⟪Φ, Φ⟫ := by
  rw [← sum_image (f := fun I => ⟪an s I Φ, an s I Φ⟫) he]
  --> ⊢ ∑ x ∈ image e S, ⟪(an s x) Φ, (an s x) Φ⟫ ≤ ⟪Φ, Φ⟫
  exact sum_le_hasSum _ (fun _ _ => real_inner_self_nonneg) (an_sum s Φ)

theorem cr_sum (Φ : H F) : HasSum (fun I => cr s I (an s I Φ)) Φ := by
  have := (Tendsto.const_sub ⟪Φ, Φ⟫ (an_sum s Φ)).sqrt
  --> this : Tendsto (fun x => √(⟪Φ, Φ⟫ - ∑ b ∈ x, (fun I => ⟪(an s I) Φ, (an s I) Φ⟫) b)) (SummationFilter.unconditional (ℕ × ℕ)).filter (𝓝 √(⟪Φ, Φ⟫ - ⟪Φ, Φ⟫))
  rw [sub_self, Real.sqrt_zero] at this
  --> this : Tendsto … … (𝓝 0)
  refine tendsto_iff_norm_sub_tendsto_zero.2 (this.congr fun S => ?_)
  --> S : Finset (ℕ × ℕ)
  --> ⊢ √(⟪Φ, Φ⟫ - ∑ b ∈ S, (fun I => ⟪(an s I) Φ, (an s I) Φ⟫) b) = ‖∑ b ∈ S, (fun I => (cr s I) ((an s I) Φ)) b - Φ‖
  rw [norm_eq_sqrt_real_inner, real_inner_sub_sub_self]; congr 1
  --> ⊢ ⟪Φ, Φ⟫ - … = ⟪…, ∑ b ∈ S, (fun I => (cr s I) ((an s I) Φ)) b⟫ - 2 * ⟪∑ b ∈ S, (fun I => (cr s I) ((an s I) Φ)) b, Φ⟫ + ⟪Φ, Φ⟫
  simp +contextual only [sum_inner, (lc_cr s _).adj, map_sum, an_cr, an_an, sum_ite_eq, if_true]; /-> ⊢ ⟪Φ, Φ⟫ - ∑ x ∈ S, ⟪(an s x) Φ, (an s x) Φ⟫ = ∑ x ∈ S, ⟪(an s x) Φ, (an s x) Φ⟫ - 2 * ∑ x ∈ S, ⟪(an s x) Φ, (an s x) Φ⟫ + ⟪Φ, Φ⟫ -/ ring

theorem radial (T : GF) {V v0 : F → ℝ} {v : F → ℕ → ℝ} (hV : Bd V) (h0 : Bd v0) (hv : ∀ g, Bd fun x => v x g)
    (e : ∀ x y, V (s.put x y) = T.pot (v x) (normSq y) + v0 x) (Φ : H F) {D : ℕ × ℕ → ℝ} {d : ℝ}
    (hD : HasSum (fun I => D I * ⟪an s I Φ, an s I Φ⟫) d) {k : ℤ → ℕ} (hk : ∀ m, k m ≤ 64) (S : Finset ℤ)
    (hS : ∀ m ∉ S, k m = 0) {W : ℤ → ℕ → ℕ → F → ℝ} (hW : ∀ m ν ν', Bd (W m ν ν'))
    (ok : ∀ x m, T.OK (v x) (v0 x) m (fun ν => D (fl m ν)) (k m) fun ν ν' => W m ν ν' x) :
    ∑ m ∈ S, ∑ ν ∈ range (k m), ∑ ν' ∈ range (k m), mq (W m ν ν') (an s (fl m ν) Φ) (an s (fl m ν') Φ) ≤ mq V Φ Φ + d := by
  have l := box_lim (cr_sum s Φ)
  --> l : Tendsto (fun R => ∑ m ∈ Icc (-↑R) ↑R, ∑ ν ∈ range R, (cr s (fl m ν)) ((an s (fl m ν)) Φ)) atTop (𝓝 Φ)
  rw [mq_eq hV]
  --> ⊢ … ≤ ⟪Φ, (ml fun x => ↑(V x)) Φ⟫ + d
  refine ge_of_tendsto ((l.inner (𝕜 := ℝ) (((ml_cont _ hV.ofReal).tendsto _).comp l)).add (box_lim hD)) ?_
  --> ⊢ ∀ᶠ (c : ℕ) in atTop, … ≤ ⟪∑ m ∈ Icc (-↑c) ↑c, ∑ ν ∈ range c, (cr s (fl m ν)) ((an s (fl m ν)) Φ), (⇑(ml fun x => ↑(V x)) ∘ fun R => ∑ m ∈ Icc (-↑R) ↑R, ∑ ν ∈ range R, (cr s (fl m ν)) ((an s (fl m ν)) Φ)) c⟫ + ∑ m ∈ Icc (-↑c) ↑c, ∑ ν ∈ range c, D (fl m ν) * ⟪(an s (fl m ν)) Φ, (an s (fl m ν)) Φ⟫
  filter_upwards [eventually_ge_atTop 64, (eventually_all_finset S).2 fun m _ => eventually_ge_atTop m.natAbs] with R hR hm
  --> R : ℕ;  hR : 64 ≤ R;  hm : ∀ i ∈ S, i.natAbs ≤ R
  --> ⊢ … ≤ ⟪…, (⇑(ml fun x => ↑(V x)) ∘ fun R => ∑ m ∈ Icc (-↑R) ↑R, ∑ ν ∈ range R, (cr s (fl m ν)) ((an s (fl m ν)) Φ)) R⟫ + ∑ m ∈ Icc (-↑R) ↑R, ∑ ν ∈ range R, …
  have bR (m ν ν') : Bd fun x => T.RM (v x) m ν ν' := .sum _ fun g => (hv g).mul (.const _)
  have el (m m' ν ν') : ⟪cr s (fl m ν) (an s (fl m ν) Φ), ml (fun x => (V x : ℂ)) (cr s (fl m' ν') (an s (fl m' ν') Φ))⟫ =
      if m = m' then mq (fun x => T.RM (v x) m ν ν' + if ν = ν' then v0 x else 0) (an s (fl m ν) Φ) (an s (fl m' ν') Φ) else 0 := by
    rw [(lc_cr s _).adj, ← mq_ite, inner_eq, mq]; congr 1; ext x
    --> x : F
    --> ⊢ ⟪((an s (fl m ν)) Φ).f x, ((an s (fl m ν)) ((ml fun x => ↑(V x)) …)).f x⟫ = (if m = m' then … else 0) * ⟪((an s (fl m ν)) Φ).f x, ((an s (fl m' ν')) Φ).f x⟫
    rw [an_ml s hV.ofReal, ← real_inner_smul_right, Complex.real_smul]; congr 2
    --> ⊢ ∫ (y : ℂ), (starRingEnd ℂ) (ph (fl m ν) y) * (↑(V (s.put x y)) * ph (fl m' ν') y) = ↑…
    simp only [e, Complex.ofReal_add, add_mul, mul_add]
    --> ⊢ ∫ (y : ℂ), (starRingEnd ℂ) (ph (fl m ν) y) * (↑(T.pot (v x) (normSq y)) * ph (fl m' ν') y) + (starRingEnd ℂ) (ph (fl m ν) y) * (↑(v0 x) * ph (fl m' ν') y) = …
    rw [integral_add ((tm_ph _).cj.mul ((T.bd_pot _).ofReal.mul (tm_ph _).1)).2 ((tm_ph _).cj.mul ((tm_ph _).cmul _).1).2,
      T.int_pot, ← co, co_cmul, ortho]
    --> ⊢ ↑(if m = m' then T.RM (v x) m ν ν' else 0) + ↑(v0 x) * ↑(if fl m ν = fl m' ν' then 1 else 0) = …
    by_cases h : m = m' <;> by_cases h' : ν = ν' <;> simp [h, h']
  rw [sum_subset (s₂ := Icc (-R : ℤ) R) (fun m h => by have := hm m h; simp only [mem_Icc]; omega) fun m _ h => by simp [hS m h]]
  --> ⊢ ∑ x ∈ Icc (-↑R) ↑R, ∑ ν ∈ range (k x), ∑ ν' ∈ range (k x), mq (W x ν ν') ((an s (fl x ν)) Φ) ((an s (fl x ν')) Φ) ≤ …
  simp +contextual only [Function.comp, sum_inner]
  --> ⊢ … ≤ ∑ x ∈ Icc (-↑R) ↑R, ∑ i ∈ range R, ⟪(cr s (fl x i)) ((an s (fl x i)) Φ), (ml fun x => ↑(V x)) (∑ m ∈ Icc (-↑R) ↑R, …)⟫ + …
  simp +contextual only [map_sum, inner_sum, el, sum_ite_irrel, sum_const_zero, sum_ite_eq, if_true]
  --> ⊢ … ≤ ∑ x ∈ Icc (-↑R) ↑R, ∑ x_1 ∈ range R, ∑ x_2 ∈ range R, mq (fun x_3 => T.RM (v x_3) x x_1 x_2 + if x_1 = x_2 then v0 x_3 else 0) ((an s (fl x x_1)) Φ) ((an s (fl x x_2)) Φ) + …
  rw [← sum_add_distrib]; refine sum_le_sum fun m _ => ?_
  --> m : ℤ;  x✝ : m ∈ Icc (-↑R) ↑R
  --> ⊢ ∑ ν ∈ range (k m), ∑ ν' ∈ range (k m), mq (W m ν ν') ((an s (fl m ν)) Φ) ((an s (fl m ν')) Φ) ≤ ∑ x ∈ range R, ∑ x_1 ∈ range R, mq (fun x_2 => T.RM (v x_2) m x x_1 + if x = x_1 then v0 x_2 else 0) ((an s (fl m x)) Φ) ((an s (fl m x_1)) Φ) + …
  have b1 (ν ν') : Bd fun x => T.RM (v x) m ν ν' + if ν = ν' then v0 x else 0 := (bR ..).add (h0.ite (.const _))
  have := mq_psd (range R) (w := fun ν ν' x => (T.RM (v x) m ν ν' + if ν = ν' then v0 x else 0) + (if ν = ν' then D (fl m ν) else 0)
    - if ν < k m ∧ ν' < k m then W m ν ν' x else 0) (fun ν ν' => ((b1 ν ν').add (.const _)).sub ((hW ..).ite (.const _)))
    (fun x c => by
      --> x : F;  c : ℕ → ℝ
      change 0 ≤ quad R _ c
      --> ⊢ 0 ≤ quad R (fun i j => … - …) c
      rw [quad_sub, quad_add, quad_add, GF.quad_cut ((hk m).trans hR), quad_diagonal, quad_diagonal, ← mul_sum]
      --> ⊢ 0 ≤ quad R (T.RM (v x) m) c + v0 x * ∑ i ∈ range R, c i ^ 2 + ∑ i ∈ range R, D (fl m i) * c i ^ 2 - quad (k m) (fun i j => W m i j x) c
      linarith [ok x m R hR c]) fun ν => an s (fl m ν) Φ
  --> this : 0 ≤ ∑ i ∈ range R, ∑ j ∈ range R, mq (fun x => ((T.RM (v x) m i j + if i = j then v0 x else 0) + if i = j then D (fl m i) else 0) - if i < k m ∧ j < k m then W m i j x else 0) ((an s (fl m i)) Φ) ((an s (fl m j)) Φ)
  simp only [fun ν ν' => mq_sub ((b1 ν ν').add (.const (if ν = ν' then D (fl m ν) else 0))) ((hW m ν ν').ite (p := ν < k m ∧ ν' < k m) (.const 0)),
    fun ν ν' => mq_add (b1 ν ν') (.const (if ν = ν' then D (fl m ν) else 0))] at this
  --> this : 0 ≤ ∑ x ∈ range R, ∑ x_1 ∈ range R, (mq (fun x_2 => T.RM (v x_2) m x x_1 + if x = x_1 then v0 x_2 else 0) ((an s (fl m x)) Φ) ((an s (fl m x_1)) Φ) + mq (fun x_2 => if x = x_1 then D (fl m x) else 0) ((an s (fl m x)) Φ) ((an s (fl m x_1)) Φ) - mq (fun x_2 => if x < k m ∧ x_1 < k m then W m x x_1 x_2 else 0) ((an s (fl m x)) Φ) ((an s (fl m x_1)) Φ))
  simp +contextual only [mq_ite, mq_const, sum_add_distrib, sum_sub_distrib, sum_ite_eq, if_true, ite_and,
    sum_ite_irrel, sum_const_zero, sum_lt ((hk m).trans hR)] at this
  --> this : 0 ≤ ∑ x ∈ range R, ∑ x_1 ∈ range R, … + ∑ x ∈ range R, D (fl m x) * ⟪(an s (fl m x)) Φ, (an s (fl m x)) Φ⟫ - ∑ i ∈ range (k m), ∑ i_1 ∈ range (k m), mq (W m i i_1) ((an s (fl m i)) Φ) ((an s (fl m i_1)) Φ)
  linarith

theorem outleg (m m' : ℤ) (ν' p q k : ℕ) {a : ℝ} (ha : 0 < a) (h : m' - p + q = m) (Φ : H F) {τ : ℝ}
    (hτ : ∀ R, ∑ ν ∈ Ico k R, ⟪an s (fl m ν) Φ, an s (fl m ν) Φ⟫ ≤ τ) {e : H F}
    (he : e = an s (fl m' ν') (ms s (fm p q a) Φ) - ∑ ν ∈ range k, ME (fl m' ν') (fl m ν) p a • an s (fl m ν) Φ) :
    ⟪e, e⟫ ≤ (ME (fl m' ν') (fl m' ν') (p + q) (a + a) - ∑ ν ∈ range k, ME (fl m' ν') (fl m ν) p a ^ 2) * τ := by
  have c1 : Continuous (an s (fl m' ν')) := AddMonoidHomClass.continuous_of_bound _ 1 fun Φ => by
    --> hτ : ∀ (R : ℕ), ∑ ν ∈ Ico k R, ⟪(an s (fl m ν)) Φ✝, (an s (fl m ν)) Φ✝⟫ ≤ τ
    --> he : e = (an s (fl m' ν')) ((ms s (fm p q a)) Φ✝) - ∑ ν ∈ range k, ME (fl m' ν') (fl m ν) p a • (an s (fl m ν)) Φ✝
    --> ⊢ ‖(an s (fl m' ν')) Φ‖ ≤ 1 * ‖Φ‖
    rw [one_mul, norm_eq_sqrt_real_inner, norm_eq_sqrt_real_inner]
    --> ⊢ √⟪(an s (fl m' ν')) Φ, (an s (fl m' ν')) Φ⟫ ≤ √⟪Φ, Φ⟫
    exact Real.sqrt_le_sqrt (le_hasSum (an_sum s Φ) _ fun _ _ => real_inner_self_nonneg)
  have b := (tm_fm p q ha).1.get s
  --> b : Bd fun x => fm p q a (s.get x)
  have l := (((c1.comp (ml_cont _ b)).tendsto _).comp (box_lim (cr_sum s Φ))).sub_const
    (∑ ν ∈ range k, ME (fl m' ν') (fl m ν) p a • an s (fl m ν) Φ)
  --> l : Tendsto (fun x => ((⇑(an s (fl m' ν')) ∘ ⇑(ml fun x => fm p q a (s.get x))) ∘ fun R => ∑ m ∈ Icc (-↑R) ↑R, ∑ ν ∈ range R, (cr s (fl m ν)) ((an s (fl m ν)) Φ)) x - ∑ ν ∈ range k, ME (fl m' ν') (fl m ν) p a • (an s (fl m ν)) Φ) atTop (𝓝 ((⇑(an s (fl m' ν')) ∘ ⇑(ml fun x => fm p q a (s.get x))) Φ - ∑ ν ∈ range k, ME (fl m' ν') (fl m ν) p a • (an s (fl m ν)) Φ))
  rw [he]; refine le_of_tendsto (l.inner (𝕜 := ℝ) l) ?_
  filter_upwards [eventually_ge_atTop k, eventually_ge_atTop m.natAbs] with R hR hm
  --> R : ℕ;  hR : k ≤ R;  hm : m.natAbs ≤ R
  --> ⊢ ⟪((⇑(an s (fl m' ν')) ∘ ⇑(ml fun x => fm p q a (s.get x))) ∘ fun R => ∑ m ∈ Icc (-↑R) ↑R, ∑ ν ∈ range R, (cr s (fl m ν)) ((an s (fl m ν)) Φ)) R - ∑ ν ∈ range k, ME (fl m' ν') (fl m ν) p a • (an s (fl m ν)) Φ, ((⇑(an s (fl m' ν')) ∘ ⇑(ml fun x => fm p q a (s.get x))) ∘ fun R => ∑ m ∈ Icc (-↑R) ↑R, ∑ ν ∈ range R, (cr s (fl m ν)) ((an s (fl m ν)) Φ)) R - ∑ ν ∈ range k, ME (fl m' ν') (fl m ν) p a • (an s (fl m ν)) Φ⟫ ≤ …
  have el (m1 ν) : an s (fl m' ν') (ml (fun x => fm p q a (s.get x)) (cr s (fl m1 ν) (an s (fl m1 ν) Φ))) =
      if m = m1 then ME (fl m' ν') (fl m1 ν) p a • an s (fl m1 ν) Φ else 0 := by
    ext x; simp only [an_ml s b, Slice.get_put, int_ME _ _ _ _ _ _ ha.le, h]; /-> x : F  ⊢ ↑(if m = m1 then ME (fl m' ν') (fl m1 ν) p a else 0) * ((an s (fl m1 ν)) Φ).f x = (if m = m1 then … else 0).f x -/ split_ifs <;> simp
  have hm' : m ∈ Icc (-R : ℤ) R := by simp only [mem_Icc]; /-> ⊢ -↑R ≤ m ∧ m ≤ ↑R -/ omega
  simp only [Function.comp, map_sum, el, sum_ite_irrel, sum_const_zero, sum_ite_eq, hm', if_true, ← sum_Ico_eq_sub _ hR]
  --> ⊢ ⟪∑ x ∈ Ico k R, ME (fl m' ν') (fl m x) p a • (an s (fl m x)) Φ, ∑ x ∈ Ico k R, ME (fl m' ν') (fl m x) p a • (an s (fl m x)) Φ⟫ ≤ …
  have b := bessel_ME m' m ν' p q R ha h
  --> b : ∑ ν'_1 ∈ range R, ME (fl m' ν') (fl m ν'_1) p a ^ 2 ≤ ME (fl m' ν') (fl m' ν') (p + q) (a + a)
  rw [← sum_range_add_sum_Ico _ hR, ← le_sub_iff_add_le'] at b
  --> b : ∑ k ∈ Ico k R, ME (fl m' ν') (fl m k) p a ^ 2 ≤ … - ∑ k ∈ range k, ME (fl m' ν') (fl m k) p a ^ 2
  exact (vcs _ _ _).trans (mul_le_mul b (hτ R) (sum_nonneg fun _ _ => real_inner_self_nonneg) (le_trans (by positivity) b))

def CovF (Φ A B : H F) : Prop := ∀ x, Cov (fun y => Φ.f (s.put x y)) (fun y => A.f (s.put x y)) fun y => B.f (s.put x y)

variable {s} {t : Slice ℂ F}
theorem CovF.levels {Φ A B : H F} (h : CovF s Φ A B) :
    ∃ L, HasSum (fun I : ℕ × ℕ => I.1 * ⟪an s I Φ, an s I Φ⟫) L ∧ 2 * L + ⟪Φ, Φ⟫ ≤ ⟪A, A⟫ + ⟪B, B⟫ := by
  have k (S : Finset (ℕ × ℕ)) : ∑ I ∈ S, I.1 * ⟪an s I Φ, an s I Φ⟫ ≤ (⟪A, A⟫ + ⟪B, B⟫ - ⟪Φ, Φ⟫) / 2 := by
    have f := s.fubini Φ.tm.sq
    --> f : Integrable (fun x => ∫ (y : ℂ), ‖Φ.f (s.put x y)‖ ^ 2) s.rest ∧ ∫ (x : F), ∫ (y : ℂ), ‖Φ.f (s.put x y)‖ ^ 2 ∂s.rest = ∫ (x : F), ‖Φ.f x‖ ^ 2
    have g := s.fubini (G := fun x => ‖A.f x‖ ^ 2 + ‖B.f x‖ ^ 2) (A.tm.sq.add B.tm.sq)
    --> g : Integrable (fun x => ∫ (y : ℂ), ‖A.f (s.put x y)‖ ^ 2 + ‖B.f (s.put x y)‖ ^ 2) s.rest ∧ ∫ (x : F), ∫ (y : ℂ), ‖A.f (s.put x y)‖ ^ 2 + ‖B.f (s.put x y)‖ ^ 2 ∂s.rest = ∫ (x : F), ‖A.f x‖ ^ 2 + ‖B.f x‖ ^ 2
    have i0 (I : ℕ × ℕ) (_ : I ∈ S) := (an_slice s I Φ).1.const_mul I.1
    --> i0 : ∀ I ∈ S, Integrable (fun x => ↑I.1 * ‖co (fun y => Φ.f (s.put x y)) I‖ ^ 2) s.rest
    have i := (integrable_finsetSum S i0).const_mul 2
    --> i : Integrable (fun x => 2 * ∑ i ∈ S, ↑i.1 * ‖co (fun y => Φ.f (s.put x y)) i‖ ^ 2) s.rest
    have := integral_mono (i.add f.1) g.1 fun x => (h x).bessel S
    --> this : ∫ (x : F), ((fun x => 2 * ∑ i ∈ S, ↑i.1 * ‖co (fun y => Φ.f (s.put x y)) i‖ ^ 2) + fun x => ∫ (y : ℂ), ‖Φ.f (s.put x y)‖ ^ 2) x ∂s.rest ≤ ∫ (x : F), ∫ (y : ℂ), ‖A.f (s.put x y)‖ ^ 2 + ‖B.f (s.put x y)‖ ^ 2 ∂s.rest
    rw [integral_add' i f.1, integral_const_mul, integral_finsetSum _ i0, f.2, g.2, integral_add A.tm.sq B.tm.sq] at this
    --> this : 2 * ∑ i ∈ S, ∫ (a : F), ↑i.1 * ‖co (fun y => Φ.f (s.put a y)) i‖ ^ 2 ∂s.rest + ∫ (x : F), ‖Φ.f x‖ ^ 2 ≤ (∫ (a : F), ‖A.f a‖ ^ 2) + ∫ (a : F), ‖B.f a‖ ^ 2
    simp only [integral_const_mul, (an_slice s _ Φ).2, ← inner_sq] at this; /-> this : 2 * ∑ x ∈ S, ↑x.1 * ⟪(an s x) Φ, (an s x) Φ⟫ + ⟪Φ, Φ⟫ ≤ ⟪A, A⟫ + ⟪B, B⟫ -/ linarith
  have nn : 0 ≤ fun I : ℕ × ℕ => I.1 * ⟪an s I Φ, an s I Φ⟫ := fun I => mul_nonneg (by positivity) real_inner_self_nonneg
  exact ⟨_, (summable_of_sum_le nn k).hasSum, by linarith [Real.tsum_le_of_sum_le nn k]⟩

theorem CovF.hyd {Φ A B : H F} (h : CovF s Φ A B) {V : F → ℝ} (hV : Bd V)
    (hl : ∀ x, ∃ c, ∃ σ > 0, ∀ y, V (s.put x y) ≤ (normSq (y - c) + σ) ^ (-(3 / 4) : ℝ) / 8 - 2) :
    mq V Φ Φ ≤ ⟪A, A⟫ + ⟪B, B⟫ := by
  rw [inner_sq, inner_sq, ← integral_add A.tm.sq B.tm.sq]; simp only [mq, real_inner_self_eq_norm_sq]
  --> ⊢ ∫ (x : F), V x * ‖Φ.f x‖ ^ 2 ≤ ∫ (a : F), ‖A.f a‖ ^ 2 + ‖B.f a‖ ^ 2
  refine s.integral_le (hV.int Φ.tm.sq) (A.tm.sq.add B.tm.sq) fun x => ?_
  --> x : F
  --> ⊢ ∫ (y : ℂ), V (s.put x y) * ‖Φ.f (s.put x y)‖ ^ 2 ≤ ∫ (y : ℂ), ‖A.f (s.put x y)‖ ^ 2 + ‖B.f (s.put x y)‖ ^ 2
  obtain ⟨c, σ, hσ, hl⟩ := hl x
  --> c : ℂ;  σ : ℝ;  hσ : σ > 0;  hl : ∀ (y : ℂ), V (s.put x y) ≤ (normSq (y - c) + σ) ^ (-(3 / 4)) / 8 - 2
  refine (h x).hyd c hσ (e := 3 / 4) (by norm_num) (by norm_num) zero_le_one (hV.comp (meas_put' s x)) fun z => (hl z).trans ?_
  --> z : ℂ
  --> ⊢ (normSq (z - c) + σ) ^ (-(3 / 4)) / 8 - 2 ≤ (1 - 3 / 4) * (1 * (normSq (z - c) + σ) ^ (-(3 / 4))) - (normSq (z - c) + σ) * (1 * (normSq (z - c) + σ) ^ (-(3 / 4))) ^ 2 / 2
  have p : 0 < normSq (z - c) + σ := by linarith [Complex.normSq_nonneg (z - c)]
  generalize normSq (z - c) + σ = r at p
  --> r : ℝ;  p : 0 < r
  --> ⊢ r ^ (-(3 / 4)) / 8 - 2 ≤ (1 - 3 / 4) * (1 * r ^ (-(3 / 4))) - r * (1 * r ^ (-(3 / 4))) ^ 2 / 2
  obtain ⟨y, y0, rfl⟩ : ∃ y : ℝ, 0 < y ∧ y ^ (-4 : ℝ) = r := ⟨r ^ (-1 / 4 : ℝ), by positivity, by rw [← Real.rpow_mul p.le]; /-> ⊢ r ^ (-1 / 4 * -4) = r -/ norm_num⟩
  --> ⊢ (y ^ (-4)) ^ (-(3 / 4)) / 8 - 2 ≤ (1 - 3 / 4) * (1 * (y ^ (-4)) ^ (-(3 / 4))) - y ^ (-4) * (1 * (y ^ (-4)) ^ (-(3 / 4))) ^ 2 / 2
  rw [← Real.rpow_mul y0.le]; norm_num
  --> ⊢ y ^ 3 / 8 ≤ 1 / 4 * y ^ 3 - (y ^ 4)⁻¹ * (y ^ 3) ^ 2 / 2 + 2
  have : (y ^ 4)⁻¹ * (y ^ 3) ^ 2 = y ^ 2 := by field_simp
  erw [this]; /-> ⊢ y ^ 3 / 8 ≤ 1 / 4 * y ^ 3 - y ^ 2 / 2 + 2 -/ nlinarith [mul_nonneg y0.le (sq_nonneg (y - 3)), sq_nonneg (y - 3)]

def rot (h : Indep s t) (σ : ℝ) (hσ : σ * σ = 1) : Slice ℂ F :=
  ⟨hh • (s.embed + σ • t.embed), hh • (s.get + σ • t.get), fun y => by
    --> ⊢ (hh • (s.get + σ • t.get)) ((hh • (s.embed + σ • t.embed)) y) = y
    have : (σ : ℂ) * σ = 1 := by exact_mod_cast hσ
    have := hh_sq'
    --> this : ↑hh * ↑hh = 1 / 2
    simp [h.1, h.2, Slice.get_embed]; /-> ⊢ ↑hh * (↑hh * y) + ↑hh * (↑σ * (↑hh * (↑σ * y))) = y -/ grind⟩
def cm (h : Indep s t) := rot h 1 (by simp)
def rel (h : Indep s t) := rot h (-1) (by simp)
theorem indep_rot (h : Indep s t) : Indep (cm h) (rel h) := by
  constructor <;> intro y <;> simp [cm, rel, rot, h.1, h.2, Slice.get_embed]
theorem rel_get (h : Indep s t) (x) : (rel h).get x = hh * (s.get x - t.get x) := by simp [rel, rot]; /-> ⊢ ↑hh * s.get x + -(↑hh * t.get x) = ↑hh * (s.get x - t.get x) -/ ring
theorem cm_get (h : Indep s t) (x) : (cm h).get x = hh * (s.get x + t.get x) := by simp [cm, rot]; /-> ⊢ ↑hh * s.get x + ↑hh * t.get x = ↑hh * (s.get x + t.get x) -/ ring

theorem int_rot (f : ℂ × ℂ → ℂ) : ∫ p : ℂ × ℂ, f (hh * (p.1 + p.2), hh * (p.1 - p.2)) = ∫ p, f p := by
  let L : ℂ × ℂ →ₗ[ℝ] ℂ × ℂ := ⟨⟨fun p => (hh * (p.1 + p.2), hh * (p.1 - p.2)), fun p q => by ext <;> simp <;> ring⟩,
    fun c p => by ext <;> simp <;> ring⟩
  have inv : Function.Involutive L := fun p => by have := hh_sq'; /-> p : ℂ × ℂ;  this : ↑hh * ↑hh = 1 / 2  ⊢ L (L p) = p -/ ext <;> simp [L] <;> grind
  have d : LinearMap.det L * LinearMap.det L = 1 := by
    rw [← LinearMap.det_comp, show L ∘ₗ L = .id from LinearMap.ext inv]; /-> ⊢ LinearMap.det LinearMap.id = 1 -/ simp
  have : (volume : Measure (ℂ × ℂ)).IsAddHaarMeasure := Measure.prod.instIsAddHaarMeasure _ _
  have mL := L.continuous_of_finiteDimensional.measurable
  --> mL : Measurable ⇑L
  have mp : MeasurePreserving L := ⟨mL, by
    --> ⊢ Measure.map (⇑L) volume = volume
    rcases mul_self_eq_one_iff.1 d with d | d <;> rw [Measure.map_linearMap_addHaar_eq_smul_addHaar] <;> simp [d]⟩
  exact mp.integral_comp (MeasurableEquiv.ofInvolutive L inv mL).measurableEmbedding f

theorem int_pair (I J) {b : ℂ × ℂ → ℂ} (hb : Bd b) : Integrable fun p : ℂ × ℂ => conj (ph I p.1 * ph J p.2) * b p := by
  simp only [map_mul]; /-> ⊢ Integrable (fun p => (starRingEnd ℂ) (ph I p.1) * (starRingEnd ℂ) (ph J p.2) * b p) volume -/ exact hb.int' ((tm_ph I).cj.2.mul_prod (tm_ph J).cj.2)
theorem bd_pair (s t : Slice ℂ F) (Φ : H F) (x) : Bd fun p : ℂ × ℂ => Φ.f (t.put (s.put x p.1) p.2) :=
  Φ.tm.1.comp (by unfold Slice.put; fun_prop)

theorem f_an2 (h : Indep s t) (I J) (Φ : H F) (x) : (an s I (an t J Φ)).f x = ph 0 (s.get x) * ph 0 (t.get x) *
    ∫ p : ℂ × ℂ, conj (ph I p.1 * ph J p.2) * Φ.f (t.put (s.put x p.1) p.2) := by
  rw [Measure.volume_eq_prod, integral_prod _ (int_pair I J (bd_pair s t Φ x))]
  --> ⊢ ((an s I) ((an t J) Φ)).f x = ph 0 (s.get x) * ph 0 (t.get x) * ∫ (x_1 : ℂ) (y : ℂ), (starRingEnd ℂ) (ph I (x_1, y).1 * ph J (x_1, y).2) * Φ.f (t.put (s.put x (x_1, y).1) (x_1, y).2)
  simp only [f_an, h.symm.get, map_mul, mul_assoc, mul_left_comm (conj _) (ph 0 _), integral_const_mul]

theorem an_rot (h : Indep s t) (n j m k : ℕ) (Φ : H F) : an (cm h) (n, j) (an (rel h) (m, k) Φ) =
    ∑ ν ∈ range (n + m + 1), ∑ l ∈ range (j + k + 1), (Ku n m ν * Ku j k l) • an s (n + m - ν, j + k - l) (an t (ν, l) Φ) := by
  ext x
  --> x : F  ⊢ ((an (cm h) (n, j)) ((an (rel h) (m, k)) Φ)).f x = (∑ ν ∈ range (n + m + 1), …).f x
  have g : ph 0 ((cm h).get x) * ph 0 ((rel h).get x) = ph 0 (s.get x) * ph 0 (t.get x) := by
    rw [cm_get, rel_get]; refine (ph_rot _ _ 0 0 0 0).trans ?_; simp [Ku, Kr_zero, fac]; /-> ⊢ ph (0, 0) (s.get x) * ph (0, 0) (t.get x) = ph 0 (s.get x) * ph 0 (t.get x) -/ rfl
  have p (a b : ℂ) : (rel h).put ((cm h).put x (hh * (a + b))) (hh * (a - b)) = t.put (s.put x a) b := by
    rw [Slice.put, (indep_rot h).symm.get, Slice.put, Slice.put.eq_1 t, h.symm.get, Slice.put, cm_get, rel_get]
    --> ⊢ x + (cm h).embed (↑hh * (a + b) - ↑hh * (s.get x + t.get x)) + (rel h).embed (↑hh * (a - b) - ↑hh * (s.get x - t.get x)) = x + s.embed (a - s.get x) + t.embed (b - t.get x)
    simp only [← Complex.real_smul, cm, rel, rot, map_smul, map_add, map_sub, ContinuousLinearMap.smul_apply, ContinuousLinearMap.add_apply]
    have := hh_sq
    --> this : hh * hh = 1 / 2  ⊢ (long)
    match_scalars <;> linarith
  rw [f_an2 (indep_rot h), g, ← int_rot]
  --> ⊢ ph 0 (s.get x) * ph 0 (t.get x) * ∫ (p : ℂ × ℂ), (starRingEnd ℂ) (ph (n, j) (↑hh * (p.1 + p.2), ↑hh * (p.1 - p.2)).1 * ph (m, k) (↑hh * (p.1 + p.2), ↑hh * (p.1 - p.2)).2) * Φ.f ((rel h).put ((cm h).put x (↑hh * (p.1 + p.2), ↑hh * (p.1 - p.2)).1) (↑hh * (p.1 + p.2), ↑hh * (p.1 - p.2)).2) = …
  simp only [f_sum, f_smul, f_an2 h, p, ph_rot, map_sum, sum_mul, map_mul _ ((_ : ℝ) : ℂ), Complex.conj_ofReal, mul_assoc ((_ : ℝ) : ℂ)]
  rw [integral_finsetSum _ fun _ _ => integrable_finsetSum _ fun _ _ => (int_pair _ _ (bd_pair s t Φ x)).const_mul _, mul_sum]
  sc ν hν
  --> ν : ℕ;  hν : ν ∈ range (n + m + 1)
  --> ⊢ ph 0 (s.get x) * ph 0 (t.get x) * ∫ (a : ℂ × ℂ), ∑ i ∈ range (j + k + 1), ↑(Ku n m ν * Ku j k i) * ((starRingEnd ℂ) (ph (n + m - ν, j + k - i) a.1 * ph (ν, i) a.2) * Φ.f (t.put (s.put x a.1) a.2)) = ∑ x_1 ∈ range (j + k + 1), ↑(Ku n m ν * Ku j k x_1) * (ph 0 (s.get x) * ph 0 (t.get x) * ∫ (p : ℂ × ℂ), (starRingEnd ℂ) (ph (n + m - ν, j + k - x_1) p.1 * ph (ν, x_1) p.2) * Φ.f (t.put (s.put x p.1) p.2))
  rw [integral_finsetSum _ fun _ _ => (int_pair _ _ (bd_pair s t Φ x)).const_mul _, mul_sum]
  --> ⊢ ∑ i ∈ range (j + k + 1), ph 0 (s.get x) * ph 0 (t.get x) * ∫ (a : ℂ × ℂ), … = …
  sc l hl; rw [integral_const_mul]; /-> l : ℕ;  hl : l ∈ range (j + k + 1)  ⊢ ph 0 (s.get x) * ph 0 (t.get x) * (↑(Ku n m ν * Ku j k l) * ∫ (a : ℂ × ℂ), (starRingEnd ℂ) (ph (n + m - ν, j + k - l) a.1 * ph (ν, l) a.2) * Φ.f (t.put (s.put x a.1) a.2)) = ↑(Ku n m ν * Ku j k l) * (ph 0 (s.get x) * ph 0 (t.get x) * ∫ (p : ℂ × ℂ), (starRingEnd ℂ) (ph (n + m - ν, j + k - l) p.1 * ph (ν, l) p.2) * Φ.f (t.put (s.put x p.1) p.2)) -/ ring
end NS
end
end

-- Module Spl
section
noncomputable section
set_option autoImplicit false
set_option maxHeartbeats 400000
namespace NS
open QM Finset ComplexConjugate Numerics
open scoped RealInnerProductSpace
open Lean in
/-- Reorders the nested sums on the left, and strips them from both sides. -/
macro "ps" "[" l:num,* "]" : tactic => do
  let mut rest := List.range 30
  let mut t ← `(tactic| skip)
  for n in l.getElems do
    let i := rest.idxOf n.getNat
    rest := rest.erase n.getNat
    if i > 0 then
      let mut c ← `(conv| rw (config := {occs := .pos [1]}) [Finset.sum_comm])
      for _ in [1:i] do
        c ← `(conv| ((conv => (enter [2, x]; $c:conv)); rw (config := {occs := .pos [1]}) [Finset.sum_comm]))
      t ← `(tactic| ($t; conv_lhs => $c:conv))
    t ← `(tactic| ($t; all_goals refine Finset.sum_congr rfl fun _ _ => ?_))
  return t

@[simp] theorem sg_zero : sg 0 = 1 := by simp [sg]
@[simp] theorem sg_one : sg 1 = -1 := by simp [sg]
theorem sum2 {M : Type*} [AddCommMonoid M] (f : ℕ → M) : ∑ i ∈ range 2, f i = f 0 + f 1 := by simp [sum_range_succ]
theorem sum3 {M : Type*} [AddCommMonoid M] (f : ℕ → M) : ∑ i ∈ range 3, f i = f 0 + f 1 + f 2 := by simp [sum_range_succ]

def be (r : ℕ) (s : ℝ) : ℝ := ∑ x ∈ range 3, bp r x * s ^ x
def bs (t : ℝ) : ℝ := if t < -1 then 0 else if t < 0 then (t + 1) ^ 2 / 2 else if t < 1 then 1 / 2 + t - t ^ 2
  else if t < 2 then (2 - t) ^ 2 / 2 else 0
theorem be0 (s) : be 0 s = (1 - s) ^ 2 / 2 := by simp [be, sum3, bp]; /-> ⊢ 2⁻¹ + -s + 2⁻¹ * s ^ 2 = (1 - s) ^ 2 / 2 -/ ring
theorem be1 (s) : be 1 s = 1 / 2 + s - s ^ 2 := by simp [be, sum3, bp]; /-> ⊢ 2⁻¹ + s + -s ^ 2 = 2⁻¹ + s - s ^ 2 -/ ring
theorem be2 (s) : be 2 s = s ^ 2 / 2 := by simp [be, sum3, bp]; /-> ⊢ 2⁻¹ * s ^ 2 = s ^ 2 / 2 -/ ring
theorem bs_nonneg (t) : 0 ≤ bs t := by unfold bs; /-> ⊢ 0 ≤ if t < -1 then 0 else if t < 0 then (t + 1) ^ 2 / 2 else if t < 1 then 1 / 2 + t - t ^ 2 else if t < 2 then (2 - t) ^ 2 / 2 else 0 -/ split_ifs <;> nlinarith
theorem bs_out {t : ℝ} (h : t ≤ -1 ∨ 2 ≤ t) : bs t = 0 := by
  unfold bs; /-> ⊢ (if t < -1 then 0 else if t < 0 then (t + 1) ^ 2 / 2 else if t < 1 then 1 / 2 + t - t ^ 2 else if t < 2 then (2 - t) ^ 2 / 2 else 0) = 0 -/ rcases h with h | h <;> split_ifs <;> nlinarith
theorem bs_symm (t) : bs (1 - t) = bs t := by unfold bs; /-> ⊢ (if 1 - t < -1 then 0 else if 1 - t < 0 then (1 - t + 1) ^ 2 / 2 else if 1 - t < 1 then 1 / 2 + (1 - t) - (1 - t) ^ 2 else if 1 - t < 2 then (2 - (1 - t)) ^ 2 / 2 else 0) = if t < -1 then 0 else if t < 0 then (t + 1) ^ 2 / 2 else if t < 1 then 1 / 2 + t - t ^ 2 else if t < 2 then (2 - t) ^ 2 / 2 else 0 -/ split_ifs <;> first | linarith | nlinarith
theorem tm_bs : Tm bs := by
  have b : Bd bs := ⟨Measurable.stronglyMeasurable (by
      --> ⊢ Measurable bs
      unfold bs; repeat' apply Measurable.ite measurableSet_Iio
      --> ⊢ Measurable fun x => 0
      all_goals fun_prop), 1, fun t => by
    --> t : ℝ  ⊢ ‖bs t‖ ≤ 1
    rw [Real.norm_of_nonneg (bs_nonneg t)]; unfold bs; /-> ⊢ (if t < -1 then 0 else if t < 0 then (t + 1) ^ 2 / 2 else if t < 1 then 1 / 2 + t - t ^ 2 else if t < 2 then (2 - t) ^ 2 / 2 else 0) ≤ 1 -/ split_ifs <;> nlinarith [sq_nonneg (t - 1 / 2)]⟩
  refine ⟨b, (integrableOn_iff_integrable_of_support_subset (s := Set.Icc (-1) 2) fun t h => ?_).1 ?_⟩
  --> t : ℝ;  h : t ∈ Function.support bs  ⊢ t ∈ Set.Icc (-1) 2
  · by_contra k; /-> k : t ∉ Set.Icc (-1) 2  ⊢ False -/ exact h (bs_out (by grind))
  --> ⊢ IntegrableOn bs (Set.Icc (-1) 2) volume
  · simpa [IntegrableOn] using b.int (integrable_const (μ := volume.restrict (Set.Icc (-1 : ℝ) 2)) 1)

theorem bs_cell (k : ℤ) {s : ℝ} (h : s ∈ Set.Icc 0 1) : bs (k + s) = ∑ r ∈ range 3, if k + r = 1 then be r s else 0 := by
  obtain ⟨h0, h1⟩ := h
  --> h0 : 0 ≤ s;  h1 : s ≤ 1
  by_cases a : k ≤ -2 ∨ 2 ≤ k
  --> a : k ≤ -2 ∨ 2 ≤ k
  · rw [sum_eq_zero fun r hr => if_neg (by simp at hr; /-> r : ℕ;  hr : r < 3  ⊢ ¬k + ↑r = 1 -/ omega)]
    --> ⊢ bs (↑k + s) = 0
    exact bs_out (a.imp (fun a => by rify at a; linarith) fun a => by rify at a; /-> a : 2 ≤ ↑k  ⊢ 2 ≤ ↑k + s -/ linarith)
  --> a : ¬(k ≤ -2 ∨ 2 ≤ k)
  · obtain rfl | rfl | rfl : k = -1 ∨ k = 0 ∨ k = 1 := by omega
    --> ⊢ bs (↑(-1) + s) = ∑ r ∈ range 3, if -1 + ↑r = 1 then be r s else 0
    all_goals norm_num [sum3, be0, be1, be2]; unfold bs; split_ifs <;> first | linarith | nlinarith

theorem be_nonneg {r : ℕ} (hr : r ∈ range 3) {s : ℝ} (h : s ∈ Set.Icc 0 1) : 0 ≤ be r s := by
  obtain ⟨h0, h1⟩ := h
  --> h0 : 0 ≤ s;  h1 : s ≤ 1
  rw [mem_range] at hr; /-> hr : r < 3 -/ interval_cases r <;> simp only [be0, be1, be2] <;> nlinarith

irreducible_def ZS : Finset ℤ := Ico (-84) 84
theorem mem_ZS {z : ℤ} : z ∈ ZS ↔ -84 ≤ z ∧ z < 84 := by rw [ZS_def, mem_Ico]
def site (σ a : ℕ) : ℤ := if σ = 0 then a else -1 - a
theorem sum_ZS {M : Type*} [AddCommMonoid M] (f : ℤ → M) : ∑ z ∈ ZS, f z = ∑ σ ∈ range 2, ∑ a ∈ range 84, f (site σ a) := by
  rw [← sum_product']; symm
  --> ⊢ ∑ x ∈ range 2 ×ˢ range 84, f (site x.1 x.2) = ∑ z ∈ ZS, f z
  refine sum_nbij' (fun p => site p.1 p.2) (fun z => if 0 ≤ z then (0, z.toNat) else (1, (-1 - z).toNat)) ?_ ?_ ?_ ?_ fun _ _ => rfl
  --> ⊢ ∀ a ∈ range 2 ×ˢ range 84, site a.1 a.2 ∈ ZS
  all_goals simp only [mem_ZS, mem_product, mem_range, site, Prod.forall]; grind
theorem bs_neg (t : ℝ) (z : ℤ) : bs (-t - z) = bs (t - (-1 - z : ℤ)) := by rw [← bs_symm]; push_cast; /-> ⊢ bs (1 - (-t - ↑z)) = bs (t - (-1 - ↑z)) -/ ring_nf

def spl (f : ℤ → ℝ) (t : ℝ) : ℝ := ∑ z ∈ ZS, f z * bs (t - z)
@[fun_prop] theorem bd_bs {X : Type*} [MeasurableSpace X] {f : X → ℝ} (h : Measurable f) : Bd fun x => bs (f x) := tm_bs.1.comp h
@[fun_prop] theorem bd_spl {X : Type*} [MeasurableSpace X] (g) {f : X → ℝ} (h : Measurable f) : Bd fun x => spl g (f x) := by
  unfold spl; /-> ⊢ Bd fun x => ∑ z ∈ ZS, g z * bs (f x - ↑z) -/ fun_prop
theorem spl_cell (f : ℤ → ℝ) (c : ℤ) {s : ℝ} (h : s ∈ Set.Icc 0 1) :
    spl f (c + s) = ∑ r ∈ range 3, be r s * (if c + r - 1 ∈ ZS then f (c + r - 1) else 0) := by
  have e (z : ℤ) : (c : ℝ) + s - z = (c - z : ℤ) + s := by push_cast; /-> ⊢ ↑c + s - ↑z = ↑c - ↑z + s -/ ring
  simp only [spl, e, bs_cell _ h, mul_sum]; rw [sum_comm]; sc r hr
  --> r : ℕ;  hr : r ∈ range 3  ⊢ (∑ x ∈ ZS, f x * if c - x + ↑r = 1 then be r s else 0) = …
  simp only [show ∀ z, c - z + r = 1 ↔ c + r - 1 = z by omega]; /-> ⊢ (∑ x ∈ ZS, f x * if c + ↑r - 1 = x then be r s else 0) = … -/ simp [mul_comm]
theorem spl_neg (f : ℤ → ℝ) (t : ℝ) : spl f (-t) = spl (fun z => f (-1 - z)) t :=
  sum_equiv (Equiv.subLeft (-1)) (fun z => by simp only [mem_ZS, Equiv.subLeft_apply]; omega) fun z _ => by simp [bs_neg]
theorem int_cell (t : ℝ) : ∃ (c : ℤ), ∃ s ∈ Set.Icc (0 : ℝ) 1, t = c + s :=
  ⟨⌊t⌋, Int.fract t, ⟨Int.fract_nonneg _, (Int.fract_lt_one _).le⟩, by simp⟩
theorem sum_bs (t : ℝ) : ∑ z ∈ ZS, bs (t - z) ≤ 1 := by
  obtain ⟨c, s, h, rfl⟩ := int_cell t
  --> c : ℤ;  s : ℝ;  h : s ∈ Set.Icc 0 1  ⊢ ∑ z ∈ ZS, bs (↑c + s - ↑z) ≤ 1
  have := spl_cell (fun _ => 1) c h
  --> this : spl (fun x => 1) (↑c + s) = ∑ r ∈ range 3, be r s * if c + ↑r - 1 ∈ ZS then 1 else 0
  simp only [spl, one_mul] at this
  --> this : ∑ x ∈ ZS, bs (↑c + s - ↑x) = ∑ r ∈ range 3, be r s * if c + ↑r - 1 ∈ ZS then 1 else 0
  rw [this]
  --> ⊢ (∑ r ∈ range 3, be r s * if c + ↑r - 1 ∈ ZS then 1 else 0) ≤ 1
  refine (sum_le_sum fun r hr => mul_le_of_le_one_right (be_nonneg hr h) (by split_ifs <;> simp)).trans ?_
  --> ⊢ ∑ i ∈ range 3, be i s ≤ 1
  simp only [sum3, be0, be1, be2]; /-> ⊢ (1 - s) ^ 2 / 2 + (1 / 2 + s - s ^ 2) + s ^ 2 / 2 ≤ 1 -/ linarith

def bil (f : ℤ → ℤ → ℝ) (t t' : ℝ) : ℝ := spl (fun z => spl (f z) t') t
theorem bil_eq (f t t') : bil f t t' = ∑ z ∈ ZS, ∑ z' ∈ ZS, bs (t - z) * bs (t' - z') * f z z' := by
  simp only [bil, spl, sum_mul]; sc z h; sc z' h; /-> z : ℤ;  h✝ : z ∈ ZS;  z' : ℤ;  h : z' ∈ ZS  ⊢ f z z' * bs (t' - ↑z') * bs (t - ↑z) = bs (t - ↑z) * bs (t' - ↑z') * f z z' -/ ring
@[fun_prop] theorem bd_bil {X : Type*} [MeasurableSpace X] (g) {f f' : X → ℝ} (h : Measurable f) (h' : Measurable f') :
    Bd fun x => bil g (f x) (f' x) := by simp only [bil_eq]; /-> ⊢ Bd fun x => ∑ z ∈ ZS, ∑ z' ∈ ZS, bs (f x - ↑z) * bs (f' x - ↑z') * g z z' -/ fun_prop
theorem bil_cell (f) (c c' : ℤ) {s s' : ℝ} (h : s ∈ Set.Icc 0 1) (h' : s' ∈ Set.Icc 0 1) : bil f (c + s) (c' + s') =
    ∑ r ∈ range 3, be r s * ∑ r' ∈ range 3, be r' s' *
      (if c + r - 1 ∈ ZS ∧ c' + r' - 1 ∈ ZS then f (c + r - 1) (c' + r' - 1) else 0) := by
  simp only [bil, spl_cell _ _ h, spl_cell _ _ h']; sc r hr
  --> r : ℕ;  hr : r ∈ range 3
  --> ⊢ (be r s * if c + ↑r - 1 ∈ ZS then ∑ r_1 ∈ range 3, be r_1 s' * if c' + ↑r_1 - 1 ∈ ZS then f (c + ↑r - 1) (c' + ↑r_1 - 1) else 0 else 0) = …
  by_cases k : c + r - 1 ∈ ZS <;> simp [k]

theorem controls {D : ℕ} (hD : D = 2 ∨ D = 4) {M : ℕ} (hM : 0 < M) {s : ℝ} (h : s ∈ Set.Icc 0 1) :
    ∃ i < M, ∃ B : ℕ → ℝ, (∀ k, 0 ≤ B k) ∧ ∑ k ∈ range (D + 1), B k = 1 ∧
      ∀ x < D + 1, ∑ k ∈ range (D + 1), B k * ctl D M i k x = s ^ x := by
  have M0 : (0 : ℝ) < M := by positivity
  obtain ⟨i, hi, y, y0, y1, rfl⟩ : ∃ i < M, ∃ y : ℝ, 0 ≤ y ∧ 0 ≤ 1 - y ∧ s = (1 - y) * ((i : ℕ) / M) + y * ((i + 1) / M) := by
    rcases h.2.eq_or_lt with rfl | h1
    --> h : 1 ∈ Set.Icc 0 1
    --> ⊢ ∃ i < M, ∃ y, 0 ≤ y ∧ 0 ≤ 1 - y ∧ 1 = (1 - y) * (↑i / ↑M) + y * ((↑i + 1) / ↑M)
    · exact ⟨M - 1, by omega, 1, by simp, by simp, by simp [hM, hM.ne']⟩
    --> h1 : s < 1
    have p := mul_nonneg h.1 M0.le
    --> p : 0 ≤ s * ↑M
    exact ⟨⌊s * M⌋₊, (Nat.floor_lt p).2 (by nlinarith), s * M - ⌊s * M⌋₊, by linarith [Nat.floor_le p],
      by linarith [Nat.lt_floor_add_one (s * M)], by field_simp; /-> ⊢ s * ↑M = ↑⌊s * ↑M⌋₊ * (1 - (s * ↑M - ↑⌊s * ↑M⌋₊)) + (s * ↑M - ↑⌊s * ↑M⌋₊) * (↑⌊s * ↑M⌋₊ + 1) -/ ring⟩
  --> ⊢ ∃ i_1 < M, ∃ B, (∀ (k : ℕ), 0 ≤ B k) ∧ ∑ k ∈ range (D + 1), B k = 1 ∧ ∀ x < D + 1, ∑ k ∈ range (D + 1), B k * ctl D M i_1 k x = ((1 - y) * (↑i / ↑M) + y * ((↑i + 1) / ↑M)) ^ x
  refine ⟨i, hi, fun k => y ^ k * (1 - y) ^ (D - k) * D.choose k, fun k => by positivity, by simp [← add_pow], fun x hx => ?_⟩
  --> x : ℕ;  hx : x < D + 1
  --> ⊢ ∑ k ∈ range (D + 1), (fun k => y ^ k * (1 - y) ^ (D - k) * ↑(D.choose k)) k * ctl D M i k x = …
  simp only [ctl]
  --> ⊢ ∑ k ∈ range (D + 1), … * ((∑ j ∈ range (x + 1), ↑(k.choose j) * ↑((D - k).choose (x - j)) * ((↑i + 1) / ↑M) ^ j * (↑i / ↑M) ^ (x - j)) / ↑(D.choose x)) = …
  generalize (i : ℝ) / M = a; generalize ((i : ℝ) + 1) / M = b
  --> a b : ℝ
  --> ⊢ ∑ k ∈ range (D + 1), … * ((∑ j ∈ range (x + 1), … * b ^ j * a ^ (x - j)) / ↑(D.choose x)) = ((1 - y) * a + y * b) ^ x
  rcases hD with rfl | rfl <;> interval_cases x <;> simp [sum_range_succ, Nat.choose] <;> ring

def Lg (l : ℕ) (s : ℝ) : ℝ := ∑ x ∈ range 6, lg l x * s ^ x
@[fun_prop] theorem cont_Lg (l) : Continuous (Lg l) := by unfold Lg; /-> ⊢ Continuous fun s => ∑ x ∈ range 6, lg l x * s ^ x -/ fun_prop
theorem int_poly2 (r n m : ℕ) (a b : ℕ → ℝ) : ∫ s in (0 : ℝ)..1, s ^ r * ((∑ x ∈ range n, a x * s ^ x) * ∑ y ∈ range m, b y * s ^ y) =
    ∑ x ∈ range n, ∑ y ∈ range m, a x * b y / (r + x + y + 1 : ℕ) := by
  simp only [sum_mul_sum]; simp only [mul_sum]
  --> ⊢ ∫ (s : ℝ) in 0..1, ∑ x ∈ range n, ∑ i ∈ range m, s ^ r * (a x * s ^ x * (b i * s ^ i)) = …
  rw [intervalIntegral.integral_finsetSum fun _ _ => Continuous.intervalIntegrable (by fun_prop) _ _]; sc x h
  --> x : ℕ;  h : x ∈ range n
  --> ⊢ ∫ (x_1 : ℝ) in 0..1, ∑ i ∈ range m, x_1 ^ r * (a x * x_1 ^ x * (b i * x_1 ^ i)) = …
  rw [intervalIntegral.integral_finsetSum fun _ _ => Continuous.intervalIntegrable (by fun_prop) _ _]; sc y h
  --> y : ℕ;  h : y ∈ range m
  --> ⊢ ∫ (x_1 : ℝ) in 0..1, x_1 ^ r * (a x * x_1 ^ x * (b y * x_1 ^ y)) = a x * b y / ↑(r + x + y + 1)
  simp only [show ∀ s : ℝ, s ^ r * (a x * s ^ x * (b y * s ^ y)) = a x * b y * s ^ (r + x + y) from fun s => by ring]
  --> ⊢ ∫ (x_1 : ℝ) in 0..1, a x * b y * x_1 ^ (r + x + y) = a x * b y / ↑(r + x + y + 1)
  simp [div_eq_mul_inv]
theorem int_Lg (r l m : ℕ) : ∫ s in (0 : ℝ)..1, s ^ r * (Lg l s * Lg m s) = gl r l m := int_poly2 ..

def lgQ (l x : ℕ) : ℚ := (-1) ^ (l + x) * l.choose x * (l + x).choose x
def glQ (r l m : ℕ) : ℚ := ∑ x ∈ range 6, ∑ y ∈ range 6, lgQ l x * lgQ m y / (r + x + y + 1 : ℕ)
theorem lg_Q (l x) : lg l x = lgQ l x := by simp [lg, lgQ]
theorem gl_Q (r l m) : gl r l m = glQ r l m := by simp [gl, glQ, lg_Q]
theorem gl_zero {l m : ℕ} (hl : l < 6) (hm : m < 6) : gl 0 l m = if l = m then 1 / (2 * (l : ℝ) + 1) else 0 := by
  have : ∀ l < 6, ∀ m < 6, glQ 0 l m = if l = m then 1 / (2 * (l : ℚ) + 1) else 0 := by decide +kernel
  rw [gl_Q, this l hl m hm]; /-> ⊢ ↑(if l = m then 1 / (2 * ↑l + 1) else 0) = if l = m then 1 / (2 * ↑l + 1) else 0 -/ split_ifs <;> simp
theorem mono_Lg {k : ℕ} (hk : k < 5) (s : ℝ) : s ^ k = ∑ l ∈ range 5, (2 * l + 1) * gl k l 0 * Lg l s := by
  have : ∀ k < 5, ∀ x < 6, ∑ l ∈ range 5, (2 * l + 1) * glQ k l 0 * lgQ l x = if k = x then 1 else 0 := by decide +kernel
  simp only [Lg, mul_sum]; rw [sum_comm]
  --> ⊢ s ^ k = ∑ y ∈ range 6, ∑ x ∈ range 5, (2 * ↑x + 1) * gl k x 0 * (lg x y * s ^ y)
  trans ∑ x ∈ range 6, ((if k = x then 1 else 0 : ℚ) : ℝ) * s ^ x
  --> ⊢ s ^ k = ∑ x ∈ range 6, ↑(if k = x then 1 else 0) * s ^ x
  · simp [apply_ite, show k < 6 by omega]
  --> ⊢ ∑ x ∈ range 6, ↑(if k = x then 1 else 0) * s ^ x = …
  sc x hx; rw [← this k hk x (mem_range.1 hx)]; /-> x : ℕ;  hx : x ∈ range 6  ⊢ ↑(∑ l ∈ range 5, (2 * ↑l + 1) * glQ k l 0 * lgQ l x) * s ^ x = ∑ x_1 ∈ range 5, (2 * ↑x_1 + 1) * gl k x_1 0 * (lg x_1 x * s ^ x) -/ simp [sum_mul, gl_Q, lg_Q, mul_assoc]

def kk (k : ℕ) : ℝ := Real.pi * (k + 1 / 2) / 168
theorem cosk_eq (k D) : cosk k D = Real.cos (kk k * (D / 2)) := rfl
theorem dct {n sd : ℕ} (h : n * sd = 168) {d : ℤ} (hd : d.natAbs < 2 * n) :
    ∑ k ∈ range n, Real.cos (kk k * (sd * d)) = if d = 0 then (n : ℝ) else 0 := by
  split_ifs with h0
  --> h0 : d = 0  ⊢ ∑ k ∈ range n, Real.cos (kk k * (↑sd * ↑d)) = ↑n
  · simp [h0]
  --> h0 : ¬d = 0  ⊢ ∑ k ∈ range n, Real.cos (kk k * (↑sd * ↑d)) = 0
  have n0 : (0 : ℝ) < n := by exact_mod_cast (by omega : 0 < n)
  have e (k) : kk k * (sd * d) = (2 * k + 1) * (Real.pi * d / (2 * n)) := by
    rify at h; unfold kk; field_simp; /-> h : ↑n * ↑sd = 168  ⊢ ↑sd * ↑n = 168 -/ linarith
  have s : Real.sin (Real.pi * d / (2 * n)) ≠ 0 := by
    rw [Ne, Real.sin_eq_zero_iff]; rintro ⟨m, hm⟩
    --> m : ℤ;  hm : ↑m * Real.pi = Real.pi * ↑d / (2 * ↑n)  ⊢ False
    have : d = 2 * n * m := by rify; field_simp at hm; /-> hm : ↑m * 2 * ↑n = ↑d  ⊢ ↑d = 2 * ↑n * ↑m -/ linarith
    exact h0 (Int.eq_zero_of_dvd_of_natAbs_lt_natAbs ⟨m, this⟩ (by omega))
  simp only [e]
  --> ⊢ ∑ x ∈ range n, Real.cos ((2 * ↑x + 1) * (Real.pi * ↑d / (2 * ↑n))) = 0
  apply mul_left_cancel₀ (mul_ne_zero two_ne_zero s)
  --> ⊢ 2 * Real.sin (Real.pi * ↑d / (2 * ↑n)) * … = 2 * Real.sin (Real.pi * ↑d / (2 * ↑n)) * 0
  rw [mul_sum]
  --> ⊢ ∑ i ∈ range n, … * Real.cos ((2 * ↑i + 1) * (Real.pi * ↑d / (2 * ↑n))) = …
  trans ∑ k ∈ range n, (Real.sin (2 * (k + 1 : ℕ) * (Real.pi * d / (2 * n))) - Real.sin (2 * k * (Real.pi * d / (2 * n))))
  --> ⊢ … = ∑ k ∈ range n, (Real.sin (2 * ↑(k + 1) * (Real.pi * ↑d / (2 * ↑n))) - Real.sin (2 * ↑k * (Real.pi * ↑d / (2 * ↑n))))
  · sc k hk; rw [Real.sin_sub_sin]; push_cast; /-> k : ℕ;  hk : k ∈ range n  ⊢ … * Real.cos ((2 * ↑k + 1) * (Real.pi * ↑d / (2 * ↑n))) = 2 * Real.sin ((2 * (↑k + 1) * (Real.pi * ↑d / (2 * ↑n)) - 2 * ↑k * (Real.pi * ↑d / (2 * ↑n))) / 2) * Real.cos ((2 * (↑k + 1) * (Real.pi * ↑d / (2 * ↑n)) + 2 * ↑k * (Real.pi * ↑d / (2 * ↑n))) / 2) -/ ring_nf
  --> ⊢ ∑ k ∈ range n, (Real.sin (2 * ↑(k + 1) * (Real.pi * ↑d / (2 * ↑n))) - Real.sin (2 * ↑k * (Real.pi * ↑d / (2 * ↑n)))) = …
  rw [sum_range_sub fun k => Real.sin (2 * k * (Real.pi * d / (2 * n))), show 2 * n * (Real.pi * d / (2 * n)) = d * Real.pi by field_simp]
  --> ⊢ Real.sin (↑d * Real.pi) - Real.sin (2 * ↑0 * (Real.pi * ↑d / (2 * ↑n))) = …
  simp

def tg (k cs : ℕ) (x : ℝ) : ℝ := if cs = 0 then Real.cos (kk k * x) else Real.sin (kk k * x)
theorem sum_tg (k x y) : ∑ cs ∈ range 2, tg k cs x * tg k cs y = Real.cos (kk k * (x - y)) := by
  simp [sum2, tg, mul_sub, Real.cos_sub]
def fold (z : ℤ) : ℕ := (max z (-1 - z)).toNat
def gz (χ : ℕ → ℝ) (k cs : ℕ) : ℝ → ℝ := spl fun z => χ (fold z) * tg k cs (z + 1 / 2)
theorem cosk_abs (k : ℕ) (d : ℤ) : cosk k (2 * d.natAbs) = Real.cos (kk k * d) := by
  rw [cosk_eq]; /-> ⊢ Real.cos (kk k * (↑(2 * d.natAbs) / 2)) = Real.cos (kk k * ↑d) -/ rcases abs_choice (d : ℝ) with h | h <;> simp [h, neg_div]
theorem sum_gz (χ χ' k t t') : ∑ cs ∈ range 2, gz χ k cs t * gz χ' k cs t' =
    bil (fun z z' => χ (fold z) * χ' (fold z') * cosk k (2 * (z - z').natAbs)) t t' := by
  rw [bil_eq]; simp only [gz, spl, sum_mul_sum, cosk_abs]; ps [1, 2]
  --> x✝³ : ℤ;  x✝² : x✝³ ∈ ZS;  x✝¹ : ℤ;  x✝ : x✝¹ ∈ ZS
  --> ⊢ ∑ x ∈ range 2, χ (fold x✝³) * tg k x (↑x✝³ + 1 / 2) * bs (t - ↑x✝³) * (χ' (fold x✝¹) * tg k x (↑x✝¹ + 1 / 2) * bs (t' - ↑x✝¹)) = bs (t - ↑x✝³) * bs (t' - ↑x✝¹) * (χ (fold x✝³) * χ' (fold x✝¹) * Real.cos (kk k * ↑(x✝³ - x✝¹)))
  rename_i z _ z' _
  --> z : ℤ;  x✝¹ : z ∈ ZS;  z' : ℤ;  x✝ : z' ∈ ZS
  --> ⊢ ∑ x ∈ range 2, χ (fold z) * tg k x (↑z + 1 / 2) * bs (t - ↑z) * (χ' (fold z') * tg k x (↑z' + 1 / 2) * bs (t' - ↑z')) = bs (t - ↑z) * bs (t' - ↑z') * (χ (fold z) * χ' (fold z') * Real.cos (kk k * ↑(z - z')))
  rw [show ((z - z' : ℤ) : ℝ) = z + 1 / 2 - (z' + 1 / 2) by simp, ← sum_tg]; simp only [sum2]; /-> ⊢ χ (fold z) * tg k 0 (↑z + 1 / 2) * bs (t - ↑z) * (χ' (fold z') * tg k 0 (↑z' + 1 / 2) * bs (t' - ↑z')) + χ (fold z) * tg k 1 (↑z + 1 / 2) * bs (t - ↑z) * (χ' (fold z') * tg k 1 (↑z' + 1 / 2) * bs (t' - ↑z')) = bs (t - ↑z) * bs (t' - ↑z') * (χ (fold z) * χ' (fold z') * (tg k 0 (↑z + 1 / 2) * tg k 0 (↑z' + 1 / 2) + tg k 1 (↑z + 1 / 2) * tg k 1 (↑z' + 1 / 2))) -/ ring
theorem bil_sum {ι : Type*} (S : Finset ι) (c : ι → ℝ) (f : ι → ℤ → ℤ → ℝ) (t t') :
    ∑ i ∈ S, c i * bil (f i) t t' = bil (fun z z' => ∑ i ∈ S, c i * f i z z') t t' := by
  simp only [bil_eq, mul_sum]; ps [1, 2, 0]; /-> x✝⁵ : ℤ;  x✝⁴ : x✝⁵ ∈ ZS;  x✝³ : ℤ;  x✝² : x✝³ ∈ ZS;  x✝¹ : ι;  x✝ : x✝¹ ∈ S  ⊢ c x✝¹ * (bs (t - ↑x✝⁵) * bs (t' - ↑x✝³) * f x✝¹ x✝⁵ x✝³) = bs (t - ↑x✝⁵) * bs (t' - ↑x✝³) * (c x✝¹ * f x✝¹ x✝⁵ x✝³) -/ ring
end NS
end
end

-- Module Zs
section
noncomputable section
set_option autoImplicit false
set_option maxHeartbeats 400000
namespace NS
open QM Finset ComplexConjugate Numerics
open scoped RealInnerProductSpace
def sd (t : ℝ) : ℕ := if t < 0 then 1 else 0
def cf (σ c : ℕ) (p : ℝ → ℝ) (t : ℝ) : ℝ := if sd t = σ ∧ ⌊|t|⌋₊ = c then p (|t| - c) else 0
theorem sd_lt (t) : sd t < 2 := by unfold sd; /-> ⊢ (if t < 0 then 1 else 0) < 2 -/ split_ifs <;> simp
theorem fr_mem (t : ℝ) : |t| - ⌊|t|⌋₊ ∈ Set.Icc 0 1 :=
  ⟨by linarith [Nat.floor_le (abs_nonneg t)], by linarith [Nat.lt_floor_add_one |t|]⟩
theorem sd_abs (t : ℝ) : sg (sd t) * |t| = t := by
  unfold sd; split_ifs with h; /-> h : t < 0  ⊢ sg 1 * |t| = t -/ exacts [by simp [abs_of_neg h], by simpa using h]

theorem tm_cf (σ c : ℕ) {p : ℝ → ℝ} (hp : Continuous p) : Tm (cf σ c p) := by
  obtain ⟨C, hC⟩ := (isCompact_Icc (a := (0 : ℝ)) (b := 1)).exists_bound_of_continuousOn hp.continuousOn
  --> C : ℝ;  hC : ∀ x ∈ Set.Icc 0 1, ‖p x‖ ≤ C
  have ms : Measurable sd := Measurable.ite measurableSet_Iio measurable_const measurable_const
  have b : Bd (cf σ c p) := ⟨(Measurable.ite ((ms (measurableSet_singleton σ)).inter
      ((Nat.measurable_floor.comp measurable_abs) (measurableSet_singleton c))) (by fun_prop) measurable_const).stronglyMeasurable,
    max C 0, fun t => by
      --> t : ℝ  ⊢ ‖cf σ c p t‖ ≤ max C 0
      unfold cf; split_ifs with h
      --> h : sd t = σ ∧ ⌊|t|⌋₊ = c  ⊢ ‖p (|t| - ↑c)‖ ≤ max C 0
      exacts [le_max_of_le_left (hC _ (h.2 ▸ fr_mem t)), by simp]⟩
  refine ⟨b, (integrableOn_iff_integrable_of_support_subset (s := Set.Icc (-(c + 1 : ℝ)) (c + 1)) fun t h => ?_).1 ?_⟩
  --> t : ℝ;  h : t ∈ Function.support (cf σ c p)  ⊢ t ∈ Set.Icc (-(↑c + 1)) (↑c + 1)
  · have := (fr_mem t).2
    --> this : |t| - ↑⌊|t|⌋₊ ≤ 1
    rw [(ite_ne_right_iff.1 h).1.2] at this; /-> this : |t| - ↑c ≤ 1 -/ exact abs_le.1 (by linarith)
  --> ⊢ IntegrableOn (cf σ c p) (Set.Icc (-(↑c + 1)) (↑c + 1)) volume
  · simpa [IntegrableOn] using b.int (integrable_const (μ := volume.restrict (Set.Icc (-(c + 1 : ℝ)) (c + 1))) 1)

theorem int_cf {E : Type*} [NormedAddCommGroup E] [NormedSpace ℝ E] {σ : ℕ} (hσ : σ < 2) (c : ℕ) (p : ℝ → ℝ) (f : ℝ → E) :
    ∫ t, cf σ c p t • f t = ∫ s in (0 : ℝ)..1, p s • f (sg σ * (c + s)) := by
  have e (g : ℝ → E) : ∫ t, g t = ∫ s, g (sg σ * (c + s)) := by
    rw [integral_add_left_eq_self fun t => g (sg σ * t)]; /-> ⊢ ∫ (t : ℝ), g t = ∫ (x : ℝ), g (sg σ * x) ∂volume -/ interval_cases σ <;> simp [integral_neg_eq_self]
  rw [e, intervalIntegral.integral_of_le zero_le_one, ← integral_Ico_eq_integral_Ioc, ← integral_indicator measurableSet_Ico]
  --> ⊢ ∫ (s : ℝ), cf σ c p (sg σ * (↑c + s)) • f (sg σ * (↑c + s)) = ∫ (x : ℝ), (Set.Ico 0 1).indicator (fun t => p t • f (sg σ * (↑c + t))) x ∂volume
  apply integral_congr_ae; filter_upwards [volume.ae_ne (-c : ℝ)] with s hs
  --> s : ℝ;  hs : s ≠ -↑c  ⊢ … = (Set.Ico 0 1).indicator … s
  have c0 := c.cast_nonneg (α := ℝ)
  --> c0 : 0 ≤ ↑c
  rcases lt_or_gt_of_ne hs with h | h
  --> h : s < -↑c
  · rw [Set.indicator_of_notMem (by grind), cf, if_neg, zero_smul]
    --> ⊢ ¬(sd (sg σ * (↑c + s)) = σ ∧ ⌊|sg σ * (↑c + s)|⌋₊ = c)
    interval_cases σ <;> simp only [sd, sg_zero, sg_one] <;> grind
  --> h : -↑c < s
  · have a : |sg σ * (c + s)| = c + s := by rw [abs_mul, abs_of_pos (by linarith : 0 < c + s)]; /-> ⊢ |sg σ| * (↑c + s) = ↑c + s -/ simp [sg]
    have b : sd (sg σ * (c + s)) = σ := by interval_cases σ <;> simp only [sd, sg_zero, sg_one] <;> grind
    simp only [cf, a, b, Nat.floor_eq_iff (by linarith : 0 ≤ c + s)]; /-> ⊢ (if True ∧ ↑c ≤ ↑c + s ∧ ↑c + s < ↑c + 1 then p (↑c + s - ↑c) else 0) • f (sg σ * (↑c + s)) = … -/ simp [Set.indicator]

def pw (p : ℕ → ℕ → ℝ → ℝ) (t : ℝ) : ℝ := ∑ σ ∈ range 2, ∑ c ∈ range 85, cf σ c (p σ c) t
theorem pw_eq (p t) : pw p t = if ⌊|t|⌋₊ < 85 then p (sd t) ⌊|t|⌋₊ (|t| - ⌊|t|⌋₊) else 0 := by
  simp only [pw, cf, ite_and, sum_ite_irrel, sum_const_zero, sum_ite_eq, mem_range, sd_lt, if_true]
theorem cf_mul (σ c p q t) : cf σ c p t * cf σ c q t = cf σ c (fun s => p s * q s) t := by unfold cf; /-> ⊢ ((if sd t = σ ∧ ⌊|t|⌋₊ = c then p (|t| - ↑c) else 0) * if sd t = σ ∧ ⌊|t|⌋₊ = c then q (|t| - ↑c) else 0) = if sd t = σ ∧ ⌊|t|⌋₊ = c then (fun s => p s * q s) (|t| - ↑c) else 0 -/ split_ifs <;> simp
theorem cf_sum {ι : Type*} (S : Finset ι) (σ c) (a : ι → ℝ) (p : ι → ℝ → ℝ) :
    cf σ c (fun s => ∑ i ∈ S, a i * p i s) = fun t => ∑ i ∈ S, a i * cf σ c (p i) t := by ext t; unfold cf; /-> t : ℝ  ⊢ (if sd t = σ ∧ ⌊|t|⌋₊ = c then (fun s => ∑ i ∈ S, a i * p i s) (|t| - ↑c) else 0) = ∑ i ∈ S, a i * if sd t = σ ∧ ⌊|t|⌋₊ = c then p i (|t| - ↑c) else 0 -/ split_ifs <;> simp

def by' (y : ℕ) (t : ℝ) : ℝ := bs (t - ((y : ℝ) - 100))
def two (y z u : ℕ) (t : ℝ) : ℝ := by' y t * if u = 0 then 1 else by' z t
theorem Tm.neg_arg {f : ℝ → ℝ} (h : Tm f) : Tm fun t => f (-t) := ⟨h.1.comp measurable_neg, h.2.comp_neg⟩
theorem tm_by (y) : Tm (by' y) := ⟨bd_bs (by fun_prop), tm_bs.2.comp_sub_right _⟩
theorem tm_two (y z u) : Tm (two y z u) := (tm_by y).mul ((Bd.const _).ite (tm_by z).1)
theorem by_neg {y : ℕ} (h : y ≤ 199) (t) : by' y (-t) = by' (199 - y) t := by
  rw [by', by', ← bs_symm, Nat.cast_sub h]; push_cast; /-> ⊢ bs (1 - (-t - (↑y - 100))) = bs (t - (199 - ↑y - 100)) -/ ring_nf
theorem by_cell (y c : ℕ) {s : ℝ} (h : s ∈ Set.Icc 0 1) : by' y (c + s) = ∑ x ∈ range 3, pcf y c x * s ^ x := by
  rw [by', show (c : ℝ) + s - (y - 100) = ((c : ℤ) - y + 100 : ℤ) + s by push_cast; ring, bs_cell _ h]
  --> ⊢ (∑ r ∈ range 3, if ↑c - ↑y + 100 + ↑r = 1 then be r s else 0) = ∑ x ∈ range 3, pcf y c x * s ^ x
  simp only [pcf, sum_mul]; rw [sum_comm]; sc r hr
  --> r : ℕ;  hr : r ∈ range 3
  --> ⊢ (if ↑c - ↑y + 100 + ↑r = 1 then be r s else 0) = ∑ x ∈ range 3, (if y + 1 = c + r + 100 then bp r x else 0) * s ^ x
  split_ifs <;> first | omega | simp [be]
def pc2 (y z u c x v : ℕ) : ℝ := pcf y c x * if u = 0 then (if v = 0 then 1 else 0) else pcf z c v
def rf (σ y : ℕ) : ℕ := if σ = 0 then y else 199 - y

theorem two_eq {y z : ℕ} (h1 : 16 ≤ y) (h2 : y < 184) (hz : z ≤ 199) (u : ℕ) : two y z u = fun t =>
    ∑ i ∈ range 2 ×ˢ range 85 ×ˢ range 3 ×ˢ range 3, pc2 (rf i.1 y) (rf i.1 z) u i.2.1 i.2.2.1 i.2.2.2 *
      cf i.1 i.2.1 (· ^ (i.2.2.1 + i.2.2.2)) t := by
  ext t
  --> t : ℝ  ⊢ two y z u t = …
  trans pw (fun σ c s => ∑ i ∈ range 3 ×ˢ range 3, pc2 (rf σ y) (rf σ z) u c i.1 i.2 * s ^ (i.1 + i.2)) t; swap
  --> ⊢ pw (fun σ c s => ∑ i ∈ range 3 ×ˢ range 3, pc2 (rf σ y) (rf σ z) u c i.1 i.2 * s ^ (i.1 + i.2)) t = …
  · simp only [pw, cf_sum]; /-> ⊢ ∑ x ∈ range 2, ∑ x_1 ∈ range 85, ∑ i ∈ range 3 ×ˢ range 3, pc2 (rf x y) (rf x z) u x_1 i.1 i.2 * cf x x_1 (fun s => s ^ (i.1 + i.2)) t = … -/ simp only [sum_product]
  --> ⊢ two y z u t = pw (fun σ c s => ∑ i ∈ range 3 ×ˢ range 3, pc2 (rf σ y) (rf σ z) u c i.1 i.2 * s ^ (i.1 + i.2)) t
  rw [pw_eq]
  --> ⊢ two y z u t = if ⌊|t|⌋₊ < 85 then ∑ i ∈ range 3 ×ˢ range 3, pc2 (rf (sd t) y) (rf (sd t) z) u ⌊|t|⌋₊ i.1 i.2 * (|t| - ↑⌊|t|⌋₊) ^ (i.1 + i.2) else 0
  have e : two y z u t = two (rf (sd t) y) (rf (sd t) z) u (⌊|t|⌋₊ + (|t| - ⌊|t|⌋₊)) := by
    conv_lhs => rw [← sd_abs t]
    --> ⊢ two y z u (sg (sd t) * |t|) = two (rf (sd t) y) (rf (sd t) z) u (↑⌊|t|⌋₊ + (|t| - ↑⌊|t|⌋₊))
    have := sd_lt t
    --> this : sd t < 2
    interval_cases sd t <;> simp [rf, two, by_neg hz, by_neg (show y ≤ 199 by omega)]
  have m := fr_mem t
  --> m : |t| - ↑⌊|t|⌋₊ ∈ Set.Icc 0 1
  rw [e]; generalize |t| - ⌊|t|⌋₊ = s at *; generalize ⌊|t|⌋₊ = c at *
  --> s : ℝ;  m : s ∈ Set.Icc 0 1;  c : ℕ;  e : two y z u t = two (rf (sd t) y) (rf (sd t) z) u (↑c + s)
  --> ⊢ two (rf (sd t) y) (rf (sd t) z) u (↑c + s) = if c < 85 then ∑ i ∈ range 3 ×ˢ range 3, pc2 (rf (sd t) y) (rf (sd t) z) u c i.1 i.2 * s ^ (i.1 + i.2) else 0
  split_ifs with h
  --> h : c < 85
  --> ⊢ two (rf (sd t) y) (rf (sd t) z) u (↑c + s) = ∑ i ∈ range 3 ×ˢ range 3, pc2 (rf (sd t) y) (rf (sd t) z) u c i.1 i.2 * s ^ (i.1 + i.2)
  · simp only [two, by_cell _ _ m, sum_product, pc2, sum3]; by_cases hu : u = 0 <;> simp [hu]; /-> hu : ¬u = 0  ⊢ (long) -/ ring
  --> h : ¬c < 85  ⊢ two (rf (sd t) y) (rf (sd t) z) u (↑c + s) = 0
  · have : rf (sd t) y + 1 ≤ c + 99 := by unfold rf; /-> ⊢ (if sd t = 0 then y else 199 - y) + 1 ≤ c + 99 -/ split_ifs <;> omega
    rify at this; /-> this : ↑(rf (sd t) y) + 1 ≤ ↑c + 99 -/ rw [two, by', bs_out (.inr (by linarith [m.1])), zero_mul]

theorem int_two {y z : ℕ} (h1 : 16 ≤ y) (h2 : y < 184) (hz : z ≤ 199) :
    ∫ t, by' y t * by' z t = grh y z + grh (199 - y) (199 - z) := by
  change ∫ t, two y z 1 t = _
  --> ⊢ ∫ (t : ℝ), two y z 1 t = grh y z + grh (199 - y) (199 - z)
  rw [two_eq h1 h2 hz, integral_finsetSum _ fun i _ => ((tm_cf _ _ (by fun_prop)).cmul _).2]
  --> ⊢ ∑ i ∈ range 2 ×ˢ range 85 ×ˢ range 3 ×ˢ range 3, ∫ (a : ℝ), pc2 (rf i.1 y) (rf i.1 z) 1 i.2.1 i.2.2.1 i.2.2.2 * cf i.1 i.2.1 (fun x => x ^ (i.2.2.1 + i.2.2.2)) a = grh y z + grh (199 - y) (199 - z)
  have e {σ} (hσ : σ < 2) (c k : ℕ) : ∫ t, cf σ c (· ^ k) t = ((k + 1 : ℕ) : ℝ)⁻¹ := by
    simpa using int_cf hσ c (· ^ k) fun _ => (1 : ℝ)
  simp only [integral_const_mul, sum_product, sum2, e two_pos, e one_lt_two, grh, div_eq_mul_inv]; rfl

def ep (p a : ℕ) (t : ℝ) : ℝ := by' (a + 100) t + sg p * by' (a + 100) (-t)
theorem tm_ep (p a) : Tm (ep p a) := (tm_by _).add ((tm_by _).neg_arg.cmul _)
theorem int_ep {p q a b : ℕ} (hp : p < 2) (hq : q < 2) (ha : a < 84) (hb : b < 84) :
    ∫ t, ep p a t * ep q b t = if p = q then 2 * Gp p a b else 0 := by
  have e : ∫ t, by' (a + 100) t * ep q b t = Gp q a b := by
    simp only [ep, mul_add, mul_left_comm _ (sg q), by_neg (show b + 100 ≤ 199 by omega)]
    --> ⊢ ∫ (t : ℝ), by' (a + 100) t * by' (b + 100) t + sg q * (by' (a + 100) t * by' (199 - (b + 100)) t) = Gp q a b
    rw [integral_add ((tm_by _).mul (tm_by _).1).2 (((tm_by _).mul (tm_by _).1).cmul _).2, integral_const_mul, int_two, int_two, Gp]
    --> ⊢ 16 ≤ a + 100
    all_goals omega
  have n (t) : ep q b (-t) = sg q * ep q b t := by interval_cases q <;> simp [ep, add_comm]
  simp only [ep.eq_1 p, add_mul, mul_assoc]
  --> ⊢ ∫ (t : ℝ), by' (a + 100) t * ep q b t + sg p * (by' (a + 100) (-t) * ep q b t) = if p = q then 2 * Gp p a b else 0
  rw [integral_add ((tm_by _).mul (tm_ep _ _).1).2 (((tm_by _).neg_arg.mul (tm_ep _ _).1).cmul _).2, integral_const_mul,
    ← integral_neg_eq_self fun t => by' (a + 100) (-t) * ep q b t]
  --> ⊢ (∫ (a_1 : ℝ), by' (a + 100) a_1 * ep q b a_1) + sg p * ∫ (x : ℝ), by' (a + 100) (- -x) * ep q b (-x) ∂volume = if p = q then 2 * Gp p a b else 0
  simp only [neg_neg, n, mul_left_comm (by' _ _), integral_const_mul, e]
  --> ⊢ Gp q a b + sg p * (sg q * Gp q a b) = if p = q then 2 * Gp p a b else 0
  interval_cases p <;> interval_cases q <;> simp <;> ring

theorem int_res {f : ℝ → ℝ} (hf : Continuous f) {n : ℕ} (hn : n ≤ 6) (a : ℕ → ℝ) :
    ∫ s in (0 : ℝ)..1, (f s - ∑ l ∈ range n, a l * Lg l s) ^ 2 = (∫ s in (0 : ℝ)..1, f s ^ 2) -
      2 * ∑ l ∈ range n, a l * (∫ s in (0 : ℝ)..1, Lg l s * f s) + ∑ l ∈ range n, a l * a l * (1 / (2 * l + 1)) := by
  have e (s) : (f s - ∑ l ∈ range n, a l * Lg l s) ^ 2 = f s ^ 2 - 2 * ∑ l ∈ range n, a l * (Lg l s * f s) +
      ∑ i ∈ range n ×ˢ range n, a i.1 * a i.2 * (s ^ 0 * (Lg i.1 s * Lg i.2 s)) := by
    rw [sub_sq, sq (∑ _ ∈ _, _), sum_mul_sum, sum_product, mul_sum, mul_sum]; congr 2
    --> ⊢ ∑ i ∈ range n, 2 * f s * (a i * Lg i s) = ∑ i ∈ range n, 2 * (a i * (Lg i s * f s))
    · sc l h; /-> l : ℕ;  h : l ∈ range n  ⊢ 2 * f s * (a l * Lg l s) = 2 * (a l * (Lg l s * f s)) -/ ring
    --> ⊢ (fun i => ∑ j ∈ range n, a i * Lg i s * (a j * Lg j s)) = fun x => ∑ y ∈ range n, a (x, y).1 * a (x, y).2 * (s ^ 0 * (Lg (x, y).1 s * Lg (x, y).2 s))
    · ext l; sc m h; /-> l m : ℕ;  h : m ∈ range n  ⊢ a l * Lg l s * (a m * Lg m s) = a (l, m).1 * a (l, m).2 * (s ^ 0 * (Lg (l, m).1 s * Lg (l, m).2 s)) -/ ring
  simp only [e]
  --> ⊢ ∫ (s : ℝ) in 0..1, f s ^ 2 - 2 * ∑ l ∈ range n, a l * (Lg l s * f s) + ∑ i ∈ range n ×ˢ range n, a i.1 * a i.2 * (s ^ 0 * (Lg i.1 s * Lg i.2 s)) = …
  rw [intervalIntegral.integral_add, intervalIntegral.integral_sub, intervalIntegral.integral_const_mul,
    intervalIntegral.integral_finsetSum, intervalIntegral.integral_finsetSum]
  --> ⊢ ((∫ (x : ℝ) in 0..1, f x ^ 2) - 2 * ∑ i ∈ range n, ∫ (x : ℝ) in 0..1, a i * (Lg i x * f x)) + ∑ i ∈ range n ×ˢ range n, ∫ (x : ℝ) in 0..1, a i.1 * a i.2 * (x ^ 0 * (Lg i.1 x * Lg i.2 x)) = …
  · simp only [intervalIntegral.integral_const_mul, int_Lg, sum_product]; congr 1; sc l hl
    --> l : ℕ;  hl : l ∈ range n  ⊢ ∑ x ∈ range n, a l * a x * gl 0 l x = a l * a l * (1 / (2 * ↑l + 1))
    rw [sum_congr rfl fun m hm => by rw [gl_zero (by grind) (by grind)]]; /-> ⊢ (∑ m ∈ range n, a l * a m * if l = m then 1 / (2 * ↑l + 1) else 0) = a l * a l * (1 / (2 * ↑l + 1)) -/ simp only [mul_ite, mul_zero, sum_ite_eq, hl, if_true]
  --> ⊢ ∀ i ∈ range n ×ˢ range n, IntervalIntegrable (fun x => a i.1 * a i.2 * (x ^ 0 * (Lg i.1 x * Lg i.2 x))) volume 0 1
  all_goals intros; exact Continuous.intervalIntegrable (by fun_prop) _ _

theorem poinc {f g : ℝ → ℝ} (hd : ∀ s, HasDerivAt f (g s) s) (hg : Continuous g) :
    9 * (∫ s in (0 : ℝ)..1, f s ^ 2) + ∑ l ∈ range 4, (2 * l + 1) * (∫ s in (0 : ℝ)..1, Lg l s * g s) ^ 2 ≤
      (∫ s in (0 : ℝ)..1, g s ^ 2) + 9 * ∑ l ∈ range 5, (2 * l + 1) * (∫ s in (0 : ℝ)..1, Lg l s * f s) ^ 2 := by
  have hf : Continuous f := continuous_iff_continuousAt.2 fun s => (hd s).continuousAt
  have r1 := int_res hf (n := 5) (by simp)
  --> r1 : ∀ (a : ℕ → ℝ), ∫ (s : ℝ) in 0..1, (f s - ∑ l ∈ range 5, a l * Lg l s) ^ 2 = ((∫ (s : ℝ) in 0..1, f s ^ 2) - 2 * ∑ l ∈ range 5, a l * ∫ (s : ℝ) in 0..1, Lg l s * f s) + ∑ l ∈ range 5, a l * a l * (1 / (2 * ↑l + 1))
  have r2 := int_res hg (n := 4) (by simp)
  --> r2 : ∀ (a : ℕ → ℝ), ∫ (s : ℝ) in 0..1, (g s - ∑ l ∈ range 4, a l * Lg l s) ^ 2 = ((∫ (s : ℝ) in 0..1, g s ^ 2) - 2 * ∑ l ∈ range 4, a l * ∫ (s : ℝ) in 0..1, Lg l s * g s) + ∑ l ∈ range 4, a l * a l * (1 / (2 * ↑l + 1))
  obtain ⟨d, hd'⟩ : ∃ d : ℕ → ℝ, ∀ l, ∫ s in (0 : ℝ)..1, Lg l s * g s = d l := ⟨_, fun _ => rfl⟩
  obtain ⟨c, hc'⟩ : ∃ d : ℕ → ℝ, ∀ l, ∫ s in (0 : ℝ)..1, Lg l s * f s = d l := ⟨_, fun _ => rfl⟩
  let a (l : ℕ) : ℝ := if l = 0 then c 0 else (d (l - 1) - if l < 3 then d (l + 1) else 0) / 2
  have D (s) : HasDerivAt (fun s => f s - ∑ l ∈ range 5, a l * Lg l s) (g s - ∑ l ∈ range 4, (2 * l + 1) * d l * Lg l s) s := by
    refine ((hd s).fun_sub (HasDerivAt.fun_sum fun l _ => (HasDerivAt.fun_sum fun x _ =>
      (hasDerivAt_pow x s).const_mul (lg l x)).const_mul (a l))).congr_deriv ?_
    --> ⊢ g s - ∑ i ∈ range 5, a i * ∑ i_1 ∈ range 6, lg i i_1 * (↑i_1 * s ^ (i_1 - 1)) = g s - …
    norm_num [sum_range_succ, Lg, lg, Nat.choose, a]; /-> ⊢ d 0 - d 2 + (d 1 - d 3) / 2 * (-6 + 6 * (2 * s)) + d 2 / 2 * (12 + -(30 * (2 * s)) + 20 * (3 * s ^ 2)) + d 3 / 2 * (-20 + 90 * (2 * s) + -(140 * (3 * s ^ 2)) + 70 * (4 * s ^ 3)) = d 0 + 3 * d 1 * (-1 + 2 * s) + 5 * d 2 * (1 + -(6 * s) + 6 * s ^ 2) + 7 * d 3 * (-1 + 12 * s + -(30 * s ^ 2) + 20 * s ^ 3) -/ ring
  have De := funext fun s => (D s).deriv
  --> De : (deriv fun s => f s - ∑ l ∈ range 5, a l * Lg l s) = fun s => g s - ∑ l ∈ range 4, (2 * ↑l + 1) * d l * Lg l s
  have := (expands_cosine_interval one_pos (contDiff_one_iff_deriv.2 ⟨fun s => (D s).differentiableAt, by rw [De]; fun_prop⟩)).le
    (E := 9) {0} fun m hm => by
      --> m : ℕ;  hm : m ∉ {0}  ⊢ 9 ≤ (↑m * Real.pi / (1 - 0)) ^ 2
      have : (1 : ℝ) ≤ m := by exact_mod_cast (by simp at hm; omega : 1 ≤ m)
      have : 3 ≤ m * Real.pi := by nlinarith [Real.pi_gt_three]
      simp only [sub_zero, div_one]; /-> ⊢ 9 ≤ (↑m * Real.pi) ^ 2 -/ nlinarith
  --> this : (9 * ∫ (x : ℝ) in Set.Ico 0 1, (f x - ∑ l ∈ range 5, a l * Lg l x) ^ 2) - ∑ m ∈ {0}, (9 - (↑m * Real.pi / (1 - 0)) ^ 2) * (∫ (x : ℝ) in Set.Ico 0 1, cosineMode 0 1 m x * (f x - ∑ l ∈ range 5, a l * Lg l x)) ^ 2 ≤ ∫ (x : ℝ) in Set.Ico 0 1, deriv (fun s => f s - ∑ l ∈ range 5, a l * Lg l s) x ^ 2
  simp only [integral_Ico_eq_integral_Ioc, ← intervalIntegral.integral_of_le zero_le_one, De, r1, r2, sum_singleton] at this
  have L0 (s) : Lg 0 s = 1 := by simp [Lg, sum_range_succ, lg]
  have z : ∫ s in (0 : ℝ)..1, cosineMode 0 1 0 s * (f s - ∑ l ∈ range 5, a l * Lg l s) = 0 := by
    have e (l) : ∫ s in (0 : ℝ)..1, Lg l s = gl 0 l 0 := by simp [← int_Lg, L0]
    simp only [show ∀ s, cosineMode 0 1 0 s = 1 by simp [cosineMode], one_mul]
    --> ⊢ ∫ (s : ℝ) in 0..1, f s - ∑ l ∈ range 5, a l * Lg l s = 0
    rw [intervalIntegral.integral_sub, intervalIntegral.integral_finsetSum]
    --> ⊢ (∫ (x : ℝ) in 0..1, f x) - ∑ i ∈ range 5, ∫ (x : ℝ) in 0..1, a i * Lg i x = 0
    · simp only [intervalIntegral.integral_const_mul, e]; /-> ⊢ (∫ (x : ℝ) in 0..1, f x) - ∑ x ∈ range 5, a x * gl 0 x 0 = 0 -/ simp [sum_range_succ, gl_zero, a, ← hc', L0]
    --> ⊢ ∀ i ∈ range 5, IntervalIntegrable (fun x => a i * Lg i x) volume 0 1
    all_goals intros; exact Continuous.intervalIntegrable (by fun_prop) _ _
  rw [z] at this; clear_value a
  --> this : 9 * (((∫ (s : ℝ) in 0..1, f s ^ 2) - 2 * ∑ l ∈ range 5, a l * ∫ (s : ℝ) in 0..1, Lg l s * f s) + ∑ l ∈ range 5, a l * a l * (1 / (2 * ↑l + 1))) - (9 - (↑0 * Real.pi / (1 - 0)) ^ 2) * 0 ^ 2 ≤ ((∫ (s : ℝ) in 0..1, g s ^ 2) - 2 * ∑ l ∈ range 4, (2 * ↑l + 1) * d l * ∫ (s : ℝ) in 0..1, Lg l s * g s) + ∑ l ∈ range 4, (2 * ↑l + 1) * d l * ((2 * ↑l + 1) * d l) * (1 / (2 * ↑l + 1))
  simp only [hd', hc', sum_range_succ, sum_range_zero] at this ⊢; push_cast at this ⊢
  --> ⊢ (9 * ∫ (s : ℝ) in 0..1, f s ^ 2) + (0 + (2 * 0 + 1) * d 0 ^ 2 + (2 * 1 + 1) * d 1 ^ 2 + (2 * 2 + 1) * d 2 ^ 2 + (2 * 3 + 1) * d 3 ^ 2) ≤ (∫ (s : ℝ) in 0..1, g s ^ 2) + 9 * (0 + (2 * 0 + 1) * c 0 ^ 2 + (2 * 1 + 1) * c 1 ^ 2 + (2 * 2 + 1) * c 2 ^ 2 + (2 * 3 + 1) * c 3 ^ 2 + (2 * 4 + 1) * c 4 ^ 2)
  linarith [sq_nonneg (a 0 - c 0), sq_nonneg (a 1 - 3 * c 1), sq_nonneg (a 2 - 5 * c 2), sq_nonneg (a 3 - 7 * c 3), sq_nonneg (a 4 - 9 * c 4)]

variable {F ι : Type*} [NormedAddCommGroup F] [NormedSpace ℝ F] [MeasureSpace F] [BorelSpace F]
  [FiniteDimensional ℝ F] [(volume : Measure F).IsAddHaarMeasure] (z : Slice ℝ F) {u v w : ℝ → ℝ}

def e0 : ℝ → ℝ := cf 0 0 fun _ => 1
theorem tm_e0 : Tm e0 := tm_cf _ _ continuous_const
theorem int_e0 : ∫ t, e0 t * e0 t = 1 := by simpa [e0, cf_mul] using int_cf two_pos 0 (fun _ => 1) fun _ => (1 : ℝ)
def az (u : ℝ → ℝ) : Module.End ℝ (H F) := rk z (fun t => e0 t) fun t => u t
def cz (u : ℝ → ℝ) : Module.End ℝ (H F) := rk z (fun t => u t) fun t => e0 t
def mz (w : ℝ → ℝ) : Module.End ℝ (H F) := ms z fun t => w t
theorem lc_cz (h : Tm u) : Lc z (cz z u) (az z u) := by
  simpa only [Complex.conj_ofReal, cz, az] using Lc.r (s := z) h.ofReal tm_e0.ofReal
theorem lc_mz (h : Bd w) : Lc z (mz z w) (mz z w) := by simpa only [Complex.conj_ofReal, mz] using Lc.m (s := z) h.ofReal
theorem f_az (h : Tm u) (Φ : H F) (x) : (az z u Φ).f x = e0 (z.get x) * ∫ t, u t * Φ.f (z.put x t) := f_rk z tm_e0.ofReal h.ofReal _ _
theorem f_mz (h : Bd w) (Φ : H F) (x) : (mz z w Φ).f x = w (z.get x) * Φ.f x := f_ms z h.ofReal _ _
theorem az_cz (hu : Tm u) (hv : Tm v) (Φ : H F) : az z u (cz z v Φ) = (∫ t, u t * v t) • az z e0 Φ :=
  rk_rk z tm_e0.ofReal hu.ofReal hv.ofReal tm_e0.ofReal (by simp only [← Complex.ofReal_mul, integral_complex_ofReal]) Φ
theorem az_az (hu : Tm u) (Φ : H F) : az z e0 (az z u Φ) = az z u Φ :=
  (rk_rk z tm_e0.ofReal tm_e0.ofReal tm_e0.ofReal hu.ofReal (c := 1)
    (by simp only [← Complex.ofReal_mul, integral_complex_ofReal, int_e0]) Φ).trans (one_smul _ _)
theorem az_mz (hu : Tm u) (hw : Bd w) (Φ : H F) : az z u (mz z w Φ) = az z (fun t => u t * w t) Φ := by
  ext x; /-> x : F  ⊢ ((az z u) ((mz z w) Φ)).f x = ((az z fun t => u t * w t) Φ).f x -/ simp only [f_az z hu, f_az z (hu.mul hw), f_mz z hw, Slice.get_put, Complex.ofReal_mul, mul_assoc]
theorem mz_cz (hu : Tm u) (hw : Bd w) (Φ : H F) : mz z w (cz z u Φ) = cz z (fun t => w t * u t) Φ := by
  simp only [cz, Complex.ofReal_mul]; /-> ⊢ (mz z w) ((rk z (fun t => ↑(u t)) fun t => ↑(e0 t)) Φ) = (rk z (fun t => ↑(w t) * ↑(u t)) fun t => ↑(e0 t)) Φ -/ exact ms_rk z hw.ofReal hu.ofReal tm_e0.ofReal Φ
theorem az_sum (S : Finset ι) (c : ι → ℝ) {u : ι → ℝ → ℝ} (h : ∀ i, Tm (u i)) (Φ : H F) :
    az z (fun t => ∑ i ∈ S, c i * u i t) Φ = ∑ i ∈ S, c i • az z (u i) Φ := by
  ext x
  --> x : F  ⊢ ((az z fun t => ∑ i ∈ S, c i * u i t) Φ).f x = (∑ i ∈ S, c i • (az z (u i)) Φ).f x
  simp only [f_az z (Tm.sum S fun i => (h i).cmul (c i)), f_sum, f_smul, f_az z (h _), Complex.ofReal_sum, Complex.ofReal_mul, sum_mul, mul_assoc]
  --> ⊢ ↑(e0 (z.get x)) * ∫ (t : ℝ), ∑ x_1 ∈ S, ↑(c x_1) * (↑(u x_1 t) * Φ.f (z.put x t)) = ∑ x_1 ∈ S, ↑(c x_1) * (↑(e0 (z.get x)) * ∫ (t : ℝ), ↑(u x_1 t) * Φ.f (z.put x t))
  rw [integral_finsetSum _ fun i _ => (((h i).ofReal.mul (Φ.sl z x)).cmul _).2, mul_sum]
  --> ⊢ ∑ i ∈ S, ↑(e0 (z.get x)) * ∫ (a : ℝ), ↑(c i) * (↑(u i a) * Φ.f (z.put x a)) = …
  sc i hi; /-> i : ι;  hi : i ∈ S  ⊢ … = ↑(c i) * (↑(e0 (z.get x)) * ∫ (t : ℝ), ↑(u i t) * Φ.f (z.put x t)) -/ rw [integral_const_mul, mul_left_comm]
theorem mz_sum (S : Finset ι) (c : ι → ℝ) {u : ι → ℝ → ℝ} (h : ∀ i, Bd (u i)) (Φ : H F) :
    mz z (fun t => ∑ i ∈ S, c i * u i t) Φ = ∑ i ∈ S, c i • mz z (u i) Φ := by
  ext x
  --> x : F  ⊢ ((mz z fun t => ∑ i ∈ S, c i * u i t) Φ).f x = (∑ i ∈ S, c i • (mz z (u i)) Φ).f x
  simp only [f_mz z (Bd.sum S fun i => (Bd.const (c i)).mul (h i)), f_sum, f_smul, f_mz z (h _), Complex.ofReal_sum, Complex.ofReal_mul, sum_mul, mul_assoc]
theorem mz_mz (z' : Slice ℝ F) (hv : Bd v) (hw : Bd w) (Φ Ψ : H F) :
    ⟪mz z v Φ, mz z' w Ψ⟫ = mq (fun x => v (z.get x) * w (z'.get x)) Φ Ψ := by
  simp only [inner_eq, mq, f_mz _ hv, f_mz _ hw, ← Complex.real_smul, inner_mm]

def Der (Φ Φ' : H F) : Prop := ∀ x, (∀ t, HasDerivAt (fun t => Φ.f (z.put x t)) (Φ'.f (z.put x t)) t) ∧ Continuous fun t => Φ'.f (z.put x t)

theorem Der.rk {z : Slice ℝ F} {Φ Φ' : H F} (h : Der z Φ Φ') {s : Slice ℂ F} (hi : Indep s z) {f g} (hf : Tm f) (hg : Tm g) :
    Der z (rk s f g Φ) (rk s f g Φ') := fun x => by
  --> ⊢ (∀ (t : ℝ), HasDerivAt (fun t => ((NS.rk s f g) Φ).f (z.put x t)) (((NS.rk s f g) Φ').f (z.put x t)) t) ∧ Continuous fun t => ((NS.rk s f g) Φ').f (z.put x t)
  obtain ⟨C, hC⟩ := Φ'.tm.1.2
  --> C : ℝ;  hC : ∀ (x : F), ‖Φ'.f x‖ ≤ C
  simp only [f_rk s hf hg, hi.get]
  --> ⊢ (∀ (t : ℝ), HasDerivAt (fun t => f (s.get x) * ∫ (y : ℂ), g y * Φ.f (s.put (z.put x t) y)) (f (s.get x) * ∫ (y : ℂ), g y * Φ'.f (s.put (z.put x t) y)) t) ∧ Continuous fun t => f (s.get x) * ∫ (y : ℂ), g y * Φ'.f (s.put (z.put x t) y)
  have m (Φ : H F) (t) := (hg.mul (Φ.sl s (z.put x t))).2
  --> m : ∀ (Φ : H F) (t : ℝ), Integrable (fun x_1 => g x_1 * Φ.f (s.put (z.put x t) x_1)) volume
  refine ⟨fun t => .const_mul _ (hasDerivAt_integral_of_dominated_loc_of_deriv_le (F' := fun t y => g y * Φ'.f (s.put (z.put x t) y))
    Filter.univ_mem (.of_forall fun t => (m Φ t).1)
    (m Φ t) (m Φ' t).1 (.of_forall fun y t _ => norm_mul_le_of_le le_rfl (hC _)) (hg.2.norm.mul_const C) (.of_forall fun y t _ => ?_)).2,
    continuous_const.mul (continuous_of_dominated (fun t => (m Φ' t).1) (fun t => .of_forall fun y => norm_mul_le_of_le le_rfl (hC _))
      (hg.2.norm.mul_const C) (.of_forall fun y => ?_))⟩
  --> y : ℂ;  t : ℝ;  x✝ : t ∈ Set.univ
  --> ⊢ HasDerivAt (fun x_1 => g y * Φ.f (s.put (z.put x x_1) y)) (g y * Φ'.f (s.put (z.put x t) y)) t
  · simp only [hi.put]; /-> ⊢ HasDerivAt (fun x_1 => g y * Φ.f (z.put (s.put x y) x_1)) (g y * Φ'.f (z.put (s.put x y) t)) t -/ exact ((h _).1 t).const_mul _
  --> y : ℂ  ⊢ Continuous fun x_1 => g y * Φ'.f (s.put (z.put x x_1) y)
  · simp only [hi.put]; /-> ⊢ Continuous fun x_1 => g y * Φ'.f (z.put (s.put x y) x_1) -/ exact continuous_const.mul (h _).2

section
variable (σ c : ℕ)
def mom (l : ℕ) := az z (cf σ c (Lg l))
def cut := mz z (cf σ c fun _ => 1)
def prj (l : ℕ) (Φ : H F) := (2 * l + 1 : ℝ) • cz z (cf σ c (Lg l)) (mom z σ c l Φ)
def res (n : ℕ) (Φ : H F) := cut z σ c Φ - ∑ l ∈ range n, prj z σ c l Φ
theorem tmL (l) : Tm (cf σ c (Lg l)) := tm_cf _ _ (cont_Lg l)
theorem tmP (r : ℕ) : Tm (cf σ c (· ^ r)) := tm_cf _ _ (by fun_prop)
theorem tm1 : Tm (cf σ c fun _ => 1) := tm_cf _ _ (by fun_prop)
variable {σ} (hσ : σ < 2)
theorem mom_cut (l) (Φ : H F) : mom z σ c l (cut z σ c Φ) = mom z σ c l Φ := by
  simp only [mom, cut, az_mz z (tmL σ c l) (tm1 σ c).1, cf_mul, mul_one]
theorem prj_inner (l) (Φ Ψ : H F) : ⟪prj z σ c l Φ, Ψ⟫ = (2 * l + 1) * ⟪mom z σ c l Φ, mom z σ c l Ψ⟫ := by
  rw [prj, real_inner_smul_left, (lc_cz z (tmL σ c l)).adj]; /-> ⊢ (2 * ↑l + 1) * ⟪(mom z σ c l) Φ, (az z (cf σ c (Lg l))) Ψ⟫ = (2 * ↑l + 1) * ⟪(mom z σ c l) Φ, (mom z σ c l) Ψ⟫ -/ rfl
theorem cut_sq (Φ : H F) : ⟪cut z σ c Φ, cut z σ c Φ⟫ = mq (fun x => cf σ c (fun _ => 1) (z.get x)) Φ Φ := by
  simp only [cut, mz_mz z z (tm1 σ c).1 (tm1 σ c).1, cf_mul, mul_one]
include hσ
theorem mom_prj (r l m) (Φ : H F) : mom z σ c l (mz z (cf σ c (· ^ r)) (prj z σ c m Φ)) = ((2 * m + 1) * gl r l m) • mom z σ c m Φ := by
  simp only [prj, map_smul, mom, mz_cz z (tmL σ c m) (tmP σ c r).1, az_cz z (tmL σ c l) ((tmP σ c r).mul (tmL σ c m).1), az_az z (tmL σ c m), smul_smul]
  --> ⊢ ((2 * ↑m + 1) * ∫ (t : ℝ), cf σ c (Lg l) t * (cf σ c (fun x => x ^ r) t * cf σ c (Lg m) t)) • (az z (cf σ c (Lg m))) Φ = ((2 * ↑m + 1) * gl r l m) • (az z (cf σ c (Lg m))) Φ
  congr 2; simp only [cf_mul, ← int_Lg, mul_left_comm (Lg l _)]; /-> ⊢ ∫ (t : ℝ), cf σ c (fun s => s ^ r * (Lg l s * Lg m s)) t = ∫ (s : ℝ) in 0..1, s ^ r * (Lg l s * Lg m s) -/ simpa using int_cf hσ c _ fun _ => (1 : ℝ)
theorem mom_res {l n : ℕ} (hl : l < n) (hn : n ≤ 6) (Φ : H F) : mom z σ c l (res z σ c n Φ) = 0 := by
  rw [res, map_sub, mom_cut, map_sum, sub_eq_zero]
  --> ⊢ (mom z σ c l) Φ = ∑ x ∈ range n, (mom z σ c l) (prj z σ c x Φ)
  trans ∑ m ∈ range n, if l = m then mom z σ c m Φ else 0; /-> ⊢ (mom z σ c l) Φ = ∑ m ∈ range n, if l = m then (mom z σ c m) Φ else 0 -/ · simp [hl]
  --> ⊢ (∑ m ∈ range n, if l = m then (mom z σ c m) Φ else 0) = ∑ x ∈ range n, (mom z σ c l) (prj z σ c x Φ)
  sc m hm
  --> m : ℕ;  hm : m ∈ range n  ⊢ (if l = m then (mom z σ c m) Φ else 0) = (mom z σ c l) (prj z σ c m Φ)
  have := mom_prj z c hσ 0 l m Φ
  --> this : (mom z σ c l) ((mz z (cf σ c fun x => x ^ 0)) (prj z σ c m Φ)) = ((2 * ↑m + 1) * gl 0 l m) • (mom z σ c m) Φ
  simp only [pow_zero] at this
  --> this : (mom z σ c l) ((mz z (cf σ c fun x => 1)) (prj z σ c m Φ)) = ((2 * ↑m + 1) * gl 0 l m) • (mom z σ c m) Φ
  rw [← mom_cut z c l, cut, this, gl_zero (by omega) (by grind)]
  --> ⊢ … = ((2 * ↑m + 1) * if l = m then 1 / (2 * ↑l + 1) else 0) • (mom z σ c m) Φ
  split_ifs with h; swap; /-> h : ¬l = m  ⊢ 0 = ((2 * ↑m + 1) * 0) • (mom z σ c m) Φ -/ · simp
  --> h : l = m  ⊢ (mom z σ c m) Φ = ((2 * ↑m + 1) * (1 / (2 * ↑l + 1))) • (mom z σ c m) Φ
  rw [h, mul_one_div_cancel (by positivity), one_smul]
theorem res_sq {n : ℕ} (hn : n ≤ 6) (Φ : H F) : ⟪res z σ c n Φ, res z σ c n Φ⟫ =
    ⟪cut z σ c Φ, cut z σ c Φ⟫ - ∑ l ∈ range n, (2 * l + 1) * ⟪mom z σ c l Φ, mom z σ c l Φ⟫ := by
  nth_rw 1 [res]
  --> ⊢ ⟪(cut z σ c) Φ - ∑ l ∈ range n, prj z σ c l Φ, res z σ c n Φ⟫ = …
  rw [inner_sub_left, sum_inner, sum_eq_zero fun l hl => by rw [prj_inner, mom_res z c hσ (mem_range.1 hl) hn]; simp, sub_zero, real_inner_comm]
  --> ⊢ ⟪res z σ c n Φ, (cut z σ c) Φ⟫ = …
  simp only [res, inner_sub_left, sum_inner, prj_inner, mom_cut]

def err (σ c r : ℕ) (Φ : H F) : ℝ := ∑ l ∈ range 5, erm r l * ⟪mom z σ c l Φ, mom z σ c l Φ⟫ + erx r * ⟪res z σ c 5 Φ, res z σ c 5 Φ⟫

theorem cell_pot (r : ℕ) (Φ Ψ : H F) : |mq (fun x => cf σ c (· ^ r) (z.get x)) Φ Ψ - ∑ l ∈ range 5, ∑ m ∈ range 5,
    (2 * l + 1) * (2 * m + 1) * gl r l m * ⟪mom z σ c l Φ, mom z σ c m Ψ⟫| ≤ err z σ c r Φ + err z σ c r Ψ := by
  have b := (tmP σ c r).1
  --> b : Bd (cf σ c fun x => x ^ r)
  set M := mz z (cf σ c (· ^ r)) with hM
  have am {e : ℝ} (he : 0 < e) (A B : H F) : |⟪A, M B⟫| ≤ e / 2 * ⟪A, A⟫ + 1 / e / 2 * ⟪B, B⟫ := by
    have : ⟪M B, M B⟫ ≤ ⟪B, B⟫ := by
      rw [mz_mz z z b b, ← one_mul ⟪B, B⟫, ← mq_const]
      --> ⊢ mq (fun x => cf σ c (fun x => x ^ r) (z.get x) * cf σ c (fun x => x ^ r) (z.get x)) B B ≤ mq (fun x => 1) B B
      refine mq_mono ((b.mul b).get z) (.const _) (fun x => ?_) B
      --> x : F  ⊢ cf σ c (fun x => x ^ r) (z.get x) * cf σ c (fun x => x ^ r) (z.get x) ≤ 1
      simp only [cf]; split_ifs with h; swap; /-> h : ¬(sd (z.get x) = σ ∧ ⌊|z.get x|⌋₊ = c)  ⊢ 0 * 0 ≤ 1 -/ · simp
      --> h : sd (z.get x) = σ ∧ ⌊|z.get x|⌋₊ = c  ⊢ (|z.get x| - ↑c) ^ r * (|z.get x| - ↑c) ^ r ≤ 1
      have := h.2 ▸ fr_mem (z.get x)
      --> this : |z.get x| - ↑c ∈ Set.Icc 0 1
      rw [← pow_add]; /-> ⊢ (|z.get x| - ↑c) ^ (r + r) ≤ 1 -/ exact pow_le_one₀ this.1 this.2
    have k := amgm he A (M B)
    --> k : 2 * |⟪A, M B⟫| ≤ e * ⟪A, A⟫ + ⟪M B, M B⟫ / e
    grw [this] at k; /-> k : 2 * |⟪A, M B⟫| ≤ e * ⟪A, A⟫ + ⟪B, B⟫ / e -/ linear_combination k / 2
  have cross (A B : H F) : |⟪∑ l ∈ range 5, prj z σ c l A, M (res z σ c 5 B)⟫| ≤
      ∑ l ∈ range 5, erm r l * ⟪mom z σ c l A, mom z σ c l A⟫ + (erx r - 1 / 2) * ⟪res z σ c 5 B, res z σ c 5 B⟫ := by
    rw [sum_inner, erx, add_sub_cancel_left, sum_mul, ← sum_add_distrib]
    --> ⊢ |∑ i ∈ range 5, ⟪prj z σ c i A, M (res z σ c 5 B)⟫| ≤ ∑ x ∈ range 5, (erm r x * ⟪(mom z σ c x) A, (mom z σ c x) A⟫ + (if 4 < r + x then 1 / epl x / 2 else 0) * ⟪res z σ c 5 B, res z σ c 5 B⟫)
    refine (abs_sum_le_sum_abs _ _).trans (sum_le_sum fun l hl => ?_)
    --> l : ℕ;  hl : l ∈ range 5
    --> ⊢ |⟪prj z σ c l A, M (res z σ c 5 B)⟫| ≤ erm r l * ⟪(mom z σ c l) A, (mom z σ c l) A⟫ + (if 4 < r + l then 1 / epl l / 2 else 0) * ⟪res z σ c 5 B, res z σ c 5 B⟫
    rw [erm]; split_ifs with h
    --> h : 4 < r + l
    --> ⊢ … ≤ epl l / 2 * (2 * ↑l + 1) * ⟪(mom z σ c l) A, (mom z σ c l) A⟫ + 1 / epl l / 2 * ⟪res z σ c 5 B, res z σ c 5 B⟫
    · refine (am (e := epl l) (by unfold epl; split_ifs <;> norm_num) _ _).trans (le_of_eq ?_)
      --> ⊢ epl l / 2 * ⟪prj z σ c l A, prj z σ c l A⟫ + … = epl l / 2 * (2 * ↑l + 1) * ⟪(mom z σ c l) A, (mom z σ c l) A⟫ + 1 / epl l / 2 * ⟪res z σ c 5 B, res z σ c 5 B⟫
      have := mom_prj z c hσ 0 l l A
      --> this : (mom z σ c l) ((mz z (cf σ c fun x => x ^ 0)) (prj z σ c l A)) = ((2 * ↑l + 1) * gl 0 l l) • (mom z σ c l) A
      simp only [pow_zero] at this
      --> this : (mom z σ c l) ((mz z (cf σ c fun x => 1)) (prj z σ c l A)) = ((2 * ↑l + 1) * gl 0 l l) • (mom z σ c l) A
      rw [prj_inner, ← mom_cut z c l (prj ..), cut, this, gl_zero (by grind) (by grind), if_pos rfl,
        mul_one_div_cancel (by positivity), one_smul, mul_assoc]
    --> h : ¬4 < r + l  ⊢ … ≤ 0 * ⟪(mom z σ c l) A, (mom z σ c l) A⟫ + 0 * ⟪res z σ c 5 B, res z σ c 5 B⟫
    · have e : (fun s => Lg l s * s ^ r) = fun s => ∑ i ∈ range 6 ×ˢ range 5, lg l i.1 * ((2 * i.2 + 1) * gl (i.1 + r) i.2 0) * Lg i.2 s := by
        ext s; rw [Lg, sum_mul, sum_product]; sc x hx
        --> s : ℝ;  x : ℕ;  hx : x ∈ range 6
        --> ⊢ lg l x * s ^ x * s ^ r = ∑ y ∈ range 5, lg l (x, y).1 * ((2 * ↑(x, y).2 + 1) * gl ((x, y).1 + r) (x, y).2 0) * Lg (x, y).2 s
        by_cases k : l < x; /-> k : l < x -/ · simp [lg, Nat.choose_eq_zero_of_lt k]
        --> k : ¬l < x
        rw [mul_assoc, ← pow_add, mono_Lg (by omega), mul_sum]; /-> ⊢ ∑ i ∈ range 5, lg l x * ((2 * ↑i + 1) * gl (x + r) i 0 * Lg i s) = … -/ simp only [mul_assoc]
      have : mom z σ c l (M (res z σ c 5 B)) = 0 := by
        simp only [mom, hM, az_mz z (tmL σ c l) b, cf_mul, e, cf_sum]
        --> ⊢ (az z fun t => ∑ i ∈ range 6 ×ˢ range 5, lg l i.1 * ((2 * ↑i.2 + 1) * gl (i.1 + r) i.2 0) * cf σ c (Lg i.2) t) (res z σ c 5 B) = 0
        rw [az_sum z _ _ fun _ => tmL _ _ _]
        --> ⊢ ∑ i ∈ range 6 ×ˢ range 5, (lg l i.1 * …) • (az z (cf σ c (Lg i.2))) (res z σ c 5 B) = 0
        exact sum_eq_zero fun i hi => smul_eq_zero_of_right _ (mom_res z c hσ (mem_range.1 (mem_product.1 hi).2) (by simp) B)
      simp [prj_inner, this]
  have e1 : mq (fun x => cf σ c (· ^ r) (z.get x)) Φ Ψ = ⟪cut z σ c Φ, M (cut z σ c Ψ)⟫ := by
    simp only [inner_eq, mq, cut, hM, f_mz z b, f_mz z (tm1 σ c).1, ← Complex.real_smul, smul_smul, inner_mm, cf_mul, mul_one, one_mul]
  have e2 : ⟪∑ l ∈ range 5, prj z σ c l Φ, M (∑ l ∈ range 5, prj z σ c l Ψ)⟫ = ∑ l ∈ range 5, ∑ m ∈ range 5,
      (2 * l + 1) * (2 * m + 1) * gl r l m * ⟪mom z σ c l Φ, mom z σ c m Ψ⟫ := by
    rw [map_sum, inner_ss]; /-> ⊢ ∑ i ∈ range 5, ∑ j ∈ range 5, ⟪prj z σ c i Φ, M (prj z σ c j Ψ)⟫ = … -/ simp only [prj_inner, hM, mom_prj z c hσ, real_inner_smul_right, mul_assoc]
  have e3 (A : H F) : cut z σ c A = res z σ c 5 A + ∑ l ∈ range 5, prj z σ c l A := by simp [res]
  have c1 := abs_le.1 (cross Φ Ψ); have c2 := abs_le.1 (cross Ψ Φ)
  --> c1 : -(∑ l ∈ range 5, erm r l * ⟪(mom z σ c l) Φ, (mom z σ c l) Φ⟫ + (erx r - 1 / 2) * ⟪res z σ c 5 Ψ, res z σ c 5 Ψ⟫) ≤ ⟪∑ l ∈ range 5, prj z σ c l Φ, M (res z σ c 5 Ψ)⟫ ∧ ⟪∑ l ∈ range 5, prj z σ c l Φ, M (res z σ c 5 Ψ)⟫ ≤ ∑ l ∈ range 5, erm r l * ⟪(mom z σ c l) Φ, (mom z σ c l) Φ⟫ + (erx r - 1 / 2) * ⟪res z σ c 5 Ψ, res z σ c 5 Ψ⟫
  --> c2 : -(∑ l ∈ range 5, erm r l * ⟪(mom z σ c l) Ψ, (mom z σ c l) Ψ⟫ + (erx r - 1 / 2) * ⟪res z σ c 5 Φ, res z σ c 5 Φ⟫) ≤ ⟪∑ l ∈ range 5, prj z σ c l Ψ, M (res z σ c 5 Φ)⟫ ∧ ⟪∑ l ∈ range 5, prj z σ c l Ψ, M (res z σ c 5 Φ)⟫ ≤ ∑ l ∈ range 5, erm r l * ⟪(mom z σ c l) Ψ, (mom z σ c l) Ψ⟫ + (erx r - 1 / 2) * ⟪res z σ c 5 Φ, res z σ c 5 Φ⟫
  have c3 := abs_le.1 (am one_pos (res z σ c 5 Φ) (res z σ c 5 Ψ))
  --> c3 : -(1 / 2 * ⟪res z σ c 5 Φ, res z σ c 5 Φ⟫ + 1 / 1 / 2 * ⟪res z σ c 5 Ψ, res z σ c 5 Ψ⟫) ≤ ⟪res z σ c 5 Φ, M (res z σ c 5 Ψ)⟫ ∧ ⟪res z σ c 5 Φ, M (res z σ c 5 Ψ)⟫ ≤ 1 / 2 * ⟪res z σ c 5 Φ, res z σ c 5 Φ⟫ + 1 / 1 / 2 * ⟪res z σ c 5 Ψ, res z σ c 5 Ψ⟫
  rw [← (lc_mz z b).adj, real_inner_comm _ (M _)] at c2
  --> c2 : … ≤ ⟪res z σ c 5 Φ, M (∑ l ∈ range 5, prj z σ c l Ψ)⟫ ∧ ⟪res z σ c 5 Φ, M (∑ l ∈ range 5, prj z σ c l Ψ)⟫ ≤ …
  rw [e1, ← e2, e3, e3, map_add, inner_add_left, inner_add_right, inner_add_right, abs_le, err, err]
  constructor <;> linarith [c1.1, c1.2, c2.1, c2.2, c3.1, c3.2]

theorem f_mom {p : ℝ → ℝ} (hp : Continuous p) (Φ : H F) (x) :
    (az z (cf σ c p) Φ).f x = e0 (z.get x) * ∫ s in (0 : ℝ)..1, p s * Φ.f (z.put x (sg σ * (c + s))) := by
  rw [f_az z (tm_cf _ _ hp)]; congr 1; /-> ⊢ ∫ (t : ℝ), ↑(cf σ c p t) * Φ.f (z.put x t) = ∫ (s : ℝ) in 0..1, ↑(p s) * Φ.f (z.put x (sg σ * (↑c + s))) -/ simpa only [Complex.real_smul] using int_cf hσ c p fun t => Φ.f (z.put x t)

theorem cell_poinc {Φ Φ' : H F} (h : Der z Φ Φ') : 9 * ⟪res z σ c 5 Φ, res z σ c 5 Φ⟫ ≤ ⟪res z σ c 4 Φ', res z σ c 4 Φ'⟫ := by
  have m (l) (Φ : H F) := inner_rk_rk (s := z) tm_e0.ofReal (tmL σ c l).ofReal (by simpa [sq] using int_e0) Φ
  --> m : ∀ (l : ℕ) (Φ : H F), Integrable (fun x => ‖∫ (y : ℝ), ↑(cf σ c (Lg l) y) * Φ.f (z.put x y)‖ ^ 2) z.rest ∧ ∫ (x : F), ‖∫ (y : ℝ), ↑(cf σ c (Lg l) y) * Φ.f (z.put x y)‖ ^ 2 ∂z.rest = ⟪(rk z (fun x => ↑(e0 x)) fun x => ↑(cf σ c (Lg l) x)) Φ, (rk z (fun x => ↑(e0 x)) fun x => ↑(cf σ c (Lg l) x)) Φ⟫
  have n (Φ : H F) := z.fubini (((tm1 σ c).1.get z).mqi Φ Φ)
  --> n : ∀ (Φ : H F), Integrable (fun x => ∫ (y : ℝ), cf σ c (fun x => 1) (z.get (z.put x y)) * ⟪Φ.f (z.put x y), Φ.f (z.put x y)⟫) z.rest ∧ ∫ (x : F), ∫ (y : ℝ), cf σ c (fun x => 1) (z.get (z.put x y)) * ⟪Φ.f (z.put x y), Φ.f (z.put x y)⟫ ∂z.rest = ∫ (x : F), cf σ c (fun x => 1) (z.get x) * ⟪Φ.f x, Φ.f x⟫
  have ms (k) (Φ : H F) := integrable_finsetSum (range k) fun l _ => (m l Φ).1.const_mul (2 * l + 1)
  --> ms : ∀ (k : ℕ) (Φ : H F), Integrable (fun a => ∑ i ∈ range k, (2 * ↑i + 1) * ‖∫ (y : ℝ), ↑(cf σ c (Lg i) y) * Φ.f (z.put a y)‖ ^ 2) z.rest
  have := integral_mono (((n Φ).1.const_mul 9).add (ms 4 Φ')) ((n Φ').1.add ((ms 5 Φ).const_mul 9)) fun x => by
    --> x : F
    --> ⊢ ((fun x => 9 * ∫ (y : ℝ), cf σ c (fun x => 1) (z.get (z.put x y)) * ⟪Φ.f (z.put x y), Φ.f (z.put x y)⟫) + fun a => ∑ i ∈ range 4, (2 * ↑i + 1) * ‖∫ (y : ℝ), ↑(cf σ c (Lg i) y) * Φ'.f (z.put a y)‖ ^ 2) x ≤ ((fun x => ∫ (y : ℝ), cf σ c (fun x => 1) (z.get (z.put x y)) * ⟪Φ'.f (z.put x y), Φ'.f (z.put x y)⟫) + fun x => 9 * ∑ i ∈ range 5, (2 * ↑i + 1) * ‖∫ (y : ℝ), ↑(cf σ c (Lg i) y) * Φ.f (z.put x y)‖ ^ 2) x
    have D (s : ℝ) := ((h x).1 _).scomp s (((hasDerivAt_id' s).const_add (c : ℝ)).const_mul (sg σ))
    --> D : ∀ (s : ℝ), HasDerivAt ((fun t => Φ.f (z.put x t)) ∘ fun y => sg σ * (↑c + y)) ((sg σ * 1) • Φ'.f (z.put x (sg σ * (↑c + s)))) s
    have c1 : Continuous fun s => Φ.f (z.put x (sg σ * (c + s))) := continuous_iff_continuousAt.2 fun s => (D s).continuousAt
    have c2 : Continuous fun s => Φ'.f (z.put x (sg σ * (c + s))) := (h x).2.comp (by fun_prop)
    have k (L : ℂ →L[ℝ] ℝ) := poinc (f := fun s => L (Φ.f (z.put x (sg σ * (c + s))))) (g := fun s => sg σ * L (Φ'.f (z.put x (sg σ * (c + s)))))
      (fun s => (L.hasFDerivAt.comp_hasDerivAt s (D s)).congr_deriv (by rw [map_smul]; simp)) (continuous_const.mul (L.continuous.comp c2))
    --> k : ∀ (L : ℂ →L[ℝ] ℝ), (9 * ∫ (s : ℝ) in 0..1, L (Φ.f (z.put x (sg σ * (↑c + s)))) ^ 2) + ∑ l ∈ range 4, (2 * ↑l + 1) * (∫ (s : ℝ) in 0..1, Lg l s * (sg σ * L (Φ'.f (z.put x (sg σ * (↑c + s)))))) ^ 2 ≤ (∫ (s : ℝ) in 0..1, (sg σ * L (Φ'.f (z.put x (sg σ * (↑c + s))))) ^ 2) + 9 * ∑ l ∈ range 5, (2 * ↑l + 1) * (∫ (s : ℝ) in 0..1, Lg l s * L (Φ.f (z.put x (sg σ * (↑c + s))))) ^ 2
    have s2 : sg σ ^ 2 = 1 := by interval_cases σ <;> simp
    simp only [mul_left_comm (Lg _ _) (sg σ), intervalIntegral.integral_const_mul, mul_pow, s2, one_mul] at k
    --> k : ∀ (L : ℂ →L[ℝ] ℝ), … + ∑ x_1 ∈ range 4, (2 * ↑x_1 + 1) * (∫ (x_2 : ℝ) in 0..1, Lg x_1 x_2 * L (Φ'.f (z.put x (sg σ * (↑c + x_2))))) ^ 2 ≤ (∫ (s : ℝ) in 0..1, … ^ 2) + …
    have a {f : ℝ → ℂ} (hf : Continuous f) : ∫ s in (0 : ℝ)..1, ⟪f s, f s⟫ =
        (∫ s in (0 : ℝ)..1, Complex.reCLM (f s) ^ 2) + ∫ s in (0 : ℝ)..1, Complex.imCLM (f s) ^ 2 := by
      rw [← intervalIntegral.integral_add]; /-> ⊢ ∫ (s : ℝ) in 0..1, ⟪f s, f s⟫ = ∫ (x : ℝ) in 0..1, Complex.reCLM (f x) ^ 2 + Complex.imCLM (f x) ^ 2 -/ · simp only [cinner]; /-> ⊢ ∫ (s : ℝ) in 0..1, ((starRingEnd ℂ) (f s) * f s).re = … -/ simp [sq]
      --> ⊢ IntervalIntegrable (fun s => Complex.reCLM (f s) ^ 2) volume 0 1
      all_goals exact Continuous.intervalIntegrable (by fun_prop) _ _
    have b {f : ℝ → ℂ} (hf : Continuous f) (l) : ‖∫ s in (0 : ℝ)..1, Lg l s • f s‖ ^ 2 =
        (∫ s in (0 : ℝ)..1, Lg l s * Complex.reCLM (f s)) ^ 2 + (∫ s in (0 : ℝ)..1, Lg l s * Complex.imCLM (f s)) ^ 2 := by
      have i : IntervalIntegrable (fun s => Lg l s • f s) volume 0 1 := Continuous.intervalIntegrable (by fun_prop) _ _
      simp only [← smul_eq_mul (Lg _ _), ← map_smul, ContinuousLinearMap.intervalIntegral_comp_comm _ i]
      --> ⊢ … = Complex.reCLM (∫ (s : ℝ) in 0..1, Lg l s • f s) ^ 2 + Complex.imCLM (∫ (s : ℝ) in 0..1, Lg l s • f s) ^ 2
      rw [Complex.sq_norm, Complex.normSq_apply, sq, sq]; /-> ⊢ (∫ (s : ℝ) in 0..1, Lg l s • f s).re * (∫ (s : ℝ) in 0..1, Lg l s • f s).re + (∫ (s : ℝ) in 0..1, Lg l s • f s).im * (∫ (s : ℝ) in 0..1, Lg l s • f s).im = … * Complex.reCLM (∫ (s : ℝ) in 0..1, Lg l s • f s) + … * Complex.imCLM (∫ (s : ℝ) in 0..1, Lg l s • f s) -/ rfl
    simp only [Pi.add_apply, Slice.get_put, ← smul_eq_mul (cf _ _ _ _), ← Complex.real_smul, int_cf hσ, one_smul, a c1, a c2, b c1, b c2,
      mul_add (2 * _ + (1 : ℝ)), sum_add_distrib]
    linarith [k Complex.reCLM, k Complex.imCLM]
  rw [integral_add' ((n Φ).1.const_mul 9) (ms 4 Φ'), integral_add' (n Φ').1 ((ms 5 Φ).const_mul 9), integral_const_mul, integral_const_mul,
    integral_finsetSum _ fun l _ => (m l Φ').1.const_mul _, integral_finsetSum _ fun l _ => (m l Φ).1.const_mul _, (n Φ).2, (n Φ').2] at this
  --> this : (9 * ∫ (x : F), cf σ c (fun x => 1) (z.get x) * ⟪Φ.f x, Φ.f x⟫) + ∑ i ∈ range 4, ∫ (a : F), (2 * ↑i + 1) * ‖∫ (y : ℝ), ↑(cf σ c (Lg i) y) * Φ'.f (z.put a y)‖ ^ 2 ∂z.rest ≤ (∫ (x : F), cf σ c (fun x => 1) (z.get x) * ⟪Φ'.f x, Φ'.f x⟫) + 9 * ∑ i ∈ range 5, ∫ (a : F), (2 * ↑i + 1) * ‖∫ (y : ℝ), ↑(cf σ c (Lg i) y) * Φ.f (z.put a y)‖ ^ 2 ∂z.rest
  simp only [integral_const_mul, (m _ _).2] at this
  --> this : … + ∑ x ∈ range 4, (2 * ↑x + 1) * ⟪(rk z (fun x => ↑(e0 x)) fun x_1 => ↑(cf σ c (Lg x) x_1)) Φ', (rk z (fun x => ↑(e0 x)) fun x_1 => ↑(cf σ c (Lg x) x_1)) Φ'⟫ ≤ … + 9 * ∑ x ∈ range 5, (2 * ↑x + 1) * ⟪(rk z (fun x => ↑(e0 x)) fun x_1 => ↑(cf σ c (Lg x) x_1)) Φ, (rk z (fun x => ↑(e0 x)) fun x_1 => ↑(cf σ c (Lg x) x_1)) Φ⟫
  rw [res_sq z c hσ (by simp), res_sq z c hσ (by simp), cut_sq, cut_sq]; simp only [mom, az, mq]; linarith
end

def nod (σ c : ℕ) (Φ Φ' : H F) : H F := az z (cf σ c fun _ => 1) Φ + sg σ • az z (cf σ c (· - 1)) Φ'
theorem cell_ibp {σ : ℕ} (hσ : σ < 2) (c : ℕ) {Φ Φ' : H F} (h : Der z Φ Φ') {p q : ℝ → ℝ} (hp : ∀ s, HasDerivAt p (q s) s)
    (hq : Continuous q) (x) : (az z (cf σ c q) Φ + sg σ • az z (cf σ c p) Φ').f x =
      e0 (z.get x) * (p 1 * Φ.f (z.put x (sg σ * (c + 1))) - p 0 * Φ.f (z.put x (sg σ * (c + 0)))) := by
  have D (s : ℝ) := ((h x).1 _).scomp s (((hasDerivAt_id' s).const_add (c : ℝ)).const_mul (sg σ))
  --> D : ∀ (s : ℝ), HasDerivAt ((fun t => Φ.f (z.put x t)) ∘ fun y => sg σ * (↑c + y)) ((sg σ * 1) • Φ'.f (z.put x (sg σ * (↑c + s)))) s
  have c1 : Continuous fun s => Φ.f (z.put x (sg σ * (c + s))) := continuous_iff_continuousAt.2 fun s => (D s).continuousAt
  have c2 : Continuous fun s => Φ'.f (z.put x (sg σ * (c + s))) := (h x).2.comp (by fun_prop)
  have cp : Continuous p := continuous_iff_continuousAt.2 fun s => (hp s).continuousAt
  have i1 := ((Complex.continuous_ofReal.comp' hq).fun_mul c1).intervalIntegrable (μ := volume) 0 1
  --> i1 : IntervalIntegrable (fun i => ↑(q i) * Φ.f (z.put x (sg σ * (↑c + i)))) volume 0 1
  have i2 := (((Complex.continuous_ofReal.comp' cp).fun_mul c2).intervalIntegrable (μ := volume) 0 1).const_mul (sg σ : ℂ)
  --> i2 : IntervalIntegrable (fun x_1 => ↑(sg σ) * (↑(p x_1) * Φ'.f (z.put x (sg σ * (↑c + x_1))))) volume 0 1
  rw [f_add, f_smul, f_mom z c hσ hq, f_mom z c hσ cp, mul_left_comm, ← mul_add, ← intervalIntegral.integral_const_mul,
    ← intervalIntegral.integral_add i1 i2]; congr 1
  --> ⊢ ∫ (x_1 : ℝ) in 0..1, ↑(q x_1) * Φ.f (z.put x (sg σ * (↑c + x_1))) + ↑(sg σ) * (↑(p x_1) * Φ'.f (z.put x (sg σ * (↑c + x_1)))) = … - …
  exact intervalIntegral.integral_eq_sub_of_hasDerivAt (f := fun s => p s * Φ.f (z.put x (sg σ * (c + s))))
    (fun s _ => ((hp s).ofReal_comp.fun_mul (D s)).congr_deriv (by simp; ring)) (i1.add i2)
theorem f_nod {σ : ℕ} (hσ : σ < 2) (c : ℕ) {Φ Φ' : H F} (h : Der z Φ Φ') (x) :
    (nod z σ c Φ Φ').f x = e0 (z.get x) * Φ.f (z.put x (sg σ * c)) := by
  rw [nod, cell_ibp z hσ c h (fun s => (hasDerivAt_id' s).sub_const 1) continuous_const]; /-> ⊢ ↑(e0 (z.get x)) * (↑(1 - 1) * Φ.f (z.put x (sg σ * (↑c + 1))) - ↑(0 - 1) * Φ.f (z.put x (sg σ * (↑c + 0)))) = … -/ simp

def xv (Φ Φ' : H F) (σ g : ℕ) : H F := if g % 6 = 0 then nod z σ (g / 6) Φ Φ' else mom z σ (g / 6) (g % 6 - 1) Φ
theorem xv_mom (Φ Φ' : H F) (σ c : ℕ) {l : ℕ} (hl : l ∈ range 5) : xv z Φ Φ' σ (c * 6 + (l + 1)) = mom z σ c l Φ := by
  rw [mem_range] at hl; rw [xv, if_neg (by omega)]; /-> hl : l < 5  ⊢ (mom z σ ((c * 6 + (l + 1)) / 6) ((c * 6 + (l + 1)) % 6 - 1)) Φ = (mom z σ c l) Φ -/ congr 2 <;> omega
theorem mom_der {σ : ℕ} (hσ : σ < 2) (c : ℕ) {Φ Φ' : H F} (h : Der z Φ Φ') {l : ℕ} (hl : l < 6) :
    sg σ • mom z σ c l Φ' = ∑ i ∈ range 7, dk l i • xv z Φ Φ' σ (c * 6 + i) := by
  have k := cell_ibp z hσ c h (p := Lg l) (q := fun s => ∑ i ∈ range 5, -dk l (i + 1) * Lg i s)
    (fun s => (HasDerivAt.fun_sum fun x _ => (hasDerivAt_pow x s).const_mul (lg l x)).congr_deriv (by
      --> s : ℝ  ⊢ ∑ i ∈ range 6, lg l i * (↑i * s ^ (i - 1)) = ∑ i ∈ range 5, -dk l (i + 1) * Lg i s
      interval_cases l <;> norm_num [sum_range_succ, Lg, lg, Nat.choose, dk] <;> ring)) (by fun_prop)
  --> k : ∀ (x : F), ((az z (cf σ c fun s => ∑ i ∈ range 5, -dk l (i + 1) * Lg i s)) Φ + sg σ • (az z (cf σ c (Lg l))) Φ').f x = ↑(e0 (z.get x)) * (↑(Lg l 1) * Φ.f (z.put x (sg σ * (↑c + 1))) - ↑(Lg l 0) * Φ.f (z.put x (sg σ * (↑c + 0))))
  have e : Lg l 1 = 1 ∧ Lg l 0 = -dk l 0 ∧ dk l 6 = 1 := by interval_cases l <;> norm_num [sum_range_succ, Lg, lg, Nat.choose, dk]
  rw [cf_sum, az_sum z _ _ fun _ => tmL _ _ _, e.1, e.2.1] at k
  --> k : ∀ (x : F), (∑ i ∈ range 5, -dk l (i + 1) • (az z (cf σ c (Lg i))) Φ + sg σ • (az z (cf σ c (Lg l))) Φ').f x = ↑(e0 (z.get x)) * (↑1 * Φ.f (z.put x (sg σ * (↑c + 1))) - ↑(-dk l 0) * Φ.f (z.put x (sg σ * (↑c + 0))))
  rw [sum_range_succ, sum_range_succ', sum_congr rfl fun i hi => by rw [xv_mom z _ _ _ _ hi], xv, xv, if_pos (by omega), if_pos (by omega),
    show (c * 6 + 0) / 6 = c by omega, show (c * 6 + 6) / 6 = c + 1 by omega, e.2.2]
  --> ⊢ sg σ • (mom z σ c l) Φ' = ∑ i ∈ range 5, dk l (i + 1) • (mom z σ c i) Φ + dk l 0 • nod z σ c Φ Φ' + 1 • nod z σ (c + 1) Φ Φ'
  ext x; have k := k x
  --> x : F
  --> k : (∑ i ∈ range 5, -dk l (i + 1) • (az z (cf σ c (Lg i))) Φ + sg σ • (az z (cf σ c (Lg l))) Φ').f x = ↑(e0 (z.get x)) * (↑1 * Φ.f (z.put x (sg σ * (↑c + 1))) - ↑(-dk l 0) * Φ.f (z.put x (sg σ * (↑c + 0))))
  --> ⊢ (sg σ • (mom z σ c l) Φ').f x = (… + 1 • nod z σ (c + 1) Φ Φ').f x
  simp only [neg_smul, sum_neg_distrib, f_add, f_neg, f_smul, f_nod z hσ _ h, mom, add_zero] at k ⊢; push_cast at k ⊢; linear_combination k

def Xv (Φ Φ' : H F) (p g : ℕ) : H F := xv z Φ Φ' 0 g + sg p • xv z Φ Φ' 1 g
theorem Xv_zero {Φ Φ' : H F} (h : Der z Φ Φ') : Xv z Φ Φ' 1 0 = 0 := by
  ext x; /-> x : F  ⊢ (Xv z Φ Φ' 1 0).f x = H.f 0 x -/ simp [Xv, xv, f_nod z two_pos _ h, f_nod z one_lt_two _ h]

theorem az_two {y y' : ℕ} (h1 : 16 ≤ y) (h2 : y < 184) (hz : y' ≤ 199) (u : ℕ) (Φ Φ' : H F) :
    az z (two y y' u) Φ = ∑ σ ∈ range 2, ∑ g ∈ range 511, fco (rf σ y) (rf σ y') u g • xv z Φ Φ' σ g := by
  rw [two_eq h1 h2 hz, az_sum z _ _ fun _ => tmP _ _ _]; simp only [sum_product]; sc σ hσ
  --> σ : ℕ;  hσ : σ ∈ range 2
  --> ⊢ ∑ x ∈ range 85, ∑ x_1 ∈ range 3, ∑ x_2 ∈ range 3, pc2 (rf σ y) (rf σ y') u x x_1 x_2 • (az z (cf σ x fun x => x ^ (x_1 + x_2))) Φ = …
  rw [sum_range_succ _ 510, fco.eq_1 _ _ _ 510, if_pos rfl, zero_smul, add_zero, sum_mul_range 85 6]; sc c hc
  --> c : ℕ;  hc : c ∈ range 85
  --> ⊢ ∑ x ∈ range 3, ∑ x_1 ∈ range 3, pc2 (rf σ y) (rf σ y') u c x x_1 • (az z (cf σ c fun x_2 => x_2 ^ (x + x_1))) Φ = ∑ j ∈ range 6, fco (rf σ y) (rf σ y') u (c * 6 + j) • xv z Φ Φ' σ (c * 6 + j)
  rw [sum_range_succ' _ 5, fco.eq_1 _ _ _ (c * 6 + 0), if_pos (by omega), zero_smul, add_zero]
  --> ⊢ … = ∑ k ∈ range 5, fco (rf σ y) (rf σ y') u (c * 6 + (k + 1)) • xv z Φ Φ' σ (c * 6 + (k + 1))
  trans ∑ x ∈ range 3, ∑ v ∈ range 3, ∑ l ∈ range 5, (pc2 (rf σ y) (rf σ y') u c x v * ((2 * l + 1) * gl (x + v) l 0)) • mom z σ c l Φ
  --> ⊢ … = ∑ x ∈ range 3, ∑ v ∈ range 3, ∑ l ∈ range 5, (pc2 (rf σ y) (rf σ y') u c x v * ((2 * ↑l + 1) * gl (x + v) l 0)) • (mom z σ c l) Φ
  · sc x hx; sc v hv
    --> x : ℕ;  hx : x ∈ range 3;  v : ℕ;  hv : v ∈ range 3
    --> ⊢ pc2 (rf σ y) (rf σ y') u c x v • (az z (cf σ c fun x_1 => x_1 ^ (x + v))) Φ = …
    rw [funext (mono_Lg (k := x + v) (by grind)), cf_sum, az_sum z _ _ fun _ => tmL _ _ _]; /-> ⊢ pc2 (rf σ y) (rf σ y') u c x v • ∑ i ∈ range 5, ((2 * ↑i + 1) * gl (x + v) i 0) • (az z (cf σ c (Lg i))) Φ = … -/ simp only [smul_sum, smul_smul, mom]
  --> ⊢ ∑ x ∈ range 3, ∑ v ∈ range 3, ∑ l ∈ range 5, (pc2 (rf σ y) (rf σ y') u c x v * ((2 * ↑l + 1) * gl (x + v) l 0)) • (mom z σ c l) Φ = …
  ps [2]; rename_i l hl
  --> l : ℕ;  hl : l ∈ range 5
  --> ⊢ ∑ x ∈ range 3, ∑ x_1 ∈ range 3, (pc2 (rf σ y) (rf σ y') u c x x_1 * ((2 * ↑l + 1) * gl (x + x_1) l 0)) • (mom z σ c l) Φ = fco (rf σ y) (rf σ y') u (c * 6 + (l + 1)) • xv z Φ Φ' σ (c * 6 + (l + 1))
  rw [xv_mom z _ _ _ _ hl, fco, if_neg (by grind), show (c * 6 + (l + 1)) / 6 = c by grind, show (c * 6 + (l + 1)) % 6 - 1 = l by grind]
  --> ⊢ … = (∑ x ∈ range 3, ∑ v ∈ range 3, (pcf (rf σ y) c x * if u = 0 then if v = 0 then 1 else 0 else pcf (rf σ y') c v) * ((2 * ↑l + 1) * gl (x + v) l 0)) • (mom z σ c l) Φ
  simp only [sum_smul, pc2]

theorem az_par {y y' p : ℕ} (hp : p < 2) (h1 : 16 ≤ y) (h2 : y < 184) (hz : y' ≤ 199) (u : ℕ) (Φ Φ' : H F) :
    az z (two y y' u) Φ + sg p • az z (fun t => two y y' u (-t)) Φ =
      ∑ g ∈ range 511, (fco y y' u g + sg p * fco (199 - y) (199 - y') u g) • Xv z Φ Φ' p g := by
  rw [show (fun t => two y y' u (-t)) = two (199 - y) (199 - y') u by ext; /-> x✝ : ℝ  ⊢ two y y' u (-x✝) = two (199 - y) (199 - y') u x✝ -/ simp only [two, by_neg hz, by_neg (show y ≤ 199 by omega)],
    az_two z h1 h2 hz u Φ Φ', az_two z (by omega) (by omega) (by omega) u Φ Φ']
  --> ⊢ ∑ σ ∈ range 2, ∑ g ∈ range 511, fco (rf σ y) (rf σ y') u g • xv z Φ Φ' σ g + sg p • ∑ σ ∈ range 2, ∑ g ∈ range 511, fco (rf σ (199 - y)) (rf σ (199 - y')) u g • xv z Φ Φ' σ g = …
  simp only [sum2, ← sum_add_distrib, smul_sum, rf, if_true, one_ne_zero, if_false, Nat.sub_sub_self hz,
    Nat.sub_sub_self (show y ≤ 199 by omega), Xv]
  --> ⊢ ∑ x ∈ range 511, (fco y y' u x • xv z Φ Φ' 0 x + fco (199 - y) (199 - y') u x • xv z Φ Φ' 1 x + sg p • (fco (199 - y) (199 - y') u x • xv z Φ Φ' 0 x + fco y y' u x • xv z Φ Φ' 1 x)) = ∑ g ∈ range 511, … • (xv z Φ Φ' 0 g + sg p • xv z Φ Φ' 1 g)
  sc g hg; /-> g : ℕ;  hg : g ∈ range 511  ⊢ fco y y' u g • xv z Φ Φ' 0 g + fco (199 - y) (199 - y') u g • xv z Φ Φ' 1 g + sg p • (fco (199 - y) (199 - y') u g • xv z Φ Φ' 0 g + fco y y' u g • xv z Φ Φ' 1 g) = … -/ interval_cases p <;> simp only [sg_zero, sg_one] <;> module
end NS
end
end

-- Module Fla
section
noncomputable section
set_option autoImplicit false
set_option maxHeartbeats 400000
namespace NS
open QM Finset ComplexConjugate Numerics
open scoped RealInnerProductSpace
theorem nV_le (s) : nV s ≤ 3 := by unfold nV; /-> ⊢ (if s < 16 then min (s + 1) 3 else 1) ≤ 3 -/ split_ifs <;> omega
theorem nV_pos (s) : 0 < nV s := by unfold nV; /-> ⊢ 0 < if s < 16 then min (s + 1) 3 else 1 -/ split_ifs <;> omega
theorem nuw_pos (D) : 0 < nuw D := by unfold nuw; split_ifs <;> norm_num
theorem pen_nonneg (n j) : 0 ≤ pen n j := by unfold pen; /-> ⊢ 0 ≤ 2e-5 + if inF n j = 1 then |pnD (j + 2 - n) (min n j)| else 11 * ↑n -/ split_ifs <;> positivity
theorem inF_iff (n j) : inF n j = 1 ↔ n ≤ j + 2 ∧ j + 2 - n < 28 ∧ min n j < nV (j + 2 - n) := by
  unfold inF; split_ifs with h; /-> h : n ≤ j + 2 ∧ j + 2 - n < 28 ∧ min n j < nV (j + 2 - n)  ⊢ 1 = 1 ↔ n ≤ j + 2 ∧ j + 2 - n < 28 ∧ min n j < nV (j + 2 - n) -/ exacts [iff_of_true rfl h, iff_of_false (by simp) h]
def fs (s ν : ℕ) : ℕ × ℕ := (ν + (2 - s), ν + (s - 2))
theorem fs_sec (s ν) : (fs s ν).2 + 2 - (fs s ν).1 = s := by simp only [fs]; /-> ⊢ ν + (s - 2) + 2 - (ν + (2 - s)) = s -/ omega
theorem fs_min (s ν) : min (fs s ν).1 (fs s ν).2 = ν := by simp only [fs]; /-> ⊢ min (ν + (2 - s)) (ν + (s - 2)) = ν -/ omega
theorem fs_in (s ν) : inF (fs s ν).1 (fs s ν).2 = 1 ↔ s < 28 ∧ ν < nV s := by
  rw [inF_iff, fs_sec, fs_min]; simp only [fs]; /-> ⊢ ν + (2 - s) ≤ ν + (s - 2) + 2 ∧ s < 28 ∧ ν < nV s ↔ s < 28 ∧ ν < nV s -/ omega
@[simp] theorem fs_inj {s ν s' ν'} : fs s ν = fs s' ν' ↔ s = s' ∧ ν = ν' := by simp only [fs, Prod.ext_iff]; /-> ⊢ ν + (2 - s) = ν' + (2 - s') ∧ ν + (s - 2) = ν' + (s' - 2) ↔ s = s' ∧ ν = ν' -/ omega
def XS (D : ℕ) : Finset (Σ _ : ℕ, ℕ × ℕ) := (range (28 - D)).sigma fun s => range (nV (s + D)) ×ˢ range (nV s)
theorem sum_off {M : Type*} [AddCommMonoid M] {o l : ℕ → ℕ} {n : ℕ} (h0 : o 0 = 0) (h : ∀ q < n, o (q + 1) = o q + l q) (f : ℕ → M) :
    ∑ i ∈ range (o n), f i = ∑ q ∈ range n, ∑ j ∈ range (l q), f (o q + j) := by
  induction n with
  | zero => simp [h0]
  | succ n ih => rw [h n (by simp), sum_range_add, ih fun q hq => h q (by omega), sum_range_succ]
end NS
end
end

-- Module Sys
section
noncomputable section
set_option autoImplicit false
set_option maxHeartbeats 400000
namespace NS
open QM Finset ComplexConjugate Numerics
open scoped RealInnerProductSpace
variable {F ι : Type*} [NormedAddCommGroup F] [NormedSpace ℝ F] [MeasureSpace F] [BorelSpace F]
  [FiniteDimensional ℝ F] [(volume : Measure F).IsAddHaarMeasure]

structure Sys (F : Type*) [NormedAddCommGroup F] [NormedSpace ℝ F] where
  t : Fin 40 → Slice ℂ F
  z : Fin 40 → Slice ℝ F
  tt : ∀ {i j}, i ≠ j → Indep (t i) (t j)
  zz : ∀ {i j}, i ≠ j → Indep (z i) (z j)
  tz : ∀ i j, Indep (t i) (z j)

inductive Pt (S : Sys F) (i : Fin 40) : Module.End ℝ (H F) → Module.End ℝ (H F) → Prop
  | t {A B : Module.End ℝ (H F)} : Lc (S.t i) A B → Pt S i A B
  | z {A B : Module.End ℝ (H F)} : Lc (S.z i) A B → Pt S i A B
  | zero : Pt S i 0 0
  | add {A B C D : Module.End ℝ (H F)} : Pt S i A B → Pt S i C D → Pt S i (A + C) (B + D)
  | smul {A B : Module.End ℝ (H F)} (c : ℝ) : Pt S i A B → Pt S i (c • A) (c • B)
  | mul {A B C D : Module.End ℝ (H F)} : Pt S i A B → Pt S i C D → Pt S i (A * C) (D * B)

section
variable {S : Sys F} {i j : Fin 40} {A A' B B' : Module.End ℝ (H F)}
theorem Pt.symm (h : Pt S i A A') : Pt S i A' A := by
  induction h with
  --> h : Lc (S.t i) A✝ B✝  ⊢ Pt S i B✝ A✝
  | t h => exact .t h.symm
  --> h : Lc (S.z i) A✝ B✝  ⊢ Pt S i B✝ A✝
  | z h => exact .z h.symm
  --> ⊢ Pt S i 0 0
  | zero => exact .zero
  --> a✝¹ : Pt S i A✝ B✝;  a✝ : Pt S i C✝ D✝;  a : Pt S i B✝ A✝;  b : Pt S i D✝ C✝
  --> ⊢ Pt S i (B✝ + D✝) (A✝ + C✝)
  | add _ _ a b => exact a.add b
  --> c : ℝ;  a✝ : Pt S i A✝ B✝;  a : Pt S i B✝ A✝  ⊢ Pt S i (c • B✝) (c • A✝)
  | smul c _ a => exact a.smul c
  --> a✝¹ : Pt S i A✝ B✝;  a✝ : Pt S i C✝ D✝;  a : Pt S i B✝ A✝;  b : Pt S i D✝ C✝
  --> ⊢ Pt S i (D✝ * B✝) (A✝ * C✝)
  | mul _ _ a b => exact b.mul a
theorem Pt.adj (h : Pt S i A A') (Φ Ψ : H F) : ⟪A Φ, Ψ⟫ = ⟪Φ, A' Ψ⟫ := by
  induction h generalizing Φ Ψ with
  --> h : Lc (S.t i) A✝ B✝  ⊢ ⟪A✝ Φ, Ψ⟫ = ⟪Φ, B✝ Ψ⟫
  | t h => exact h.adj _ _
  --> h : Lc (S.z i) A✝ B✝  ⊢ ⟪A✝ Φ, Ψ⟫ = ⟪Φ, B✝ Ψ⟫
  | z h => exact h.adj _ _
  --> ⊢ ⟪0 Φ, Ψ⟫ = ⟪Φ, 0 Ψ⟫
  | zero => simp
  --> a✝¹ : Pt S i A✝ B✝;  a✝ : Pt S i C✝ D✝;  a : ∀ (Φ Ψ : H F), ⟪A✝ Φ, Ψ⟫ = ⟪Φ, B✝ Ψ⟫
  --> b : ∀ (Φ Ψ : H F), ⟪C✝ Φ, Ψ⟫ = ⟪Φ, D✝ Ψ⟫  ⊢ ⟪(A✝ + C✝) Φ, Ψ⟫ = ⟪Φ, (B✝ + D✝) Ψ⟫
  | add _ _ a b => simp only [LinearMap.add_apply, inner_add_left, inner_add_right, a, b]
  --> c : ℝ;  a✝ : Pt S i A✝ B✝;  a : ∀ (Φ Ψ : H F), ⟪A✝ Φ, Ψ⟫ = ⟪Φ, B✝ Ψ⟫
  --> ⊢ ⟪(c • A✝) Φ, Ψ⟫ = ⟪Φ, (c • B✝) Ψ⟫
  | smul c _ a => simp only [LinearMap.smul_apply, real_inner_smul_left, real_inner_smul_right, a]
  --> a✝¹ : Pt S i A✝ B✝;  a✝ : Pt S i C✝ D✝;  a : ∀ (Φ Ψ : H F), ⟪A✝ Φ, Ψ⟫ = ⟪Φ, B✝ Ψ⟫
  --> b : ∀ (Φ Ψ : H F), ⟪C✝ Φ, Ψ⟫ = ⟪Φ, D✝ Ψ⟫  ⊢ ⟪(A✝ * C✝) Φ, Ψ⟫ = ⟪Φ, (D✝ * B✝) Ψ⟫
  | mul _ _ a b => simp only [Module.End.mul_apply, a, b]
theorem Pt.com (h : Pt S i A A') (h1 : ∀ A A', Lc (S.t i) A A' → Commute A B) (h2 : ∀ A A', Lc (S.z i) A A' → Commute A B) : Commute A B := by
  induction h with
  --> h : Lc (S.t i) A✝ B✝  ⊢ Commute A✝ B
  | t h => exact h1 _ _ h
  --> h : Lc (S.z i) A✝ B✝  ⊢ Commute A✝ B
  | z h => exact h2 _ _ h
  --> ⊢ Commute 0 B
  | zero => exact .zero_left _
  --> a✝¹ : Pt S i A✝ B✝;  a✝ : Pt S i C✝ D✝;  a : Commute A✝ B;  b : Commute C✝ B  ⊢ Commute (A✝ + C✝) B
  | add _ _ a b => exact a.add_left b
  --> c : ℝ;  a✝ : Pt S i A✝ B✝;  a : Commute A✝ B  ⊢ Commute (c • A✝) B
  | smul c _ a => exact a.smul_left c
  --> a✝¹ : Pt S i A✝ B✝;  a✝ : Pt S i C✝ D✝;  a : Commute A✝ B;  b : Commute C✝ B  ⊢ Commute (A✝ * C✝) B
  | mul _ _ a b => exact a.mul_left b
theorem Pt.comm (h : Pt S i A A') (k : Pt S j B B') (n : i ≠ j) (Φ : H F) : A (B Φ) = B (A Φ) :=
  LinearMap.congr_fun (h.com (B := B)
    (fun _ _ h => (k.com (fun _ _ k => LinearMap.ext (k.comm h (S.tt n.symm))) fun _ _ k => LinearMap.ext (k.comm h (S.tz _ _).symm)).symm)
    fun _ _ h => (k.com (fun _ _ k => LinearMap.ext (k.comm h (S.tz _ _))) fun _ _ k => LinearMap.ext (k.comm h (S.zz n.symm))).symm) Φ
theorem Pt.swap (h : Pt S i A A') (k : Pt S j B B') (n : i ≠ j) (Φ Ψ : H F) : ⟪A Φ, B Ψ⟫ = ⟪B' Φ, A' Ψ⟫ := by
  rw [h.adj, h.symm.comm k n, k.symm.adj]
theorem Pt.sum (T : Finset ι) {A B : ι → Module.End ℝ (H F)} (h : ∀ a ∈ T, Pt S i (A a) (B a)) : Pt S i (∑ a ∈ T, A a) (∑ a ∈ T, B a) := by
  induction T using Finset.cons_induction with
  --> h : ∀ a ∈ ∅, Pt S i (A a) (B a)  ⊢ Pt S i (∑ a ∈ ∅, A a) (∑ a ∈ ∅, B a)
  | empty => exact .zero
  --> a : ι;  h✝ : a ∉ T;  ih : (∀ a ∈ T, Pt S i (A a) (B a)) → Pt S i (∑ a ∈ T, A a) (∑ a ∈ T, B a)
  --> h : ∀ a_1 ∈ cons a T h✝, Pt S i (A a_1) (B a_1)
  --> ⊢ Pt S i (∑ a ∈ cons a T h✝, A a) (∑ a ∈ cons a T h✝, B a)
  | cons a T _ ih => rw [sum_cons, sum_cons]; /-> ⊢ Pt S i (A a + ∑ x ∈ T, A x) (B a + ∑ x ∈ T, B x) -/ exact (h a (mem_cons_self ..)).add (ih fun b hb => h b (mem_cons_of_mem hb))
end

variable (S : Sys F) (Ψ : H F)
def Anti : Prop := ∀ i j, i ≠ j → ∀ I J u w, Tm u → Tm w →
  az (S.z i) u (an (S.t i) I (az (S.z j) w (an (S.t j) J Ψ))) = -az (S.z i) w (an (S.t i) J (az (S.z j) u (an (S.t j) I Ψ)))
def An (i : Fin 40) (s : ℕ) (u : ℕ → ℝ → ℝ) := ∑ ν ∈ range (nV s), az (S.z i) (u ν) * an (S.t i) (fs s ν)
def Cr (i : Fin 40) (s : ℕ) (u : ℕ → ℝ → ℝ) := ∑ ν ∈ range (nV s), cr (S.t i) (fs s ν) * cz (S.z i) (u ν)
variable {u w : ℕ → ℝ → ℝ}
theorem pt_Cr (i s) (h : ∀ ν, Tm (u ν)) : Pt S i (Cr S i s u) (An S i s u) := .sum _ fun ν _ => .mul (.t (lc_cr _ _)) (.z (lc_cz _ (h ν)))
theorem An_apply (i s u) : An S i s u Ψ = ∑ ν ∈ range (nV s), az (S.z i) (u ν) (an (S.t i) (fs s ν) Ψ) := by
  simp only [An, LinearMap.sum_apply, Module.End.mul_apply]
variable {S Ψ}
theorem Anti.An (h : Anti S Ψ) {i j} (n : i ≠ j) (s t) (hu : ∀ ν, Tm (u ν)) (hw : ∀ ν, Tm (w ν)) :
    An S i s u (An S j t w Ψ) = -An S i t w (An S j s u Ψ) := by
  rw [An_apply, An_apply, An_apply, An_apply]; simp only [map_sum, ← sum_neg_distrib]; ps [1, 0]; /-> x✝² : x✝³ ∈ range (nV t);  x✝ : x✝¹ ∈ range (nV s)  ⊢ (az (S.z i) (u x✝¹)) ((an (S.t i) (fs s x✝¹)) ((az (S.z j) (w x✝³)) ((an (S.t j) (fs t x✝³)) Ψ))) = -(az (S.z i) (w x✝³)) ((an (S.t i) (fs t x✝³)) ((az (S.z j) (u x✝¹)) ((an (S.t j) (fs s x✝¹)) Ψ))) -/ exact h i j n _ _ _ _ (hu _) (hw _)

theorem Anti.pauli (h : Anti S Ψ) (n1 : ⟪Ψ, Ψ⟫ = 1) (s) (hu : ∀ ν, Tm (u ν)) :
    ∑ i, ⟪NS.An S i s u Ψ, NS.An S i s u Ψ⟫ ≤ ∑ ν ∈ range (nV s), ∫ t, u ν t * u ν t := by
  have := real_inner_mul_inner_self_le (∑ i, Cr S i s u (NS.An S i s u Ψ)) Ψ
  --> this : ⟪∑ i, (Cr S i s u) ((NS.An S i s u) Ψ), Ψ⟫ * ⟪∑ i, (Cr S i s u) ((NS.An S i s u) Ψ), Ψ⟫ ≤ ⟪∑ i, (Cr S i s u) ((NS.An S i s u) Ψ), ∑ i, (Cr S i s u) ((NS.An S i s u) Ψ)⟫ * ⟪Ψ, Ψ⟫
  have e (i j) : ⟪Cr S i s u (NS.An S i s u Ψ), Cr S j s u (NS.An S j s u Ψ)⟫ =
      if i = j then (∑ ν ∈ range (nV s), ∫ t, u ν t * u ν t) * ⟪NS.An S i s u Ψ, NS.An S i s u Ψ⟫ else 0 := by
    split_ifs with n
    --> n : i = j
    --> ⊢ ⟪(Cr S i s u) ((NS.An S i s u) Ψ), (Cr S j s u) ((NS.An S j s u) Ψ)⟫ = (∑ ν ∈ range (nV s), ∫ (t : ℝ), u ν t * u ν t) * ⟪(NS.An S i s u) Ψ, (NS.An S i s u) Ψ⟫
    · subst n; rw [(pt_Cr S i s hu).adj, ← real_inner_smul_right, sum_smul]; congr 1
      --> ⊢ (NS.An S i s u) ((Cr S i s u) ((NS.An S i s u) Ψ)) = ∑ i_1 ∈ range (nV s), (∫ (t : ℝ), u i_1 t * u i_1 t) • (NS.An S i s u) Ψ
      rw [An_apply]; sc ν hν
      --> ν : ℕ;  hν : ν ∈ range (nV s)
      --> ⊢ (az (S.z i) (u ν)) ((an (S.t i) (fs s ν)) ((Cr S i s u) ((NS.An S i s u) Ψ))) = (∫ (t : ℝ), u ν t * u ν t) • (NS.An S i s u) Ψ
      simp only [Cr, LinearMap.sum_apply, Module.End.mul_apply]
      --> ⊢ (az (S.z i) (u ν)) ((an (S.t i) (fs s ν)) (∑ x ∈ range (nV s), (cr (S.t i) (fs s x)) ((cz (S.z i) (u x)) ((NS.An S i s u) Ψ)))) = …
      rw [map_sum]; simp only [an_cr, fs_inj, true_and, sum_ite_eq, hν, if_true]
      --> ⊢ (az (S.z i) (u ν)) ((an (S.t i) 0) ((cz (S.z i) (u ν)) ((NS.An S i s u) Ψ))) = …
      rw [(lc_an _ _).comm (lc_cz _ (hu ν)) (S.tz i i), az_cz _ (hu ν) (hu ν)]
      --> ⊢ (∫ (t : ℝ), u ν t * u ν t) • (az (S.z i) e0) ((an (S.t i) 0) ((NS.An S i s u) Ψ)) = …
      simp only [An_apply, map_sum, (lc_an _ 0).comm (lc_cz _ (hu _)).symm (S.tz i i), an_an, az_az _ (hu _)]
    --> n : ¬i = j  ⊢ ⟪(Cr S i s u) ((NS.An S i s u) Ψ), (Cr S j s u) ((NS.An S j s u) Ψ)⟫ = 0
    · rw [(pt_Cr S i s hu).swap (pt_Cr S j s hu) n]
      --> ⊢ ⟪(NS.An S j s u) ((NS.An S i s u) Ψ), (NS.An S i s u) ((NS.An S j s u) Ψ)⟫ = 0
      have := congrArg (⟪NS.An S j s u (NS.An S i s u Ψ), ·⟫) (h.An n s s hu hu)
      --> this : ⟪(NS.An S j s u) ((NS.An S i s u) Ψ), (NS.An S i s u) ((NS.An S j s u) Ψ)⟫ = ⟪(NS.An S j s u) ((NS.An S i s u) Ψ), -(NS.An S i s u) ((NS.An S j s u) Ψ)⟫
      simp only [inner_neg_right] at this; /-> this : … = -⟪(NS.An S j s u) ((NS.An S i s u) Ψ), (NS.An S i s u) ((NS.An S j s u) Ψ)⟫ -/ linarith
  rw [inner_ss, n1, sum_inner] at this
  --> this : (∑ i, ⟪(Cr S i s u) ((NS.An S i s u) Ψ), Ψ⟫) * ∑ i, ⟪(Cr S i s u) ((NS.An S i s u) Ψ), Ψ⟫ ≤ (∑ i, ∑ j, ⟪(Cr S i s u) ((NS.An S i s u) Ψ), (Cr S j s u) ((NS.An S j s u) Ψ)⟫) * 1
  simp only [e, sum_ite_eq, mem_univ, if_true, ← mul_sum] at this
  --> this : … ≤ ((∑ ν ∈ range (nV s), ∫ (t : ℝ), u ν t * u ν t) * ∑ i, ⟪(NS.An S i s u) Ψ, (NS.An S i s u) Ψ⟫) * 1
  simp only [(pt_Cr S _ s hu).adj] at this
  --> this : (∑ x, ⟪(NS.An S x s u) Ψ, (NS.An S x s u) Ψ⟫) * ∑ x, ⟪(NS.An S x s u) Ψ, (NS.An S x s u) Ψ⟫ ≤ (… * ∑ x, ⟪(NS.An S x s u) Ψ, (NS.An S x s u) Ψ⟫) * 1
  have p : 0 ≤ ∑ ν ∈ range (nV s), ∫ t, u ν t * u ν t := sum_nonneg fun _ _ => integral_nonneg fun _ => mul_self_nonneg _
  by_contra k; /-> k : ¬∑ i, ⟪(NS.An S i s u) Ψ, (NS.An S i s u) Ψ⟫ ≤ ∑ ν ∈ range (nV s), ∫ (t : ℝ), u ν t * u ν t  ⊢ False -/ nlinarith

def pairs (f : Fin 40 → Fin 40 → ℝ) : ℝ := ∑ i, ∑ j ∈ univ.erase i, f i j
theorem sum_pairs (f : Fin 40 → Fin 40 → ℝ) : ∑ i, ∑ j, f i j = pairs f + ∑ i, f i i := by
  rw [pairs, ← sum_add_distrib]; sc i hi; /-> i : Fin 40;  hi : i ∈ univ  ⊢ ∑ j, f i j = ∑ j ∈ univ.erase i, f i j + f i i -/ rw [sum_erase_add _ _ hi]

theorem mixing (n1 : ⟪Ψ, Ψ⟫ = 1) {n : ℕ} {A : ℕ → ℕ → Fin 40 → Module.End ℝ (H F)} (hA : ∀ m i, Pt S i (A 0 m i) (A 1 m i))
    {Y : ℕ → ℕ → ℝ} (sy : ∀ a b, Y a b = Y b a) (hY : ∀ g < 2, psd n fun a b => (if a = b then 1 / 2 else 0) + sg g * Y a b)
    (h0 : ∀ a < 4, ∀ b < 4, ∀ i, ⟪A 0 a i Ψ, A 0 b i Ψ⟫ = ⟪A 1 a i Ψ, A 1 b i Ψ⟫) (h : ℕ → ℝ) :
    0 ≤ ∑ m ∈ range n, (if m < 4 then ⟪∑ i, A 0 m i Ψ - h m • Ψ, ∑ i, A 0 m i Ψ - h m • Ψ⟫ else
      pairs (fun i j => ⟪A 0 m i Ψ, A 0 m j Ψ⟫) - 2 * h m * ∑ i, ⟪A 0 m i Ψ, Ψ⟫ + h m ^ 2) +
    ∑ i, ∑ g ∈ range 2, ∑ a ∈ range n, ∑ b ∈ range n,
      (if a < 4 ∧ b < 4 then 0 else (if a = b then 1 / 2 else 0) + sg g * Y a b) * ⟪A g a i Ψ, A g b i Ψ⟫ := by
  obtain ⟨v, hv⟩ : ∃ v : ℕ → ℕ → H F, ∀ g m, ∑ i, A g m i Ψ - h m • Ψ = v g m := ⟨_, fun _ _ => rfl⟩
  obtain ⟨N, hN⟩ : ∃ N : ℕ → ℕ → ℕ → ℝ, ∀ g a b, ∑ i, ⟪A g a i Ψ, A g b i Ψ⟫ = N g a b := ⟨_, fun _ _ _ => rfl⟩
  have ex (g a b) : ⟪v g a, v g b⟫ = pairs (fun i j => ⟪A g a i Ψ, A g b j Ψ⟫) + N g a b - h b * ∑ i, ⟪A g a i Ψ, Ψ⟫ - h a * ∑ i, ⟪A g b i Ψ, Ψ⟫ + h a * h b := by
    rw [← hv, ← hv, inner_sub_left, inner_sub_right, inner_sub_right, inner_ss, sum_pairs, hN, inner_mm, n1, real_inner_smul_left, real_inner_smul_right,
      real_inner_comm (∑ i, A g b i Ψ), sum_inner, sum_inner]; /-> ⊢ … - (h a * ∑ i, ⟪(A g b i) Ψ, Ψ⟫ - h a * h b * 1) = (pairs fun i j => ⟪(A g a i) Ψ, (A g b j) Ψ⟫) + N g a b - h b * ∑ i, ⟪(A g a i) Ψ, Ψ⟫ - h a * ∑ i, ⟪(A g b i) Ψ, Ψ⟫ + h a * h b -/ ring
  have cm (a b) : ⟪v 1 a, v 1 b⟫ = ⟪v 0 a, v 0 b⟫ - N 0 a b + N 1 a b := by
    have : pairs (fun i j => ⟪A 1 a i Ψ, A 1 b j Ψ⟫) = pairs fun i j => ⟪A 0 a i Ψ, A 0 b j Ψ⟫ := by
      sc i hi; sc j hj; /-> i : Fin 40;  hi : i ∈ univ;  j : Fin 40;  hj : j ∈ univ.erase i  ⊢ (fun i j => ⟪(A 1 a i) Ψ, (A 1 b j) Ψ⟫) i j = (fun i j => ⟪(A 0 a i) Ψ, (A 0 b j) Ψ⟫) i j -/ exact ((hA a i).symm.swap (hA b j).symm (ne_of_mem_erase hj).symm _ _).trans (real_inner_comm _ _)
    simp only [ex, this, fun m i => ((hA m i).symm.adj Ψ Ψ).trans (real_inner_comm _ _)]; /-> ⊢ (pairs fun i j => ⟪(A 0 a i) Ψ, (A 0 b j) Ψ⟫) + N 1 a b - h b * ∑ x, ⟪(A 0 a x) Ψ, Ψ⟫ - h a * ∑ x, ⟪(A 0 b x) Ψ, Ψ⟫ + h a * h b = (pairs fun i j => ⟪(A 0 a i) Ψ, (A 0 b j) Ψ⟫) + N 0 a b - h b * ∑ x, ⟪(A 0 a x) Ψ, Ψ⟫ - h a * ∑ x, ⟪(A 0 b x) Ψ, Ψ⟫ + h a * h b - N 0 a b + N 1 a b -/ ring
  refine (add_nonneg (vpsd (hY 0 two_pos) (v 0)) (vpsd (hY 1 one_lt_two) (v 1))).trans (le_of_eq ?_)
  --> ⊢ ∑ i ∈ range n, ∑ j ∈ range n, ((if i = j then 1 / 2 else 0) + sg 0 * Y i j) * ⟪v 0 i, v 0 j⟫ + ∑ i ∈ range n, ∑ j ∈ range n, ((if i = j then 1 / 2 else 0) + sg 1 * Y i j) * ⟪v 1 i, v 1 j⟫ = …
  simp only [sum_comm (s := (univ : Finset (Fin 40))) (t := range _), ← mul_sum, hN, hv]; simp only [sum2, ← sum_add_distrib]
  sc a ha
  --> a : ℕ;  ha : a ∈ range n  ⊢ (long)
  trans ∑ b ∈ range n, ((if a = b then (if a < 4 then ⟪v 0 a, v 0 a⟫ else ⟪v 0 a, v 0 a⟫ - N 0 a a) else 0) +
    ∑ g ∈ range 2, (if a < 4 ∧ b < 4 then 0 else (if a = b then 1 / 2 else 0) + sg g * Y a b) * N g a b)
  --> ⊢ ∑ x ∈ range n, (((if a = x then 1 / 2 else 0) + sg 0 * Y a x) * ⟪v 0 a, v 0 x⟫ + ((if a = x then 1 / 2 else 0) + sg 1 * Y a x) * ⟪v 1 a, v 1 x⟫) = ∑ b ∈ range n, ((if a = b then if a < 4 then ⟪v 0 a, v 0 a⟫ else ⟪v 0 a, v 0 a⟫ - N 0 a a else 0) + ∑ g ∈ range 2, … * N g a b)
  · sc b hb; rw [cm, sum2, sg_zero, sg_one]
    --> b : ℕ;  hb : b ∈ range n
    --> ⊢ ((if a = b then 1 / 2 else 0) + 1 * Y a b) * ⟪v 0 a, v 0 b⟫ + ((if a = b then 1 / 2 else 0) + -1 * Y a b) * (⟪v 0 a, v 0 b⟫ - N 0 a b + N 1 a b) = … + ((if a < 4 ∧ b < 4 then 0 else (if a = b then 1 / 2 else 0) + 1 * Y a b) * N 0 a b + (if a < 4 ∧ b < 4 then 0 else (if a = b then 1 / 2 else 0) + -1 * Y a b) * N 1 a b)
    have z (k : a < 4 ∧ b < 4) : N 1 a b = N 0 a b := by simp only [← hN, h0 a k.1 b k.2]
    by_cases k : a < 4 ∧ b < 4
    --> k : a < 4 ∧ b < 4
    · rw [z k, if_pos k, if_pos k, if_pos k.1]; /-> ⊢ … + … * (⟪v 0 a, v 0 b⟫ - N 0 a b + N 0 a b) = (if a = b then ⟪v 0 a, v 0 a⟫ else 0) + (0 * N 0 a b + 0 * N 0 a b) -/ split_ifs with e <;> (try subst e) <;> ring
    --> k : ¬(a < 4 ∧ b < 4)
    · rw [if_neg k, if_neg k]; /-> ⊢ … = … + (((if a = b then 1 / 2 else 0) + 1 * Y a b) * N 0 a b + ((if a = b then 1 / 2 else 0) + -1 * Y a b) * N 1 a b) -/ split_ifs with e <;> (try subst e) <;> first | omega | ring
  rw [sum_add_distrib, sum_ite_eq, if_pos ha]; simp only [sum2]; congr 2; rw [ex]; /-> ⊢ (pairs fun i j => ⟪(A 0 a i) Ψ, (A 0 a j) Ψ⟫) + N 0 a a - h a * ∑ i, ⟪(A 0 a i) Ψ, Ψ⟫ - h a * ∑ i, ⟪(A 0 a i) Ψ, Ψ⟫ + h a * h a - N 0 a a = (pairs fun i j => ⟪(A 0 a i) Ψ, (A 0 a j) Ψ⟫) - 2 * h a * ∑ i, ⟪(A 0 a i) Ψ, Ψ⟫ + h a ^ 2 -/ ring

theorem leak_le {V : Type*} [SeminormedAddCommGroup V] [InnerProductSpace ℝ V] {n : ℕ} (hn : 4 ≤ n) {Y : ℕ → ℕ → ℝ} (sy : ∀ a b, Y a b = Y b a)
    {η σ : ℝ} (hη : 0 < η) (hσ : σ = 1 ∨ σ = -1) (x y : ℕ → V) (h : ∀ a < n, 4 ≤ a → y a = x a) :
    ∑ a ∈ range n, ∑ b ∈ range n, (if a < 4 ∧ b < 4 then 0 else (if a = b then 1 / 2 else 0) + σ * Y a b) * ⟪y a, y b⟫ ≤
    ∑ a ∈ range n, ∑ b ∈ range n, (if a < 4 ∧ b < 4 then 0 else (if a = b then 1 / 2 else 0) + σ * Y a b +
      if a < 4 ∨ b < 4 then 0 else η * ∑ c ∈ range 4, Y c a * Y c b) * ⟪x a, x b⟫ + (∑ c ∈ range 4, ⟪y c - x c, y c - x c⟫) / η := by
  obtain ⟨n, rfl⟩ := Nat.le.dest hn
  --> hn : 4 ≤ 4 + n;  h : ∀ a < 4 + n, 4 ≤ a → y a = x a
  --> ⊢ ∑ a ∈ range (4 + n), ∑ b ∈ range (4 + n), … ≤ ∑ a ∈ range (4 + n), ∑ b ∈ range (4 + n), … + …
  have k (c) (_ : c ∈ range 4) : 2 * (σ * ⟪y c - x c, ∑ a ∈ range n, Y c (4 + a) • x (4 + a)⟫) ≤
      η * ⟪∑ a ∈ range n, Y c (4 + a) • x (4 + a), ∑ a ∈ range n, Y c (4 + a) • x (4 + a)⟫ + ⟪y c - x c, y c - x c⟫ / η := by
    refine le_trans ?_ (amgm hη _ _); rw [real_inner_comm]; gcongr; /-> ⊢ σ * ⟪…, y c - x c⟫ ≤ |⟪…, y c - x c⟫| -/ rcases hσ with rfl | rfl <;> simp [le_abs_self, neg_le_abs]
  have k := sum_le_sum k
  --> k : ∑ i ∈ range 4, 2 * (σ * ⟪y i - x i, ∑ a ∈ range n, Y i (4 + a) • x (4 + a)⟫) ≤ ∑ i ∈ range 4, (η * ⟪∑ a ∈ range n, Y i (4 + a) • x (4 + a), ∑ a ∈ range n, Y i (4 + a) • x (4 + a)⟫ + ⟪y i - x i, y i - x i⟫ / η)
  rw [sum_add_distrib, ← sum_div, ← mul_sum] at k
  --> k : 2 * ∑ i ∈ range 4, σ * … ≤ ∑ x_1 ∈ range 4, η * ⟪∑ a ∈ range n, Y x_1 (4 + a) • x (4 + a), ∑ a ∈ range n, Y x_1 (4 + a) • x (4 + a)⟫ + (∑ i ∈ range 4, ⟪y i - x i, y i - x i⟫) / η
  generalize (∑ c ∈ range 4, ⟪y c - x c, y c - x c⟫) / η = E at *
  --> E : ℝ
  --> k : 2 * ∑ i ∈ range 4, σ * ⟪y i - x i, ∑ a ∈ range n, Y i (4 + a) • x (4 + a)⟫ ≤ ∑ x_1 ∈ range 4, η * ⟪∑ a ∈ range n, Y x_1 (4 + a) • x (4 + a), ∑ a ∈ range n, Y x_1 (4 + a) • x (4 + a)⟫ + E
  --> ⊢ ∑ a ∈ range (4 + n), ∑ b ∈ range (4 + n), (if a < 4 ∧ b < 4 then 0 else (if a = b then 1 / 2 else 0) + σ * Y a b) * ⟪y a, y b⟫ ≤ ∑ a ∈ range (4 + n), ∑ b ∈ range (4 + n), (if a < 4 ∧ b < 4 then 0 else (if a = b then 1 / 2 else 0) + σ * Y a b + if a < 4 ∨ b < 4 then 0 else η * ∑ c ∈ range 4, Y c a * Y c b) * ⟪x a, x b⟫ + E
  simp only [inner_ss, inner_mm] at k
  --> k : … ≤ ∑ x_1 ∈ range 4, η * ∑ x_2 ∈ range n, ∑ x_3 ∈ range n, Y x_1 (4 + x_2) * Y x_1 (4 + x_3) * ⟪x (4 + x_2), x (4 + x_3)⟫ + E
  simp only [inner_sum, real_inner_smul_right, inner_sub_left, mul_sub, sum_sub_distrib] at k
  --> k : 2 * ∑ x_1 ∈ range 4, σ * ∑ x_2 ∈ range n, Y x_1 (4 + x_2) * ⟪y x_1, x (4 + x_2)⟫ - 2 * ∑ x_1 ∈ range 4, σ * ∑ x_2 ∈ range n, Y x_1 (4 + x_2) * ⟪x x_1, x (4 + x_2)⟫ ≤ …
  have n4 (a : ℕ) : ¬4 + a < 4 := by omega
  have l4 (a : ℕ) (h : a ∈ range 4) : a < 4 := mem_range.1 h
  have e1 (a b : ℕ) (h : a ∈ range 4) : ¬a = 4 + b := by grind
  have e2 (a b : ℕ) (h : a ∈ range 4) : ¬4 + b = a := by grind
  have hy (a) (ha : a ∈ range n) : y (4 + a) = x (4 + a) := h _ (by grind) (by omega)
  simp +contextual only [sum_range_add _ 4 n, n4, l4, e1, e2, hy, and_self, and_false, false_and, true_or, or_true, or_self, if_true, if_false, zero_mul, zero_add, add_zero,
    sum_const_zero, sum_add_distrib, add_mul]
  have s1 (y : ℕ → V) : ∑ c ∈ range 4, ∑ a ∈ range n, σ * Y c (4 + a) * ⟪y c, x (4 + a)⟫ = ∑ c ∈ range 4, σ * ∑ a ∈ range n, Y c (4 + a) * ⟪y c, x (4 + a)⟫ := by
    simp only [mul_sum, mul_assoc]
  have s2 (y : ℕ → V) : ∑ a ∈ range n, ∑ c ∈ range 4, σ * Y (4 + a) c * ⟪x (4 + a), y c⟫ = ∑ c ∈ range 4, σ * ∑ a ∈ range n, Y c (4 + a) * ⟪y c, x (4 + a)⟫ := by
    rw [← s1]; ps [1, 0]; /-> x✝² : x✝³ ∈ range 4;  x✝ : x✝¹ ∈ range n  ⊢ σ * Y (4 + x✝¹) x✝³ * ⟪x (4 + x✝¹), y x✝³⟫ = σ * Y x✝³ (4 + x✝¹) * ⟪y x✝³, x (4 + x✝¹)⟫ -/ rw [sy, real_inner_comm]
  have s3 : ∑ a ∈ range n, ∑ b ∈ range n, η * (∑ c ∈ range 4, Y c (4 + a) * Y c (4 + b)) * ⟪x (4 + a), x (4 + b)⟫ =
      ∑ c ∈ range 4, η * ∑ a ∈ range n, ∑ b ∈ range n, Y c (4 + a) * Y c (4 + b) * ⟪x (4 + a), x (4 + b)⟫ := by
    simp only [mul_sum, sum_mul]; ps [2, 0, 1]; /-> x✝⁴ : x✝⁵ ∈ range 4;  x✝² : x✝³ ∈ range n;  x✝ : x✝¹ ∈ range n  ⊢ η * (Y x✝⁵ (4 + x✝³) * Y x✝⁵ (4 + x✝¹)) * ⟪x (4 + x✝³), x (4 + x✝¹)⟫ = η * (Y x✝⁵ (4 + x✝³) * Y x✝⁵ (4 + x✝¹) * ⟪x (4 + x✝³), x (4 + x✝¹)⟫) -/ ring
  rw [s1, s1, s2, s2, s3]; linarith

def so (g D s : ℕ) : ℕ := if g = 0 then s + D else s
def si (g D s : ℕ) : ℕ := if g = 0 then s else s + D
theorem ad_so (g D s) : ad (so g D s) (si g D s) = D := by unfold ad so si; /-> ⊢ ((if g = 0 then s + D else s) - if g = 0 then s else s + D) + ((if g = 0 then s else s + D) - if g = 0 then s + D else s) = D -/ split_ifs <;> omega
def om' (g t s : ℕ) : ℝ := if g = 0 ∧ s ≤ t ∨ g ≠ 0 ∧ t ≤ s then nuw (ad t s) else 0
theorem sum_om (g : ℕ) (f : ℕ → ℕ → ℝ) :
    ∑ D ∈ range 28, ∑ s ∈ range (28 - D), nuw D * f (so g D s) (si g D s) = ∑ s ∈ range 28, ∑ t ∈ range 28, om' g t s * f t s := by
  simp only [om', ite_mul, zero_mul]; rw [sum_sigma', ← sum_product', ← sum_filter]
  --> ⊢ ∑ x ∈ (range 28).sigma fun D => range (28 - D), nuw x.fst * f (so g x.fst x.snd) (si g x.fst x.snd) = ∑ a ∈ range 28 ×ˢ range 28 with g = 0 ∧ a.1 ≤ a.2 ∨ g ≠ 0 ∧ a.2 ≤ a.1, nuw (ad a.2 a.1) * f a.2 a.1
  refine sum_nbij' (fun p => (si g p.1 p.2, so g p.1 p.2)) (fun p => ⟨ad p.2 p.1, min p.1 p.2⟩) ?_ ?_ ?_ ?_ fun _ _ => by rw [ad_so]
  --> ⊢ ∀ a ∈ …, (si g a.fst a.snd, so g a.fst a.snd) ∈ {a ∈ range 28 ×ˢ range 28 | …}
  all_goals simp only [mem_sigma, mem_filter, mem_product, mem_range, so, si, ad, Sigma.ext_iff, heq_iff_eq, Prod.ext_iff]; intro p; (try split_ifs) <;> omega

theorem hop_neg {V : Type*} [SeminormedAddCommGroup V] [InnerProductSpace ℝ V] (P : ℕ → ℕ → ℕ → ℕ → V) (h : ∀ a s b t, P a s b t = -P b t a s) (κ : ℕ → ℝ) :
    ∑ g ∈ range 2, ∑ D ∈ range 28, ∑ s ∈ range (28 - D), nuw D * ∑ s' ∈ range (28 - D), ∑ x ∈ range 2, ∑ y ∈ range 2,
      κ x * κ y * ⟪P x (si g D s) (1 - y) (so g D s'), P (1 - x) (so g D s) y (si g D s')⟫ ≤ 0 := by
  obtain ⟨b, hb⟩ : ∃ b : ℕ → ℕ → ℕ → ℕ → ℝ, ∀ t s t' s', ∑ x ∈ range 2, ∑ y ∈ range 2, κ x * κ y * ⟪P x s (1 - y) t', P (1 - x) t y s'⟫ = b t s t' s' :=
    ⟨_, fun _ _ _ _ => rfl⟩
  have e (g D s) : ∑ s' ∈ range (28 - D), b (so g D s) (si g D s) (so g D s') (si g D s') =
      ∑ s' ∈ range 28, ∑ t' ∈ range 28, if si g D s + t' = so g D s + s' then b (so g D s) (si g D s) t' s' else 0 := by
    rw [← sum_product', ← sum_filter]
    --> ⊢ … = ∑ a ∈ range 28 ×ˢ range 28 with si g D s + a.2 = so g D s + a.1, b (so g D s) (si g D s) a.2 a.1
    refine sum_nbij' (fun p => (si g D p, so g D p)) (fun p => min p.1 p.2) ?_ ?_ ?_ ?_ fun _ _ => rfl
    --> ⊢ ∀ a ∈ range (28 - D), (si g D a, so g D a) ∈ {a ∈ range 28 ×ˢ range 28 | si g D s + a.2 = so g D s + a.1}
    all_goals simp only [mem_filter, mem_product, mem_range, so, si, Prod.ext_iff]; intro p; grind
  simp only [hb, e, sum_om _ fun t s => ∑ s' ∈ range 28, ∑ t' ∈ range 28, if s + t' = t + s' then b t s t' s' else 0]
  --> ⊢ (∑ x ∈ range 2, ∑ s ∈ range 28, ∑ t ∈ range 28, om' x t s * ∑ s' ∈ range 28, ∑ t' ∈ range 28, if s + t' = t + s' then b t s t' s' else 0) ≤ 0
  have o (t s) : om' 0 t s + om' 1 t s = 1 := by unfold om' nuw ad; /-> ⊢ ((if 0 = 0 ∧ s ≤ t ∨ 0 ≠ 0 ∧ t ≤ s then if t - s + (s - t) = 0 then 1 / 2 else 1 else 0) + if 1 = 0 ∧ s ≤ t ∨ 1 ≠ 0 ∧ t ≤ s then if t - s + (s - t) = 0 then 1 / 2 else 1 else 0) = 1 -/ grind
  simp only [sum2, ← sum_add_distrib, ← add_mul, o, one_mul]
  --> ⊢ (∑ x ∈ range 28, ∑ x_1 ∈ range 28, ∑ s' ∈ range 28, ∑ t' ∈ range 28, if x + t' = x_1 + s' then b x_1 x t' s' else 0) ≤ 0
  obtain ⟨Z, hZ⟩ : ∃ Z : ℕ → ℕ → ℕ → V, ∀ T a c, Z T a c = ∑ p ∈ range 28 ×ˢ range 28, (if p.1 + p.2 = T then 1 else 0 : ℝ) • P a p.1 c p.2 := ⟨_, fun _ _ _ => rfl⟩
  trans ∑ T ∈ range 60, ∑ x ∈ range 2, ∑ y ∈ range 2, κ x * κ y * ⟪Z T x (1 - y), Z T (1 - x) y⟫
  --> ⊢ … ≤ ∑ T ∈ range 60, ∑ x ∈ range 2, ∑ y ∈ range 2, κ x * κ y * ⟪Z T x (1 - y), Z T (1 - x) y⟫
  · apply ge_of_eq; simp only [hZ, inner_ss, inner_mm]; simp only [sum_product, mul_sum]; ps [3, 5, 6, 4]
    --> x✝⁷ : ℕ;  x✝⁶ : x✝⁷ ∈ range 28;  x✝⁵ : ℕ;  x✝⁴ : x✝⁵ ∈ range 28;  x✝³ : ℕ;  x✝² : x✝³ ∈ range 28
    --> x✝¹ : ℕ;  x✝ : x✝¹ ∈ range 28
    --> ⊢ ∑ x ∈ range 60, ∑ x_1 ∈ range 2, ∑ x_2 ∈ range 2, κ x_1 * κ x_2 * (((if x✝⁷ + x✝¹ = x then 1 else 0) * if x✝⁵ + x✝³ = x then 1 else 0) * ⟪P x_1 x✝⁷ (1 - x_2) x✝¹, P (1 - x_1) x✝⁵ x_2 x✝³⟫) = if x✝⁷ + x✝¹ = x✝⁵ + x✝³ then b x✝⁵ x✝⁷ x✝¹ x✝³ else 0
    rename_i s hs t _ s' _ t' ht'
    --> s : ℕ;  hs : s ∈ range 28;  t : ℕ;  x✝¹ : t ∈ range 28;  s' : ℕ;  x✝ : s' ∈ range 28;  t' : ℕ
    --> ht' : t' ∈ range 28
    --> ⊢ ∑ x ∈ range 60, ∑ x_1 ∈ range 2, ∑ x_2 ∈ range 2, κ x_1 * κ x_2 * (((if s + t' = x then 1 else 0) * if t + s' = x then 1 else 0) * ⟪P x_1 s (1 - x_2) t', P (1 - x_1) t x_2 s'⟫) = if s + t' = t + s' then b t s t' s' else 0
    rw [sum_eq_single_of_mem (s + t') (by grind) fun T _ hT => by simp [hT.symm], ← hb]
    --> ⊢ ∑ x ∈ range 2, ∑ x_1 ∈ range 2, κ x * κ x_1 * (((if s + t' = s + t' then 1 else 0) * if t + s' = s + t' then 1 else 0) * ⟪P x s (1 - x_1) t', P (1 - x) t x_1 s'⟫) = if s + t' = t + s' then ∑ x ∈ range 2, ∑ y ∈ range 2, κ x * κ y * ⟪P x s (1 - y) t', P (1 - x) t y s'⟫ else 0
    by_cases k : s + t' = t + s'; /-> k : s + t' = t + s' -/ · simp [k]
    --> k : ¬s + t' = t + s'
    simp [k, Ne.symm k]
  --> ⊢ ∑ T ∈ range 60, ∑ x ∈ range 2, ∑ y ∈ range 2, κ x * κ y * ⟪Z T x (1 - y), Z T (1 - x) y⟫ ≤ 0
  refine sum_nonpos fun T _ => ?_
  --> T : ℕ;  x✝ : T ∈ range 60
  have a (a c) : Z T a c = -Z T c a := by
    simp only [hZ, sum_product, ← sum_neg_distrib]; ps [1, 0]; /-> x✝² : x✝³ ∈ range 28;  x✝ : x✝¹ ∈ range 28  ⊢ (if x✝¹ + x✝³ = T then 1 else 0) • P a x✝¹ c x✝³ = -((if x✝³ + x✝¹ = T then 1 else 0) • P c x✝³ a x✝¹) -/ rw [h, add_comm, smul_neg]
  have z (c) : Z T c c = 0 := by linear_combination (norm := module) (1 / 2 : ℝ) • a c c
  simp only [sum2, Nat.sub_zero, Nat.sub_self, z, a 1 0, inner_neg_left, inner_neg_right, inner_zero_left]
  --> ⊢ κ 0 * κ 0 * -⟪Z T 0 1, Z T 0 1⟫ + κ 0 * κ 1 * 0 + (κ 1 * κ 0 * 0 + κ 1 * κ 1 * -⟪Z T 0 1, Z T 0 1⟫) ≤ 0
  nlinarith [real_inner_self_nonneg (x := Z T 0 1), mul_self_nonneg (κ 0), mul_self_nonneg (κ 1)]

open Complex (normSq) in
theorem taylor_le' {a : ℝ} (ha : 0 < a) (c : Fin 40 → ℝ) (z : Fin 40 → ℂ) :
    ∑ D ∈ range 28, ∑ q ∈ range 4, 2 * nuw D * (a ^ (q + D) / fac (q + D) * (a ^ q / fac q) * ‖∑ i, c i * fm (q + D) q a (z i)‖ ^ 2) ≤
      ∑ i, ∑ j, c i * c j * Real.exp (-a * normSq (z i - z j)) := by
  have one (z w : ℂ) : HasSum (fun p : ℕ × ℕ => a ^ p.1 / fac p.1 * (a ^ p.2 / fac p.2) * ⟪fm p.1 p.2 a z, fm p.1 p.2 a w⟫) (Real.exp (-a * normSq (z - w))) := by
    have e (x : ℂ) : HasSum (fun n : ℕ => x ^ n / n.factorial) (Complex.exp x) := Complex.exp_eq_exp_ℂ ▸ NormedSpace.expSeries_div_hasSum_exp x
    have s := summable_mul_of_summable_norm (e (a * (conj z * w))).summable.norm (e (a * (z * conj w))).summable.norm
    --> s : Summable fun x => (↑a * ((starRingEnd ℂ) z * w)) ^ x.1 / ↑x.1.factorial * ((↑a * (z * (starRingEnd ℂ) w)) ^ x.2 / ↑x.2.factorial)
    have := Complex.hasSum_re ((HasSum.mul (e (a * (conj z * w))) (e (a * (z * conj w))) s).mul_right
      ((Real.exp (-a * normSq z) : ℝ) * (Real.exp (-a * normSq w) : ℝ) : ℂ))
    --> this : HasSum (fun x => ((↑a * ((starRingEnd ℂ) z * w)) ^ x.1 / ↑x.1.factorial * ((↑a * (z * (starRingEnd ℂ) w)) ^ x.2 / ↑x.2.factorial) * (↑(Real.exp (-a * normSq z)) * ↑(Real.exp (-a * normSq w)))).re) (Complex.exp (↑a * ((starRingEnd ℂ) z * w)) * Complex.exp (↑a * (z * (starRingEnd ℂ) w)) * (↑(Real.exp (-a * normSq z)) * ↑(Real.exp (-a * normSq w)))).re
    convert this using 1
    --> ⊢ … = fun x => ((↑a * ((starRingEnd ℂ) z * w)) ^ x.1 / ↑x.1.factorial * ((↑a * (z * (starRingEnd ℂ) w)) ^ x.2 / ↑x.2.factorial) * (↑(Real.exp (-a * normSq z)) * ↑(Real.exp (-a * normSq w)))).re
    · ext p; rw [cinner, ← Complex.re_ofReal_mul, conj_fm]; congr 1; simp only [fm, fac]; push_cast; /-> p : ℕ × ℕ  ⊢ ↑a ^ p.1 / ↑p.1.factorial * (↑a ^ p.2 / ↑p.2.factorial) * (z ^ p.2 * (starRingEnd ℂ) z ^ p.1 * Complex.exp (-↑a * ↑(normSq z)) * (w ^ p.1 * (starRingEnd ℂ) w ^ p.2 * Complex.exp (-↑a * ↑(normSq w)))) = (↑a * ((starRingEnd ℂ) z * w)) ^ p.1 / ↑p.1.factorial * ((↑a * (z * (starRingEnd ℂ) w)) ^ p.2 / ↑p.2.factorial) * (Complex.exp (-↑a * ↑(normSq z)) * Complex.exp (-↑a * ↑(normSq w))) -/ ring
    --> ⊢ Real.exp (-a * normSq (z - w)) = (Complex.exp (↑a * ((starRingEnd ℂ) z * w)) * Complex.exp (↑a * (z * (starRingEnd ℂ) w)) * (↑(Real.exp (-a * normSq z)) * ↑(Real.exp (-a * normSq w)))).re
    · rw [← Complex.ofReal_re (Real.exp (-a * normSq (z - w)))]; congr 1; push_cast
      --> ⊢ Complex.exp (-↑a * ↑(normSq (z - w))) = … * (Complex.exp (-↑a * ↑(normSq z)) * Complex.exp (-↑a * ↑(normSq w)))
      simp only [← Complex.exp_add, ← Complex.mul_conj, map_sub]; congr 1; /-> ⊢ -↑a * ((z - w) * ((starRingEnd ℂ) z - (starRingEnd ℂ) w)) = ↑a * ((starRingEnd ℂ) z * w) + ↑a * (z * (starRingEnd ℂ) w) + (-↑a * (z * (starRingEnd ℂ) z) + -↑a * (w * (starRingEnd ℂ) w)) -/ ring
  obtain ⟨f, hf⟩ : ∃ f : ℕ × ℕ → ℝ, ∀ p q, a ^ p / fac p * (a ^ q / fac q) * ‖∑ i, c i * fm p q a (z i)‖ ^ 2 = f (p, q) :=
    ⟨fun p => a ^ p.1 / fac p.1 * (a ^ p.2 / fac p.2) * ‖∑ i, c i * fm p.1 p.2 a (z i)‖ ^ 2, fun _ _ => rfl⟩
  have hs : HasSum f _ := (hasSum_sum (s := univ) fun i _ => hasSum_sum (s := univ) fun j _ => (one (z i) (z j)).mul_left (c i * c j)).congr_fun fun ⟨p, q⟩ => by
    --> x✝ : ℕ × ℕ;  p q : ℕ
    --> ⊢ f (p, q) = ∑ i, ∑ i_1, c i * c i_1 * (a ^ (p, q).1 / fac (p, q).1 * (a ^ (p, q).2 / fac (p, q).2) * ⟪fm (p, q).1 (p, q).2 a (z i), fm (p, q).1 (p, q).2 a (z i_1)⟫)
    rw [← hf, ← real_inner_self_eq_norm_sq]; simp only [← Complex.real_smul, inner_ss, inner_mm, mul_sum]; ps [0, 1]; /-> x✝³ : Fin 40;  x✝² : x✝³ ∈ univ;  x✝¹ : Fin 40;  x✝ : x✝¹ ∈ univ  ⊢ a ^ p / fac p * (a ^ q / fac q) * (c x✝³ * c x✝¹ * ⟪fm p q a (z x✝³), fm p q a (z x✝¹)⟫) = c x✝³ * c x✝¹ * (a ^ p / fac p * (a ^ q / fac q) * ⟪fm p q a (z x✝³), fm p q a (z x✝¹)⟫) -/ ring
  --> hs : HasSum f (∑ i, ∑ i_1, c i * c i_1 * Real.exp (-a * normSq (z i - z i_1)))
  have sy (p q) : f (p, q) = f (q, p) := by
    rw [← hf, ← hf, ← Complex.norm_conj]; simp only [map_sum, map_mul, conj_fm, Complex.conj_ofReal]; /-> ⊢ a ^ p / fac p * (a ^ q / fac q) * ‖∑ x, ↑(c x) * fm q p a (z x)‖ ^ 2 = a ^ q / fac q * (a ^ p / fac p) * ‖∑ x, ↑(c x) * fm q p a (z x)‖ ^ 2 -/ ring
  refine le_trans (le_of_eq ?_) (sum_le_hasSum ((range 55 ×ˢ range 4).image fun p => if p.1 < 28 then (p.2 + p.1, p.2) else (p.2, p.2 + (p.1 - 27)))
    (fun ⟨p, q⟩ _ => by have := fac_pos p; have := fac_pos q; rw [← hf]; positivity) hs)
  --> ⊢ … = ∑ i ∈ image (fun p => if p.1 < 28 then (p.2 + p.1, p.2) else (p.2, p.2 + (p.1 - 27))) (range 55 ×ˢ range 4), f i
  rw [sum_image fun p _ q _ h => by grind, sum_product_right]; simp only [hf]; ps [1]
  --> x✝¹ : ℕ;  x✝ : x✝¹ ∈ range 4
  --> ⊢ ∑ x ∈ range 28, 2 * nuw x * f (x✝¹ + x, x✝¹) = ∑ x ∈ range 55, f (if x < 28 then (x✝¹ + x, x✝¹) else (x✝¹, x✝¹ + (x - 27)))
  rw [sum_range_add _ 28 27, sum_range_succ' _ 27, sum_range_succ' _ 27, add_right_comm, ← sum_add_distrib]; congr 1
  --> ⊢ ∑ k ∈ range 27, 2 * nuw (k + 1) * f (x✝¹ + (k + 1), x✝¹) = ∑ x ∈ range 27, (f (if x + 1 < 28 then (x✝¹ + (x + 1), x✝¹) else (x✝¹, x✝¹ + (x + 1 - 27))) + f (if 28 + x < 28 then (x✝¹ + (28 + x), x✝¹) else (x✝¹, x✝¹ + (28 + x - 27))))
  · sc D hD; rw [if_pos (by grind), if_neg (by omega), show 28 + D - 27 = D + 1 by omega, sy _ (_ + _)]; /-> D : ℕ;  hD : D ∈ range 27  ⊢ 2 * nuw (D + 1) * f (x✝¹ + (D + 1), x✝¹) = f (x✝¹ + (D + 1), x✝¹) + f (x✝¹ + (D + 1), x✝¹) -/ simp [nuw, two_mul]
  --> ⊢ 2 * nuw 0 * f (x✝¹ + 0, x✝¹) = f (if 0 < 28 then (x✝¹ + 0, x✝¹) else (x✝¹, x✝¹ + (0 - 27)))
  · simp [nuw]
end NS
end
end

-- Module Sch
section
noncomputable section
set_option autoImplicit false
set_option maxHeartbeats 400000
namespace NS
open QM Finset ComplexConjugate Numerics
open scoped RealInnerProductSpace
open GF
theorem GF.schur2 (T : GF) {v ε : ℕ → ℝ} {v0 : ℝ} {m : ℤ} {D θ : ℕ → ℝ} {k N : ℕ} {W : ℕ → ℕ → ℝ} (hk : k ≤ N) (hN : N ≤ 64)
    (hθ : ∀ ν < N, 0 < θ ν) (hε : ∀ g, 0 ≤ ε g)
    (hp : psd N fun ν ν' => T.RM (fun g => v g - ε g * |v g|) m ν ν' + (if ν = ν' then v0 + D ν - (∑ g ∈ range T.G, |if ε g = 0 then v g else 0| * T.rho m N g ν) ^ 2 / θ ν else 0)
      - (if ν < k ∧ ν' < k then W ν ν' else 0)) {hy : ℕ → ℝ}
    (ht : ∀ R c, 0 ≤ quad R (T.RM (fun g => v g - |v g| / ε g) m) c + ∑ ν ∈ range R, hy ν * c ν ^ 2)
    (hD : ∀ ν ≥ N, hy ν + ∑ i ∈ range N, θ i ≤ v0 + D ν) : T.OK v v0 m D k W := by
  intro R hR c
  --> R : ℕ;  hR : R ≥ 64;  c : ℕ → ℝ
  --> ⊢ quad k W c ≤ quad R (T.RM v m) c + v0 * ∑ ν ∈ range R, c ν ^ 2 + ∑ ν ∈ range R, D ν * c ν ^ 2
  have hNR : N ≤ R := by omega
  have sp (f : ℕ → ℝ) := (sum_range_add_sum_Ico f hNR).symm
  --> sp : ∀ (f : ℕ → ℝ), ∑ k ∈ range R, f k = ∑ k ∈ range N, f k + ∑ k ∈ Ico N R, f k
  have h1 : 0 ≤ quad N _ c := hp c
  --> h1 : 0 ≤ quad N (fun ν ν' => (T.RM (fun g => v g - ε g * |v g|) m ν ν' + if ν = ν' then v0 + D ν - (∑ g ∈ range T.G, |if ε g = 0 then v g else 0| * T.rho m N g ν) ^ 2 / θ ν else 0) - if ν < k ∧ ν' < k then W ν ν' else 0) c
  rw [quad_sub, quad_add, quad_cut hk, quad_diagonal] at h1
  --> h1 : 0 ≤ quad N (T.RM (fun g => v g - ε g * |v g|) m) c + ∑ i ∈ range N, (v0 + D i - (∑ g ∈ range T.G, |if ε g = 0 then v g else 0| * T.rho m N g i) ^ 2 / θ i) * c i ^ 2 - quad k W c
  have h2 := ht R fun ν => if ν ∈ Ico N R then c ν else 0
  --> h2 : 0 ≤ (quad R (T.RM (fun g => v g - |v g| / ε g) m) fun ν => if ν ∈ Ico N R then c ν else 0) + ∑ ν ∈ range R, hy ν * (if ν ∈ Ico N R then c ν else 0) ^ 2
  have it : range R ∩ Ico N R = Ico N R := by ext; simp
  simp only [quad, ite_mul, mul_ite, zero_mul, mul_zero, ite_pow, zero_pow two_ne_zero, sum_ite_mem, it,
    sum_ite_irrel, sum_const_zero] at h2
  --> h2 : 0 ≤ ∑ x ∈ Ico N R, ∑ x_1 ∈ Ico N R, c x * T.RM (fun g => v g - |v g| / ε g) m x x_1 * c x_1 + ∑ x ∈ Ico N R, hy x * c x ^ 2
  have sy (ν ν') : T.RM v m ν ν' = T.RM v m ν' ν := by simp only [RM, T.M_symm m _ ν]
  have h3 : ∑ ν ∈ Ico N R, ∑ ν' ∈ range N, c ν * T.RM v m ν ν' * c ν' = ∑ ν ∈ range N, ∑ ν' ∈ Ico N R, c ν * T.RM v m ν ν' * c ν' := by
    rw [sum_comm]; sc i h; sc j h; rw [sy]; ring
  have h4 (v : ℕ → ℝ) (ν) (hν : ν ∈ range N) : 0 ≤ 2 * ∑ ν' ∈ Ico N R, c ν * T.RM v m ν ν' * c ν' +
      (∑ g ∈ range T.G, |v g| * T.rho m N g ν) ^ 2 / θ ν * c ν ^ 2 + θ ν * ∑ ν' ∈ Ico N R, c ν' ^ 2 := by
    have a : |∑ ν' ∈ Ico N R, T.RM v m ν ν' * c ν'| ≤ (∑ g ∈ range T.G, |v g| * T.rho m N g ν) * √(∑ ν' ∈ Ico N R, c ν' ^ 2) := by
      simp only [RM, sum_mul]; rw [sum_comm]
      --> ⊢ |∑ y ∈ range T.G, ∑ x ∈ Ico N R, v y * T.M m y ν x * c x| ≤ ∑ i ∈ range T.G, |v i| * T.rho m N i ν * √(∑ ν' ∈ Ico N R, c ν' ^ 2)
      refine (abs_sum_le_sum_abs _ _).trans (sum_le_sum fun g _ => ?_)
      --> g : ℕ;  x✝ : g ∈ range T.G
      --> ⊢ |∑ x ∈ Ico N R, v g * T.M m g ν x * c x| ≤ |v g| * T.rho m N g ν * √(∑ ν' ∈ Ico N R, c ν' ^ 2)
      simp only [mul_assoc, ← mul_sum, abs_mul]; gcongr
      --> ⊢ |∑ i ∈ Ico N R, T.M m g ν i * c i| ≤ T.rho m N g ν * √(∑ ν' ∈ Ico N R, c ν' ^ 2)
      rw [rho, ← Real.sqrt_mul' _ (by positivity)]
      --> ⊢ |∑ i ∈ Ico N R, T.M m g ν i * c i| ≤ √((ME (fl m ν) (fl m ν) (T.P g + T.P g) (T.a g + T.a g) - ∑ ν' ∈ range N, T.M m g ν ν' ^ 2) * ∑ ν' ∈ Ico N R, c ν' ^ 2)
      refine Real.abs_le_sqrt ((sum_mul_sq_le_sq_mul_sq _ _ _).trans ?_); gcongr
      --> ⊢ ∑ i ∈ Ico N R, T.M m g ν i ^ 2 ≤ … - ∑ ν' ∈ range N, T.M m g ν ν' ^ 2
      have := bessel_ME m m ν (T.P g) (T.P g) R (T.pos g) (by ring)
      --> this : ∑ ν' ∈ range R, ME (fl m ν) (fl m ν') (T.P g) (T.a g) ^ 2 ≤ ME (fl m ν) (fl m ν) (T.P g + T.P g) (T.a g + T.a g)
      rw [sp] at this; simp only [M]; linarith
    have θ0 := hθ ν (mem_range.1 hν)
    --> θ0 : 0 < θ ν
    simp only [mul_assoc (c ν), ← mul_sum]
    --> ⊢ 0 ≤ 2 * (c ν * ∑ i ∈ Ico N R, T.RM v m ν i * c i) + … + θ ν * ∑ ν' ∈ Ico N R, c ν' ^ 2
    rw [← Real.sq_sqrt (x := ∑ ν' ∈ Ico N R, c ν' ^ 2) (by positivity)]
    --> ⊢ 0 ≤ … + θ ν * √(∑ ν' ∈ Ico N R, c ν' ^ 2) ^ 2
    generalize √(∑ ν' ∈ Ico N R, c ν' ^ 2) = τ at *
    --> τ : ℝ;  a : |∑ ν' ∈ Ico N R, T.RM v m ν ν' * c ν'| ≤ (∑ g ∈ range T.G, |v g| * T.rho m N g ν) * τ
    --> ⊢ 0 ≤ … + θ ν * τ ^ 2
    generalize ∑ g ∈ range T.G, |v g| * T.rho m N g ν = r at *
    --> r : ℝ;  a : |∑ ν' ∈ Ico N R, T.RM v m ν ν' * c ν'| ≤ r * τ
    --> ⊢ 0 ≤ 2 * (c ν * ∑ i ∈ Ico N R, T.RM v m ν i * c i) + r ^ 2 / θ ν * c ν ^ 2 + θ ν * τ ^ 2
    generalize ∑ ν' ∈ Ico N R, T.RM v m ν ν' * c ν' = x at *
    --> x : ℝ;  a : |x| ≤ r * τ  ⊢ 0 ≤ 2 * (c ν * x) + r ^ 2 / θ ν * c ν ^ 2 + θ ν * τ ^ 2
    have b := (abs_le.1 (show |c ν * x| ≤ |c ν| * (r * τ) by rw [abs_mul]; gcongr)).1
    --> b : -(|c ν| * (r * τ)) ≤ c ν * x
    have : 0 ≤ (r * |c ν| - θ ν * τ) ^ 2 / θ ν := by positivity
    have : (r * |c ν| - θ ν * τ) ^ 2 / θ ν = r ^ 2 / θ ν * |c ν| ^ 2 + θ ν * τ ^ 2 - 2 * (|c ν| * (r * τ)) := by field_simp; ring
    rw [sq_abs] at this; linarith
  have h5 := sum_nonneg (h4 fun g => if ε g = 0 then v g else 0)
  --> h5 : 0 ≤ ∑ i ∈ range N, (2 * ∑ ν' ∈ Ico N R, c i * T.RM (fun g => if ε g = 0 then v g else 0) m i ν' * c ν' + (∑ g ∈ range T.G, |if ε g = 0 then v g else 0| * T.rho m N g i) ^ 2 / θ i * c i ^ 2 + θ i * ∑ ν' ∈ Ico N R, c ν' ^ 2)
  obtain ⟨b, hb⟩ : ∃ b : Finset ℕ → Finset ℕ → ℕ → ℝ, ∀ A B g, b A B g = ∑ ν ∈ A, ∑ ν' ∈ B, c ν * T.M m g ν ν' * c ν' := ⟨_, fun _ _ _ => rfl⟩
  have eb (w : ℕ → ℝ) (A B) : ∑ g ∈ range T.G, w g * b A B g = ∑ ν ∈ A, ∑ ν' ∈ B, c ν * T.RM w m ν ν' * c ν' := by
    simp only [hb, RM, mul_sum, sum_mul]; ps [1, 2, 0]; /-> x✝⁴ : x✝⁵ ∈ A;  x✝² : x✝³ ∈ B;  x✝ : x✝¹ ∈ range T.G  ⊢ w x✝¹ * (c x✝⁵ * T.M m x✝¹ x✝⁵ x✝³ * c x✝³) = c x✝⁵ * (w x✝¹ * T.M m x✝¹ x✝⁵ x✝³) * c x✝³ -/ ring
  have h7 (g) (_ : g ∈ range T.G) : (v g - ε g * |v g|) * b (range N) (range N) g + (v g - |v g| / ε g) * b (Ico N R) (Ico N R) g +
      2 * ((if ε g = 0 then v g else 0) * b (range N) (Ico N R) g) ≤
      v g * b (range N) (range N) g + v g * b (Ico N R) (Ico N R) g + 2 * (v g * b (range N) (Ico N R) g) := by
    split_ifs with z; /-> z : ε g = 0  ⊢ … + 2 * (v g * b (range N) (Ico N R) g) ≤ … -/ · simp [z]
    --> z : ¬ε g = 0  ⊢ … + 2 * (0 * b (range N) (Ico N R) g) ≤ …
    have e0 := (hε g).lt_of_ne' z
    --> e0 : 0 < ε g
    have s : b (Ico N R) (range N) g = b (range N) (Ico N R) g := by rw [hb, hb]; ps [1, 0]; rw [T.M_symm]; /-> x✝² : x✝³ ∈ range N;  x✝ : x✝¹ ∈ Ico N R  ⊢ c x✝¹ * T.M m g x✝³ x✝¹ * c x✝³ = c x✝³ * T.M m g x✝³ x✝¹ * c x✝¹ -/ ring
    have p (t : ℝ) : 0 ≤ t ^ 2 * b (range N) (range N) g + t * b (range N) (Ico N R) g + (t * b (Ico N R) (range N) g + b (Ico N R) (Ico N R) g) := by
      refine (T.M_psd m g R fun ν => if ν ∈ range N then t * c ν else c ν).trans_eq ?_
      --> ⊢ (quad R (T.M m g) fun ν => if ν ∈ range N then t * c ν else c ν) = …
      have n (ν) (h : ν ∈ Ico N R) : ν ∉ range N := by grind
      simp only [quad, sp, sum_add_distrib]; simp +contextual only [n, if_true, if_false, hb, mul_sum]
      refine congrArg₂ _ (congrArg₂ _ ?_ ?_) (congrArg₂ _ ?_ rfl) <;> (ps [0, 1]; ring)
    have p1 := mul_nonneg (abs_nonneg (v g)) (p (ε g)); have p2 := mul_nonneg (abs_nonneg (v g)) (p (-ε g))
    --> p1 : 0 ≤ |v g| * (ε g ^ 2 * b (range N) (range N) g + ε g * b (range N) (Ico N R) g + (ε g * b (Ico N R) (range N) g + b (Ico N R) (Ico N R) g))
    --> p2 : 0 ≤ |v g| * ((-ε g) ^ 2 * b (range N) (range N) g + -ε g * b (range N) (Ico N R) g + (-ε g * b (Ico N R) (range N) g + b (Ico N R) (Ico N R) g))
    rw [s] at p1 p2
    --> p1 : 0 ≤ |v g| * (… + (ε g * b (range N) (Ico N R) g + b (Ico N R) (Ico N R) g))
    --> p2 : 0 ≤ |v g| * (… + (-ε g * b (range N) (Ico N R) g + b (Ico N R) (Ico N R) g))
    obtain ⟨y, hy⟩ : ∃ y, |v g| / ε g = y := ⟨_, rfl⟩
    rw [hy]; rw [div_eq_iff z] at hy
    --> hy : |v g| = y * ε g
    --> ⊢ … + (v g - y) * b (Ico N R) (Ico N R) g + 2 * (0 * b (range N) (Ico N R) g) ≤ …
    have hy := congrArg (· * b (Ico N R) (Ico N R) g) hy
    --> ht : ∀ (R : ℕ) (c : ℕ → ℝ), 0 ≤ quad R (T.RM (fun g => v g - |v g| / ε g) m) c + ∑ ν ∈ range R, hy✝¹ ν * c ν ^ 2
    --> hD : ∀ ν ≥ N, hy✝¹ ν + ∑ i ∈ range N, θ i ≤ v0 + D ν;  h2 : 0 ≤ … + ∑ x ∈ Ico N R, hy✝¹ x * c x ^ 2
    --> hy : |v g| * b (Ico N R) (Ico N R) g = y * ε g * b (Ico N R) (Ico N R) g
    refine le_of_mul_le_mul_left ?_ e0
    --> ⊢ ε g * (… + 2 * (0 * b (range N) (Ico N R) g)) ≤ ε g * (… + 2 * (v g * b (range N) (Ico N R) g))
    rcases abs_choice (v g) with k | k <;> simp only [k] at p1 p2 hy ⊢ <;> linarith only [p1, p2, hy]
  have h7 := sum_le_sum h7
  --> h7 : ∑ i ∈ range T.G, ((v i - ε i * |v i|) * b (range N) (range N) i + (v i - |v i| / ε i) * b (Ico N R) (Ico N R) i + 2 * ((if ε i = 0 then v i else 0) * b (range N) (Ico N R) i)) ≤ ∑ i ∈ range T.G, (v i * b (range N) (range N) i + v i * b (Ico N R) (Ico N R) i + 2 * (v i * b (range N) (Ico N R) i))
  simp only [sum_add_distrib, ← mul_sum, eb] at h7
  have h6 := sum_le_sum fun ν (h : ν ∈ Ico N R) => mul_le_mul_of_nonneg_right (hD ν (mem_Ico.1 h).1) (sq_nonneg (c ν))
  --> h6 : ∑ i ∈ Ico N R, (hy i + ∑ i ∈ range N, θ i) * c i ^ 2 ≤ ∑ i ∈ Ico N R, (v0 + D i) * c i ^ 2
  rw [quad.eq_1 R]; rw [quad.eq_1 N] at h1
  --> ⊢ quad k W c ≤ ∑ i ∈ range R, ∑ j ∈ range R, c i * T.RM v m i j * c j + v0 * ∑ ν ∈ range R, c ν ^ 2 + ∑ ν ∈ range R, D ν * c ν ^ 2
  generalize hE : ∑ i ∈ range N, θ i = E at h6
  --> E : ℝ;  hE : ∑ i ∈ range N, θ i = E
  --> h6 : ∑ i ∈ Ico N R, (hy i + E) * c i ^ 2 ≤ ∑ i ∈ Ico N R, (v0 + D i) * c i ^ 2
  simp only [sp, sum_add_distrib, sum_sub_distrib, add_mul, sub_mul, ← mul_sum, ← sum_mul, hE] at h1 h5 h6 ⊢
  --> h1 : 0 ≤ … + (v0 * ∑ i ∈ range N, c i ^ 2 + ∑ x ∈ range N, D x * c x ^ 2 - ∑ x ∈ range N, (∑ g ∈ range T.G, |if ε g = 0 then v g else 0| * T.rho m N g x) ^ 2 / θ x * c x ^ 2) - quad k W c
  --> h5 : 0 ≤ 2 * ∑ i ∈ range N, … + ∑ x ∈ range N, (∑ g ∈ range T.G, |if ε g = 0 then v g else 0| * T.rho m N g x) ^ 2 / θ x * c x ^ 2 + E * ∑ ν' ∈ Ico N R, c ν' ^ 2
  --> h6 : ∑ x ∈ Ico N R, hy x * c x ^ 2 + E * ∑ i ∈ Ico N R, c i ^ 2 ≤ v0 * ∑ i ∈ Ico N R, c i ^ 2 + ∑ x ∈ Ico N R, D x * c x ^ 2
  --> ⊢ quad k W c ≤ ∑ x ∈ range N, ∑ j ∈ range N, c x * T.RM v m x j * c j + ∑ x ∈ range N, ∑ j ∈ Ico N R, c x * T.RM v m x j * c j + (∑ x ∈ Ico N R, ∑ j ∈ range N, c x * T.RM v m x j * c j + ∑ x ∈ Ico N R, ∑ j ∈ Ico N R, c x * T.RM v m x j * c j) + v0 * (∑ ν ∈ range N, c ν ^ 2 + ∑ ν ∈ Ico N R, c ν ^ 2) + (∑ ν ∈ range N, D ν * c ν ^ 2 + ∑ ν ∈ Ico N R, D ν * c ν ^ 2)
  linarith

end NS
end
end

-- Module Pot
def Pot.Facts : Prop :=
  (((Numerics.«meshA» (0 : ℕ)) = (0 : ℝ)) ∧ (((Numerics.«meshA» (1500 : ℕ)) = (0 : ℝ)) ∧ (((0 : ℝ) < (Numerics.«meshB» (0 : ℕ))) ∧ (((Numerics.«meshB» (0 : ℕ)) ≤ (0.000000000000000001 : ℝ)) ∧ ((Numerics.«meshB» (1500 : ℕ)) = (0 : ℝ)))))) ∧
  (∀ «i» : ℕ, «i» < (1500 : ℕ) → … (the rest restates the numerics in Lean)
section
noncomputable section
set_option autoImplicit false
set_option maxHeartbeats 400000
namespace NS
open QM Finset ComplexConjugate Numerics
open scoped RealInnerProductSpace
theorem ga_pos (g) : 0 < ga g := by unfold ga; /-> ⊢ 0 < 45 * 2 ^ (g + 2 * (g - 71)) / 2 ^ 46 -/ positivity
theorem gc_pos (g) : 0 < gc g := by have := ga_pos g; unfold gc; /-> this : 0 < ga g  ⊢ 0 < √(ga g) * 0.39106524 -/ positivity
theorem gn_pos (g) : 0 < gn g := by have := gc_pos g; unfold gn; /-> this : 0 < gc g  ⊢ 0 < gc g * if g < 40 then 1 else if g < 71 then 1.000008 else 3.6 -/ split_ifs <;> positivity
theorem gb_pos (g) : 0 < gb g := by unfold gb; /-> ⊢ 0 < 90 * √2 ^ g -/ positivity
theorem vs_nonneg (d g) : 0 ≤ vs d g := by unfold vs; /-> ⊢ 0 ≤ if d < 19 then |vsD d g| else 0 -/ split_ifs <;> positivity
theorem vsum_nonneg (d u) : 0 ≤ vsum d u := sum_nonneg fun g _ => mul_nonneg (vs_nonneg d g) (Real.exp_pos _).le

theorem gauss_low (h : Pot.Facts) {r : ℝ} (hr : 0 < r) : ∑ g ∈ range 59, gc g * Real.exp (-ga g * r ^ 2) ≤ 1 / r + 1e-7 := by
  obtain ⟨⟨a, b, -⟩, c, -⟩ := h
  --> a : meshA 0 = 0;  b : meshA 1500 = 0
  --> c : ∀ i < 1500, -1e-7 ≤ polyA (meshA i) (meshA (i + 1)) 0 + ∑ k ∈ range 8, min 0 (polyA (meshA i) (meshA (i + 1)) (k + 1))
  have := ((minorant_poles (r₀ := meshA 0) (n := 8) 0 1 (by simp)).add
    (.sum (J := 59) fun j _ => minorant_gaussian (-gc j) (ga_pos j).le)).le c (by norm_num) a.ge hr (a ▸ hr.le) (.inl b)
  --> this : -1e-7 ≤ 0 / r ^ 2 + 1 / r + ∑ j ∈ range 59, -gc j * Real.exp (-ga j * r ^ 2)
  simp only [neg_mul (gc _), sum_neg_distrib, zero_div] at this; /-> this : -1e-7 ≤ 0 + 1 / r + -∑ x ∈ range 59, gc x * Real.exp (-ga x * r ^ 2) -/ linarith

def GU (y : ℝ) : ℝ := ∑ g ∈ range 103, gn g * Real.exp (-ga g * y) + 6e-6
theorem gauss_up (h : Pot.Facts) {y : ℝ} (hy : 0 < y) : 1 / √y ≤ GU y + 1e-9 * y ^ (-(3 / 4) : ℝ) := by
  obtain ⟨⟨-, -, a, b, d⟩, -, c, -⟩ := h
  --> a : 0 < meshB 0;  b : meshB 0 ≤ 1e-18;  d : meshB 1500 = 0
  --> c : ∀ i < 1500, -6e-6 ≤ polyB (meshB i) (meshB (i + 1)) 0 + ∑ k ∈ range 8, min 0 (polyB (meshB i) (meshB (i + 1)) (k + 1))
  have hr := Real.sqrt_pos.2 hy
  --> hr : 0 < √y
  rcases le_total (meshB 0) √y with k | k
  --> k : meshB 0 ≤ √y
  · have := ((minorant_power (r₀ := meshB 0) (n := 8) (-1) 1 a).add
      (.sum (J := 103) fun j _ => minorant_gaussian (gn j) (ga_pos j).le)).le c (by norm_num) a.le hr k (.inl d)
    --> this : -6e-6 ≤ -1 / √y ^ 1 + ∑ j ∈ range 103, gn j * Real.exp (-ga j * √y ^ 2)
    simp only [Real.sq_sqrt hy.le, pow_one, neg_div] at this
    --> this : -6e-6 ≤ -(1 / √y) + ∑ x ∈ range 103, gn x * Real.exp (-ga x * y)
    have : 0 < y ^ (-(3 / 4) : ℝ) := by positivity
    unfold GU; /-> ⊢ 1 / √y ≤ ∑ g ∈ range 103, gn g * Real.exp (-ga g * y) + 6e-6 + 1e-9 * y ^ (-(3 / 4)) -/ linarith
  --> k : √y ≤ meshB 0
  · have g : 0 ≤ GU y := add_nonneg (sum_nonneg fun g _ => (mul_pos (gn_pos g) (Real.exp_pos _)).le) (by norm_num)
    have e : 1 / √y = √(√y) * y ^ (-(3 / 4) : ℝ) := by
      simp only [Real.sqrt_eq_rpow, ← Real.rpow_mul hy.le, ← Real.rpow_add hy, one_div (y ^ _)]; norm_num; /-> ⊢ (y ^ (1 / 2))⁻¹ = y ^ (-(1 / 2)) -/ rw [Real.rpow_neg hy.le]
    refine le_add_of_nonneg_of_le g ?_
    --> ⊢ 1 / √y ≤ 1e-9 * y ^ (-(3 / 4))
    rw [e]; gcongr; /-> ⊢ √√y ≤ 1e-9 -/ exact Real.sqrt_le_iff.2 ⟨by norm_num, by linarith⟩

def ker (w : ℕ → ℝ) (e : ℕ) (s s' : ℝ) : ℝ := ∑ r ∈ range 3, be r s * ∑ q ∈ range 3, be q s' * w (ad (e + r) q)
def lat (w : ℕ → ℝ) : ℝ → ℝ → ℝ := bil fun z z' => w (z - z').natAbs
theorem lat_symm (w t t') : lat w t t' = lat w t' t := by
  simp only [lat, bil_eq]; ps [1, 0]; rw [mul_comm (bs _)]; congr 2; /-> x✝³ : ℤ;  x✝² : x✝³ ∈ ZS;  x✝¹ : ℤ;  x✝ : x✝¹ ∈ ZS  ⊢ (x✝¹ - x✝³).natAbs = (x✝³ - x✝¹).natAbs -/ omega

theorem lat_le (t t' : ℝ) {w w' : ℕ → ℝ} (h0 : ∀ d, 0 ≤ w' d) (h : ∀ d < 168, w d ≤ w' d) :
    ∃ e : ℕ, ∃ s ∈ Set.Icc (0 : ℝ) 1, ∃ s' ∈ Set.Icc (0 : ℝ) 1, (t - t') ^ 2 = (e + s - s') ^ 2 ∧ lat w t t' ≤ ker w' e s s' := by
  obtain ⟨c, s, hs, rfl⟩ := int_cell t
  --> c : ℤ;  s : ℝ;  hs : s ∈ Set.Icc 0 1
  --> ⊢ ∃ e, ∃ s_1 ∈ Set.Icc 0 1, ∃ s' ∈ Set.Icc 0 1, (↑c + s - t') ^ 2 = (↑e + s_1 - s') ^ 2 ∧ lat w (↑c + s) t' ≤ ker w' e s_1 s'
  obtain ⟨c', s', hs', rfl⟩ := int_cell t'
  --> c' : ℤ;  s' : ℝ;  hs' : s' ∈ Set.Icc 0 1
  --> ⊢ ∃ e, ∃ s_1 ∈ Set.Icc 0 1, ∃ s'_1 ∈ Set.Icc 0 1, (↑c + s - (↑c' + s')) ^ 2 = (↑e + s_1 - s'_1) ^ 2 ∧ lat w (↑c + s) (↑c' + s') ≤ ker w' e s_1 s'_1
  wlog k : c' ≤ c generalizing c c' s s'
  --> this : ∀ (c : ℤ), ∀ s ∈ Set.Icc 0 1, ∀ (c' : ℤ), ∀ s' ∈ Set.Icc 0 1, c' ≤ c → ∃ e, ∃ s_1 ∈ Set.Icc 0 1, ∃ s'_1 ∈ Set.Icc 0 1, (↑c + s - (↑c' + s')) ^ 2 = (↑e + s_1 - s'_1) ^ 2 ∧ lat w (↑c + s) (↑c' + s') ≤ ker w' e s_1 s'_1
  --> k : ¬c' ≤ c
  · rw [lat_symm, sub_sq_comm]; /-> ⊢ ∃ e, ∃ s_1 ∈ Set.Icc 0 1, ∃ s'_1 ∈ Set.Icc 0 1, (↑c' + s' - (↑c + s)) ^ 2 = (↑e + s_1 - s'_1) ^ 2 ∧ lat w (↑c' + s') (↑c + s) ≤ ker w' e s_1 s'_1 -/ exact this _ _ hs' _ _ hs (by omega)
  --> k : c' ≤ c
  obtain ⟨e, rfl⟩ := Int.le.dest k
  --> e : ℕ;  k : c' ≤ c' + ↑e
  --> ⊢ ∃ e_1, ∃ s_1 ∈ Set.Icc 0 1, ∃ s'_1 ∈ Set.Icc 0 1, (↑(c' + ↑e) + s - (↑c' + s')) ^ 2 = (↑e_1 + s_1 - s'_1) ^ 2 ∧ lat w (↑(c' + ↑e) + s) (↑c' + s') ≤ ker w' e_1 s_1 s'_1
  refine ⟨e, s, hs, s', hs', by push_cast; ring, ?_⟩
  --> ⊢ lat w (↑(c' + ↑e) + s) (↑c' + s') ≤ ker w' e s s'
  rw [lat, bil_cell _ _ _ hs hs']
  --> ⊢ (∑ r ∈ range 3, be r s * ∑ r' ∈ range 3, be r' s' * if c' + ↑e + ↑r - 1 ∈ ZS ∧ c' + ↑r' - 1 ∈ ZS then w (c' + ↑e + ↑r - 1 - (c' + ↑r' - 1)).natAbs else 0) ≤ ker w' e s s'
  refine sum_le_sum fun r hr => mul_le_mul_of_nonneg_left (sum_le_sum fun q hq => mul_le_mul_of_nonneg_left ?_
    (be_nonneg hq hs')) (be_nonneg hr hs)
  --> r : ℕ;  hr : r ∈ range 3;  q : ℕ;  hq : q ∈ range 3
  --> ⊢ (if c' + ↑e + ↑r - 1 ∈ ZS ∧ c' + ↑q - 1 ∈ ZS then w (c' + ↑e + ↑r - 1 - (c' + ↑q - 1)).natAbs else 0) ≤ w' (ad (e + r) q)
  split_ifs with m
  --> m : c' + ↑e + ↑r - 1 ∈ ZS ∧ c' + ↑q - 1 ∈ ZS
  --> ⊢ w (c' + ↑e + ↑r - 1 - (c' + ↑q - 1)).natAbs ≤ w' (ad (e + r) q)
  · simp only [mem_ZS] at m; /-> m : (-84 ≤ c' + ↑e + ↑r - 1 ∧ c' + ↑e + ↑r - 1 < 84) ∧ -84 ≤ c' + ↑q - 1 ∧ c' + ↑q - 1 < 84 -/ exact (h _ (by omega)).trans (le_of_eq (congrArg _ (by unfold ad; /-> ⊢ (c' + ↑e + ↑r - 1 - (c' + ↑q - 1)).natAbs = e + r - q + (q - (e + r)) -/ omega)))
  --> m : ¬(c' + ↑e + ↑r - 1 ∈ ZS ∧ c' + ↑q - 1 ∈ ZS)  ⊢ 0 ≤ w' (ad (e + r) q)
  · exact h0 _

theorem ker_zero {w : ℕ → ℝ} {e n : ℕ} (h : ∀ d, ¬d < n → w d = 0) (he : n + 2 ≤ e) (s s') : ker w e s s' = 0 :=
  sum_eq_zero fun r _ => mul_eq_zero_of_right _ <| sum_eq_zero fun q hq => mul_eq_zero_of_right _ <| h _ (by
    --> ⊢ ¬ad (e + r) q < n
    simp at hq; unfold ad; /-> hq : q < 3  ⊢ ¬e + r - q + (q - (e + r)) < n -/ omega)

theorem ker_le {s s' : ℝ} (hs : s ∈ Set.Icc 0 1) (hs' : s' ∈ Set.Icc 0 1) : ∃ i < 32, ∃ j < 32, ∀ (w : ℕ → ℝ) (e : ℕ) (A B : ℝ),
    (∀ k < 3, ∀ l < 3, ∑ r ∈ range 3, bk i k r * ∑ q ∈ range 3, bk j l q * w (ad (e + r) q) ≤ A - B * zsq e i k j l) →
      ker w e s s' ≤ A - B * (dl2 * (e + s - s') ^ 2) := by
  have one {s : ℝ} (hs : s ∈ Set.Icc 0 1) : ∃ i < 32, ∀ (w : ℕ → ℝ) (a b c : ℝ),
      (∀ k < 3, ∑ r ∈ range 3, bk i k r * w r ≤ a + b * ct2 i k 1 + c * ct2 i k 2) → ∑ r ∈ range 3, be r s * w r ≤ a + b * s + c * s ^ 2 := by
    obtain ⟨i, hi, B, B0, B1, hB⟩ := controls (.inl rfl) (by norm_num : 0 < 32) hs
    --> i : ℕ;  hi : i < 32;  B : ℕ → ℝ;  B0 : ∀ (k : ℕ), 0 ≤ B k;  B1 : ∑ k ∈ range (2 + 1), B k = 1
    --> hB : ∀ x < 2 + 1, ∑ k ∈ range (2 + 1), B k * ctl 2 32 i k x = s ^ x
    refine ⟨i, hi, fun w a b c h => ?_⟩
    --> w : ℕ → ℝ;  a b c : ℝ;  h : ∀ k < 3, ∑ r ∈ range 3, bk i k r * w r ≤ a + b * ct2 i k 1 + c * ct2 i k 2
    have := sum_le_sum (s := range 3) fun k hk => mul_le_mul_of_nonneg_left (h k (mem_range.1 hk)) (B0 k)
    --> this : ∑ i_1 ∈ range 3, B i_1 * ∑ r ∈ range 3, bk i i_1 r * w r ≤ ∑ i_1 ∈ range 3, B i_1 * (a + b * ct2 i i_1 1 + c * ct2 i i_1 2)
    refine le_trans (le_of_eq ?_) (this.trans (le_of_eq ?_))
    --> ⊢ ∑ r ∈ range 3, be r s * w r = ∑ i_1 ∈ range 3, B i_1 * ∑ r ∈ range 3, bk i i_1 r * w r
    · simp only [be, bk, mul_sum, sum_mul]; symm; ps [1, 2]
      --> x✝² : x✝³ ∈ range 3;  x✝ : x✝¹ ∈ range 3
      --> ⊢ ∑ x ∈ range 3, B x * (bp x✝³ x✝¹ * ct2 i x x✝¹ * w x✝³) = bp x✝³ x✝¹ * s ^ x✝¹ * w x✝³
      rename_i x hx; rw [← hB x (mem_range.1 hx)]; simp only [Nat.reduceAdd, sum3, ct2]; /-> x : ℕ;  hx : x ∈ range 3  ⊢ B 0 * (bp x✝¹ x * ctl 2 32 i 0 x * w x✝¹) + B 1 * (bp x✝¹ x * ctl 2 32 i 1 x * w x✝¹) + B 2 * (bp x✝¹ x * ctl 2 32 i 2 x * w x✝¹) = bp x✝¹ x * (B 0 * ctl 2 32 i 0 x + B 1 * ctl 2 32 i 1 x + B 2 * ctl 2 32 i 2 x) * w x✝¹ -/ ring
    --> ⊢ ∑ i_1 ∈ range 3, B i_1 * (a + b * ct2 i i_1 1 + c * ct2 i i_1 2) = a + b * s + c * s ^ 2
    · have h1 := hB 1 (by simp); have h2 := hB 2 (by simp)
      --> h1 : ∑ k ∈ range (2 + 1), B k * ctl 2 32 i k 1 = s ^ 1
      --> h2 : ∑ k ∈ range (2 + 1), B k * ctl 2 32 i k 2 = s ^ 2
      simp only [Nat.reduceAdd, sum3, ct2] at *; linear_combination a * B1 + b * h1 + c * h2
  obtain ⟨i, hi, h1⟩ := one hs
  --> i : ℕ;  hi : i < 32
  --> h1 : ∀ (w : ℕ → ℝ) (a b c : ℝ), (∀ k < 3, ∑ r ∈ range 3, bk i k r * w r ≤ a + b * ct2 i k 1 + c * ct2 i k 2) → ∑ r ∈ range 3, be r s * w r ≤ a + b * s + c * s ^ 2
  obtain ⟨j, hj, h2⟩ := one hs'
  --> j : ℕ;  hj : j < 32
  --> h2 : ∀ (w : ℕ → ℝ) (a b c : ℝ), (∀ k < 3, ∑ r ∈ range 3, bk j k r * w r ≤ a + b * ct2 j k 1 + c * ct2 j k 2) → ∑ r ∈ range 3, be r s' * w r ≤ a + b * s' + c * s' ^ 2
  refine ⟨i, hi, j, hj, fun w e A B h => (h1 _ (A - B * dl2 * (e - s') ^ 2) (-B * dl2 * 2 * (e - s')) (-B * dl2) fun k hk => ?_).trans (by linarith)⟩
  --> w : ℕ → ℝ;  e : ℕ;  A B : ℝ
  --> h : ∀ k < 3, ∀ l < 3, ∑ r ∈ range 3, bk i k r * ∑ q ∈ range 3, bk j l q * w (ad (e + r) q) ≤ A - B * zsq e i k j l
  --> k : ℕ;  hk : k < 3
  --> ⊢ ∑ r ∈ range 3, bk i k r * ∑ q ∈ range 3, be q s' * w (ad (e + r) q) ≤ A - B * dl2 * (↑e - s') ^ 2 + -B * dl2 * 2 * (↑e - s') * ct2 i k 1 + -B * dl2 * ct2 i k 2
  have := h2 (fun q => ∑ r ∈ range 3, bk i k r * w (ad (e + r) q)) (A - B * dl2 * (e ^ 2 + 2 * e * ct2 i k 1 + ct2 i k 2))
    (B * dl2 * 2 * (e + ct2 i k 1)) (-B * dl2) fun l hl => by
      --> l : ℕ;  hl : l < 3
      --> ⊢ ∑ r ∈ range 3, bk j l r * ∑ r_1 ∈ range 3, bk i k r_1 * w (ad (e + r_1) r) ≤ A - B * dl2 * (↑e ^ 2 + 2 * ↑e * ct2 i k 1 + ct2 i k 2) + B * dl2 * 2 * (↑e + ct2 i k 1) * ct2 j l 1 + -B * dl2 * ct2 j l 2
      have := h k hk l hl; simp only [sum3, zsq] at this ⊢; linarith
  --> this : ∑ r ∈ range 3, be r s' * ∑ r_1 ∈ range 3, bk i k r_1 * w (ad (e + r_1) r) ≤ A - B * dl2 * (↑e ^ 2 + 2 * ↑e * ct2 i k 1 + ct2 i k 2) + B * dl2 * 2 * (↑e + ct2 i k 1) * s' + -B * dl2 * s' ^ 2
  simp only [sum3] at this ⊢; linarith

theorem tangent (g x y) : tanA g y - tanB g y * x ≤ gc g * Real.exp (-ga g * x) := by
  have := mul_le_mul_of_nonneg_left (Real.add_one_le_exp (ga g * (y - x))) (mul_pos (gc_pos g) (Real.exp_pos (-ga g * y))).le
  --> this : gc g * Real.exp (-ga g * y) * (ga g * (y - x) + 1) ≤ gc g * Real.exp (-ga g * y) * Real.exp (ga g * (y - x))
  rw [mul_assoc _ _ (Real.exp _), ← Real.exp_add, show -ga g * y + ga g * (y - x) = -ga g * x by ring] at this
  --> this : gc g * Real.exp (-ga g * y) * (ga g * (y - x) + 1) ≤ gc g * Real.exp (-ga g * x)
  unfold tanA tanB; /-> ⊢ gc g * Real.exp (-ga g * y) * (1 + ga g * y) - gc g * Real.exp (-ga g * y) * ga g * x ≤ gc g * Real.exp (-ga g * x) -/ linarith

theorem lat_w0 (h : Pot.Facts) {g : ℕ} (hg : g < 7) (t t' : ℝ) :
    lat (w0 g) t t' ≤ gc (40 + g) * Real.exp (-ga (40 + g) * (dl2 * (t - t') ^ 2)) + |epsK g| := by
  obtain ⟨e, s, hs, s', hs', eq, le⟩ := lat_le t t' (w := w0 g) (w' := w0p g)
    (fun d => by unfold w0p; split_ifs <;> simp) fun d hd => by simp [w0p, hd]
  --> e : ℕ;  s : ℝ;  hs : s ∈ Set.Icc 0 1;  s' : ℝ;  hs' : s' ∈ Set.Icc 0 1
  --> eq : (t - t') ^ 2 = (↑e + s - s') ^ 2;  le : lat (w0 g) t t' ≤ ker (w0p g) e s s'
  refine le.trans ?_
  --> ⊢ ker (w0p g) e s s' ≤ gc (40 + g) * Real.exp (-ga (40 + g) * (dl2 * (t - t') ^ 2)) + |epsK g|
  by_cases he : e < 170
  --> he : e < 170
  · obtain ⟨i, hi, j, hj, k⟩ := ker_le hs hs'
    --> i : ℕ;  hi : i < 32;  j : ℕ;  hj : j < 32
    --> k : ∀ (w : ℕ → ℝ) (e : ℕ) (A B : ℝ), (∀ k < 3, ∀ l < 3, ∑ r ∈ range 3, bk i k r * ∑ q ∈ range 3, bk j l q * w (ad (e + r) q) ≤ A - B * zsq e i k j l) → ker w e s s' ≤ A - B * (dl2 * (↑e + s - s') ^ 2)
    refine (k _ _ _ _ (h.2.2.2.1 e he g hg i hi j hj)).trans ?_
    --> ⊢ tA0 g (ad (32 * e + i) j) - tB0 g (ad (32 * e + i) j) * (dl2 * (↑e + s - s') ^ 2) ≤ …
    grw [← tangent, eq, tA0, tB0, add_sub_right_comm]
  --> he : ¬e < 170
  · rw [ker_zero (w := w0p g) (n := 168) (fun d hd => if_neg hd) (by omega)]; have := gc_pos (40 + g); /-> this : 0 < gc (40 + g)  ⊢ 0 ≤ gc (40 + g) * Real.exp (-ga (40 + g) * (dl2 * (t - t') ^ 2)) + |epsK g| -/ positivity

theorem lat_vs (h : Pot.Facts) {u : ℝ} (hu : 0 ≤ u) (t t' : ℝ) :
    lat (vsum · u) t t' ≤ ∑ g ∈ range 12, gc (47 + g) * Real.exp (-ga (47 + g) * (u + dl2 * (t - t') ^ 2)) + 0.000012 := by
  obtain ⟨-, -, -, -, c, ⟨z, l⟩, -⟩ := h
  --> c : ∀ u < 300, ∀ s < 2, ∀ e < 21, ∀ i < 32, ∀ j < 32, ∀ k < 3, ∀ l < 3, ∑ r ∈ range 3, bk i k r * kwS (u + s) e j l r ≤ tAS u s (ad (32 * e + i) j) - tBS u (ad (32 * e + i) j) * zsq e i k j l
  --> z : meshU 0 = 0;  l : ∀ d < 19, vnode 300 d ≤ 12e-6
  obtain ⟨e, s, hs, s', hs', eq, le⟩ := lat_le t t' (vsum_nonneg · u) fun _ _ => le_rfl
  --> e : ℕ;  s : ℝ;  hs : s ∈ Set.Icc 0 1;  s' : ℝ;  hs' : s' ∈ Set.Icc 0 1
  --> eq : (t - t') ^ 2 = (↑e + s - s') ^ 2
  --> le : lat (fun x => vsum x u) t t' ≤ ker (fun x => vsum x u) e s s'
  refine le.trans ?_
  --> ⊢ ker (fun x => vsum x u) e s s' ≤ …
  have p : 0 ≤ ∑ g ∈ range 12, gc (47 + g) * Real.exp (-ga (47 + g) * (u + dl2 * (t - t') ^ 2)) :=
    sum_nonneg fun g _ => (mul_pos (gc_pos _) (Real.exp_pos _)).le
  have z19 (u d) (hd : ¬d < 19) : vsum d u = 0 := by simp [vsum, vs, hd]
  have mono {w w' : ℕ → ℝ} (h : ∀ d, w d ≤ w' d) : ker w e s s' ≤ ker w' e s s' :=
    sum_le_sum fun r hr => mul_le_mul_of_nonneg_left (sum_le_sum fun q hq => mul_le_mul_of_nonneg_left (h _)
      (be_nonneg hq hs')) (be_nonneg hr hs)
  by_cases he : e < 21; swap
  --> he : ¬e < 21
  · rw [ker_zero (z19 u) (by omega)]; /-> ⊢ 0 ≤ ∑ g ∈ range 12, gc (47 + g) * Real.exp (-ga (47 + g) * (u + dl2 * (t - t') ^ 2)) + 12e-6 -/ linarith
  --> he : e < 21
  rcases le_total u (meshU 300) with k | k; swap
  --> k : meshU 300 ≤ u
  · refine (mono (w' := fun _ => 0.000012) fun d => ?_).trans (by simp only [ker, sum3, be0, be1, be2]; /-> ⊢ (1 - s) ^ 2 / 2 * ((1 - s') ^ 2 / 2 * 12e-6 + (1 / 2 + s' - s' ^ 2) * 12e-6 + s' ^ 2 / 2 * 12e-6) + (1 / 2 + s - s ^ 2) * ((1 - s') ^ 2 / 2 * 12e-6 + (1 / 2 + s' - s' ^ 2) * 12e-6 + s' ^ 2 / 2 * 12e-6) + s ^ 2 / 2 * ((1 - s') ^ 2 / 2 * 12e-6 + (1 / 2 + s' - s' ^ 2) * 12e-6 + s' ^ 2 / 2 * 12e-6) ≤ … -/ linarith)
    --> d : ℕ  ⊢ vsum d u ≤ 12e-6
    by_cases hd : d < 19
    --> hd : d < 19
    · refine le_trans ?_ (l d hd); unfold vnode vsum
      --> ⊢ ∑ g ∈ range 16, vs d g * Real.exp (-gb g * u) ≤ ∑ g ∈ range 16, vs d g * Real.exp (-gb g * meshU 300)
      refine sum_le_sum fun g _ => mul_le_mul_of_nonneg_left (Real.exp_le_exp.2 ?_) (vs_nonneg _ _)
      --> g : ℕ;  x✝ : g ∈ range 16  ⊢ -gb g * u ≤ -gb g * meshU 300
      nlinarith [gb_pos g]
    --> hd : ¬d < 19
    · rw [z19 u d hd]; /-> ⊢ 0 ≤ 12e-6 -/ norm_num
  --> k : u ≤ meshU 300
  obtain ⟨m, hm, mem⟩ := exists_mesh_cell meshU (by norm_num : 0 < 300) ⟨z ▸ hu, k⟩
  --> m : ℕ;  hm : m < 300;  mem : u ∈ Set.Icc (meshU m) (meshU (m + 1))
  obtain ⟨a, b, a0, b0, ab, hu⟩ := Icc_subset_segment mem
  --> a b : ℝ;  a0 : 0 ≤ a;  b0 : 0 ≤ b;  ab : a + b = 1;  hu : a • meshU m + b • meshU (m + 1) = u
  obtain ⟨i, hi, j, hj, k⟩ := ker_le hs hs'
  --> i : ℕ;  hi : i < 32;  j : ℕ;  hj : j < 32
  --> k : ∀ (w : ℕ → ℝ) (e : ℕ) (A B : ℝ), (∀ k < 3, ∀ l < 3, ∑ r ∈ range 3, bk i k r * ∑ q ∈ range 3, bk j l q * w (ad (e + r) q) ≤ A - B * zsq e i k j l) → ker w e s s' ≤ A - B * (dl2 * (↑e + s - s') ^ 2)
  have k0 := k (vnode m) _ _ _ (c m hm 0 (by simp) e he i hi j hj)
  --> k0 : ker (vnode m) e s s' ≤ tAS m 0 (ad (32 * e + i) j) - tBS m (ad (32 * e + i) j) * (dl2 * (↑e + s - s') ^ 2)
  have k1 := k (vnode (m + 1)) _ _ _ (c m hm 1 (by simp) e he i hi j hj)
  --> k1 : ker (vnode (m + 1)) e s s' ≤ tAS m 1 (ad (32 * e + i) j) - tBS m (ad (32 * e + i) j) * (dl2 * (↑e + s - s') ^ 2)
  simp only [smul_eq_mul] at hu
  --> hu : a * meshU m + b * meshU (m + 1) = u
  refine (mono (w' := fun d => a * vnode m d + b * vnode (m + 1) d) fun d => ?_).trans ?_
  --> d : ℕ  ⊢ vsum d u ≤ a * vnode m d + b * vnode (m + 1) d
  · simp only [vnode, vsum, mul_sum, ← sum_add_distrib]
    --> ⊢ ∑ g ∈ range 16, vs d g * Real.exp (-gb g * u) ≤ ∑ x ∈ range 16, (a * (vs d x * Real.exp (-gb x * meshU m)) + b * (vs d x * Real.exp (-gb x * meshU (m + 1))))
    refine sum_le_sum fun g _ => ?_
    --> g : ℕ;  x✝ : g ∈ range 16
    --> ⊢ vs d g * Real.exp (-gb g * u) ≤ a * (vs d g * Real.exp (-gb g * meshU m)) + b * (vs d g * Real.exp (-gb g * meshU (m + 1)))
    have := mul_le_mul_of_nonneg_left (convexOn_exp.2 (Set.mem_univ (-gb g * meshU m)) (Set.mem_univ (-gb g * meshU (m + 1))) a0 b0 ab) (vs_nonneg d g)
    --> this : vs d g * Real.exp (a • (-gb g * meshU m) + b • (-gb g * meshU (m + 1))) ≤ vs d g * (a • Real.exp (-gb g * meshU m) + b • Real.exp (-gb g * meshU (m + 1)))
    simp only [smul_eq_mul] at this
    --> this : vs d g * Real.exp (a * (-gb g * meshU m) + b * (-gb g * meshU (m + 1))) ≤ vs d g * (a * Real.exp (-gb g * meshU m) + b * Real.exp (-gb g * meshU (m + 1)))
    rw [show a * (-gb g * meshU m) + b * (-gb g * meshU (m + 1)) = -gb g * u by rw [← hu]; ring] at this; /-> this : vs d g * Real.exp (-gb g * u) ≤ … -/ linarith
  --> ⊢ ker (fun d => a * vnode m d + b * vnode (m + 1) d) e s s' ≤ …
  have t := sum_le_sum (s := range 12) fun g _ => tangent (47 + g) (u + dl2 * (t - t') ^ 2) (midS m (ad (32 * e + i) j))
  --> eq : (t✝ - t') ^ 2 = (↑e + s - s') ^ 2
  --> le : lat (fun x => vsum x u) t✝ t' ≤ ker (fun x => vsum x u) e s s'
  --> p : 0 ≤ ∑ g ∈ range 12, gc (47 + g) * Real.exp (-ga (47 + g) * (u + dl2 * (t✝ - t') ^ 2))
  --> t : ∑ i_1 ∈ range 12, (tanA (47 + i_1) (midS m (ad (32 * e + i) j)) - tanB (47 + i_1) (midS m (ad (32 * e + i) j)) * (u + dl2 * (t✝ - t') ^ 2)) ≤ ∑ i ∈ range 12, gc (47 + i) * Real.exp (-ga (47 + i) * (u + dl2 * (t✝ - t') ^ 2))
  --> ⊢ … ≤ ∑ g ∈ range 12, gc (47 + g) * Real.exp (-ga (47 + g) * (u + dl2 * (t✝ - t') ^ 2)) + 12e-6
  rw [sum_sub_distrib, ← sum_mul, ← tBS] at t
  --> t : ∑ x ∈ range 12, tanA (47 + x) (midS m (ad (32 * e + i) j)) - tBS m (ad (32 * e + i) j) * (u + dl2 * (t✝ - t') ^ 2) ≤ …
  trans a * ker (vnode m) e s s' + b * ker (vnode (m + 1)) e s s'
  --> ⊢ … ≤ a * ker (vnode m) e s s' + b * ker (vnode (m + 1)) e s s'
  · simp only [ker, sum3]; apply le_of_eq; ring
  --> ⊢ a * ker (vnode m) e s s' + b * ker (vnode (m + 1)) e s s' ≤ …
  grw [← t, k0, k1]; rw [eq, ← hu]
  --> ⊢ a * (tAS m 0 (ad (32 * e + i) j) - tBS m (ad (32 * e + i) j) * (dl2 * (↑e + s - s') ^ 2)) + b * (tAS m 1 (ad (32 * e + i) j) - tBS m (ad (32 * e + i) j) * (dl2 * (↑e + s - s') ^ 2)) ≤ ∑ x ∈ range 12, tanA (47 + x) (midS m (ad (32 * e + i) j)) - tBS m (ad (32 * e + i) j) * (a * meshU m + b * meshU (m + 1) + dl2 * (↑e + s - s') ^ 2) + 12e-6
  obtain rfl : b = 1 - a := by linarith
  --> ⊢ … + (1 - a) * … ≤ … - tBS m (ad (32 * e + i) j) * (a * meshU m + (1 - a) * meshU (m + 1) + dl2 * (↑e + s - s') ^ 2) + 12e-6
  simp only [tAS, add_zero]; apply le_of_eq; /-> ⊢ a * (∑ g ∈ range 12, tanA (47 + g) (midS m (ad (32 * e + i) j)) + 12e-6 - tBS m (ad (32 * e + i) j) * meshU m - …) + (1 - a) * (∑ g ∈ range 12, tanA (47 + g) (midS m (ad (32 * e + i) j)) + 12e-6 - tBS m (ad (32 * e + i) j) * meshU (m + 1) - …) = ∑ g ∈ range 12, tanA (47 + g) (midS m (ad (32 * e + i) j)) - … + 12e-6 -/ ring
end NS
end
end

-- Module Ker
def Ker.Facts : Prop :=
  (((Numerics.«mo» (0 : ℕ)) = (0 : ℕ)) ∧ (((Numerics.«ro» (0 : ℕ)) = (0 : ℕ)) ∧ (((Numerics.«lenq» (0 : ℕ)) = (4 : ℕ)) ∧ (((Numerics.«lenq» (1 : ℕ)) = (10 : ℕ)) ∧ (((Numerics.«hq» (0 : ℕ)) = (84 : ℕ)) ∧ (((Numerics.«hq» (1 : ℕ)) = (84 : ℕ)) ∧ ((0 : ℝ) < … (the rest restates the numerics in Lean)
section
noncomputable section
set_option autoImplicit false
set_option maxHeartbeats 400000
namespace NS
open QM Finset ComplexConjugate Numerics
open scoped RealInnerProductSpace
structure KF : Prop where
  mo0 : mo 0 = 0
  ro0 : ro 0 = 0
  l0 : lenq 0 = 4
  l1 : lenq 1 = 10
  h0 : hq 0 = 84
  h1 : hq 1 = 84
  eta : 0 < eta
  g : ∀ q < 2 + nR, mo (q + 1) = mo q + lenq q ∧ 2 * hq q * sdq q = 168 ∧ ∀ j < lenq q, grp (mo q + j) = q
  r : ∀ r < nR, ro (r + 1) = ro r + hq (2 + r) ∧ ∀ a < hq (2 + r), shl (ro r + a) = 2 + r ∧ posb (ro r + a) = sdq (2 + r) * (2 * a + 1)
  k : ∀ k < 168, nq k ≤ 2 + nR ∧ (∀ q < 2 + nR, q < nq k ∧ k < 2 * hq q ∨ nq k ≤ q ∧ 2 * hq q ≤ k) ∧ ∀ m < mo (nq k), m < 4 ∨ 0 < grp m
  Y : ∀ k < 168, ∀ D < 17, ∀ g < 2, psd (mo (nq k)) fun i j => (if i = j then 1 / 2 else 0) + sg g * Ym D k i j
  yd : ∀ k < 168, ∀ i < mo (nq k), ∀ j < mo (nq k), yD 0 (yO k + trg i j) = k ∧ yD 1 (yO k + trg i j) = max i j ∧ yD 2 (yO k + trg i j) = min i j
  B : ∀ k < 168, ∀ D < 28, psd 28 fun x y => (if x = y then 1 else 0) - ∑ j ∈ range 4, Bt D k j x * Bt D k j y
  F : ∀ s < 28, ∀ w < 2, ∀ b < nB, Flo s w b + Flen s w b ≤ 32 + nV s * 84
  G : ∀ p < 2, ∀ b < 84, ∀ a < 84, gLo b ≤ a ∧ a < gLo b + 5 ∨ Gp p a b = 0
  oh : ∀ q < nR, ∀ p < nR, ∀ k < 2 * min (hq (2 + q)) (hq (2 + p)), ohD 0 (ohO (2 + q) (2 + p) + k) = 2 + q ∧
    ohD 1 (ohO (2 + q) (2 + p) + k) = 2 + p ∧ ohD 2 (ohO (2 + q) (2 + p) + k) = k
  oo : ∀ b < nB, ∀ c < nB, ∀ r < 2, ooD 0 (ooE r b c) = shl b ∧ ooD 1 (ooE r b c) = shl c ∧ ooD 2 (ooE r b c) = dst r (posb b) (posb c)
  lh : ∀ p < nR, ∀ k < 2 * min 84 (hq (2 + p)), lhD 0 (lhO (2 + p) + k) = 2 + p ∧ lhD 1 (lhO (2 + p) + k) = k
  lo : ∀ a < 84, ∀ c < nB, ∀ r < 2, loD 0 (loE r a c) = shl c ∧ loD 1 (loE r a c) = dst r (2 * a + 1) (posb c)
  use : ∀ t < 28, ∀ n < nV t, ∀ y < 2, ∀ c < nB, useD t n y (shl c) ≠ 0 ∨ ∀ r < 2, ∀ i < 88, Ug (1 - y) c r i t n = 0

theorem toKF (h : Ker.Facts) : KF := by
  obtain ⟨⟨a, b, c, d, e, f, g⟩, h1, h2, h3, h4, h5, h6, h7, h8, h9, h10, h11, h12, h13, -⟩ := h
  --> a : mo 0 = 0;  b : ro 0 = 0;  c : lenq 0 = 4;  d : lenq 1 = 10;  e : hq 0 = 84;  f : hq 1 = 84
  --> g : 0 < eta
  --> h1 : ∀ q < 2 + nR, mo (q + 1) = mo q + lenq q ∧ 2 * hq q * sdq q = 168 ∧ ∀ j < lenq q, grp (mo q + j) = q
  --> h2 : ∀ r < nR, ro (r + 1) = ro r + hq (2 + r) ∧ ∀ a < hq (2 + r), shl (ro r + a) = 2 + r ∧ posb (ro r + a) = sdq (2 + r) * (2 * a + 1)
  --> h3 : ∀ k < 168, nq k ≤ 2 + nR ∧ (∀ q < 2 + nR, q < nq k ∧ k < 2 * hq q ∨ nq k ≤ q ∧ 2 * hq q ≤ k) ∧ ∀ m < mo (nq k), m < 4 ∨ 0 < grp m
  --> h4 : ∀ k < 168, ∀ D < 17, ∀ g < 2, psd (mo (nq k)) fun i j => (if i = j then 1 / 2 else 0) + sg g * Ym D k i j
  --> h5 : ∀ k < 168, ∀ i < mo (nq k), ∀ j < mo (nq k), yD 0 (yO k + trg i j) = k ∧ yD 1 (yO k + trg i j) = max i j ∧ yD 2 (yO k + trg i j) = min i j
  --> h6 : ∀ k < 168, ∀ D < 28, psd 28 fun x y => (if x = y then 1 else 0) - ∑ j ∈ range 4, Bt D k j x * Bt D k j y
  --> h7 : ∀ s < 28, ∀ w < 2, ∀ b < nB, Flo s w b + Flen s w b ≤ 32 + nV s * 84
  --> h8 : ∀ p < 2, ∀ b < 84, ∀ a < 84, gLo b ≤ a ∧ a < gLo b + 5 ∨ Gp p a b = 0
  --> h9 : ∀ q < nR, ∀ p < nR, ∀ k < 2 * min (hq (2 + q)) (hq (2 + p)), ohD 0 (ohO (2 + q) (2 + p) + k) = 2 + q ∧ ohD 1 (ohO (2 + q) (2 + p) + k) = 2 + p ∧ ohD 2 (ohO (2 + q) (2 + p) + k) = k
  --> h10 : ∀ b < nB, ∀ c < nB, ∀ r < 2, ooD 0 (ooE r b c) = shl b ∧ ooD 1 (ooE r b c) = shl c ∧ ooD 2 (ooE r b c) = dst r (posb b) (posb c)
  --> h11 : ∀ p < nR, ∀ k < 2 * min 84 (hq (2 + p)), lhD 0 (lhO (2 + p) + k) = 2 + p ∧ lhD 1 (lhO (2 + p) + k) = k
  --> h12 : ∀ a < 84, ∀ c < nB, ∀ r < 2, loD 0 (loE r a c) = shl c ∧ loD 1 (loE r a c) = dst r (2 * a + 1) (posb c)
  --> h13 : ∀ t < 28, ∀ n < nV t, ∀ y < 2, ∀ c < nB, useD t n y (shl c) ≠ 0 ∨ ∀ r < 2, ∀ i < 88, Ug (1 - y) c r i t n = 0
  exact ⟨a, b, c, d, e, f, g, h1, h2, h3, h4, h5, h6, h7, h8, h9, h10, h11, h12, h13⟩

theorem off_lt {o l : ℕ → ℕ} {n : ℕ} (h : ∀ q < n, o (q + 1) = o q + l q) {q j : ℕ} (hq : q < n) (hj : j < l q) : o q + j < o n := by
  induction n with
  --> h : ∀ q < 0, o (q + 1) = o q + l q;  hq : q < 0  ⊢ o q + j < o 0
  | zero => omega
  | succ n ih =>
    --> ih : (∀ q < n, o (q + 1) = o q + l q) → q < n → o q + j < o n;  h : ∀ q < n + 1, o (q + 1) = o q + l q
    --> hq : q < n + 1  ⊢ o q + j < o (n + 1)
    rw [h n (by simp)]
    --> ⊢ o q + j < o n + l n
    rcases Nat.lt_succ_iff_lt_or_eq.1 hq with k | rfl
    --> k : q < n
    · have := ih (fun q hq => h q (by omega)) k; /-> this : o q + j < o n -/ omega
    --> ih : (∀ q_1 < q, o (q_1 + 1) = o q_1 + l q_1) → q < q → o q + j < o q
    --> h : ∀ q_1 < q + 1, o (q_1 + 1) = o q_1 + l q_1;  hq : q < q + 1  ⊢ o q + j < o q + l q
    · omega
theorem KF.row (K : KF) {r a} (hr : r < nR) (ha : a < hq (2 + r)) : ro r + a < nB :=
  off_lt (l := fun r => hq (2 + r)) (fun r h => (K.r r h).1) hr ha
theorem KF.rows (K : KF) (f : ℕ → ℝ) : ∑ b ∈ range nB, f b = ∑ r ∈ range nR, ∑ a ∈ range (hq (2 + r)), f (ro r + a) :=
  sum_off K.ro0 (fun r h => (K.r r h).1) f
theorem KF.step (K : KF) {k} (hk : k < 168) : ∀ q < nq k, mo (q + 1) = mo q + lenq q := fun q h => (K.g q (h.trans_le (K.k k hk).1)).1
theorem KF.modes (K : KF) {k} (hk : k < 168) (f : ℕ → ℕ → ℝ) : ∑ m ∈ range (mo (nq k)), f (grp m) m =
    ∑ q ∈ range (2 + nR), if k < 2 * hq q then ∑ j ∈ range (lenq q), f q (mo q + j) else 0 := by
  rw [sum_off K.mo0 (K.step hk), ← sum_lt (K.k k hk).1]; sc q h
  --> q : ℕ;  h : q ∈ range (2 + nR)
  --> ⊢ (if q < nq k then ∑ j ∈ range (lenq q), f (grp (mo q + j)) (mo q + j) else 0) = …
  rw [mem_range] at h
  --> h : q < 2 + nR
  exact if_congr (by have := (K.k k hk).2.1 q h; omega) (sum_congr rfl fun j hj => by rw [(K.g q h).2.2 j (mem_range.1 hj)]) rfl
theorem KF.hq_le (K : KF) {q} (h : q < 2 + nR) : 2 * hq q ≤ 168 := Nat.le_of_dvd (by simp) ⟨_, (K.g q h).2.1.symm⟩

theorem Ym_symm (D k i j) : Ym D k i j = Ym D k j i := by simp only [Ym, trg, max_comm, min_comm]
theorem Pf_symm (g D k i j) : Pf g D k i j = Pf g D k j i := by
  simp only [Pf, Ym_symm D k i j, and_comm, or_comm, eq_comm, mul_comm (Ym _ _ _ i)]
theorem wh_eq (k t n s q x p y) : wh k t n s q x p y = ∑ g ∈ range 2, ∑ i ∈ range (lenq q), ∑ j ∈ range (lenq p),
    om g t s / 168 * (PT g (min (ad t s) 16) (yO k + trg (mo q + i) (mo p + j)) * (cmo k g q (mo q + i) t n s x * cmo k g p (mo p + j) t n s y)) := by
  simp only [wh, wh1, skip0]; simp only [mul_sum, sum_div]; ps [0, 1, 2]; /-> x✝⁴ : x✝⁵ ∈ range 2;  x✝² : x✝³ ∈ range (lenq q);  x✝ : x✝¹ ∈ range (lenq p)  ⊢ om x✝⁵ t s * (cmo k x✝⁵ q (mo q + x✝³) t n s x * (PT x✝⁵ (min (ad t s) 16) (yO k + trg (mo q + x✝³) (mo p + x✝¹)) * cmo k x✝⁵ p (mo p + x✝¹) t n s y)) / 168 = om x✝⁵ t s / 168 * (PT x✝⁵ (min (ad t s) 16) (yO k + trg (mo q + x✝³) (mo p + x✝¹)) * (cmo k x✝⁵ q (mo q + x✝³) t n s x * cmo k x✝⁵ p (mo p + x✝¹) t n s y)) -/ ring
theorem wh_symm (k t n s q x p y) : wh k t n s q x p y = wh k t n s p y q x := by
  simp only [wh_eq]; ps [0, 2, 1]; /-> x✝⁴ : x✝⁵ ∈ range 2;  x✝² : x✝³ ∈ range (lenq p);  x✝ : x✝¹ ∈ range (lenq q)  ⊢ om x✝⁵ t s / 168 * (PT x✝⁵ (min (ad t s) 16) (yO k + trg (mo q + x✝¹) (mo p + x✝³)) * (cmo k x✝⁵ q (mo q + x✝¹) t n s x * cmo k x✝⁵ p (mo p + x✝³) t n s y)) = om x✝⁵ t s / 168 * (PT x✝⁵ (min (ad t s) 16) (yO k + trg (mo p + x✝³) (mo q + x✝¹)) * (cmo k x✝⁵ p (mo p + x✝³) t n s y * cmo k x✝⁵ q (mo q + x✝¹) t n s x)) -/ simp only [trg, max_comm, min_comm, mul_comm]
theorem cmo_O {q} (h : 2 ≤ q) (k g m t n s x) : cmo k g q m t n s x = cOT g t s x m := by rw [cmo, if_neg (by omega), if_neg (by omega)]
theorem wh_dead {t s q x p y} (hp : 2 ≤ p) (h : actT t s p y = 0 ∨ 2 ≤ q ∧ actT t s q x = 0) (k n) : wh k t n s q x p y = 0 := by
  have one {q x p y} (hp : 2 ≤ p) (h : actT t s p y = 0) : wh k t n s q x p y = 0 := by
    rw [wh_eq]; refine sum_eq_zero fun g hg => sum_eq_zero fun i _ => sum_eq_zero fun j hj => ?_
    --> h✝ : actT t s p✝ y✝ = 0 ∨ 2 ≤ q✝ ∧ actT t s q✝ x✝¹ = 0;  g : ℕ;  hg : g ∈ range 2;  i : ℕ
    --> x✝ : i ∈ range (lenq q);  j : ℕ;  hj : j ∈ range (lenq p)
    --> ⊢ om g t s / 168 * (PT g (min (ad t s) 16) (yO k + trg (mo q + i) (mo p + j)) * (cmo k g q (mo q + i) t n s x * cmo k g p (mo p + j) t n s y)) = 0
    have : cOT g t s y (mo p + j) = 0 := by simpa using sum_eq_zero_iff.1 (sum_eq_zero_iff.1 h g hg) j hj
    simp [cmo_O hp, this]
  rcases h with h | h; /-> h : actT t s p y = 0 -/ exacts [one hp h, (wh_symm ..).trans (one h.1 h.2)]
theorem whO_eq (k t n s q x p y) : whO k t n s q x (2 + p) y = wh k t n s q x (2 + p) y := by
  rw [whO]; split_ifs with h; /-> h : actT t s (2 + p) y = 0 ∨ 2 ≤ q ∧ actT t s q x = 0  ⊢ 0 = wh k t n s q x (2 + p) y -/ exacts [(wh_dead (by omega) h _ _).symm, rfl]

def Wk (t n s q x p y D : ℕ) : ℝ := ∑ k ∈ range (2 * min (hq q) (hq p)), wh k t n s q x p y * cosk k D

theorem KF.WO_eq (K : KF) {q p a b r} (hq' : q < nR) (hp : p < nR) (ha : a < hq (2 + q)) (hb : b < hq (2 + p)) (hr : r < 2) (s x y t n) :
    WO s x y (ooE r (ro q + a) (ro p + b)) t = Wk t n s (2 + q) x (2 + p) y (dst r (sdq (2 + q) * (2 * a + 1)) (sdq (2 + p) * (2 * b + 1))) := by
  simp only [WO, K.oo _ (K.row hq' ha) _ (K.row hp hb) r hr, (K.r q hq').2 a ha, (K.r p hp).2 b hb, Wk]
  --> ⊢ (if actT t s (2 + p) y = 0 ∨ 2 ≤ 2 + q ∧ actT t s (2 + q) x = 0 then 0 else ∑ x_1 ∈ range (2 * min (hq (2 + q)) (hq (2 + p))), WOh t s x y (ohO (2 + q) (2 + p) + x_1) * cosk x_1 …) = ∑ k ∈ range (2 * min (hq (2 + q)) (hq (2 + p))), wh k t n s (2 + q) x (2 + p) y * cosk k (dst r (sdq (2 + q) * (2 * a + 1)) (sdq (2 + p) * (2 * b + 1)))
  split_ifs with h
  --> h : actT t s (2 + p) y = 0 ∨ 2 ≤ 2 + q ∧ actT t s (2 + q) x = 0
  --> ⊢ 0 = ∑ k ∈ range (2 * min (hq (2 + q)) (hq (2 + p))), wh k t n s (2 + q) x (2 + p) y * cosk k (dst r (sdq (2 + q) * (2 * a + 1)) (sdq (2 + p) * (2 * b + 1)))
  · simp [wh_dead (by omega) h]
  --> h : ¬(actT t s (2 + p) y = 0 ∨ 2 ≤ 2 + q ∧ actT t s (2 + q) x = 0)
  --> ⊢ ∑ x_1 ∈ range (2 * min (hq (2 + q)) (hq (2 + p))), WOh t s x y (ohO (2 + q) (2 + p) + x_1) * cosk x_1 (dst r (sdq (2 + q) * (2 * a + 1)) (sdq (2 + p) * (2 * b + 1))) = ∑ k ∈ range (2 * min (hq (2 + q)) (hq (2 + p))), wh k t n s (2 + q) x (2 + p) y * cosk k (dst r (sdq (2 + q) * (2 * a + 1)) (sdq (2 + p) * (2 * b + 1)))
  sc k hk; /-> k : ℕ;  hk : k ∈ range (2 * min (hq (2 + q)) (hq (2 + p)))  ⊢ WOh t s x y (ohO (2 + q) (2 + p) + k) * … = wh k t n s (2 + q) x (2 + p) y * cosk k (dst r (sdq (2 + q) * (2 * a + 1)) (sdq (2 + p) * (2 * b + 1))) -/ simp only [WOh, K.oh q hq' p hp k (mem_range.1 hk), whO_eq, wh_eq, cmo_O (Nat.le_add_right 2 _)]

theorem KF.WL_eq (K : KF) {q p a b r s x y t n} (hq' : hq q = 84) (hp : p < nR) (ha : a < 84) (hb : b < hq (2 + p)) (hr : r < 2) (hx : x < nV s)
    (hu : useD t n y (2 + p) ≠ 0) :
    WL s x y (loE r a (ro p + b)) t n q = Wk t n s q x (2 + p) y (dst r (2 * a + 1) (sdq (2 + p) * (2 * b + 1))) := by
  simp only [WL, K.lo _ ha _ (K.row hp hb) r hr, (K.r p hp).2 b hb, Wk, skip0, hq']
  --> ⊢ (if x < nV s ∧ useD t n y (2 + p) ≠ 0 then ∑ x_1 ∈ range (2 * min 84 (hq (2 + p))), WLh t n s x q y (lhO (2 + p) + x_1) * cosk x_1 … else 0) = ∑ x_1 ∈ range (2 * min 84 (hq (2 + p))), wh x_1 t n s q x (2 + p) y * cosk x_1 (dst r (2 * a + 1) (sdq (2 + p) * (2 * b + 1)))
  rw [if_pos ⟨hx, hu⟩]; sc k hk; simp only [WLh, K.lh p hp k (mem_range.1 hk), whO_eq]; /-> k : ℕ;  hk : k ∈ range (2 * min 84 (hq (2 + p)))  ⊢ (if x < nV s ∧ useD t n y (2 + p) ≠ 0 then wh k t n s q x (2 + p) y else 0) * cosk k … = wh k t n s q x (2 + p) y * cosk k … -/ rw [if_pos ⟨hx, hu⟩]

theorem Ft_dead {s w b} (h : Flen s w b = 0) (p r) : Ft s p w b r = 0 := if_neg (by omega)
theorem Fr_dead {s w b} (h : Flen s w b = 0) (p q) : Fr s p w b q = 0 := by simp [Fr, Ft_dead h]

theorem KF.ST_eq (K : KF) {s p y c} (hs : s < 28) (hp : p < 2) (hy : y < 2) (hc : c < nB) (w b) : SOv w b y c s p =
    (∑ n ∈ range (nV s), ∑ j ∈ range 84, Fr s p y c (n * 84 + j) * ∑ i ∈ range 84, Fr s p w b (n * 84 + i) * Gp p i j) / 2 := by
  simp only [SOv]; split_ifs with h; /-> h : Flen s w b = 0  ⊢ 0 = (∑ n ∈ range (nV s), ∑ j ∈ range 84, Fr s p y c (n * 84 + j) * ∑ i ∈ range 84, Fr s p w b (n * 84 + i) * Gp p i j) / 2 -/ · simp [Fr_dead h]
  --> h : ¬Flen s w b = 0
  --> ⊢ (∑ r ∈ range (Flen s y c), Ft s p y c (Flo s y c + r) * FB s p w b (Flo s y c + r)) / 2 = …
  congr 1
  --> ⊢ ∑ r ∈ range (Flen s y c), … = ∑ n ∈ range (nV s), …
  rw [sum_window (f := fun r => Ft s p y c r * FB s p w b r) (K.F s hs y hy c hc) fun r _ h => mul_eq_zero_of_left (if_neg (by omega)) _]
  --> ⊢ ∑ i ∈ range (32 + nV s * 84), Ft s p y c i * FB s p w b i = …
  trans ∑ q ∈ range (nV s * 84), Fr s p y c q * FGf s p w b q
  --> ⊢ … = ∑ q ∈ range (nV s * 84), Fr s p y c q * FGf s p w b q
  · rw [sum_range_add, add_comm]
    --> ⊢ ∑ x ∈ range (nV s * 84), Ft s p y c (32 + x) * FB s p w b (32 + x) + ∑ x ∈ range 32, Ft s p y c x * FB s p w b x = …
    simp only [Fr, skip0]
    --> ⊢ … = ∑ x ∈ range (nV s * 84), (Ft s p y c (32 + x) + if x < 84 then ∑ x_1 ∈ range 32, Ft s p y c x_1 * Bas s p x_1 x else 0) * FGf s p w b x
    simp only [add_mul, sum_add_distrib, ite_mul, zero_mul, sum_lt (Nat.le_mul_of_pos_left 84 (nV_pos s))]; congr 1
    --> ⊢ … = ∑ x ∈ range (nV s * 84), Ft s p y c (32 + x) * FGf s p w b x
    · sc q hq; /-> q : ℕ;  hq : q ∈ range (nV s * 84)  ⊢ Ft s p y c (32 + q) * FB s p w b (32 + q) = Ft s p y c (32 + q) * FGf s p w b q -/ simp [FB]
    --> ⊢ … = ∑ i ∈ range 84, (∑ x ∈ range 32, Ft s p y c x * Bas s p x i) * FGf s p w b i
    · simp only [sum_mul]; symm; ps [1]; rename_i r hr; /-> r : ℕ;  hr : r ∈ range 32  ⊢ ∑ x ∈ range 84, Ft s p y c r * Bas s p r x * FGf s p w b x = Ft s p y c r * FB s p w b r -/ simp only [FB, mem_range.1 hr, if_true, mul_sum, mul_assoc, FG]
  --> ⊢ ∑ q ∈ range (nV s * 84), Fr s p y c q * FGf s p w b q = …
  rw [sum_mul_range]; sc n hn; sc j hj; rw [mem_range] at hj
  --> n : ℕ;  hn : n ∈ range (nV s);  j : ℕ;  hj : j < 84
  --> ⊢ Fr s p y c (n * 84 + j) * FGf s p w b (n * 84 + j) = …
  rw [FGf, show (n * 84 + j) / 84 = n by omega, show (n * 84 + j) % 84 = j by omega,
    sum_window (n := 84) (f := fun i => Fr s p w b (n * 84 + i) * Gp p i j) (by unfold gLo; /-> ⊢ min (j - 2) 79 + 5 ≤ 84 -/ omega)
      fun i hi h => mul_eq_zero_of_right _ ((K.G p hp j hj i hi).resolve_left (by omega))]

def uf (s w b σ n : ℕ) (t : ℝ) : ℝ := ∑ i ∈ range 2 ×ˢ range 84, sg (i.1 * σ) * Fr s i.1 w b (n * 84 + i.2) / 2 * ep i.1 i.2 t
theorem tm_uf (s w b σ n) : Tm (uf s w b σ n) := .sum _ fun _ => (tm_ep _ _).cmul _
theorem ad_lt {σ τ : ℕ} (h : σ ∈ range 2) (k : τ ∈ range 2) : ad σ τ < 2 := by simp at h k; unfold ad; /-> h : σ ≤ 1;  k : τ ≤ 1  ⊢ σ - τ + (τ - σ) < 2 -/ omega

theorem int_sum2 {ι κ : Type*} (S : Finset ι) (T : Finset κ) (a : ι → ℝ) (b : κ → ℝ) {f : ι → ℝ → ℝ} {g : κ → ℝ → ℝ} (hf : ∀ i, Tm (f i)) (hg : ∀ i, Tm (g i)) :
    ∫ t, (∑ i ∈ S, a i * f i t) * ∑ j ∈ T, b j * g j t = ∑ i ∈ S, ∑ j ∈ T, a i * (∫ t, f i t * g j t) * b j :=
  integral_sum_mul_sum _ _ _ _ fun i _ j _ => ((hf i).mul (hg j).1).2

theorem KF.int_uf (K : KF) {s y c σ τ} (hs : s < 28) (hy : y < 2) (hc : c < nB) (hσ : σ < 2) (hτ : τ < 2) (w b) :
    ∑ n ∈ range (nV s), ∫ t, uf s w b σ n t * uf s y c τ n t =
      if ad σ τ = 0 then SOv w b y c s 0 + SOv w b y c s 1 else SOv w b y c s 0 - SOv w b y c s 1 := by
  trans ∑ p ∈ range 2, sg (p * σ) * sg (p * τ) * SOv w b y c s p; swap
  --> ⊢ ∑ p ∈ range 2, sg (p * σ) * sg (p * τ) * SOv w b y c s p = …
  · interval_cases σ <;> interval_cases τ <;> simp [sum2, ad, sub_eq_add_neg]
  --> ⊢ … = ∑ p ∈ range 2, sg (p * σ) * sg (p * τ) * SOv w b y c s p
  simp only [uf, int_sum2 _ _ _ _ (fun i : ℕ × ℕ => tm_ep i.1 i.2) fun i : ℕ × ℕ => tm_ep i.1 i.2]
  --> ⊢ ∑ n ∈ range (nV s), ∑ i ∈ range 2 ×ˢ range 84, ∑ j ∈ range 2 ×ˢ range 84, (sg (i.1 * σ) * Fr s i.1 w b (n * 84 + i.2) / 2 * ∫ (t : ℝ), ep i.1 i.2 t * ep j.1 j.2 t) * (sg (j.1 * τ) * Fr s j.1 y c (n * 84 + j.2) / 2) = …
  simp only [sum_product]; ps [1]; rename_i p hp
  --> p : ℕ;  hp : p ∈ range 2
  --> ⊢ ∑ x ∈ range (nV s), ∑ x_1 ∈ range 84, ∑ x_2 ∈ range 2, ∑ x_3 ∈ range 84, (sg (p * σ) * Fr s p w b (x * 84 + x_1) / 2 * ∫ (t : ℝ), ep p x_1 t * ep x_2 x_3 t) * (sg (x_2 * τ) * Fr s x_2 y c (x * 84 + x_3) / 2) = …
  rw [K.ST_eq hs (mem_range.1 hp) hy hc]; simp only [mul_sum, sum_div]; ps [0, 3, 1]; rename_i j hj i hi
  --> x✝ : x✝¹ ∈ range (nV s);  j : ℕ;  hj : j ∈ range 84;  i : ℕ;  hi : i ∈ range 84
  --> ⊢ ∑ x ∈ range 2, (sg (p * σ) * Fr s p w b (x✝¹ * 84 + i) / 2 * ∫ (t : ℝ), ep p i t * ep x j t) * (sg (x * τ) * Fr s x y c (x✝¹ * 84 + j) / 2) = sg (p * σ) * sg (p * τ) * (Fr s p y c (x✝¹ * 84 + j) * (Fr s p w b (x✝¹ * 84 + i) * Gp p i j) / 2)
  rw [sum_congr rfl fun q hq => by rw [int_ep (mem_range.1 hp) (mem_range.1 hq) (mem_range.1 hi) (mem_range.1 hj)]]
  --> ⊢ ∑ q ∈ range 2, (… * if p = q then 2 * Gp p i j else 0) * (sg (q * τ) * Fr s q y c (x✝¹ * 84 + j) / 2) = …
  simp only [mul_ite, ite_mul, mul_zero, zero_mul, sum_ite_eq, hp, if_true]; /-> ⊢ … * (2 * Gp p i j) * (sg (p * τ) * Fr s p y c (x✝¹ * 84 + j) / 2) = … -/ ring

def tw (σ a i : ℕ) (t : ℝ) : ℝ := two (a + 100) (a + i + 98) 1 (sg σ * t)
theorem tm_tw (σ a i) : Tm (tw σ a i) := by
  unfold tw sg; rcases neg_one_pow_eq_or ℝ σ with h | h <;> simp only [h, neg_mul, one_mul]
  --> h : (-1) ^ σ = 1  ⊢ Tm fun t => two (a + 100) (a + i + 98) 1 t
  exacts [tm_two _ _ _, (tm_two _ _ _).neg_arg]

theorem uf_bs {σ τ a : ℕ} (hσ : σ < 2) (hτ : τ < 2) (s w b n) :
    (fun t => uf s w b τ n t * by' (a + 100) (sg σ * t)) = fun t => ∑ i ∈ range 5, Ug w b (ad σ τ) (a + i) s n * tw σ a i t := by
  have one (t : ℝ) (y : ℕ) : by' (a + 100) t * by' y t = ∑ i ∈ range 5, if y = a + i + 98 then two (a + 100) (a + i + 98) 1 t else 0 := by
    by_cases h : y + 3 ≤ a + 100 ∨ a + 103 ≤ y
    --> h : y + 3 ≤ a + 100 ∨ a + 103 ≤ y
    · rw [sum_eq_zero fun i hi => if_neg (by simp at hi; /-> i : ℕ;  hi : i < 5  ⊢ ¬y = a + i + 98 -/ omega)]
      --> ⊢ by' (a + 100) t * by' y t = 0
      by_contra k; obtain ⟨k1, k2⟩ := mul_ne_zero_iff.1 k
      --> k : ¬by' (a + 100) t * by' y t = 0;  k1 : by' (a + 100) t ≠ 0;  k2 : by' y t ≠ 0  ⊢ False
      have k1 := mt bs_out k1; have k2 := mt bs_out k2
      --> k1 : ¬(t - (↑(a + 100) - 100) ≤ -1 ∨ 2 ≤ t - (↑(a + 100) - 100))
      --> k2 : ¬(t - (↑y - 100) ≤ -1 ∨ 2 ≤ t - (↑y - 100))
      rify at h; push_cast at k1; /-> h : ↑y + 3 ≤ ↑a + 100 ∨ ↑a + 103 ≤ ↑y;  k1 : ¬(t - (↑a + 100 - 100) ≤ -1 ∨ 2 ≤ t - (↑a + 100 - 100)) -/ grind
    --> h : ¬(y + 3 ≤ a + 100 ∨ a + 103 ≤ y)
    · rw [sum_eq_single_of_mem (y - (a + 98)) (mem_range.2 (by omega)) fun i _ hi => if_neg (by omega),
        show a + (y - (a + 98)) + 98 = y by omega]; /-> ⊢ by' (a + 100) t * by' y t = if y = y then two (a + 100) y 1 t else 0 -/ simp [two]
  have e (p) (t : ℝ) : ∑ j ∈ range 84, Fr s p w b (n * 84 + j) * (ep p j t * by' (a + 100) t) =
      ∑ i ∈ range 5, Fx s p w b n (a + i) * two (a + 100) (a + i + 98) 1 t := by
    rw [sum_congr rfl fun j hj => by
      --> j : ℕ;  hj : j ∈ range 84  ⊢ Fr s p w b (n * 84 + j) * (ep p j t * by' (a + 100) t) = ?m.364 j
      rw [ep, by_neg (by grind), mul_comm _ (by' (a + 100) t), mul_add (by' _ _), mul_left_comm (by' _ _), one, one, mul_sum, ← sum_add_distrib, mul_sum]]
    --> ⊢ ∑ j ∈ range 84, ∑ i ∈ range 5, Fr s p w b (n * 84 + j) * ((if j + 100 = a + i + 98 then two (a + 100) (a + i + 98) 1 t else 0) + sg p * if 199 - (j + 100) = a + i + 98 then two (a + 100) (a + i + 98) 1 t else 0) = …
    ps [1]; rename_i i hi; rw [Fx]; split_ifs with h1 h2
    --> i : ℕ;  hi : i ∈ range 5;  h1 : a + i < 2
    --> ⊢ ∑ x ∈ range 84, Fr s p w b (n * 84 + x) * ((if x + 100 = a + i + 98 then two (a + 100) (a + i + 98) 1 t else 0) + sg p * if 199 - (x + 100) = a + i + 98 then two (a + 100) (a + i + 98) 1 t else 0) = sg p * Fr s p w b (n * 84 + (1 - (a + i))) * two (a + 100) (a + i + 98) 1 t
    · rw [sum_eq_single_of_mem (1 - (a + i)) (by grind) fun j hj _ => by rw [if_neg (by grind), if_neg (by grind)]; /-> j : ℕ;  hj : j ∈ range 84;  x✝ : j ≠ 1 - (a + i)  ⊢ Fr s p w b (n * 84 + j) * (0 + sg p * 0) = 0 -/ simp,
        if_neg (by omega), if_pos (by omega)]; /-> ⊢ Fr s p w b (n * 84 + (1 - (a + i))) * (0 + sg p * two (a + 100) (a + i + 98) 1 t) = … -/ ring
    --> i : ℕ;  hi : i ∈ range 5;  h1 : ¬a + i < 2;  h2 : a + i < 86
    --> ⊢ ∑ x ∈ range 84, Fr s p w b (n * 84 + x) * ((if x + 100 = a + i + 98 then two (a + 100) (a + i + 98) 1 t else 0) + sg p * if 199 - (x + 100) = a + i + 98 then two (a + 100) (a + i + 98) 1 t else 0) = Fr s p w b (n * 84 + (a + i - 2)) * two (a + 100) (a + i + 98) 1 t
    · rw [sum_eq_single_of_mem (a + i - 2) (by grind) fun j hj _ => by rw [if_neg (by grind), if_neg (by grind)]; /-> j : ℕ;  hj : j ∈ range 84;  x✝ : j ≠ a + i - 2  ⊢ Fr s p w b (n * 84 + j) * (0 + sg p * 0) = 0 -/ simp,
        if_pos (by omega), if_neg (by omega)]; /-> ⊢ Fr s p w b (n * 84 + (a + i - 2)) * (two (a + 100) (a + i + 98) 1 t + sg p * 0) = … -/ ring
    --> i : ℕ;  hi : i ∈ range 5;  h1 : ¬a + i < 2;  h2 : ¬a + i < 86
    --> ⊢ ∑ x ∈ range 84, Fr s p w b (n * 84 + x) * ((if x + 100 = a + i + 98 then two (a + 100) (a + i + 98) 1 t else 0) + sg p * if 199 - (x + 100) = a + i + 98 then two (a + 100) (a + i + 98) 1 t else 0) = 0 * two (a + 100) (a + i + 98) 1 t
    · rw [sum_eq_zero fun j hj => by rw [if_neg (by grind), if_neg (by grind)]; simp, zero_mul]
  ext t
  --> t : ℝ
  --> ⊢ uf s w b τ n t * by' (a + 100) (sg σ * t) = ∑ i ∈ range 5, Ug w b (ad σ τ) (a + i) s n * tw σ a i t
  trans ∑ p ∈ range 2, sg (p * ad σ τ) / 2 * ∑ i ∈ range 5, Fx s p w b n (a + i) * two (a + 100) (a + i + 98) 1 (sg σ * t)
  --> ⊢ … = ∑ p ∈ range 2, sg (p * ad σ τ) / 2 * ∑ i ∈ range 5, Fx s p w b n (a + i) * two (a + 100) (a + i + 98) 1 (sg σ * t)
  · simp only [← e]; simp only [uf, sum_product, sum_mul, mul_sum]; sc p hp; sc j hj; rw [mem_range] at hp
    --> p : ℕ;  hp : p < 2;  j : ℕ;  hj : j ∈ range 84
    --> ⊢ sg (p * τ) * Fr s p w b (n * 84 + j) / 2 * ep p j t * by' (a + 100) (sg σ * t) = sg (p * ad σ τ) / 2 * (Fr s p w b (n * 84 + j) * (ep p j (sg σ * t) * by' (a + 100) (sg σ * t)))
    interval_cases p <;> interval_cases σ <;> interval_cases τ <;> simp [ep, ad] <;> ring
  --> ⊢ ∑ p ∈ range 2, sg (p * ad σ τ) / 2 * ∑ i ∈ range 5, Fx s p w b n (a + i) * two (a + 100) (a + i + 98) 1 (sg σ * t) = …
  · simp only [mul_sum]; ps [1]; simp only [sum2, Ug, tw, zero_mul, one_mul, sg_zero]; /-> x✝ : x✝¹ ∈ range 5  ⊢ 1 / 2 * (Fx s 0 w b n (a + x✝¹) * two (a + 100) (a + x✝¹ + 98) 1 (sg σ * t)) + sg (ad σ τ) / 2 * (Fx s 1 w b n (a + x✝¹) * two (a + 100) (a + x✝¹ + 98) 1 (sg σ * t)) = (Fx s 0 w b n (a + x✝¹) + sg (ad σ τ) * Fx s 1 w b n (a + x✝¹)) / 2 * two (a + 100) (a + x✝¹ + 98) 1 (sg σ * t) -/ ring

def xp (σ P : ℕ) : ℝ := sg σ * (P / 2)
theorem sum_tg2 {σ τ : ℕ} (hσ : σ < 2) (hτ : τ < 2) (k P Q : ℕ) :
    ∑ cs ∈ range 2, tg k cs (xp σ P) * tg k cs (xp τ Q) = cosk k (dst (ad σ τ) P Q) := by
  have : xp σ P - xp τ Q = dst (ad σ τ) P Q / 2 ∨ xp σ P - xp τ Q = -(dst (ad σ τ) P Q / 2) := by
    rcases le_total P Q with h | h <;> interval_cases σ <;> interval_cases τ <;> simp [xp, dst, ad, h] <;> grind
  rw [sum_tg, cosk_eq]; /-> ⊢ Real.cos (kk k * (xp σ P - xp τ Q)) = Real.cos (kk k * (↑(dst (ad σ τ) P Q) / 2)) -/ rcases this with h | h <;> simp [h]

theorem gz_eq (χ k cs) : gz χ k cs = fun t => ∑ i ∈ range 2 ×ˢ range 84, χ i.2 * tg k cs (xp i.1 (2 * i.2 + 1)) * by' (i.2 + 100) (sg i.1 * t) := by
  ext t; rw [gz, spl, sum_ZS, sum_product]; sc σ hσ; sc a ha; rw [mem_range] at hσ
  --> t : ℝ;  σ : ℕ;  hσ : σ < 2;  a : ℕ;  ha : a ∈ range 84
  --> ⊢ χ (fold (site σ a)) * tg k cs (↑(site σ a) + 1 / 2) * bs (t - ↑(site σ a)) = χ (σ, a).2 * tg k cs (xp (σ, a).1 (2 * (σ, a).2 + 1)) * by' ((σ, a).2 + 100) (sg (σ, a).1 * t)
  rw [show fold (site σ a) = a by unfold fold site; /-> ⊢ (max (if σ = 0 then ↑a else -1 - ↑a) (-1 - if σ = 0 then ↑a else -1 - ↑a)).toNat = a -/ split_ifs <;> omega]
  --> ⊢ χ a * tg k cs (↑(site σ a) + 1 / 2) * bs (t - ↑(site σ a)) = …
  interval_cases σ
  --> hσ : 0 < 2
  --> ⊢ χ a * tg k cs (↑(site 0 a) + 1 / 2) * bs (t - ↑(site 0 a)) = χ (0, a).2 * tg k cs (xp (0, a).1 (2 * (0, a).2 + 1)) * by' ((0, a).2 + 100) (sg (0, a).1 * t)
  · simp only [site, xp, by', sg_zero]; push_cast; /-> ⊢ χ a * tg k cs (↑a + 1 / 2) * bs (t - ↑a) = χ a * tg k cs (1 * ((2 * ↑a + 1) / 2)) * bs (1 * t - (↑a + 100 - 100)) -/ ring_nf
  --> hσ : 1 < 2
  --> ⊢ χ a * tg k cs (↑(site 1 a) + 1 / 2) * bs (t - ↑(site 1 a)) = χ (1, a).2 * tg k cs (xp (1, a).1 (2 * (1, a).2 + 1)) * by' ((1, a).2 + 100) (sg (1, a).1 * t)
  · rw [← bs_symm]; simp only [site, xp, by', sg_one]; push_cast; /-> ⊢ χ a * tg k cs (-1 - ↑a + 1 / 2) * bs (1 - (t - (-1 - ↑a))) = χ a * tg k cs (-1 * ((2 * ↑a + 1) / 2)) * bs (-1 * t - (↑a + 100 - 100)) -/ ring_nf

variable {F ι : Type*} [NormedAddCommGroup F] [NormedSpace ℝ F] [MeasureSpace F] [BorelSpace F]
  [FiniteDimensional ℝ F] [(volume : Measure F).IsAddHaarMeasure] (z : Slice ℝ F) (Φ : ℕ → H F) (s : ℕ)

def yv (w b σ : ℕ) : H F := ∑ ν ∈ range (nV s), az z (uf s w b σ ν) (Φ ν)
def Vv (k cs q t n x : ℕ) : H F := if q < 2 then mz z (gz (chi q) k cs) (Φ x) else
  ∑ i ∈ range 2 ×ˢ range (hq q), tg k cs (xp i.1 (sdq q * (2 * i.2 + 1))) • cz z (uf t (1 - x) (ro (q - 2) + i.2) i.1 n) (yv z Φ s x (ro (q - 2) + i.2) i.1)
def nT (q : ℕ) : ℕ := if q < 2 then nV s else 2
def xm (k cs g t n q m : ℕ) : H F := ∑ x ∈ range (nT s q), cmo k g q m t n s x • Vv z Φ s k cs q t n x
def Q1 (k cs g t n : ℕ) : ℝ := ∑ i ∈ range (mo (nq k)), ∑ j ∈ range (mo (nq k)),
  Pf g (min (ad t s) 16) k i j * ⟪xm z Φ s k cs g t n (grp i) i, xm z Φ s k cs g t n (grp j) j⟫
def Qs : ℝ := ∑ t ∈ range 28, ∑ n ∈ range (nV t), ∑ k ∈ range 168, ∑ cs ∈ range 2, ∑ g ∈ range 2, om g t s / 168 * Q1 z Φ s k cs g t n
def QQ (q p : ℕ) : ℝ := ∑ x ∈ range (nT s q), ∑ y ∈ range (nT s p), ∑ t ∈ range 28, ∑ n ∈ range (nV t), ∑ k ∈ range (2 * min (hq q) (hq p)),
  wh k t n s q x p y * ∑ cs ∈ range 2, ⟪Vv z Φ s k cs q t n x, Vv z Φ s k cs p t n y⟫

theorem Qs_QQ (K : KF) : Qs z Φ s = ∑ q ∈ range (2 + nR), ∑ p ∈ range (2 + nR), QQ z Φ s q p := by
  have e {k} (hk : k < 168) (cs g t n) : Q1 z Φ s k cs g t n = ∑ q ∈ range (2 + nR), ∑ p ∈ range (2 + nR), if k < 2 * min (hq q) (hq p) then
      ∑ i ∈ range (lenq q), ∑ j ∈ range (lenq p), PT g (min (ad t s) 16) (yO k + trg (mo q + i) (mo p + j)) *
        ⟪xm z Φ s k cs g t n q (mo q + i), xm z Φ s k cs g t n p (mo p + j)⟫ else 0 := by
    let f (q i p j) := PT g (min (ad t s) 16) (yO k + trg i j) * ⟪xm z Φ s k cs g t n q i, xm z Φ s k cs g t n p j⟫
    trans ∑ i ∈ range (mo (nq k)), ∑ j ∈ range (mo (nq k)), f (grp i) i (grp j) j
    --> ⊢ Q1 z Φ s k cs g t n = ∑ i ∈ range (mo (nq k)), ∑ j ∈ range (mo (nq k)), f (grp i) i (grp j) j
    · sc i hi; sc j hj; simp only [f, PT, K.yd k hk i (mem_range.1 hi) j (mem_range.1 hj)]
      --> i : ℕ;  hi : i ∈ range (mo (nq k));  j : ℕ;  hj : j ∈ range (mo (nq k))
      --> ⊢ Pf g (min (ad t s) 16) k i j * ⟪xm z Φ s k cs g t n (grp i) i, xm z Φ s k cs g t n (grp j) j⟫ = Pf g (min (ad t s) 16) k (max i j) (min i j) * ⟪xm z Φ s k cs g t n (grp i) i, xm z Φ s k cs g t n (grp j) j⟫
      rcases le_total i j with h | h
      --> h : i ≤ j
      · rw [max_eq_right h, min_eq_left h, Pf_symm]
      --> h : j ≤ i
      · rw [max_eq_left h, min_eq_right h]
    --> ⊢ ∑ i ∈ range (mo (nq k)), ∑ j ∈ range (mo (nq k)), f (grp i) i (grp j) j = …
    rw [K.modes hk fun q i => ∑ j ∈ range (mo (nq k)), f q i (grp j) j]; sc q hq'
    --> q : ℕ;  hq' : q ∈ range (2 + nR)
    --> ⊢ (if k < 2 * hq q then ∑ j ∈ range (lenq q), ∑ j_1 ∈ range (mo (nq k)), f q (mo q + j) (grp j_1) j_1 else 0) = …
    simp only [K.modes hk (f _ _), show ∀ p, k < 2 * min (hq q) (hq p) ↔ k < 2 * hq q ∧ k < 2 * hq p by omega, ite_and]
    --> ⊢ (if k < 2 * hq q then ∑ x ∈ range (lenq q), ∑ q_1 ∈ range (2 + nR), if k < 2 * hq q_1 then ∑ j ∈ range (lenq q_1), f q (mo q + x) q_1 (mo q_1 + j) else 0 else 0) = ∑ x ∈ range (2 + nR), if k < 2 * hq q then if k < 2 * hq x then ∑ i ∈ range (lenq q), ∑ j ∈ range (lenq x), PT g (min (ad t s) 16) (yO k + trg (mo q + i) (mo x + j)) * ⟪xm z Φ s k cs g t n q (mo q + i), xm z Φ s k cs g t n x (mo x + j)⟫ else 0 else 0
    rw [sum_comm]; /-> ⊢ (if k < 2 * hq q then ∑ y ∈ range (2 + nR), ∑ x ∈ range (lenq q), if k < 2 * hq y then ∑ j ∈ range (lenq y), f q (mo q + x) y (mo y + j) else 0 else 0) = … -/ simp only [sum_ite_irrel, sum_const_zero, f]
  rw [Qs, sum_congr rfl fun t _ => sum_congr rfl fun n _ => sum_congr rfl fun k hk => sum_congr rfl fun cs _ =>
    sum_congr rfl fun g _ => by rw [e (mem_range.1 hk)]]
  --> ⊢ (∑ t ∈ range 28, ∑ n ∈ range (nV t), ∑ k ∈ range 168, ∑ cs ∈ range 2, ∑ g ∈ range 2, om g t s / 168 * ∑ q ∈ range (2 + nR), ∑ p ∈ range (2 + nR), if k < 2 * min (hq q) (hq p) then ∑ i ∈ range (lenq q), ∑ j ∈ range (lenq p), PT g (min (ad t s) 16) (yO k + trg (mo q + i) (mo p + j)) * ⟪xm z Φ s k cs g t n q (mo q + i), xm z Φ s k cs g t n p (mo p + j)⟫ else 0) = …
  simp only [mul_sum]; ps [5, 6]; rename_i q h p _
  --> q : ℕ;  h : q ∈ range (2 + nR);  p : ℕ;  x✝ : p ∈ range (2 + nR)
  --> ⊢ (∑ x ∈ range 28, ∑ x_1 ∈ range (nV x), ∑ x_2 ∈ range 168, ∑ x_3 ∈ range 2, ∑ x_4 ∈ range 2, om x_4 x s / 168 * if x_2 < 2 * min (hq q) (hq p) then ∑ i ∈ range (lenq q), ∑ j ∈ range (lenq p), PT x_4 (min (ad x s) 16) (yO x_2 + trg (mo q + i) (mo p + j)) * ⟪xm z Φ s x_2 x_3 x_4 x x_1 q (mo q + i), xm z Φ s x_2 x_3 x_4 x x_1 p (mo p + j)⟫ else 0) = QQ z Φ s q p
  simp only [mul_ite, mul_zero, sum_ite_irrel, sum_const_zero, sum_lt (show 2 * min (hq q) (hq p) ≤ 168 by have := K.hq_le (mem_range.1 h); /-> this : 2 * hq q ≤ 168 -/ omega)]
  --> ⊢ ∑ x ∈ range 28, ∑ x_1 ∈ range (nV x), ∑ i ∈ range (2 * min (hq q) (hq p)), ∑ x_2 ∈ range 2, ∑ x_3 ∈ range 2, om x_3 x s / 168 * ∑ i_1 ∈ range (lenq q), ∑ j ∈ range (lenq p), PT x_3 (min (ad x s) 16) (yO i + trg (mo q + i_1) (mo p + j)) * ⟪xm z Φ s i x_2 x_3 x x_1 q (mo q + i_1), xm z Φ s i x_2 x_3 x x_1 p (mo p + j)⟫ = QQ z Φ s q p
  simp only [QQ, xm, inner_ss, inner_mm, mul_sum]; simp only [wh_eq, sum_mul]
  ps [7, 8, 0, 1, 2, 3, 4, 5, 6]; /-> x✝¹⁶ : x✝¹⁷ ∈ range (nT s q);  x✝¹⁴ : x✝¹⁵ ∈ range (nT s p);  x✝¹² : x✝¹³ ∈ range 28;  x✝¹⁰ : x✝¹¹ ∈ range (nV x✝¹³);  x✝⁸ : x✝⁹ ∈ range (2 * min (hq q) (hq p));  x✝⁶ : x✝⁷ ∈ range 2;  x✝⁴ : x✝⁵ ∈ range 2;  x✝² : x✝³ ∈ range (lenq q);  x✝ : x✝¹ ∈ range (lenq p)  ⊢ (long) -/ ring

def LLf (x y : ℕ) (t : ℝ) : ℝ :=
  bil (fun a b => ∑ q ∈ range 2, ∑ p ∈ range 2, chi q (fold a) * chi p (fold b) * WLL s x y q p (a - b).natAbs) t t
def QL : ℝ := ∑ x ∈ range (nV s), ∑ a ∈ range 84, ∑ i ∈ range 5, ∑ y ∈ range 2, ∑ c ∈ range nB, ∑ σ ∈ range 2, ∑ τ ∈ range 2,
  XLf s (ad σ τ) x a i y c * ⟪az z (tw σ a i) (Φ x), yv z Φ s y c τ⟫
def QO : ℝ := ∑ x ∈ range 2, ∑ b ∈ range nB, ∑ y ∈ range 2, ∑ c ∈ range nB, ∑ σ ∈ range 2, ∑ τ ∈ range 2,
  XOf s (ad σ τ) x b y c * ⟪yv z Φ s x b σ, yv z Φ s y c τ⟫
theorem bd_gz (χ k cs) : Bd (gz χ k cs) := bd_spl _ measurable_id

theorem QQ_LL (K : KF) : ∑ q ∈ range 2, ∑ p ∈ range 2, QQ z Φ s q p =
    ∑ x ∈ range (nV s), ∑ y ∈ range (nV s), mq (fun X => LLf s x y (z.get X)) (Φ x) (Φ y) := by
  have h84 {q} (h : q < 2) : hq q = 84 := by interval_cases q; /-> h : 0 < 2  ⊢ hq 0 = 84 -/ exacts [K.h0, K.h1]
  have e (x y t) : LLf s x y t = ∑ q ∈ range 2, ∑ p ∈ range 2, ∑ k ∈ range 168, WLLh s x y q p k * ∑ cs ∈ range 2, gz (chi q) k cs t * gz (chi p) k cs t := by
    simp only [sum_gz]; simp only [LLf, bil_eq, WLL, mul_sum]; ps [2, 3, 4, 0, 1]; /-> x✝⁸ : x✝⁹ ∈ range 2;  x✝⁶ : x✝⁷ ∈ range 2;  x✝⁴ : x✝⁵ ∈ range 168;  x✝³ : ℤ;  x✝² : x✝³ ∈ ZS;  x✝¹ : ℤ;  x✝ : x✝¹ ∈ ZS  ⊢ bs (t - ↑x✝³) * bs (t - ↑x✝¹) * (chi x✝⁹ (fold x✝³) * chi x✝⁷ (fold x✝¹) * (WLLh s x y x✝⁹ x✝⁷ x✝⁵ * cosk x✝⁵ (2 * (x✝³ - x✝¹).natAbs))) = WLLh s x y x✝⁹ x✝⁷ x✝⁵ * (bs (t - ↑x✝³) * bs (t - ↑x✝¹) * (chi x✝⁹ (fold x✝³) * chi x✝⁷ (fold x✝¹) * cosk x✝⁵ (2 * (x✝³ - x✝¹).natAbs))) -/ ring
  have b (χ k cs) : Bd fun X => gz χ k cs (z.get X) := (bd_gz ..).get z
  simp (disch := intros; fun_prop) only [e, mq_sum, mq_cmul]
  --> ⊢ … = ∑ x ∈ range (nV s), ∑ x_1 ∈ range (nV s), ∑ x_2 ∈ range 2, ∑ x_3 ∈ range 2, ∑ x_4 ∈ range 168, WLLh s x x_1 x_2 x_3 x_4 * ∑ i ∈ range 2, mq (fun x => gz (chi x_2) x_4 i (z.get x) * gz (chi x_3) x_4 i (z.get x)) (Φ x) (Φ x_1)
  symm; ps [2, 3]; rename_i q h p h'; rw [mem_range] at h h'
  --> q : ℕ;  h : q < 2;  p : ℕ;  h' : p < 2
  --> ⊢ ∑ x ∈ range (nV s), ∑ x_1 ∈ range (nV s), ∑ x_2 ∈ range 168, WLLh s x x_1 q p x_2 * ∑ i ∈ range 2, mq (fun x => gz (chi q) x_2 i (z.get x) * gz (chi p) x_2 i (z.get x)) (Φ x) (Φ x_1) = QQ z Φ s q p
  simp only [QQ, nT, Vv, h, h', if_true, h84 h, h84 h', mz_mz z z (bd_gz ..) (bd_gz ..)]; sc x hx; sc y hy
  --> x : ℕ;  hx : x ∈ range (nV s);  y : ℕ;  hy : y ∈ range (nV s)
  --> ⊢ ∑ x_1 ∈ range 168, WLLh s x y q p x_1 * ∑ i ∈ range 2, mq (fun x => gz (chi q) x_1 i (z.get x) * gz (chi p) x_1 i (z.get x)) (Φ x) (Φ y) = ∑ x_1 ∈ range 28, ∑ x_2 ∈ range (nV x_1), ∑ x_3 ∈ range (2 * min 84 84), wh x_3 x_1 x_2 s q x p y * ∑ x_4 ∈ range 2, mq (fun x => gz (chi q) x_3 x_4 (z.get x) * gz (chi p) x_3 x_4 (z.get x)) (Φ x) (Φ y)
  simp only [WLLh, mem_range.1 hx, mem_range.1 hy, and_self, if_true, sum_mul]; ps [1, 2]; /-> x✝² : x✝³ ∈ range 28;  x✝ : x✝¹ ∈ range (nV x✝³)  ⊢ ∑ x_1 ∈ range 168, wh x_1 x✝³ x✝¹ s q x p y * … = ∑ x_1 ∈ range (2 * min 84 84), wh x_1 x✝³ x✝¹ s q x p y * ∑ x_2 ∈ range 2, mq (fun x => gz (chi q) x_1 x_2 (z.get x) * gz (chi p) x_1 x_2 (z.get x)) (Φ x) (Φ y) -/ rfl

theorem az_yv (w b σ) : az z e0 (yv z Φ s w b σ) = yv z Φ s w b σ := by simp only [yv, map_sum, az_az z (tm_uf ..)]

def sm {ι : Type*} (S : Finset ι) (f : ι → ℝ) : ℝ := S.sum f
theorem sm_eq {ι : Type*} (S : Finset ι) (f : ι → ℝ) : S.sum f = sm S f := rfl
theorem mul_sm {ι : Type*} (S : Finset ι) (f : ι → ℝ) (c) : c * sm S f = sm S fun i => c * f i := mul_sum ..
theorem sm_mul {ι : Type*} (S : Finset ι) (f : ι → ℝ) (c) : sm S f * c = sm S fun i => f i * c := sum_mul ..
theorem sm_div {ι : Type*} (S : Finset ι) (f : ι → ℝ) (c) : sm S f / c = sm S fun i => f i / c := sum_div ..
theorem sm_prod {ι κ : Type*} (S : Finset ι) (T : Finset κ) (f) : sm (S ×ˢ T) f = sm S fun i => sm T fun j => f (i, j) := sum_product ..
end NS
end
end

-- Module Ker2
section
noncomputable section
set_option autoImplicit false
set_option maxHeartbeats 400000
namespace NS
open QM Finset ComplexConjugate Numerics
open scoped RealInnerProductSpace
variable {F ι : Type*} [NormedAddCommGroup F] [NormedSpace ℝ F] [MeasureSpace F] [BorelSpace F]
  [FiniteDimensional ℝ F] [(volume : Measure F).IsAddHaarMeasure] (z : Slice ℝ F) (Φ : ℕ → H F) (s : ℕ)

theorem QQ_OO (K : KF) : ∑ q ∈ range nR, ∑ p ∈ range nR, QQ z Φ s (2 + q) (2 + p) = QO z Φ s := by
  have n2 (q : ℕ) : ¬2 + q < 2 := by omega
  simp only [QO, K.rows, QQ, nT, Vv, n2, if_false, Nat.add_sub_cancel_left, inner_ss, inner_mm, (lc_cz z (tm_uf ..)).adj,
    az_cz z (tm_uf ..) (tm_uf ..), az_yv]
  dsimp only [sm_eq]; simp only [real_inner_smul_right, mul_sm, sm_prod]; unfold sm
  ps [2, 0, 9, 3, 1, 11, 8, 10]; rename_i x _ q h a ha y _ p h' b hb σ hσ τ hτ
  --> x : ℕ;  x✝¹ : x ∈ range 2;  q : ℕ;  h : q ∈ range nR;  a : ℕ;  ha : a ∈ range (hq (2 + q));  y : ℕ
  --> x✝ : y ∈ range 2;  p : ℕ;  h' : p ∈ range nR;  b : ℕ;  hb : b ∈ range (hq (2 + p));  σ : ℕ
  --> hσ : σ ∈ range 2;  τ : ℕ;  hτ : τ ∈ range 2  ⊢ (long)
  have l := ad_lt hσ hτ
  --> l : ad σ τ < 2  ⊢ (long)
  rw [mem_range] at h h' ha hb hσ hτ
  --> h : q < nR;  ha : a < hq (2 + q);  h' : p < nR;  hb : b < hq (2 + p);  hσ : σ < 2;  hτ : τ < 2
  --> ⊢ (long)
  simp only [XOf, skip0]; rw [sum_mul]; sc t ht
  --> t : ℕ;  ht : t ∈ range 28  ⊢ (long)
  rw [← K.int_uf (mem_range.1 ht) (by omega) (K.row h' hb) hσ hτ, mul_sum, sum_mul]; sc n hn
  --> n : ℕ;  hn : n ∈ range (nV t)  ⊢ (long)
  rw [K.WO_eq h h' ha hb l s x y t n]; simp only [Wk, ← sum_tg2 hσ hτ, sum_mul, mul_sum]; ps [0, 1]; /-> x✝² : x✝³ ∈ range (2 * min (hq (2 + q)) (hq (2 + p)));  x✝ : x✝¹ ∈ range 2  ⊢ (long) -/ ring

theorem QQ_LO (K : KF) : ∑ q ∈ range 2, ∑ p ∈ range nR, QQ z Φ s q (2 + p) = QL z Φ s := by
  have n2 (q : ℕ) : ¬2 + q < 2 := by omega
  have b (a σ) : Bd fun t => by' (a + 100) (sg σ * t) := (tm_by _).1.comp (by fun_prop)
  have e (χ k cs t w c τ n) (A B : H F) : ⟪mz z (gz χ k cs) A, cz z (uf t w c τ n) B⟫ = ∑ σ ∈ range 2, ∑ a ∈ range 84,
      χ a * tg k cs (xp σ (2 * a + 1)) * ⟪az z (fun x => uf t w c τ n x * by' (a + 100) (sg σ * x)) A, B⟫ := by
    rw [gz_eq, mz_sum z _ _ fun _ => b _ _, ← (lc_cz z (tm_uf ..)).symm.adj]
    --> ⊢ ⟪(az z (uf t w c τ n)) (∑ i ∈ range 2 ×ˢ range 84, (χ i.2 * tg k cs (xp i.1 (2 * i.2 + 1))) • (mz z fun t => by' (i.2 + 100) (sg i.1 * t)) A), B⟫ = …
    simp only [map_sum, map_smul, az_mz z (tm_uf ..) (b _ _), sum_inner, real_inner_smul_left, sum_product]
  rw [sum_congr rfl fun q h => by simp only [QQ, nT, Vv, n2, mem_range.1 h, if_true, if_false, Nat.add_sub_cancel_left, inner_sum, real_inner_smul_right, e]; /-> q : ℕ;  h : q ∈ range 2  ⊢ (long) -/ rfl]
  simp only [QL, K.rows]; dsimp only [sm_eq]; simp only [mul_sm, sm_prod]; unfold sm
  symm; rw [sum_congr rfl fun x _ => sum_congr rfl fun a _ => by simp only [sum_comm (s := range 5)]; rfl]; symm
  ps [2, 11, 3, 1, 9, 10, 8]; rename_i x hx a ha y hy p h' c hc σ hσ τ hτ
  --> x : ℕ;  hx : x ∈ range (nV s);  a : ℕ;  ha : a ∈ range 84;  y : ℕ;  hy : y ∈ range 2;  p : ℕ
  --> h' : p ∈ range nR;  c : ℕ;  hc : c ∈ range (hq (2 + p));  σ : ℕ;  hσ : σ ∈ range 2;  τ : ℕ
  --> hτ : τ ∈ range 2  ⊢ (long)
  have l := ad_lt hσ hτ
  --> l : ad σ τ < 2  ⊢ (long)
  rw [mem_range] at h' ha hc hσ hτ hx hy
  --> hx : x < nV s;  ha : a < 84;  hy : y < 2;  h' : p < nR;  hc : c < hq (2 + p);  hσ : σ < 2;  hτ : τ < 2
  --> ⊢ (long)
  simp only [uf_bs hσ hτ, az_sum z _ _ (tm_tw σ a), sum_inner, real_inner_smul_left, mul_sum, XLf, sum_mul]
  ps [5, 1, 2]; rename_i i hi t ht n hn; rw [mem_range] at hi ht hn
  --> i : ℕ;  hi : i < 5;  t : ℕ;  ht : t < 28;  n : ℕ;  hn : n < nV t  ⊢ (long)
  split_ifs with u
  --> u : useD t n y (shl (ro p + c)) = 0
  --> ⊢ ∑ x_1 ∈ range 2, ∑ x_2 ∈ range (2 * min (hq x_1) (hq (2 + p))), ∑ x_3 ∈ range 2, wh x_2 t n s x_1 x (2 + p) y * (tg x_2 x_3 (xp τ (sdq (2 + p) * (2 * c + 1))) * (chi x_1 a * tg x_2 x_3 (xp σ (2 * a + 1)) * (Ug (1 - y) (ro p + c) (ad σ τ) (a + i) t n * ⟪(az z (tw σ a i)) (Φ x), yv z Φ s y (ro p + c) τ⟫))) = 0 * ⟪(az z (tw σ a i)) (Φ x), yv z Φ s y (ro p + c) τ⟫
  · simp [(K.use t ht n hn y hy _ (K.row h' hc)).resolve_left (not_not.2 u) _ l (a + i) (by omega)]
  --> u : ¬useD t n y (shl (ro p + c)) = 0  ⊢ (long)
  rw [((K.r p h').2 c hc).1] at u
  --> u : ¬useD t n y (2 + p) = 0  ⊢ (long)
  rw [K.WL_eq K.h0 h' ha hc l hx u, K.WL_eq K.h1 h' ha hc l hx u, sum2, mul_add (Ug ..), add_mul]
  simp only [Wk, ← sum_tg2 hσ hτ, sum_mul, mul_sum, show chi 0 a = 1 from if_pos rfl]; congr 1 <;> (ps [0, 1]; ring)

theorem Qs_eq (K : KF) : Qs z Φ s = ∑ x ∈ range (nV s), ∑ y ∈ range (nV s), mq (fun X => LLf s x y (z.get X)) (Φ x) (Φ y) +
    2 * QL z Φ s + QO z Φ s := by
  have : ∑ p ∈ range nR, ∑ q ∈ range 2, QQ z Φ s (2 + p) q = QL z Φ s := by
    rw [← QQ_LO z Φ s K]; ps [1, 0]; rw [QQ, QQ, min_comm]; ps [1, 0, 2, 3, 4]; rw [wh_symm]; simp only [real_inner_comm]
  rw [Qs_QQ z Φ s K]; simp only [sum_range_add _ 2 nR, sum_add_distrib]
  --> ⊢ ∑ x ∈ range 2, ∑ p ∈ range 2, QQ z Φ s x p + ∑ x ∈ range 2, ∑ x_1 ∈ range nR, QQ z Φ s x (2 + x_1) + (∑ x ∈ range nR, ∑ p ∈ range 2, QQ z Φ s (2 + x) p + ∑ x ∈ range nR, ∑ x_1 ∈ range nR, QQ z Φ s (2 + x) (2 + x_1)) = …
  rw [QQ_LL z Φ s K, QQ_LO z Φ s K, QQ_OO z Φ s K, this]; /-> ⊢ … + QL z Φ s + (QL z Φ s + QO z Φ s) = ∑ x ∈ range (nV s), ∑ y ∈ range (nV s), mq (fun X => LLf s x y (z.get X)) (Φ x) (Φ y) + 2 * QL z Φ s + QO z Φ s -/ ring
end NS
end
end

-- Module Sec
def Sec.Facts : Prop :=
  (∀ «s» : ℕ, «s» < (28 : ℕ) → (∀ «y» : ℕ, «y» < (2 : ℕ) → (∀ «r» : ℕ, «r» < (284 : ℕ) → ((((Numerics.«cLo» «s» «y» «r») + (Numerics.«cLen» «s» «y» «r»)) ≤ Numerics.«nB») ∧ (∀ «c» : ℕ, «c» < Numerics.«nB» → ((((Numerics.«cLo» «s» «y» «r») ≤ «c») ∧ («c» < ((Numerics.«cLo» «s» … (the rest restates the numerics in Lean)
section
noncomputable section
set_option autoImplicit false
set_option maxHeartbeats 400000
namespace NS
open QM Finset ComplexConjugate Numerics
open scoped RealInnerProductSpace
theorem flo_dec {s x} (hs : s < 28) (hx : x < nV s) : fls (flo s x) = s ∧ flx (flo s x) = x := by
  unfold fls flx flo; unfold nV at hx; /-> hx : x < if s < 16 then min (s + 1) 3 else 1  ⊢ (if (if x = 0 then s else 12 + 16 * x + s) < 28 then if x = 0 then s else 12 + 16 * x + s else ((if x = 0 then s else 12 + 16 * x + s) - 28) % 16) = s ∧ (if (if x = 0 then s else 12 + 16 * x + s) < 28 then 0 else ((if x = 0 then s else 12 + 16 * x + s) - 12) / 16) = x -/ split_ifs at * <;> omega

def raw (s p : ℕ) (f : ℕ → ℝ) (u : ℕ) : ℝ := f (32 + u) + if u < 84 then ∑ r ∈ range 32, f r * Bas s p r u else 0
theorem raw_sum {ι : Type*} (S : Finset ι) (s p u) (f : ι → ℕ → ℝ) : raw s p (fun r => ∑ i ∈ S, f i r) u = ∑ i ∈ S, raw s p (f i) u := by
  simp only [raw, sum_add_distrib, sum_ite_irrel, sum_const_zero, sum_mul]; /-> ⊢ (∑ i ∈ S, f i (32 + u) + if u < 84 then ∑ x ∈ range 32, ∑ i ∈ S, f i x * Bas s p x u else 0) = ∑ i ∈ S, f i (32 + u) + if u < 84 then ∑ x ∈ S, ∑ r ∈ range 32, f x r * Bas s p r u else 0 -/ rw [sum_comm]
theorem raw_mul (s p u) (c : ℝ) (f : ℕ → ℝ) : raw s p (fun r => c * f r) u = c * raw s p f u := by
  simp only [raw, mul_add, mul_ite, mul_sum, mul_zero, mul_assoc]
theorem raw_Ft (s p w b u) : raw s p (fun r => Ft s p w b r) u = Fr s p w b u := by simp only [Fr, skip0, raw]
theorem par_eq {p} (hp : p < 2) (a b : ℝ) : (if p = 0 then a + b else a - b) = a + sg p * b := by
  interval_cases p <;> simp [sub_eq_add_neg]

theorem XLg_eq (f r a i y c) : XLg f r a i y c = XLf (fls f) r (flx f) a i y c := by
  simp only [XLg, XLf]; by_cases h : chi 1 a - 1 = 0
  --> h : chi 1 a - 1 = 0  ⊢ (long)
  · rw [if_pos h]; sc t ht; sc n hn; /-> t : ℕ;  ht : t ∈ range 28;  n : ℕ;  hn : n ∈ range (nV t)  ⊢ (if useD t n y (shl c) = 0 then 0 else Ug (1 - y) c r (a + i) t n * WLS f y (loE r a c) (flo t n)) = if useD t n y (shl c) = 0 then 0 else Ug (1 - y) c r (a + i) t n * (WL (fls f) (flx f) y (loE r a c) t n 0 + chi 1 a * WL (fls f) (flx f) y (loE r a c) t n 1) -/ simp only [WLS, WLb, flo_dec (mem_range.1 ht) (mem_range.1 hn), sub_eq_zero.1 h, one_mul]
  --> h : ¬chi 1 a - 1 = 0  ⊢ (long)
  · rw [if_neg h]; sc t ht; sc n hn; simp only [WLS, WLb, flo_dec (mem_range.1 ht) (mem_range.1 hn)]; exact if_congr Iff.rfl rfl (by ring)
theorem XL_par {p} (hp : p < 2) (f i y c) : (if p = 0 then XLb f i y c else XLc f i y c) = XL f i y c 0 + sg p * XL f i y c 1 := by
  rw [XLc, XLb, XLa, add_sub_cancel_right, par_eq hp]
theorem XO_par {p} (hp : p < 2) (s x b y c) : (if p = 0 then XOb s x b y c else XOc s x b y c) = XO s x b y c 0 + sg p * XO s x b y c 1 := by
  rw [XOc, XOb, XOa, add_sub_cancel_right, par_eq hp]

theorem col_win (h : Sec.Facts) {s r} (hs : s < 28) (hr : r < 284) (p) (X X' : ℕ → ℕ → ℝ) (e : ∀ y c, Flen s y c ≠ 0 → X y c = X' y c) :
    ∑ y ∈ range 2, ∑ c ∈ range (cLen s y r), X y (cLo s y r + c) * Ft s p y (cLo s y r + c) r = ∑ y ∈ range 2, ∑ c ∈ range nB, X' y c * Ft s p y c r := by
  sc y hy; obtain ⟨a, b⟩ := h.1 s hs y (mem_range.1 hy) r hr
  --> y : ℕ;  hy : y ∈ range 2;  a : cLo s y r + cLen s y r ≤ nB
  --> b : ∀ c < nB, cLo s y r ≤ c ∧ c < cLo s y r + cLen s y r ∨ r < Flo s y c ∨ Flo s y c + Flen s y c ≤ r
  --> ⊢ ∑ c ∈ range (cLen s y r), X y (cLo s y r + c) * Ft s p y (cLo s y r + c) r = ∑ c ∈ range nB, X' y c * Ft s p y c r
  rw [sum_window (f := fun c => X y c * Ft s p y c r) a fun c hc k => mul_eq_zero_of_right _ (if_neg (by have := b c hc; /-> c : ℕ;  hc : c < nB;  k : c < cLo s y r ∨ cLo s y r + cLen s y r ≤ c;  this : cLo s y r ≤ c ∧ c < cLo s y r + cLen s y r ∨ r < Flo s y c ∨ Flo s y c + Flen s y c ≤ r  ⊢ ¬(Flo s y c ≤ r ∧ r < Flo s y c + Flen s y c) -/ omega))]
  --> ⊢ ∑ i ∈ range nB, X y i * Ft s p y i r = ∑ c ∈ range nB, X' y c * Ft s p y c r
  sc c hc; by_cases k : Flen s y c = 0; /-> c : ℕ;  hc : c ∈ range nB;  k : Flen s y c = 0  ⊢ X y c * Ft s p y c r = X' y c * Ft s p y c r -/ exacts [by simp [Ft_dead k], by rw [e y c k]]
theorem raw_congr {s p u} (hu : u < nV s * 84) {f g : ℕ → ℝ} (h : ∀ r < 284, f r = g r) : raw s p f u = raw s p g u := by
  have := nV_le s
  --> this : nV s ≤ 3
  rw [raw, raw, h _ (by omega), sum_congr rfl fun r hr => by rw [h r (by grind)]]

theorem HL_eq (h : Sec.Facts) {s x p u} (hs : s < 28) (hx : x < nV s) (hp : p < 2) (hu : u < nV s * 84) (i) : HL (flo s x) p i u =
    ∑ y ∈ range 2, ∑ c ∈ range nB, (XLf s 0 x (i / 5) (i % 5) y c + sg p * XLf s 1 x (i / 5) (i % 5) y c) * Fr s p y c u := by
  simp only [← raw_Ft, ← raw_mul, ← raw_sum, HL, flo_dec hs hx]
  --> ⊢ (XLF (flo s x) p i (32 + u) + if u < 84 then ∑ x_1 ∈ range 32, XLF (flo s x) p i x_1 * Bas s p x_1 u else 0) = raw s p (fun r => ∑ i_1 ∈ range 2, ∑ i_2 ∈ range nB, (XLf s 0 x (i / 5) (i % 5) i_1 i_2 + sg p * XLf s 1 x (i / 5) (i % 5) i_1 i_2) * Ft s p i_1 i_2 r) u
  refine raw_congr hu fun r hr => ?_
  --> r : ℕ;  hr : r < 284  ⊢ XLF (flo s x) p i r = …
  simp only [XLF, XL_par hp, flo_dec hs hx]
  --> ⊢ ∑ x_1 ∈ range 2, ∑ x_2 ∈ range (cLen s x_1 r), (XL (flo s x) i x_1 (cLo s x_1 r + x_2) 0 + sg p * XL (flo s x) i x_1 (cLo s x_1 r + x_2) 1) * Ft s p x_1 (cLo s x_1 r + x_2) r = …
  exact col_win h hs hr p (fun y c => XL (flo s x) i y c 0 + sg p * XL (flo s x) i y c 1) _ fun y c k => by simp only [XL, XLg_eq, flo_dec hs hx, k, if_false]

theorem HO_eq (h : Sec.Facts) {s q p u} (hs : s < 28) (hq : q < nV s * 84) (hp : p < 2) (hu : u < nV s * 84) : HO s p q u =
    ∑ x ∈ range 2, ∑ b ∈ range nB, Fr s p x b q * ∑ y ∈ range 2, ∑ c ∈ range nB, (XOf s 0 x b y c + sg p * XOf s 1 x b y c) * Fr s p y c u -
      ∑ i ∈ range 12, pvD s p i q * pvD s p i u := by
  rw [HO]; congr 1
  --> ⊢ (HOF s p q (32 + u) + if u < 84 then ∑ r ∈ range 32, HOF s p q r * Bas s p r u else 0) = …
  simp only [← raw_Ft _ _ _ _ u, ← raw_mul, ← raw_sum]
  --> ⊢ … = raw s p (fun r => ∑ i ∈ range 2, ∑ i_1 ∈ range nB, Fr s p i i_1 q * ∑ i_2 ∈ range 2, ∑ i_3 ∈ range nB, (XOf s 0 i i_1 i_2 i_3 + sg p * XOf s 1 i i_1 i_2 i_3) * Ft s p i_2 i_3 r) u
  refine raw_congr hu fun r hr => ?_
  --> r : ℕ;  hr : r < 284  ⊢ HOF s p q r = …
  simp only [HOF, hq, if_true, skip0]; sc x hx; sc b hb
  --> x : ℕ;  hx : x ∈ range 2;  b : ℕ;  hb : b ∈ range nB
  --> ⊢ Fr s p x b q * XOF s p x b r = Fr s p x b q * ∑ i ∈ range 2, ∑ i_1 ∈ range nB, (XOf s 0 x b i i_1 + sg p * XOf s 1 x b i i_1) * Ft s p i i_1 r
  simp only [XOF, XO_par hp]; split_ifs with d; /-> d : Flen s x b = 0  ⊢ Fr s p x b q * 0 = … -/ · simp [Fr_dead d]
  --> d : ¬Flen s x b = 0
  --> ⊢ Fr s p x b q * ∑ x_1 ∈ range 2, ∑ x_2 ∈ range (cLen s x_1 r), (XO s x b x_1 (cLo s x_1 r + x_2) 0 + sg p * XO s x b x_1 (cLo s x_1 r + x_2) 1) * Ft s p x_1 (cLo s x_1 r + x_2) r = …
  congr 1
  --> ⊢ ∑ x_1 ∈ range 2, ∑ x_2 ∈ range (cLen s x_1 r), (XO s x b x_1 (cLo s x_1 r + x_2) 0 + sg p * XO s x b x_1 (cLo s x_1 r + x_2) 1) * Ft s p x_1 (cLo s x_1 r + x_2) r = ∑ i ∈ range 2, ∑ i_1 ∈ range nB, (XOf s 0 x b i i_1 + sg p * XOf s 1 x b i i_1) * Ft s p i i_1 r
  exact col_win h hs hr p (fun y c => XO s x b y c 0 + sg p * XO s x b y c 1) _ fun y c k => by simp only [XO, k, d, or_self, if_false]

def Wf (s x y : ℕ) : ℝ → ℝ := pw fun _ c u => ∑ r ∈ range 5, Wd s c x y r * u ^ r + if x = y then levB s x else 0
theorem bd_Wf (s x y) : Bd (Wf s x y) := by
  unfold Wf pw; /-> ⊢ Bd fun t => ∑ σ ∈ range 2, ∑ c ∈ range 85, cf σ c ((fun x_1 c u => ∑ r ∈ range 5, Wd s c x y r * u ^ r + if x = y then levB s x else 0) σ c) t -/ exact .sum _ fun _ => .sum _ fun _ => (tm_cf _ _ (by fun_prop)).1
def pf (s p i n : ℕ) (t : ℝ) : ℝ := ∑ a ∈ range 84, pvD s p i (n * 84 + a) * ep p a t
theorem tm_pf (s p i n) : Tm (pf s p i n) := .sum _ fun _ => (tm_ep _ _).cmul _

variable {F ι : Type*} [NormedAddCommGroup F] [NormedSpace ℝ F] [MeasureSpace F] [BorelSpace F]
  [FiniteDimensional ℝ F] [(volume : Measure F).IsAddHaarMeasure] (z : Slice ℝ F) (Φ Φ' : ℕ → H F) {s : ℕ}

theorem cell_bound (h : Sec.Facts) (hs : s < 29) {σ c : ℕ} (hσ : σ < 2) (hc : c < 85) (hd : ∀ x, Der z (Φ x) (Φ' x)) :
    ∑ x ∈ range (nV s), ∑ y ∈ range (nV s), ∑ i ∈ range 7, ∑ j ∈ range 7,
      Cm s c x y i j * ⟪xv z (Φ x) (Φ' x) σ (c * 6 + i), xv z (Φ y) (Φ' y) σ (c * 6 + j)⟫ ≤
    ∑ x ∈ range (nV s), 45000 / 49 * ⟪cut z σ c (Φ' x), cut z σ c (Φ' x)⟫ + ∑ x ∈ range (nV s), ∑ y ∈ range (nV s),
      mq (fun X => cf σ c (fun u => ∑ r ∈ range 5, Wd s c x y r * u ^ r + if x = y then levB s x else 0) (z.get X)) (Φ x) (Φ y) := by
  have e1 (x y) : mq (fun X => cf σ c (fun u => ∑ r ∈ range 5, Wd s c x y r * u ^ r + if x = y then levB s x else 0) (z.get X)) (Φ x) (Φ y) =
      ∑ r ∈ range 5, Wd s c x y r * mq (fun X => cf σ c (· ^ r) (z.get X)) (Φ x) (Φ y) +
        (if x = y then levB s x else 0) * mq (fun X => cf σ c (fun _ => 1) (z.get X)) (Φ x) (Φ y) := by
    have b (r) := (Bd.const (Wd s c x y r)).mul ((tmP σ c r).1.get z)
    --> b : ∀ (r : ℕ), Bd fun x_1 => Wd s c x y r * cf σ c (fun x => x ^ r) (z.get x_1)
    simp only [← mq_cmul]; rw [← mq_sum _ b, ← mq_add (.sum _ b) ((Bd.const _).mul ((tm1 σ c).1.get z))]
    --> ⊢ … = mq (fun x_1 => ∑ i ∈ range 5, Wd s c x y i * cf σ c (fun x => x ^ i) (z.get x_1) + (if x = y then levB s x else 0) * cf σ c (fun x => 1) (z.get x_1)) (Φ x) (Φ y)
    congr 1; ext X; unfold cf; /-> X : F  ⊢ (if sd (z.get X) = σ ∧ ⌊|z.get X|⌋₊ = c then … (|z.get X| - ↑c) else 0) = (∑ i ∈ range 5, Wd s c x y i * if sd (z.get X) = σ ∧ ⌊|z.get X|⌋₊ = c then (fun x => x ^ i) (|z.get X| - ↑c) else 0) + (if x = y then levB s x else 0) * if sd (z.get X) = σ ∧ ⌊|z.get X|⌋₊ = c then (fun x => 1) (|z.get X| - ↑c) else 0 -/ by_cases k : sd (z.get X) = σ ∧ ⌊|z.get X|⌋₊ = c <;> simp [k]
  --> e1 : ∀ (x y : ℕ), mq (fun X => cf σ c (fun u => ∑ r ∈ range 5, Wd s c x y r * u ^ r + if x = y then levB s x else 0) (z.get X)) (Φ x) (Φ y) = ∑ r ∈ range 5, Wd s c x y r * mq (fun X => cf σ c (fun x => x ^ r) (z.get X)) (Φ x) (Φ y) + (if x = y then levB s x else 0) * mq (fun X => cf σ c (fun x => 1) (z.get X)) (Φ x) (Φ y)
  have s7 (f : ℕ → ℝ) : ∑ i ∈ range 7, (if i % 6 = 0 then 0 else f i) = ∑ l ∈ range 5, f (l + 1) := by simp [sum_range_succ]
  simp only [e1]
  --> ⊢ … ≤ … + ∑ x ∈ range (nV s), ∑ x_1 ∈ range (nV s), (∑ r ∈ range 5, Wd s c x x_1 r * mq (fun X => cf σ c (fun x => x ^ r) (z.get X)) (Φ x) (Φ x_1) + (if x = x_1 then levB s x else 0) * mq (fun X => cf σ c (fun x => 1) (z.get X)) (Φ x) (Φ x_1))
  simp +contextual only [Cm, Mm, add_mul _ _ (inner ℝ _ _), ite_mul, zero_mul, sum_add_distrib, sum_ite_irrel, sum_const_zero, sum_ite_eq, if_true, s7,
    xv_mom, Nat.add_sub_cancel, ite_and, ← cut_sq]
  have p : ∑ x ∈ range (nV s), ∑ y ∈ range (nV s), ∑ l ∈ range 5, ∑ m ∈ range 5,
      (∑ r ∈ range 5, Wd s c x y r * ((2 * l + 1) * (2 * m + 1) * gl r l m)) * ⟪mom z σ c l (Φ x), mom z σ c m (Φ y)⟫ ≤
      ∑ x ∈ range (nV s), ∑ y ∈ range (nV s), ∑ r ∈ range 5, (Wd s c x y r * mq (fun X => cf σ c (· ^ r) (z.get X)) (Φ x) (Φ y) +
        (|Wd s c x y r| * err z σ c r (Φ x) + |Wd s c x y r| * err z σ c r (Φ y))) := by
    refine sum_le_sum fun x _ => sum_le_sum fun y _ => ?_
    --> x : ℕ;  x✝¹ : x ∈ range (nV s);  y : ℕ;  x✝ : y ∈ range (nV s)
    --> ⊢ ∑ l ∈ range 5, ∑ m ∈ range 5, (∑ r ∈ range 5, Wd s c x y r * ((2 * ↑l + 1) * (2 * ↑m + 1) * gl r l m)) * ⟪(mom z σ c l) (Φ x), (mom z σ c m) (Φ y)⟫ ≤ ∑ r ∈ range 5, (Wd s c x y r * mq (fun X => cf σ c (fun x => x ^ r) (z.get X)) (Φ x) (Φ y) + (|Wd s c x y r| * err z σ c r (Φ x) + |Wd s c x y r| * err z σ c r (Φ y)))
    trans ∑ r ∈ range 5, Wd s c x y r * ∑ l ∈ range 5, ∑ m ∈ range 5, (2 * l + 1) * (2 * m + 1) * gl r l m * ⟪mom z σ c l (Φ x), mom z σ c m (Φ y)⟫
    --> ⊢ … ≤ ∑ r ∈ range 5, Wd s c x y r * ∑ l ∈ range 5, ∑ m ∈ range 5, (2 * ↑l + 1) * (2 * ↑m + 1) * gl r l m * ⟪(mom z σ c l) (Φ x), (mom z σ c m) (Φ y)⟫
    · apply le_of_eq; simp only [sum_mul, mul_sum]; ps [2, 0, 1]; /-> x✝⁴ : x✝⁵ ∈ range 5;  x✝² : x✝³ ∈ range 5;  x✝ : x✝¹ ∈ range 5  ⊢ Wd s c x y x✝⁵ * ((2 * ↑x✝³ + 1) * (2 * ↑x✝¹ + 1) * gl x✝⁵ x✝³ x✝¹) * ⟪(mom z σ c x✝³) (Φ x), (mom z σ c x✝¹) (Φ y)⟫ = Wd s c x y x✝⁵ * ((2 * ↑x✝³ + 1) * (2 * ↑x✝¹ + 1) * gl x✝⁵ x✝³ x✝¹ * ⟪(mom z σ c x✝³) (Φ x), (mom z σ c x✝¹) (Φ y)⟫) -/ ring
    --> ⊢ ∑ r ∈ range 5, Wd s c x y r * ∑ l ∈ range 5, ∑ m ∈ range 5, (2 * ↑l + 1) * (2 * ↑m + 1) * gl r l m * … ≤ …
    refine sum_le_sum fun r _ => ?_
    --> r : ℕ;  x✝ : r ∈ range 5
    --> ⊢ Wd s c x y r * ∑ l ∈ range 5, ∑ m ∈ range 5, (2 * ↑l + 1) * (2 * ↑m + 1) * gl r l m * ⟪(mom z σ c l) (Φ x), (mom z σ c m) (Φ y)⟫ ≤ Wd s c x y r * mq (fun X => cf σ c (fun x => x ^ r) (z.get X)) (Φ x) (Φ y) + (|Wd s c x y r| * err z σ c r (Φ x) + |Wd s c x y r| * err z σ c r (Φ y))
    have := mul_le_mul_of_nonneg_left (cell_pot z c hσ r (Φ x) (Φ y)) (abs_nonneg (Wd s c x y r))
    --> this : |Wd s c x y r| * |mq (fun x => cf σ c (fun x => x ^ r) (z.get x)) (Φ x) (Φ y) - ∑ l ∈ range 5, ∑ m ∈ range 5, (2 * ↑l + 1) * (2 * ↑m + 1) * gl r l m * ⟪(mom z σ c l) (Φ x), (mom z σ c m) (Φ y)⟫| ≤ |Wd s c x y r| * (err z σ c r (Φ x) + err z σ c r (Φ y))
    rw [← abs_mul] at this; /-> this : |Wd s c x y r * (… - …)| ≤ … -/ linarith [(abs_le.1 this).1]
  simp only [sum_add_distrib] at p
  --> p : … ≤ ∑ x ∈ range (nV s), ∑ x_1 ∈ range (nV s), ∑ x_2 ∈ range 5, Wd s c x x_1 x_2 * mq (fun X => cf σ c (fun x => x ^ x_2) (z.get X)) (Φ x) (Φ x_1) + (∑ x ∈ range (nV s), ∑ x_1 ∈ range (nV s), ∑ x_2 ∈ range 5, |Wd s c x x_1 x_2| * err z σ c x_2 (Φ x) + ∑ x ∈ range (nV s), ∑ x_1 ∈ range (nV s), ∑ x_2 ∈ range 5, |Wd s c x x_1 x_2| * err z σ c x_2 (Φ x_1))
  --> ⊢ (long)
  have e2 : ∑ x ∈ range (nV s), ∑ y ∈ range (nV s), ∑ r ∈ range 5, |Wd s c x y r| * err z σ c r (Φ x) +
      ∑ x ∈ range (nV s), ∑ y ∈ range (nV s), ∑ r ∈ range 5, |Wd s c x y r| * err z σ c r (Φ y) =
      ∑ x ∈ range (nV s), ∑ r ∈ range 5, wsum s c x r * err z σ c r (Φ x) := by
    simp only [wsum, sum_mul, add_mul, sum_add_distrib]; congr 1
    --> ⊢ … = ∑ x ∈ range (nV s), ∑ x_1 ∈ range 5, ∑ i ∈ range (nV s), |Wd s c x i x_1| * err z σ c x_1 (Φ x)
    · ps [0, 2] <;> rfl
    --> ⊢ … = ∑ x ∈ range (nV s), ∑ x_1 ∈ range 5, ∑ i ∈ range (nV s), |Wd s c i x x_1| * err z σ c x_1 (Φ x)
    · ps [1, 2] <;> rfl
  have k (x) (hx : x ∈ range (nV s)) : ∑ i ∈ range 7, ∑ j ∈ range 7, KE i j * ⟪xv z (Φ x) (Φ' x) σ (c * 6 + i), xv z (Φ x) (Φ' x) σ (c * 6 + j)⟫ +
      ∑ l ∈ range 5, (levB s x * (2 * l + 1) - ∑ r ∈ range 5, wsum s c x r * erm r l) * ⟪mom z σ c l (Φ x), mom z σ c l (Φ x)⟫ +
      ∑ r ∈ range 5, wsum s c x r * err z σ c r (Φ x) ≤
      45000 / 49 * ⟪cut z σ c (Φ' x), cut z σ c (Φ' x)⟫ + levB s x * ⟪cut z σ c (Φ x), cut z σ c (Φ x)⟫ := by
    have a : ∑ i ∈ range 7, ∑ j ∈ range 7, KE i j * ⟪xv z (Φ x) (Φ' x) σ (c * 6 + i), xv z (Φ x) (Φ' x) σ (c * 6 + j)⟫ =
        ∑ l ∈ range 6, (if l < 4 then 1 else 1 / 2) * (2 * l + 1) * (45000 / 49) * ⟪mom z σ c l (Φ' x), mom z σ c l (Φ' x)⟫ := by
      simp only [KE, sum_mul]; ps [2]; rename_i l hl
      --> l : ℕ;  hl : l ∈ range 6
      --> ⊢ ∑ x_1 ∈ range 7, ∑ x_2 ∈ range 7, … * (dk l x_1 * dk l x_2) * ⟪xv z (Φ x) (Φ' x) σ (c * 6 + x_1), xv z (Φ x) (Φ' x) σ (c * 6 + x_2)⟫ = (if l < 4 then 1 else 1 / 2) * (2 * ↑l + 1) * (45000 / 49) * …
      rw [show ⟪mom z σ c l (Φ' x), mom z σ c l (Φ' x)⟫ = ⟪sg σ • mom z σ c l (Φ' x), sg σ • mom z σ c l (Φ' x)⟫ by
        rw [inner_mm]; interval_cases σ <;> simp, mom_der z hσ c (hd x) (mem_range.1 hl)]
      --> ⊢ … = … * ⟪∑ i ∈ range 7, dk l i • xv z (Φ x) (Φ' x) σ (c * 6 + i), ∑ i ∈ range 7, dk l i • xv z (Φ x) (Φ' x) σ (c * 6 + i)⟫
      simp only [inner_ss, inner_mm, mul_sum, mul_assoc]
    have b : ∑ r ∈ range 5, wsum s c x r * err z σ c r (Φ x) = ∑ l ∈ range 5, (∑ r ∈ range 5, wsum s c x r * erm r l) * ⟪mom z σ c l (Φ x), mom z σ c l (Φ x)⟫ +
        (∑ r ∈ range 5, wsum s c x r * erx r) * ⟪res z σ c 5 (Φ x), res z σ c 5 (Φ x)⟫ := by
      simp only [err, mul_add, sum_add_distrib, mul_sum, sum_mul, mul_assoc]; /-> ⊢ ∑ x_1 ∈ range 5, ∑ i ∈ range 5, wsum s c x x_1 * (erm x_1 i * ⟪(mom z σ c i) (Φ x), (mom z σ c i) (Φ x)⟫) + ∑ x_1 ∈ range 5, wsum s c x x_1 * (erx x_1 * …) = ∑ x_1 ∈ range 5, ∑ x_2 ∈ range 5, wsum s c x x_2 * (erm x_2 x_1 * ⟪(mom z σ c x_1) (Φ x), (mom z σ c x_1) (Φ x)⟫) + ∑ x_1 ∈ range 5, wsum s c x x_1 * (erx x_1 * ⟪res z σ c 5 (Φ x), res z σ c 5 (Φ x)⟫) -/ rw [sum_comm]
    have n5 := real_inner_self_nonneg (x := res z σ c 5 (Φ x))
    --> n5 : 0 ≤ ⟪res z σ c 5 (Φ x), res z σ c 5 (Φ x)⟫
    have c1 := mul_le_mul_of_nonneg_right (h.2.2.1 s hs c hc x (mem_range.1 hx)) n5
    --> c1 : (∑ r ∈ range 5, wsum s c x r * erx r) * ⟪res z σ c 5 (Φ x), res z σ c 5 (Φ x)⟫ ≤ 4132 * ⟪res z σ c 5 (Φ x), res z σ c 5 (Φ x)⟫
    have c2 := cell_poinc z c hσ (hd x)
    --> c2 : 9 * ⟪res z σ c 5 (Φ x), res z σ c 5 (Φ x)⟫ ≤ ⟪res z σ c 4 (Φ' x), res z σ c 4 (Φ' x)⟫
    have c3 := real_inner_self_nonneg (x := res z σ c 6 (Φ' x))
    --> c3 : 0 ≤ ⟪res z σ c 6 (Φ' x), res z σ c 6 (Φ' x)⟫
    have c4 := mul_nonneg (by unfold levB; positivity : 0 ≤ levB s x) n5
    --> c4 : 0 ≤ levB s x * ⟪res z σ c 5 (Φ x), res z σ c 5 (Φ x)⟫
    rw [res_sq z c hσ (by simp)] at c3 c4; rw [res_sq z c hσ (n := 4) (by simp)] at c2
    --> c2 : … ≤ ⟪(cut z σ c) (Φ' x), (cut z σ c) (Φ' x)⟫ - ∑ l ∈ range 4, (2 * ↑l + 1) * ⟪(mom z σ c l) (Φ' x), (mom z σ c l) (Φ' x)⟫
    --> c3 : 0 ≤ ⟪(cut z σ c) (Φ' x), (cut z σ c) (Φ' x)⟫ - ∑ l ∈ range 6, (2 * ↑l + 1) * ⟪(mom z σ c l) (Φ' x), (mom z σ c l) (Φ' x)⟫
    --> c4 : 0 ≤ levB s x * (⟪(cut z σ c) (Φ x), (cut z σ c) (Φ x)⟫ - ∑ l ∈ range 5, (2 * ↑l + 1) * ⟪(mom z σ c l) (Φ x), (mom z σ c l) (Φ x)⟫)
    rw [a, b]; simp only [sum_range_succ, sum_range_zero, Nat.reduceLT, ↓reduceIte] at c1 c2 c3 c4 ⊢
    --> c1 : (0 + wsum s c x 0 * erx 0 + wsum s c x 1 * erx 1 + wsum s c x 2 * erx 2 + wsum s c x 3 * erx 3 + wsum s c x 4 * erx 4) * … ≤ …
    --> c2 : … ≤ … - (0 + (2 * ↑0 + 1) * ⟪(mom z σ c 0) (Φ' x), (mom z σ c 0) (Φ' x)⟫ + (2 * ↑1 + 1) * ⟪(mom z σ c 1) (Φ' x), (mom z σ c 1) (Φ' x)⟫ + (2 * ↑2 + 1) * ⟪(mom z σ c 2) (Φ' x), (mom z σ c 2) (Φ' x)⟫ + (2 * ↑3 + 1) * ⟪(mom z σ c 3) (Φ' x), (mom z σ c 3) (Φ' x)⟫)
    --> c3 : 0 ≤ … - (0 + (2 * ↑0 + 1) * ⟪(mom z σ c 0) (Φ' x), (mom z σ c 0) (Φ' x)⟫ + (2 * ↑1 + 1) * ⟪(mom z σ c 1) (Φ' x), (mom z σ c 1) (Φ' x)⟫ + (2 * ↑2 + 1) * ⟪(mom z σ c 2) (Φ' x), (mom z σ c 2) (Φ' x)⟫ + (2 * ↑3 + 1) * ⟪(mom z σ c 3) (Φ' x), (mom z σ c 3) (Φ' x)⟫ + (2 * ↑4 + 1) * ⟪(mom z σ c 4) (Φ' x), (mom z σ c 4) (Φ' x)⟫ + (2 * ↑5 + 1) * ⟪(mom z σ c 5) (Φ' x), (mom z σ c 5) (Φ' x)⟫)
    --> c4 : 0 ≤ levB s x * (… - (0 + (2 * ↑0 + 1) * ⟪(mom z σ c 0) (Φ x), (mom z σ c 0) (Φ x)⟫ + (2 * ↑1 + 1) * ⟪(mom z σ c 1) (Φ x), (mom z σ c 1) (Φ x)⟫ + (2 * ↑2 + 1) * ⟪(mom z σ c 2) (Φ x), (mom z σ c 2) (Φ x)⟫ + (2 * ↑3 + 1) * ⟪(mom z σ c 3) (Φ x), (mom z σ c 3) (Φ x)⟫ + (2 * ↑4 + 1) * ⟪(mom z σ c 4) (Φ x), (mom z σ c 4) (Φ x)⟫))
    --> ⊢ (long)
    push_cast at c2 c3 c4 ⊢; /-> c2 : … ≤ … - (0 + (2 * 0 + 1) * … + (2 * 1 + 1) * … + (2 * 2 + 1) * … + (2 * 3 + 1) * …);  c3 : 0 ≤ … - (0 + (2 * 0 + 1) * … + (2 * 1 + 1) * … + (2 * 2 + 1) * … + (2 * 3 + 1) * … + (2 * 4 + 1) * … + (2 * 5 + 1) * …);  c4 : 0 ≤ levB s x * (… - (0 + (2 * 0 + 1) * … + (2 * 1 + 1) * … + (2 * 2 + 1) * … + (2 * 3 + 1) * … + (2 * 4 + 1) * …))  ⊢ (long) -/ linarith
  have k := sum_le_sum k
  simp only [sum_add_distrib] at k; /-> k : ∑ x ∈ range (nV s), … + ∑ x ∈ range (nV s), … + ∑ x ∈ range (nV s), … ≤ ∑ x ∈ range (nV s), … + ∑ x ∈ range (nV s), …  ⊢ (long) -/ linarith

theorem local_bound (h : Sec.Facts) (hs : s < 29) (hd : ∀ x, Der z (Φ x) (Φ' x)) :
    (∑ p ∈ range 2, ∑ x ∈ range (nV s), ∑ g ∈ range 511, ∑ y ∈ range (nV s), ∑ k ∈ range 511,
      Lo s x g y k * ⟪Xv z (Φ x) (Φ' x) p g, Xv z (Φ y) (Φ' y) p k⟫) / 2 ≤
    ∑ x ∈ range (nV s), 45000 / 49 * ⟪Φ' x, Φ' x⟫ + ∑ x ∈ range (nV s), ∑ y ∈ range (nV s), mq (fun X => Wf s x y (z.get X)) (Φ x) (Φ y) := by
  have := sum_le_sum (s := range 2) fun σ hσ => sum_le_sum (s := range 85) fun c hc => cell_bound z Φ Φ' h hs (mem_range.1 hσ) (mem_range.1 hc) hd
  simp only [sum_add_distrib] at this
  refine le_trans (le_of_eq ?_) (this.trans (add_le_add ?_ (le_of_eq ?_)))
  --> ⊢ … = ∑ i ∈ range 2, ∑ i_1 ∈ range 85, ∑ x ∈ range (nV s), ∑ y ∈ range (nV s), ∑ i_2 ∈ range 7, ∑ j ∈ range 7, Cm s i_1 x y i_2 j * ⟪xv z (Φ x) (Φ' x) i (i_1 * 6 + i_2), xv z (Φ y) (Φ' y) i (i_1 * 6 + j)⟫
  · trans ∑ σ ∈ range 2, ∑ x ∈ range (nV s), ∑ g ∈ range 511, ∑ y ∈ range (nV s), ∑ k ∈ range 511,
      Lo s x g y k * ⟪xv z (Φ x) (Φ' x) σ g, xv z (Φ y) (Φ' y) σ k⟫
    --> ⊢ … = ∑ σ ∈ range 2, ∑ x ∈ range (nV s), ∑ g ∈ range 511, ∑ y ∈ range (nV s), ∑ k ∈ range 511, Lo s x g y k * ⟪xv z (Φ x) (Φ' x) σ g, xv z (Φ y) (Φ' y) σ k⟫
    · simp only [sum2, ← sum_add_distrib, sum_div]; ps [0, 1, 2, 3]
      --> x✝⁶ : x✝⁷ ∈ range (nV s);  x✝⁴ : x✝⁵ ∈ range 511;  x✝² : x✝³ ∈ range (nV s);  x✝ : x✝¹ ∈ range 511
      --> ⊢ (Lo s x✝⁷ x✝⁵ x✝³ x✝¹ * ⟪Xv z (Φ x✝⁷) (Φ' x✝⁷) 0 x✝⁵, Xv z (Φ x✝³) (Φ' x✝³) 0 x✝¹⟫ + Lo s x✝⁷ x✝⁵ x✝³ x✝¹ * ⟪Xv z (Φ x✝⁷) (Φ' x✝⁷) 1 x✝⁵, Xv z (Φ x✝³) (Φ' x✝³) 1 x✝¹⟫) / 2 = Lo s x✝⁷ x✝⁵ x✝³ x✝¹ * ⟪xv z (Φ x✝⁷) (Φ' x✝⁷) 0 x✝⁵, xv z (Φ x✝³) (Φ' x✝³) 0 x✝¹⟫ + Lo s x✝⁷ x✝⁵ x✝³ x✝¹ * ⟪xv z (Φ x✝⁷) (Φ' x✝⁷) 1 x✝⁵, xv z (Φ x✝³) (Φ' x✝³) 1 x✝¹⟫
      simp only [Xv, inner_add_left, inner_add_right, real_inner_smul_left, real_inner_smul_right, sg_zero, sg_one]; ring
    --> ⊢ ∑ σ ∈ range 2, ∑ x ∈ range (nV s), ∑ g ∈ range 511, ∑ y ∈ range (nV s), ∑ k ∈ range 511, Lo s x g y k * ⟪xv z (Φ x) (Φ' x) σ g, xv z (Φ y) (Φ' y) σ k⟫ = …
    have e (x g y k) : Lo s x g y k = ∑ c ∈ range 85, if c * 6 ≤ g ∧ g < c * 6 + 7 then if c * 6 ≤ k ∧ k < c * 6 + 7 then Cm s c x y (g - c * 6) (k - c * 6) else 0 else 0 :=
      ite_eq_left_iff.2 fun n => (sum_eq_zero fun c _ => by unfold ad at n; split_ifs <;> first | rfl | omega).symm
    simp only [e, sum_mul]; ps [0, 5, 1, 3]; rename_i σ _ c hc x _ y _
    --> σ : ℕ;  x✝² : σ ∈ range 2;  c : ℕ;  hc : c ∈ range 85;  x : ℕ;  x✝¹ : x ∈ range (nV s);  y : ℕ
    --> x✝ : y ∈ range (nV s)
    --> ⊢ ∑ x_1 ∈ range 511, ∑ x_2 ∈ range 511, (if c * 6 ≤ x_1 ∧ x_1 < c * 6 + 7 then if c * 6 ≤ x_2 ∧ x_2 < c * 6 + 7 then Cm s c x y (x_1 - c * 6) (x_2 - c * 6) else 0 else 0) * ⟪xv z (Φ x) (Φ' x) σ x_1, xv z (Φ y) (Φ' y) σ x_2⟫ = ∑ i ∈ range 7, ∑ j ∈ range 7, Cm s c x y i j * ⟪xv z (Φ x) (Φ' x) σ (c * 6 + i), xv z (Φ y) (Φ' y) σ (c * 6 + j)⟫
    have w (f : ℕ → ℝ) : ∑ g ∈ range 511, (if c * 6 ≤ g ∧ g < c * 6 + 7 then f g else 0) = ∑ i ∈ range 7, f (c * 6 + i) := by
      rw [← sum_window (lo := c * 6) (len := 7) (by grind) fun _ _ _ => if_neg (by omega)]; sc i hi; /-> i : ℕ;  hi : i ∈ range 7  ⊢ (if c * 6 ≤ c * 6 + i ∧ c * 6 + i < c * 6 + 7 then f (c * 6 + i) else 0) = f (c * 6 + i) -/ exact if_pos (by grind)
    simp only [ite_mul, zero_mul, sum_ite_irrel, sum_const_zero, w, Nat.add_sub_cancel_left]
  --> ⊢ ∑ x ∈ range 2, ∑ x_1 ∈ range 85, ∑ x_2 ∈ range (nV s), 45000 / 49 * ⟪(cut z x x_1) (Φ' x_2), (cut z x x_1) (Φ' x_2)⟫ ≤ …
  · simp only [sum_comm (t := range (nV s))]; refine sum_le_sum fun x _ => ?_
    --> x : ℕ;  x✝ : x ∈ range (nV s)
    --> ⊢ ∑ x_1 ∈ range 2, ∑ x_2 ∈ range 85, 45000 / 49 * ⟪(cut z x_1 x_2) (Φ' x), (cut z x_1 x_2) (Φ' x)⟫ ≤ 45000 / 49 * ⟪Φ' x, Φ' x⟫
    simp only [← mul_sum, cut_sq]; gcongr
    --> ⊢ ∑ i ∈ range 2, ∑ i_1 ∈ range 85, mq (fun x => cf i i_1 (fun x => 1) (z.get x)) (Φ' x) (Φ' x) ≤ ⟪Φ' x, Φ' x⟫
    have b (σ c) := (tm1 σ c).1.get z
    --> b : ∀ (σ c : ℕ), Bd fun x => cf σ c (fun x => 1) (z.get x)
    simp only [← mq_sum _ (b _)]; rw [← mq_sum _ fun σ => .sum _ (b σ), ← one_mul ⟪Φ' x, Φ' x⟫, ← mq_const]
    --> ⊢ mq (fun x => ∑ i ∈ range 2, ∑ i_1 ∈ range 85, cf i i_1 (fun x => 1) (z.get x)) (Φ' x) (Φ' x) ≤ mq (fun x => 1) (Φ' x) (Φ' x)
    exact mq_mono (.sum _ fun σ => .sum _ (b σ)) (.const _) (fun X => (pw_eq (fun _ _ _ => 1) _).trans_le (by split_ifs <;> simp)) _
  --> ⊢ ∑ x ∈ range 2, ∑ x_1 ∈ range 85, ∑ x_2 ∈ range (nV s), ∑ y ∈ range (nV s), mq (fun X => cf x x_1 (fun u => ∑ r ∈ range 5, Wd s x_1 x_2 y r * u ^ r + if x_2 = y then levB s x_2 else 0) (z.get X)) (Φ x_2) (Φ y) = …
  · ps [2, 3]; simp only [Wf, pw]
    --> x✝² : x✝³ ∈ range (nV s);  x✝ : x✝¹ ∈ range (nV s)
    --> ⊢ ∑ x ∈ range 2, ∑ x_1 ∈ range 85, mq (fun X => cf x x_1 (fun u => ∑ r ∈ range 5, Wd s x_1 x✝³ x✝¹ r * u ^ r + if x✝³ = x✝¹ then levB s x✝³ else 0) (z.get X)) (Φ x✝³) (Φ x✝¹) = mq (fun X => ∑ x ∈ range 2, ∑ x_1 ∈ range 85, cf x x_1 (fun u => ∑ r ∈ range 5, Wd s x_1 x✝³ x✝¹ r * u ^ r + if x✝³ = x✝¹ then levB s x✝³ else 0) (z.get X)) (Φ x✝³) (Φ x✝¹)
    rw [mq_sum _ fun _ => .sum _ fun _ => (tm_cf _ _ (by fun_prop)).1.get z]; sc σ hσ
    --> σ : ℕ;  hσ : σ ∈ range 2
    --> ⊢ ∑ x ∈ range 85, mq (fun X => cf σ x (fun u => ∑ r ∈ range 5, Wd s x x✝³ x✝¹ r * u ^ r + if x✝³ = x✝¹ then levB s x✝³ else 0) (z.get X)) (Φ x✝³) (Φ x✝¹) = mq (fun x => ∑ i ∈ range 85, cf σ i (fun u => ∑ r ∈ range 5, Wd s i x✝³ x✝¹ r * u ^ r + if x✝³ = x✝¹ then levB s x✝³ else 0) (z.get x)) (Φ x✝³) (Φ x✝¹)
    rw [mq_sum _ fun _ => (tm_cf _ _ (by fun_prop)).1.get z]

def Cv (p q : ℕ) : H F := az z (ep p (q % 84)) (Φ (q / 84))
theorem Cv_eq (p n) {a} (ha : a ∈ range 84) : Cv z Φ p (n * 84 + a) = az z (ep p a) (Φ n) := by
  rw [mem_range] at ha; /-> ha : a < 84 -/ rw [Cv, show (n * 84 + a) / 84 = n by omega, show (n * 84 + a) % 84 = a by omega]

set_option maxHeartbeats 1500000 in
theorem nonlocal_eq (h : Sec.Facts) (hs : s < 28) :
    ∑ p ∈ range 2, ∑ x ∈ range (nV s), ∑ g ∈ range 511, ∑ y ∈ range (nV s), ∑ k ∈ range 511,
      (∑ a ∈ range 3, Pl p (fLo k + a) k * HF (flo s x) p g (y * 84 + (fLo k + a))) * ⟪Xv z (Φ x) (Φ' x) p g, Xv z (Φ y) (Φ' y) p k⟫ =
    2 * QO z Φ s - ∑ p ∈ range 2, ∑ i ∈ range 12, ⟪∑ n ∈ range (nV s), az z (pf s p i n) (Φ n), ∑ n ∈ range (nV s), az z (pf s p i n) (Φ n)⟫ + 2 * (2 * QL z Φ s) := by
  have wP {p g} (hp : p ∈ range 2) (hg : g ∈ range 511) (f : ℕ → ℝ) : ∑ a ∈ range 3, Pl p (fLo g + a) g * f (fLo g + a) = ∑ a ∈ range 84, Pl p a g * f a :=
    sum_window (f := fun a => Pl p a g * f a) (by unfold fLo; omega) fun a ha k =>
      mul_eq_zero_of_left (((h.2.1 g (mem_range.1 hg) p (mem_range.1 hp)).1 a ha).resolve_left (by omega)) _
  have wC {p g} (hp : p ∈ range 2) (hg : g ∈ range 511) (f : ℕ → ℝ) : ∑ a ∈ range 15, Cl p (5 * fLo g + a) g * f (5 * fLo g + a) = ∑ a ∈ range 420, Cl p a g * f a :=
    sum_window (f := fun a => Cl p a g * f a) (by unfold fLo; omega) fun a ha k =>
      mul_eq_zero_of_left (((h.2.1 g (mem_range.1 hg) p (mem_range.1 hp)).2 a ha).resolve_left (by omega)) _
  have eP {p a} (hp : p ∈ range 2) (ha : a ∈ range 84) (n) : Cv z Φ p (n * 84 + a) = ∑ g ∈ range 511, Pl p a g • Xv z (Φ n) (Φ' n) p g := by
    rw [Cv_eq z Φ p n ha]; refine Eq.trans ?_ (az_par z (mem_range.1 hp) (by omega) (by grind) (by omega) 0 _ _)
    --> ⊢ (az z (ep p a)) (Φ n) = (az z (two (a + 100) 0 0)) (Φ n) + sg p • (az z fun t => two (a + 100) 0 0 (-t)) (Φ n)
    have := az_sum z (range 2) (fun i => if i = 0 then 1 else sg p) (u := fun i => if i = 0 then two (a + 100) 0 0 else fun t => two (a + 100) 0 0 (-t))
      (fun i => by split_ifs; exacts [tm_two _ _ _, (tm_two _ _ _).neg_arg]) (Φ n)
    --> this : (az z fun t => ∑ i ∈ range 2, (if i = 0 then 1 else sg p) * (if i = 0 then two (a + 100) 0 0 else fun t => two (a + 100) 0 0 (-t)) t) (Φ n) = ∑ i ∈ range 2, (if i = 0 then 1 else sg p) • (az z (if i = 0 then two (a + 100) 0 0 else fun t => two (a + 100) 0 0 (-t))) (Φ n)
    simp only [sum2, if_true, one_ne_zero, if_false, one_smul] at this
    --> this : (az z fun t => 1 * two (a + 100) 0 0 t + sg p * two (a + 100) 0 0 (-t)) (Φ n) = (az z (two (a + 100) 0 0)) (Φ n) + sg p • (az z fun t => two (a + 100) 0 0 (-t)) (Φ n)
    rw [← this]; congr 2; ext t; /-> t : ℝ  ⊢ ep p a t = 1 * two (a + 100) 0 0 t + sg p * two (a + 100) 0 0 (-t) -/ simp [ep, two]
  have eC {p i} (hp : p ∈ range 2) (hi : i ∈ range 420) (n) : az z (tw 0 (i / 5) (i % 5)) (Φ n) + sg p • az z (tw 1 (i / 5) (i % 5)) (Φ n) =
      ∑ g ∈ range 511, Cl p i g • Xv z (Φ n) (Φ' n) p g := by
    unfold tw; simp only [sg_zero, sg_one, neg_mul, one_mul]
    --> ⊢ (az z fun t => two (i / 5 + 100) (i / 5 + i % 5 + 98) 1 t) (Φ n) + sg p • (az z fun t => two (i / 5 + 100) (i / 5 + i % 5 + 98) 1 (-t)) (Φ n) = …
    exact az_par z (mem_range.1 hp) (by omega) (by grind) (by grind) 1 _ _
  obtain ⟨Y, hY⟩ : ∃ Y : ℕ → ℕ → ℕ → H F, ∀ p w b, Y p w b = ∑ q ∈ range (nV s * 84), Fr s p w b q • Cv z Φ p q := ⟨_, fun _ _ _ => rfl⟩
  have ey (w b σ) : yv z Φ s w b σ = ∑ p ∈ range 2, (sg (p * σ) / 2) • Y p w b := by
    unfold yv uf; simp only [az_sum z _ _ fun i : ℕ × ℕ => tm_ep i.1 i.2]
    --> ⊢ ∑ x ∈ range (nV s), ∑ i ∈ range 2 ×ˢ range 84, (sg (i.1 * σ) * Fr s i.1 w b (x * 84 + i.2) / 2) • (az z (ep i.1 i.2)) (Φ x) = …
    simp +contextual only [hY, sum_mul_range, Cv_eq, sum_product, smul_sum, smul_smul]; ps [1, 0, 2]; congr 1; /-> x✝⁴ : x✝⁵ ∈ range 2;  x✝² : x✝³ ∈ range (nV s);  x✝ : x✝¹ ∈ range 84  ⊢ sg (x✝⁵ * σ) * Fr s x✝⁵ w b (x✝³ * 84 + x✝¹) / 2 = sg (x✝⁵ * σ) / 2 * Fr s x✝⁵ w b (x✝³ * 84 + x✝¹) -/ ring
  trans ∑ p ∈ range 2, (∑ q ∈ range (nV s * 84), ∑ u ∈ range (nV s * 84), HO s p q u * ⟪Cv z Φ p q, Cv z Φ p u⟫ +
    2 * ∑ x ∈ range (nV s), ∑ i ∈ range 420, ∑ u ∈ range (nV s * 84), HL (flo s x) p i u *
      ⟪az z (tw 0 (i / 5) (i % 5)) (Φ x) + sg p • az z (tw 1 (i / 5) (i % 5)) (Φ x), Cv z Φ p u⟫)
  --> ⊢ … = ∑ p ∈ range 2, (∑ q ∈ range (nV s * 84), ∑ u ∈ range (nV s * 84), HO s p q u * ⟪Cv z Φ p q, Cv z Φ p u⟫ + 2 * ∑ x ∈ range (nV s), ∑ i ∈ range 420, ∑ u ∈ range (nV s * 84), HL (flo s x) p i u * ⟪(az z (tw 0 (i / 5) (i % 5))) (Φ x) + sg p • (az z (tw 1 (i / 5) (i % 5))) (Φ x), Cv z Φ p u⟫)
  · sc p hp; rw [sum_mul_range (nV s) 84, mul_sum, ← sum_add_distrib]; sc x hx
    --> p : ℕ;  hp : p ∈ range 2;  x : ℕ;  hx : x ∈ range (nV s)
    --> ⊢ … = ∑ j ∈ range 84, ∑ u ∈ range (nV s * 84), HO s p (x * 84 + j) u * ⟪Cv z Φ p (x * 84 + j), Cv z Φ p u⟫ + 2 * …
    trans ∑ g ∈ range 511, ∑ u ∈ range (nV s * 84), HF (flo s x) p g u * ⟪Xv z (Φ x) (Φ' x) p g, Cv z Φ p u⟫
    --> ⊢ … = ∑ g ∈ range 511, ∑ u ∈ range (nV s * 84), HF (flo s x) p g u * ⟪Xv z (Φ x) (Φ' x) p g, Cv z Φ p u⟫
    · sc g hg; rw [sum_mul_range (nV s) 84]; sc y hy
      --> g : ℕ;  hg : g ∈ range 511;  y : ℕ;  hy : y ∈ range (nV s)
      --> ⊢ … = ∑ j ∈ range 84, HF (flo s x) p g (y * 84 + j) * ⟪Xv z (Φ x) (Φ' x) p g, Cv z Φ p (y * 84 + j)⟫
      rw [sum_congr rfl fun k hk => by rw [wP hp hk fun a => HF (flo s x) p g (y * 84 + a), sum_mul]]
      --> ⊢ ∑ k ∈ range 511, ∑ i ∈ range 84, Pl p i k * HF (flo s x) p g (y * 84 + i) * … = …
      ps [1]; rename_i a ha; simp only [eP hp ha, inner_sum, real_inner_smul_right, mul_sum]; sc k hk; /-> a : ℕ;  ha : a ∈ range 84;  k : ℕ;  hk : k ∈ range 511  ⊢ Pl p a k * HF (flo s x) p g (y * 84 + a) * … = HF (flo s x) p g (y * 84 + a) * (Pl p a k * ⟪Xv z (Φ x) (Φ' x) p g, Xv z (Φ y) (Φ' y) p k⟫) -/ ring
    --> ⊢ ∑ g ∈ range 511, ∑ u ∈ range (nV s * 84), HF (flo s x) p g u * ⟪Xv z (Φ x) (Φ' x) p g, Cv z Φ p u⟫ = …
    rw [sum_congr rfl fun g hg => sum_congr rfl fun u _ => by
      --> g : ℕ;  hg : g ∈ range 511;  u : ℕ;  x✝ : u ∈ range (nV s * 84)
      --> ⊢ HF (flo s x) p g u * ⟪Xv z (Φ x) (Φ' x) p g, Cv z Φ p u⟫ = ?m.1260 g u
      rw [HF, wP hp hg fun a => HO _ p (_ * 84 + a) u, wC hp hg fun i => HL _ p i u]]
    --> ⊢ ∑ g ∈ range 511, ∑ u ∈ range (nV s * 84), (∑ a ∈ range 84, Pl p a g * HO (fls (flo s x)) p (flx (flo s x) * 84 + a) u + 2 * ∑ a ∈ range 420, Cl p a g * HL (flo s x) p a u) * ⟪Xv z (Φ x) (Φ' x) p g, Cv z Φ p u⟫ = …
    simp +contextual only [flo_dec hs (mem_range.1 hx), add_mul, sum_add_distrib, eP hp, eC hp, sum_inner, real_inner_smul_left, mul_sum, sum_mul]
    refine congrArg₂ (· + ·) ?_ ?_ <;> (ps [2, 1, 0]; ring)
  --> ⊢ ∑ p ∈ range 2, (∑ q ∈ range (nV s * 84), ∑ u ∈ range (nV s * 84), HO s p q u * ⟪Cv z Φ p q, Cv z Φ p u⟫ + 2 * ∑ x ∈ range (nV s), ∑ i ∈ range 420, ∑ u ∈ range (nV s * 84), HL (flo s x) p i u * ⟪(az z (tw 0 (i / 5) (i % 5))) (Φ x) + sg p • (az z (tw 1 (i / 5) (i % 5))) (Φ x), Cv z Φ p u⟫) = …
  rw [sum_add_distrib, ← mul_sum]; refine congrArg₂ (· + ·) ?_ ?_
  --> ⊢ ∑ x ∈ range 2, ∑ q ∈ range (nV s * 84), ∑ u ∈ range (nV s * 84), HO s x q u * ⟪Cv z Φ x q, Cv z Φ x u⟫ = …
  · trans ∑ p ∈ range 2, (∑ x ∈ range 2, ∑ b ∈ range nB, ∑ y ∈ range 2, ∑ c ∈ range nB, (XOf s 0 x b y c + sg p * XOf s 1 x b y c) * ⟪Y p x b, Y p y c⟫ -
      ∑ i ∈ range 12, ⟪∑ q ∈ range (nV s * 84), pvD s p i q • Cv z Φ p q, ∑ q ∈ range (nV s * 84), pvD s p i q • Cv z Φ p q⟫)
    --> ⊢ … = ∑ p ∈ range 2, (∑ x ∈ range 2, ∑ b ∈ range nB, ∑ y ∈ range 2, ∑ c ∈ range nB, (XOf s 0 x b y c + sg p * XOf s 1 x b y c) * ⟪Y p x b, Y p y c⟫ - ∑ i ∈ range 12, ⟪∑ q ∈ range (nV s * 84), pvD s p i q • Cv z Φ p q, ∑ q ∈ range (nV s * 84), pvD s p i q • Cv z Φ p q⟫)
    · sc p hp
      --> p : ℕ;  hp : p ∈ range 2
      --> ⊢ ∑ q ∈ range (nV s * 84), ∑ u ∈ range (nV s * 84), HO s p q u * ⟪Cv z Φ p q, Cv z Φ p u⟫ = … - …
      rw [sum_congr rfl fun q hq => sum_congr rfl fun u hu => by rw [HO_eq h hs (mem_range.1 hq) (mem_range.1 hp) (mem_range.1 hu)]]
      --> ⊢ ∑ q ∈ range (nV s * 84), ∑ u ∈ range (nV s * 84), (∑ x ∈ range 2, ∑ b ∈ range nB, Fr s p x b q * ∑ y ∈ range 2, ∑ c ∈ range nB, … * Fr s p y c u - ∑ i ∈ range 12, pvD s p i q * pvD s p i u) * ⟪Cv z Φ p q, Cv z Φ p u⟫ = ∑ x ∈ range 2, ∑ b ∈ range nB, ∑ y ∈ range 2, ∑ c ∈ range nB, (XOf s 0 x b y c + sg p * XOf s 1 x b y c) * ⟪Y p x b, Y p y c⟫ - …
      simp only [sub_mul, sum_sub_distrib, hY, inner_ss, inner_mm]; dsimp only [sm_eq]; simp only [mul_sm, sm_mul]; unfold sm; refine congrArg₂ (· - ·) ?_ ?_
      · ps [2, 3, 4, 5, 0, 1]; ring
      --> ⊢ ∑ x ∈ range (nV s * 84), ∑ x_1 ∈ range (nV s * 84), ∑ i ∈ range 12, pvD s p i x * pvD s p i x_1 * ⟪Cv z Φ p x, Cv z Φ p x_1⟫ = ∑ x ∈ range 12, ∑ x_1 ∈ range (nV s * 84), ∑ x_2 ∈ range (nV s * 84), pvD s p x x_1 * pvD s p x x_2 * ⟪Cv z Φ p x_1, Cv z Φ p x_2⟫
      · ps [2, 0, 1] <;> ring
    --> ⊢ ∑ p ∈ range 2, (∑ x ∈ range 2, ∑ b ∈ range nB, ∑ y ∈ range 2, ∑ c ∈ range nB, (XOf s 0 x b y c + sg p * XOf s 1 x b y c) * ⟪Y p x b, Y p y c⟫ - ∑ i ∈ range 12, ⟪∑ q ∈ range (nV s * 84), pvD s p i q • Cv z Φ p q, ∑ q ∈ range (nV s * 84), pvD s p i q • Cv z Φ p q⟫) = …
    rw [sum_sub_distrib]; refine congrArg₂ (· - ·) ?_ ?_
    --> ⊢ ∑ x ∈ range 2, ∑ x_1 ∈ range 2, ∑ b ∈ range nB, ∑ y ∈ range 2, ∑ c ∈ range nB, (XOf s 0 x_1 b y c + sg x * XOf s 1 x_1 b y c) * ⟪Y x x_1 b, Y x y c⟫ = 2 * QO z Φ s
    · simp only [QO, mul_sum]; ps [1, 2, 3, 4]
      --> x✝⁶ : x✝⁷ ∈ range 2;  x✝⁴ : x✝⁵ ∈ range nB;  x✝² : x✝³ ∈ range 2;  x✝ : x✝¹ ∈ range nB
      --> ⊢ ∑ x ∈ range 2, (XOf s 0 x✝⁷ x✝⁵ x✝³ x✝¹ + sg x * XOf s 1 x✝⁷ x✝⁵ x✝³ x✝¹) * ⟪Y x x✝⁷ x✝⁵, Y x x✝³ x✝¹⟫ = ∑ x ∈ range 2, ∑ i ∈ range 2, 2 * (XOf s (ad x i) x✝⁷ x✝⁵ x✝³ x✝¹ * ⟪yv z Φ s x✝⁷ x✝⁵ x, yv z Φ s x✝³ x✝¹ i⟫)
      simp only [ey, sum2, inner_add_left, inner_add_right, inner_mm]; simp [ad]; ring
    --> ⊢ ∑ x ∈ range 2, ∑ i ∈ range 12, ⟪∑ q ∈ range (nV s * 84), pvD s x i q • Cv z Φ x q, ∑ q ∈ range (nV s * 84), pvD s x i q • Cv z Φ x q⟫ = …
    · unfold pf; /-> ⊢ … = ∑ p ∈ range 2, ∑ i ∈ range 12, ⟪∑ n ∈ range (nV s), (az z fun t => ∑ a ∈ range 84, pvD s p i (n * 84 + a) * ep p a t) (Φ n), ∑ n ∈ range (nV s), (az z fun t => ∑ a ∈ range 84, pvD s p i (n * 84 + a) * ep p a t) (Φ n)⟫ -/ simp +contextual only [az_sum z _ _ (tm_ep _), sum_mul_range, Cv_eq]
  --> ⊢ 2 * ∑ i ∈ range 2, ∑ x ∈ range (nV s), ∑ i_1 ∈ range 420, ∑ u ∈ range (nV s * 84), HL (flo s x) i i_1 u * ⟪(az z (tw 0 (i_1 / 5) (i_1 % 5))) (Φ x) + sg i • (az z (tw 1 (i_1 / 5) (i_1 % 5))) (Φ x), Cv z Φ i u⟫ = 2 * (2 * QL z Φ s)
  refine congrArg (2 * ·) ?_
  --> ⊢ … = 2 * QL z Φ s
  trans ∑ p ∈ range 2, ∑ x ∈ range (nV s), ∑ a ∈ range 84, ∑ i ∈ range 5, ∑ y ∈ range 2, ∑ c ∈ range nB,
    (XLf s 0 x a i y c + sg p * XLf s 1 x a i y c) * ⟪az z (tw 0 a i) (Φ x) + sg p • az z (tw 1 a i) (Φ x), Y p y c⟫
  --> ⊢ … = ∑ p ∈ range 2, ∑ x ∈ range (nV s), ∑ a ∈ range 84, ∑ i ∈ range 5, ∑ y ∈ range 2, ∑ c ∈ range nB, (XLf s 0 x a i y c + sg p * XLf s 1 x a i y c) * ⟪(az z (tw 0 a i)) (Φ x) + sg p • (az z (tw 1 a i)) (Φ x), Y p y c⟫
  · sc p hp; sc x hx; rw [← sum_range_div_mod 84 5]; sc i hi
    --> p : ℕ;  hp : p ∈ range 2;  x : ℕ;  hx : x ∈ range (nV s);  i : ℕ;  hi : i ∈ range (84 * 5)
    --> ⊢ ∑ u ∈ range (nV s * 84), HL (flo s x) p i u * ⟪(az z (tw 0 (i / 5) (i % 5))) (Φ x) + sg p • (az z (tw 1 (i / 5) (i % 5))) (Φ x), Cv z Φ p u⟫ = ∑ y ∈ range 2, ∑ c ∈ range nB, (XLf s 0 x (i / 5) (i % 5) y c + sg p * XLf s 1 x (i / 5) (i % 5) y c) * ⟪(az z (tw 0 (i / 5) (i % 5))) (Φ x) + sg p • (az z (tw 1 (i / 5) (i % 5))) (Φ x), Y p y c⟫
    rw [sum_congr rfl fun u hu => by rw [HL_eq h hs (mem_range.1 hx) (mem_range.1 hp) (mem_range.1 hu)]]
    --> ⊢ ∑ u ∈ range (nV s * 84), (∑ y ∈ range 2, ∑ c ∈ range nB, … * Fr s p y c u) * ⟪…, Cv z Φ p u⟫ = ∑ y ∈ range 2, ∑ c ∈ range nB, (XLf s 0 x (i / 5) (i % 5) y c + sg p * XLf s 1 x (i / 5) (i % 5) y c) * ⟪(az z (tw 0 (i / 5) (i % 5))) (Φ x) + sg p • (az z (tw 1 (i / 5) (i % 5))) (Φ x), Y p y c⟫
    simp only [hY, inner_sum, real_inner_smul_right, mul_sum, sum_mul]; ps [1, 2, 0]; /-> x✝⁴ : x✝⁵ ∈ range 2;  x✝² : x✝³ ∈ range nB;  x✝ : x✝¹ ∈ range (nV s * 84)  ⊢ (XLf s 0 x (i / 5) (i % 5) x✝⁵ x✝³ + sg p * XLf s 1 x (i / 5) (i % 5) x✝⁵ x✝³) * Fr s p x✝⁵ x✝³ x✝¹ * ⟪…, Cv z Φ p x✝¹⟫ = (XLf s 0 x (i / 5) (i % 5) x✝⁵ x✝³ + sg p * XLf s 1 x (i / 5) (i % 5) x✝⁵ x✝³) * (Fr s p x✝⁵ x✝³ x✝¹ * ⟪…, Cv z Φ p x✝¹⟫) -/ ring
  --> ⊢ ∑ p ∈ range 2, ∑ x ∈ range (nV s), ∑ a ∈ range 84, ∑ i ∈ range 5, ∑ y ∈ range 2, ∑ c ∈ range nB, (XLf s 0 x a i y c + sg p * XLf s 1 x a i y c) * ⟪(az z (tw 0 a i)) (Φ x) + sg p • (az z (tw 1 a i)) (Φ x), Y p y c⟫ = 2 * QL z Φ s
  simp only [QL, mul_sum]; ps [1, 2, 3, 4, 5]
  --> x✝⁸ : x✝⁹ ∈ range (nV s);  x✝⁶ : x✝⁷ ∈ range 84;  x✝⁴ : x✝⁵ ∈ range 5;  x✝² : x✝³ ∈ range 2
  --> x✝ : x✝¹ ∈ range nB
  --> ⊢ ∑ x ∈ range 2, (XLf s 0 x✝⁹ x✝⁷ x✝⁵ x✝³ x✝¹ + sg x * XLf s 1 x✝⁹ x✝⁷ x✝⁵ x✝³ x✝¹) * ⟪(az z (tw 0 x✝⁷ x✝⁵)) (Φ x✝⁹) + sg x • (az z (tw 1 x✝⁷ x✝⁵)) (Φ x✝⁹), Y x x✝³ x✝¹⟫ = ∑ x ∈ range 2, ∑ i ∈ range 2, 2 * (XLf s (ad x i) x✝⁹ x✝⁷ x✝⁵ x✝³ x✝¹ * ⟪(az z (tw x x✝⁷ x✝⁵)) (Φ x✝⁹), yv z Φ s x✝³ x✝¹ i⟫)
  simp only [ey, sum2, inner_add_left, inner_add_right, real_inner_smul_left, real_inner_smul_right]; simp [ad]; ring

theorem sector_bound (K : KF) (h : Sec.Facts) (hs : s < 28) (hd : ∀ x, Der z (Φ x) (Φ' x)) :
    Qs z Φ s ≤ ∑ x ∈ range (nV s), 45000 / 49 * ⟪Φ' x, Φ' x⟫ +
      ∑ x ∈ range (nV s), ∑ y ∈ range (nV s), mq (fun X => Wf s x y (z.get X) + LLf s x y (z.get X)) (Φ x) (Φ y) +
      (∑ p ∈ range 2, ∑ i ∈ range 12, ⟪∑ n ∈ range (nV s), az z (pf s p i n) (Φ n), ∑ n ∈ range (nV s), az z (pf s p i n) (Φ n)⟫) / 2 := by
  have k (p) (hp : p ∈ range 2) : 0 ≤ ∑ x ∈ range (nV s), ∑ g ∈ range 511, ∑ y ∈ range (nV s), ∑ k ∈ range 511,
      (Lo s x g y k - ∑ a ∈ range 3, Pl p (fLo k + a) k * HF (flo s x) p g (y * 84 + (fLo k + a))) * ⟪Xv z (Φ x) (Φ' x) p g, Xv z (Φ y) (Φ' y) p k⟫ := by
    rw [mem_range] at hp
    --> hp : p < 2
    have := h.2.2.2.1 (2 * s + p) (by omega)
    --> this : psd (nV ((2 * s + p) / 2) * 511) fun i j => Hent ((2 * s + p) / 2) ((2 * s + p) % 2) (i / 511) (i % 511) (j / 511) (j % 511)
    rw [show (2 * s + p) / 2 = s by omega, show (2 * s + p) % 2 = p by omega] at this
    --> this : psd (nV s * 511) fun i j => Hent s p (i / 511) (i % 511) (j / 511) (j % 511)
    refine (vpsd this fun i => Xv z (Φ (i / 511)) (Φ' (i / 511)) p (i % 511)).trans (le_of_eq ?_)
    --> ⊢ ∑ i ∈ range (nV s * 511), ∑ j ∈ range (nV s * 511), Hent s p (i / 511) (i % 511) (j / 511) (j % 511) * ⟪Xv z (Φ (i / 511)) (Φ' (i / 511)) p (i % 511), Xv z (Φ (j / 511)) (Φ' (j / 511)) p (j % 511)⟫ = …
    rw [← sum_range_div_mod (nV s) 511]; sc i hi; rw [← sum_range_div_mod (nV s) 511]; sc j hj
    --> i : ℕ;  hi : i ∈ range (nV s * 511);  j : ℕ;  hj : j ∈ range (nV s * 511)
    --> ⊢ … = (Lo s (i / 511) (i % 511) (j / 511) (j % 511) - ∑ a ∈ range 3, Pl p (fLo (j % 511) + a) (j % 511) * HF (flo s (i / 511)) p (i % 511) (j / 511 * 84 + (fLo (j % 511) + a))) * ⟪Xv z (Φ (i / 511)) (Φ' (i / 511)) p (i % 511), Xv z (Φ (j / 511)) (Φ' (j / 511)) p (j % 511)⟫
    rw [Hent]; split_ifs with k
    --> k : p = 1 ∧ i % 511 = 0 ∧ j % 511 = 0 ∧ i / 511 = j / 511
    --> ⊢ (… - … + 1000000000000000) * … = (Lo s (i / 511) (i % 511) (j / 511) (j % 511) - ∑ a ∈ range 3, Pl p (fLo (j % 511) + a) (j % 511) * HF (flo s (i / 511)) p (i % 511) (j / 511 * 84 + (fLo (j % 511) + a))) * ⟪Xv z (Φ (i / 511)) (Φ' (i / 511)) p (i % 511), Xv z (Φ (j / 511)) (Φ' (j / 511)) p (j % 511)⟫
    · simp [k.1, k.2.1, Xv_zero z (hd _)]
    --> k : ¬(p = 1 ∧ i % 511 = 0 ∧ j % 511 = 0 ∧ i / 511 = j / 511)
    --> ⊢ (… - … + 0) * … = (Lo s (i / 511) (i % 511) (j / 511) (j % 511) - ∑ a ∈ range 3, Pl p (fLo (j % 511) + a) (j % 511) * HF (flo s (i / 511)) p (i % 511) (j / 511 * 84 + (fLo (j % 511) + a))) * ⟪Xv z (Φ (i / 511)) (Φ' (i / 511)) p (i % 511), Xv z (Φ (j / 511)) (Φ' (j / 511)) p (j % 511)⟫
    · rw [add_zero]
  have k := sum_nonneg k
  --> k : 0 ≤ ∑ i ∈ range 2, ∑ x ∈ range (nV s), ∑ g ∈ range 511, ∑ y ∈ range (nV s), ∑ k ∈ range 511, (Lo s x g y k - ∑ a ∈ range 3, Pl i (fLo k + a) k * HF (flo s x) i g (y * 84 + (fLo k + a))) * ⟪Xv z (Φ x) (Φ' x) i g, Xv z (Φ y) (Φ' y) i k⟫
  simp only [sub_mul, sum_sub_distrib] at k
  rw [nonlocal_eq z Φ Φ' h hs] at k
  --> k : 0 ≤ ∑ x ∈ range 2, ∑ x_1 ∈ range (nV s), ∑ x_2 ∈ range 511, ∑ x_3 ∈ range (nV s), ∑ x_4 ∈ range 511, Lo s x_1 x_2 x_3 x_4 * ⟪Xv z (Φ x_1) (Φ' x_1) x x_2, Xv z (Φ x_3) (Φ' x_3) x x_4⟫ - (2 * QO z Φ s - ∑ p ∈ range 2, ∑ i ∈ range 12, ⟪∑ n ∈ range (nV s), (az z (pf s p i n)) (Φ n), ∑ n ∈ range (nV s), (az z (pf s p i n)) (Φ n)⟫ + 2 * (2 * QL z Φ s))
  have b (x y) : Bd fun X => LLf s x y (z.get X) := by unfold LLf; /-> ⊢ Bd fun X => bil (fun a b => ∑ q ∈ range 2, ∑ p ∈ range 2, chi q (fold a) * chi p (fold b) * WLL s x y q p (a - b).natAbs) (z.get X) (z.get X) -/ fun_prop
  simp only [Qs_eq z Φ s K, mq_add ((bd_Wf ..).get z) (b _ _), sum_add_distrib]
  --> ⊢ ∑ x ∈ range (nV s), ∑ y ∈ range (nV s), mq (fun X => LLf s x y (z.get X)) (Φ x) (Φ y) + 2 * QL z Φ s + QO z Φ s ≤ … + (∑ x ∈ range (nV s), ∑ x_1 ∈ range (nV s), mq (fun x_2 => Wf s x x_1 (z.get x_2)) (Φ x) (Φ x_1) + ∑ x ∈ range (nV s), ∑ y ∈ range (nV s), mq (fun X => LLf s x y (z.get X)) (Φ x) (Φ y)) + …
  linarith [local_bound z Φ Φ' h (Nat.lt_succ_of_lt hs) hd]

theorem far_kin (h : Sec.Facts) {Φ Φ' : H F} (hd : Der z Φ Φ') : 0 ≤ 45000 / 49 * ⟪Φ', Φ'⟫ + mq (fun X => Wf 28 0 0 (z.get X)) Φ Φ := by
  have := local_bound z (fun _ => Φ) (fun _ => Φ') h (s := 28) (by omega) fun _ => hd
  --> this : (∑ p ∈ range 2, ∑ x ∈ range (nV 28), ∑ g ∈ range 511, ∑ y ∈ range (nV 28), ∑ k ∈ range 511, Lo 28 x g y k * ⟪Xv z Φ Φ' p g, Xv z Φ Φ' p k⟫) / 2 ≤ ∑ x ∈ range (nV 28), 45000 / 49 * ⟪Φ', Φ'⟫ + ∑ x ∈ range (nV 28), ∑ y ∈ range (nV 28), mq (fun X => Wf 28 x y (z.get X)) Φ Φ
  simp only [show nV 28 = 1 from if_neg (by omega), sum_range_one] at this
  --> this : (∑ x ∈ range 2, ∑ x_1 ∈ range 511, ∑ k ∈ range 511, Lo 28 0 x_1 0 k * ⟪Xv z Φ Φ' x x_1, Xv z Φ Φ' x k⟫) / 2 ≤ 45000 / 49 * ⟪Φ', Φ'⟫ + mq (fun X => Wf 28 0 0 (z.get X)) Φ Φ
  exact (div_nonneg (sum_nonneg fun p _ => vpsd h.2.2.2.2.1 (Xv z Φ Φ' p)) two_pos.le).trans this
end NS
end
end

-- Module Rad
def Rad.Facts : Prop :=
  (∀ «s» : ℕ, «s» < (28 : ℕ) → (((Numerics.«csT» «s») ≤ (900 : ℝ)) ∧ (∀ «v» : ℕ, «v» < (Numerics.«nV» «s») → ((|(Numerics.«pnD» «s» «v»)|) ≤ ((0.005 : ℝ) + (Nat.cast («v» + ((2 : ℕ) - «s»)) : ℝ)))))) ∧
  (∀ «l» : ℕ, «l» < (3 : ℕ) → (((0 : ℕ) < (Numerics.«nSub» «l»)) ∧ (∀ «c» … (the rest restates the numerics in Lean)
section
noncomputable section
set_option autoImplicit false
set_option maxHeartbeats 400000
namespace NS
open QM Finset ComplexConjugate Numerics
open scoped RealInnerProductSpace
open Complex (normSq)
theorem alK_pos (x) : 0 < alK x := div_pos (ga_pos _) (by norm_num)
theorem aR_pos (g) : 0 < aR g := by unfold aR; split_ifs; /-> h✝ : g < 63  ⊢ 0 < ga (40 + g) / 750 -/ exacts [div_pos (ga_pos _) (by norm_num), alK_pos _]
def TR : GF := ⟨91, pR, aR, aR_pos⟩
theorem TR_pot (v u) : TR.pot v u = ∑ g ∈ range 91, v g * gu (pR g) (aR g) u := rfl
theorem fl_fs (s ν : ℕ) : fl ((s : ℤ) - 2) ν = fs s ν := fl_nat s 2 ν
theorem gu_nonneg (p a) {u : ℝ} (h : 0 ≤ u) : 0 ≤ gu p a u := by unfold gu; positivity

theorem mesh_cell (h : Rad.Facts) {e} (he : e < 2) {u : ℝ} (hu : 0 ≤ u) :
    ∃ i < 1501, (i < 1500 → u ≤ meshR e (i + 1)) ∧ ∀ g < 91, mLo e i g ≤ gu (pR g) (aR g) u ∧ gu (pR g) (aR g) u ≤ mHi e i g := by
  obtain ⟨z, U, nn, big⟩ := h.2.2.1 e he
  --> z : meshR e 0 = 0;  U : 0 < meshR e 1500;  nn : ∀ i < 1500, 0 ≤ meshR e i
  --> big : ∀ g < 91, ↑(pR g) ≤ aR g * meshR e 1500
  rcases le_total u (meshR e 1500) with k | k
  --> k : u ≤ meshR e 1500
  · obtain ⟨i, hi, a, b⟩ := exists_mesh_cell (meshR e) (by norm_num : 0 < 1500) ⟨z ▸ hu, k⟩
    --> i : ℕ;  hi : i < 1500;  a : meshR e i ≤ u;  b : u ≤ meshR e (i + 1)
    refine ⟨i, by omega, fun _ => b, fun g _ => ?_⟩
    --> g : ℕ;  x✝ : g < 91
    have := nn i hi; have := aR_pos g; have := hu.trans b
    --> this✝¹ : 0 ≤ meshR e i;  this✝ : 0 < aR g;  this : 0 ≤ meshR e (i + 1)
    rw [mLo, if_pos hi, mHi, min_eq_left hi, gu]; simp only [neg_mul]; /-> ⊢ meshR e i ^ pR g * Real.exp (-(aR g * meshR e (i + 1))) ≤ u ^ pR g * Real.exp (-(aR g * u)) ∧ u ^ pR g * Real.exp (-(aR g * u)) ≤ meshR e (i + 1) ^ pR g * Real.exp (-(aR g * meshR e i)) -/ constructor <;> gcongr
  --> k : meshR e 1500 ≤ u
  refine ⟨1500, by simp, by simp, fun g hg => ⟨by simpa [mLo] using gu_nonneg _ _ hu, ?_⟩⟩
  --> g : ℕ;  hg : g < 91  ⊢ gu (pR g) (aR g) u ≤ mHi e 1500 g
  rw [mHi, min_eq_right (Nat.le_succ _), gu]; have big := big g hg; generalize meshR e 1500 = L at *
  --> L : ℝ;  U : 0 < L;  big✝ : ∀ g < 91, ↑(pR g) ≤ aR g * L;  k : L ≤ u;  big : ↑(pR g) ≤ aR g * L
  --> ⊢ u ^ pR g * Real.exp (-aR g * u) ≤ L ^ pR g * Real.exp (-aR g * L)
  obtain ⟨y, rfl⟩ : ∃ y, u = L * (y + 1) := ⟨u / L - 1, by field_simp; /-> ⊢ u = u - L + L -/ ring⟩
  --> ⊢ (L * (y + 1)) ^ pR g * Real.exp (-aR g * (L * (y + 1))) ≤ L ^ pR g * Real.exp (-aR g * L)
  have : 0 ≤ y := by nlinarith
  trans (L * Real.exp y) ^ pR g * Real.exp (-aR g * (L * (y + 1)))
  --> ⊢ … ≤ (L * Real.exp y) ^ pR g * Real.exp (-aR g * (L * (y + 1)))
  · gcongr; /-> ⊢ y + 1 ≤ Real.exp y -/ exact Real.add_one_le_exp y
  --> ⊢ (L * Real.exp y) ^ pR g * Real.exp (-aR g * (L * (y + 1))) ≤ L ^ pR g * Real.exp (-aR g * L)
  rw [mul_pow, mul_assoc, ← Real.exp_nat_mul, ← Real.exp_add]; gcongr _ * Real.exp ?_; /-> ⊢ ↑(pR g) * y + -aR g * (L * (y + 1)) ≤ -aR g * L -/ nlinarith

theorem env_hyd (h : Rad.Facts) {e} (he : e < 4) {b : ℝ} (hb : 0 < b) (m R c) :
    quad R (TR.RM (fun g => |wE e g|) m) c ≤ ∑ ν ∈ range R, (2 * 170 / b * (2 * (fl m ν).1 + 1) + (170 * b + hyC e)) * c ν ^ 2 := by
  refine TR.quad_hyd (s := 1 / 10 ^ 40) (by norm_num) (by positivity) hb (fun u hu => ?_) m R c
  --> u : ℝ;  hu : u ≥ 0  ⊢ TR.pot (fun g => |wE e g|) u ≤ 170 / √(u + 1 / 10 ^ 40) + hyC e
  obtain ⟨i, hi, a, b⟩ := mesh_cell h one_lt_two hu
  --> hb : 0 < b✝;  i : ℕ;  hi : i < 1501;  a : i < 1500 → u ≤ meshR 1 (i + 1)
  --> b : ∀ g < 91, mLo 1 i g ≤ gu (pR g) (aR g) u ∧ gu (pR g) (aR g) u ≤ mHi 1 i g
  refine (sum_le_sum fun g hg => mul_le_mul_of_nonneg_left (b g (mem_range.1 hg)).2 (abs_nonneg _)).trans ((h.2.2.2.1 e he i hi).trans ?_)
  --> ⊢ (if i < 1500 then 170 / √(meshR 1 (i + 1) + 1 / 10 ^ 40) else 0) + hyC e ≤ 170 / √(u + 1 / 10 ^ 40) + hyC e
  split_ifs with k; /-> k : i < 1500  ⊢ 170 / √(meshR 1 (i + 1) + 1 / 10 ^ 40) + hyC e ≤ 170 / √(u + 1 / 10 ^ 40) + hyC e -/ · have := a k; /-> this : u ≤ meshR 1 (i + 1) -/ gcongr
  --> k : ¬i < 1500  ⊢ 0 + hyC e ≤ 170 / √(u + 1 / 10 ^ 40) + hyC e
  gcongr; /-> ⊢ 0 ≤ 170 / √(u + 1 / 10 ^ 40) -/ positivity

theorem DR_ge (h : Rad.Facts) (n j : ℕ) : 1070 * n - 901 ≤ DR n j ∧ -0.2 ≤ DR n j ∧ (j + 2 < n ∨ n + 26 ≤ j → 1070 * n - 0.001 ≤ DR n j) := by
  have n0 := n.cast_nonneg (α := ℝ)
  --> n0 : 0 ≤ ↑n
  simp only [DR, pen, inF_iff]; split_ifs with a b b
  --> a : n ≤ j + 2 ∧ j + 2 - n < 28 ∧ min n j < nV (j + 2 - n)
  --> b : n ≤ j + 2 ∧ j + 2 - n < 28 ∧ nV (j + 2 - n) ≤ min n j
  --> ⊢ 1070 * ↑n - 901 ≤ 1499.999 * ↑n - 39 * (2e-5 + |pnD (j + 2 - n) (min n j)|) - csT (j + 2 - n) ∧ -0.2 ≤ 1499.999 * ↑n - 39 * (2e-5 + |pnD (j + 2 - n) (min n j)|) - csT (j + 2 - n) ∧ (j + 2 < n ∨ n + 26 ≤ j → 1070 * ↑n - 1e-3 ≤ 1499.999 * ↑n - 39 * (2e-5 + |pnD (j + 2 - n) (min n j)|) - csT (j + 2 - n))
  · omega
  --> a : n ≤ j + 2 ∧ j + 2 - n < 28 ∧ min n j < nV (j + 2 - n)
  --> b : ¬(n ≤ j + 2 ∧ j + 2 - n < 28 ∧ nV (j + 2 - n) ≤ min n j)
  --> ⊢ 1070 * ↑n - 901 ≤ 1499.999 * ↑n - 39 * (2e-5 + |pnD (j + 2 - n) (min n j)|) - 0 ∧ -0.2 ≤ 1499.999 * ↑n - 39 * (2e-5 + |pnD (j + 2 - n) (min n j)|) - 0 ∧ (j + 2 < n ∨ n + 26 ≤ j → 1070 * ↑n - 1e-3 ≤ 1499.999 * ↑n - 39 * (2e-5 + |pnD (j + 2 - n) (min n j)|) - 0)
  · have := (h.1 _ a.2.1).2 _ a.2.2
    --> this : |pnD (j + 2 - n) (min n j)| ≤ 5e-3 + ↑(min n j + (2 - (j + 2 - n)))
    rw [show min n j + (2 - (j + 2 - n)) = n by omega] at this
    --> this : |pnD (j + 2 - n) (min n j)| ≤ 5e-3 + ↑n
    exact ⟨by linarith, by linarith, by omega⟩
  --> a : ¬(n ≤ j + 2 ∧ j + 2 - n < 28 ∧ min n j < nV (j + 2 - n))
  --> b : n ≤ j + 2 ∧ j + 2 - n < 28 ∧ nV (j + 2 - n) ≤ min n j
  --> ⊢ 1070 * ↑n - 901 ≤ 1499.999 * ↑n - 39 * (2e-5 + 11 * ↑n) - csT (j + 2 - n) ∧ -0.2 ≤ 1499.999 * ↑n - 39 * (2e-5 + 11 * ↑n) - csT (j + 2 - n) ∧ (j + 2 < n ∨ n + 26 ≤ j → 1070 * ↑n - 1e-3 ≤ 1499.999 * ↑n - 39 * (2e-5 + 11 * ↑n) - csT (j + 2 - n))
  · have := (h.1 _ b.2.1).1
    --> this : csT (j + 2 - n) ≤ 900
    have : (1 : ℝ) ≤ n := by have := nV_pos (j + 2 - n); /-> this : 0 < nV (j + 2 - n) -/ exact_mod_cast (by omega : 1 ≤ n)
    exact ⟨by linarith, by linarith, by omega⟩
  --> a : ¬(n ≤ j + 2 ∧ j + 2 - n < 28 ∧ min n j < nV (j + 2 - n))
  --> b : ¬(n ≤ j + 2 ∧ j + 2 - n < 28 ∧ nV (j + 2 - n) ≤ min n j)
  --> ⊢ 1070 * ↑n - 901 ≤ 1499.999 * ↑n - 39 * (2e-5 + 11 * ↑n) - 0 ∧ -0.2 ≤ 1499.999 * ↑n - 39 * (2e-5 + 11 * ↑n) - 0 ∧ (j + 2 < n ∨ n + 26 ≤ j → 1070 * ↑n - 1e-3 ≤ 1499.999 * ↑n - 39 * (2e-5 + 11 * ↑n) - 0)
  · exact ⟨by linarith, by linarith, fun _ => by linarith⟩

theorem quad_RM_add (T : GF) (v w m R c) : quad R (T.RM (fun g => v g + w g) m) c = quad R (T.RM v m) c + quad R (T.RM w m) c := by
  simp only [GF.quad_RM, add_mul, sum_add_distrib]
theorem quad_RM_pos (T : GF) {v : ℕ → ℝ} (h : ∀ g < T.G, 0 ≤ v g) (m R c) : 0 ≤ quad R (T.RM v m) c := by
  rw [GF.quad_RM]; /-> ⊢ 0 ≤ ∑ g ∈ range T.G, v g * quad R (T.M m g) c -/ exact sum_nonneg fun g hg => mul_nonneg (h g (mem_range.1 hg)) (T.M_psd ..)

theorem near_ok (h : Rad.Facts) {s c i k : ℕ} (hs : s < 152) (hc : c < 85) (hi : i < nSub (lvl s c)) (hk : k < 5) :
    TR.OK (vC (lvl s c) c i k) (v0C (lvl s c) c i k) ((s : ℤ) - 2) (fun ν => DR (fl ((s : ℤ) - 2) ν).1 (fl ((s : ℤ) - 2) ν).2) (kR s)
      fun ν ν' => ∑ y ∈ range 5, Wc s c ν ν' y * ct4 (lvl s c) i k y := by
  have ⟨_, env, _, _, _, _, a, p, _⟩ := h
  --> left✝⁴ : ∀ s < 28, csT s ≤ 900 ∧ ∀ v < nV s, |pnD s v| ≤ 5e-3 + ↑(v + (2 - s))
  --> env : ∀ l < 3, 0 < nSub l ∧ ∀ c < 85, ∀ i < nSub l, ∀ k < 5, -10 ≤ v0C l c i k ∧ ∀ g < 91, 0 ≤ (vC l c i k g - if epN l g = 0 then 0 else |vC l c i k g| / epN l g) + hyK l * |wE (l + 1) g|
  --> left✝³ : ∀ e < 2, meshR e 0 = 0 ∧ 0 < meshR e 1500 ∧ (∀ i < 1500, 0 ≤ meshR e i) ∧ ∀ g < 91, ↑(pR g) ≤ aR g * meshR e 1500
  --> left✝² : ∀ e < 4, ∀ i < 1501, ∑ g ∈ range 91, |wE e g| * mHi 1 i g ≤ (if i < 1500 then 170 / √(meshR 1 (i + 1) + 1 / 10 ^ 40) else 0) + hyC e
  --> left✝¹ : ∀ c < 85, ∀ i < nSub 2, ∀ k < 5, (∀ g < 51, 0 ≤ vC 2 c i k (12 + g) + |wE 0 (12 + g)|) ∧ ∀ j < 1501, 0.2 ≤ ∑ x ∈ range 40, (vF c i k (wide x) 0 * mLo 0 j (wide x) + vF c i k (wide x) 1 * mHi 0 j (wide x)) + v0C 2 c i k
  --> left✝ : (∀ g < 91, pR g = 0 ∨ wE 0 g = 0) ∧ 21 * ∑ g ∈ range 91, |wE 0 g| / (1 + aR g) ^ 150 ≤ 0.19 ∧ hyC 0 ≤ 170 ∧ 0.2 ≤ ∑ g ∈ range 63, vN g 85 0 0 - muD
  --> a : ∀ s < 152, ∀ c < 85, 3 ≤ nX s ∧ nX s ≤ 64 ∧ lvl s c < 3 ∧ 0 < hyK (lvl s c) ∧ hyK (lvl s c) ≤ hyB s ∧ (∀ v < nX s, 0 < thD s v) ∧ hyK (lvl s c) * (340 / hyB s * (2 * ↑(nX s) + 1) + 170 * hyB s + hyC (lvl s c + 1)) + ∑ v ∈ range (nX s), thD s v + 911 ≤ 1070 * ↑(nX s)
  --> p : ∀ c < 85, ∀ s < 152, ∀ i < nSub (lvl s c), ∀ k < 5, psd (nX s) fun v u => Rent s (lvl s c) c i k v u
  --> right✝ : True
  obtain ⟨n3, n64, l, K0, b, θ, tl⟩ := a s hs c hc
  --> n3 : 3 ≤ nX s;  n64 : nX s ≤ 64;  l : lvl s c < 3;  K0 : 0 < hyK (lvl s c);  b : hyK (lvl s c) ≤ hyB s
  --> θ : ∀ v < nX s, 0 < thD s v
  --> tl : hyK (lvl s c) * (340 / hyB s * (2 * ↑(nX s) + 1) + 170 * hyB s + hyC (lvl s c + 1)) + ∑ v ∈ range (nX s), thD s v + 911 ≤ 1070 * ↑(nX s)
  have env := (env _ l).2 c hc i hi k hk
  --> env : -10 ≤ v0C (lvl s c) c i k ∧ ∀ g < 91, 0 ≤ (vC (lvl s c) c i k g - if epN (lvl s c) g = 0 then 0 else |vC (lvl s c) c i k g| / epN (lvl s c) g) + hyK (lvl s c) * |wE (lvl s c + 1) g|
  refine TR.schur2 (N := nX s) (θ := thD s) (ε := epN (lvl s c))
    (hy := fun ν => hyK (lvl s c) * (2 * 170 / hyB s * (2 * (fl ((s : ℤ) - 2) ν).1 + 1) + (170 * hyB s + hyC (lvl s c + 1))))
    (by have := nV_le s; unfold kR; split_ifs <;> omega) n64 θ (fun _ => abs_nonneg _) (fun x => ?_) (fun R x => ?_) fun ν hν => ?_
  --> x : ℕ → ℝ
  · refine (p c hc s hs i hi k hk x).trans (le_of_eq ?_)
    --> ⊢ ∑ i_1 ∈ range (nX s), ∑ j ∈ range (nX s), x i_1 * (fun v u => Rent s (lvl s c) c i k v u) i_1 j * x j = …
    change quad _ _ x = quad _ _ x
    --> ⊢ quad (nX s) … x = quad (nX s) … x
    have e {ν ν'} (a : ν ∈ range (nX s)) (b : ν' ∈ range (nX s)) (g) : MR s ν ν' g = TR.M ((s : ℤ) - 2) g ν ν' := by
      rw [MR, if_pos ⟨mem_range.1 a, mem_range.1 b⟩, GF.M, fl_fs, fl_fs]; /-> ⊢ meF s ν s ν' (pR g) (aR g) = ME (fs s ν) (fs s ν') (TR.P g) (TR.a g) -/ rfl
    simp only [Rent]; rw [quad_sub, quad_sub, quad_add, quad_add, quad_diagonal, quad_diagonal]; congr 2
    --> ⊢ quad (nX s) (fun v u => if v < u then 0 else (if v = u then 1 else 2) * ∑ g ∈ range 91, vX (lvl s c) c i k g * MR s v u g) x = quad (nX s) (TR.RM … (↑s - 2)) x
    · have sy (ν ν') : TR.RM (vX (lvl s c) c i k) ((s : ℤ) - 2) ν ν' = TR.RM (vX (lvl s c) c i k) ((s : ℤ) - 2) ν' ν := by simp only [GF.RM, TR.M_symm _ _ ν]
      trans ∑ ν ∈ range (nX s), ∑ ν' ∈ range (nX s), x ν * (if ν < ν' then 0 else (if ν = ν' then 1 else 2) * TR.RM (vX (lvl s c) c i k) ((s : ℤ) - 2) ν ν') * x ν'
      --> ⊢ … = ∑ ν ∈ range (nX s), ∑ ν' ∈ range (nX s), (x ν * if ν < ν' then 0 else (if ν = ν' then 1 else 2) * TR.RM (vX (lvl s c) c i k) (↑s - 2) ν ν') * x ν'
      · sc ν a; sc ν' b; simp only [e a b]; /-> ν : ℕ;  a : ν ∈ range (nX s);  ν' : ℕ;  b : ν' ∈ range (nX s)  ⊢ (x ν * if ν < ν' then 0 else (if ν = ν' then 1 else 2) * ∑ x ∈ range 91, vX (lvl s c) c i k x * TR.M (↑s - 2) x ν ν') * x ν' = … -/ rfl
      --> ⊢ ∑ ν ∈ range (nX s), ∑ ν' ∈ range (nX s), (x ν * if ν < ν' then 0 else (if ν = ν' then 1 else 2) * TR.RM (vX (lvl s c) c i k) (↑s - 2) ν ν') * x ν' = …
      change _ = quad _ (TR.RM (vX (lvl s c) c i k) ((s : ℤ) - 2)) x
      --> ⊢ … = quad (nX s) (TR.RM (vX (lvl s c) c i k) (↑s - 2)) x
      generalize TR.RM _ _ = A at sy
      --> A : ℕ → ℕ → ℝ;  sy : ∀ (ν ν' : ℕ), A ν ν' = A ν' ν
      --> ⊢ ∑ ν ∈ range (nX s), ∑ ν' ∈ range (nX s), (x ν * if ν < ν' then 0 else (if ν = ν' then 1 else 2) * A ν ν') * x ν' = quad (nX s) A x
      apply mul_left_cancel₀ (two_ne_zero' ℝ); rw [two_mul]; nth_rw 2 [sum_comm]
      --> ⊢ … + ∑ y ∈ range (nX s), ∑ x_1 ∈ range (nX s), (x x_1 * if x_1 < y then 0 else (if x_1 = y then 1 else 2) * A x_1 y) * x y = 2 * quad (nX s) A x
      simp only [← sum_add_distrib, quad, mul_sum]; sc ν a; sc ν' b; rw [sy ν']; /-> ν : ℕ;  a : ν ∈ range (nX s);  ν' : ℕ;  b : ν' ∈ range (nX s)  ⊢ … + (x ν' * if ν' < ν then 0 else (if ν' = ν then 1 else 2) * A ν ν') * x ν = 2 * (x ν * A ν ν' * x ν') -/ split_ifs <;> first | omega | ring
    --> ⊢ ∑ i_1 ∈ range (nX s), (v0C (lvl s c) c i k + DR (i_1 + (2 - s)) (i_1 + (s - 2)) - (∑ g ∈ range 91, vA (lvl s c) c i k g * rhoR s i_1 g) ^ 2 / thD s i_1) * x i_1 ^ 2 = ∑ i_1 ∈ range (nX s), (v0C (lvl s c) c i k + DR (fl (↑s - 2) i_1).1 (fl (↑s - 2) i_1).2 - (∑ g ∈ range TR.G, … * TR.rho (↑s - 2) (nX s) g i_1) ^ 2 / thD s i_1) * x i_1 ^ 2
    · sc ν a; simp +contextual only [rhoR, mem_range.1 a, if_true, e a, GF.rho, fl_fs]; /-> ν : ℕ;  a : ν ∈ range (nX s)  ⊢ (long) -/ rfl
  --> R : ℕ;  x : ℕ → ℝ
  --> ⊢ 0 ≤ quad R (TR.RM (fun g => vC (lvl s c) c i k g - |vC (lvl s c) c i k g| / epN (lvl s c) g) (↑s - 2)) x + ∑ ν ∈ range R, hyK (lvl s c) * (2 * 170 / hyB s * (2 * ↑(fl (↑s - 2) ν).1 + 1) + (170 * hyB s + hyC (lvl s c + 1))) * x ν ^ 2
  · have a := quad_RM_pos TR env.2 ((s : ℤ) - 2) R x
    --> a : 0 ≤ quad R (TR.RM (fun g => (vC (lvl s c) c i k g - if epN (lvl s c) g = 0 then 0 else |vC (lvl s c) c i k g| / epN (lvl s c) g) + hyK (lvl s c) * |wE (lvl s c + 1) g|) (↑s - 2)) x
    have z (a e : ℝ) : (if e = 0 then 0 else a / e) = a / e := by split_ifs with h <;> simp [h]
    rw [quad_RM_add, TR.quad_RM fun g => hyK _ * _] at a
    --> a : 0 ≤ quad R (TR.RM (fun g => vC (lvl s c) c i k g - …) (↑s - 2)) x + ∑ g ∈ range TR.G, … * quad R (TR.M (↑s - 2) g) x
    simp only [z, mul_assoc (hyK _), ← mul_sum, ← TR.quad_RM] at a ⊢
    --> a : 0 ≤ quad R (TR.RM (fun g => vC (lvl s c) c i k g - …) (↑s - 2)) x + hyK (lvl s c) * quad R (TR.RM (fun g => |wE (lvl s c + 1) g|) (↑s - 2)) x
    --> ⊢ 0 ≤ … + hyK (lvl s c) * ∑ i ∈ range R, (2 * 170 / hyB s * (2 * ↑(fl (↑s - 2) i).1 + 1) + (170 * hyB s + hyC (lvl s c + 1))) * x i ^ 2
    linarith [mul_le_mul_of_nonneg_left (env_hyd h (e := lvl s c + 1) (by omega) (K0.trans_le b) ((s : ℤ) - 2) R x) K0.le]
  --> ν : ℕ;  hν : ν ≥ nX s
  --> ⊢ hyK (lvl s c) * (2 * 170 / hyB s * (2 * ↑(fl (↑s - 2) ν).1 + 1) + (170 * hyB s + hyC (lvl s c + 1))) + ∑ i ∈ range (nX s), thD s i ≤ v0C (lvl s c) c i k + …
  · have : (nX s : ℝ) ≤ (fl ((s : ℤ) - 2) ν).1 := Nat.cast_le.2 (by simp only [fl]; /-> ⊢ nX s ≤ ν + (-(↑s - 2)).toNat -/ omega)
    have q : hyK (lvl s c) * (340 / hyB s) ≤ 340 := by rw [← mul_div_assoc, div_le_iff₀ (K0.trans_le b)]; /-> ⊢ hyK (lvl s c) * 340 ≤ 340 * hyB s -/ linarith
    rw [show (2 : ℝ) * 170 = 340 by norm_num]
    --> ⊢ hyK (lvl s c) * (340 / hyB s * (2 * ↑(fl (↑s - 2) ν).1 + 1) + (170 * hyB s + hyC (lvl s c + 1))) + ∑ i ∈ range (nX s), thD s i ≤ …
    linarith [mul_nonneg (sub_nonneg.2 q) (sub_nonneg.2 this), (DR_ge h (fl ((s : ℤ) - 2) ν).1 (fl ((s : ℤ) - 2) ν).2).1, env.1]

theorem far_ok (h : Rad.Facts) {c i k : ℕ} {m : ℤ} (hm : m < -2 ∨ 150 ≤ m) (hc : c < 85) (hi : i < nSub 2) (hk : k < 5) (W) :
    TR.OK (vC 2 c i k) (v0C 2 c i k) m (fun ν => DR (fl m ν).1 (fl m ν).2) 0 W := by
  have ⟨_, _, _, _, f, ⟨p0, small, C, _⟩, _⟩ := h
  --> left✝³ : ∀ s < 28, csT s ≤ 900 ∧ ∀ v < nV s, |pnD s v| ≤ 5e-3 + ↑(v + (2 - s))
  --> left✝² : ∀ l < 3, 0 < nSub l ∧ ∀ c < 85, ∀ i < nSub l, ∀ k < 5, -10 ≤ v0C l c i k ∧ ∀ g < 91, 0 ≤ (vC l c i k g - if epN l g = 0 then 0 else |vC l c i k g| / epN l g) + hyK l * |wE (l + 1) g|
  --> left✝¹ : ∀ e < 2, meshR e 0 = 0 ∧ 0 < meshR e 1500 ∧ (∀ i < 1500, 0 ≤ meshR e i) ∧ ∀ g < 91, ↑(pR g) ≤ aR g * meshR e 1500
  --> left✝ : ∀ e < 4, ∀ i < 1501, ∑ g ∈ range 91, |wE e g| * mHi 1 i g ≤ (if i < 1500 then 170 / √(meshR 1 (i + 1) + 1 / 10 ^ 40) else 0) + hyC e
  --> f : ∀ c < 85, ∀ i < nSub 2, ∀ k < 5, (∀ g < 51, 0 ≤ vC 2 c i k (12 + g) + |wE 0 (12 + g)|) ∧ ∀ j < 1501, 0.2 ≤ ∑ x ∈ range 40, (vF c i k (wide x) 0 * mLo 0 j (wide x) + vF c i k (wide x) 1 * mHi 0 j (wide x)) + v0C 2 c i k
  --> p0 : ∀ g < 91, pR g = 0 ∨ wE 0 g = 0;  small : 21 * ∑ g ∈ range 91, |wE 0 g| / (1 + aR g) ^ 150 ≤ 0.19
  --> C : hyC 0 ≤ 170;  right✝¹ : 0.2 ≤ ∑ g ∈ range 63, vN g 85 0 0 - muD
  --> right✝ : (∀ s < 152, ∀ c < 85, 3 ≤ nX s ∧ nX s ≤ 64 ∧ lvl s c < 3 ∧ 0 < hyK (lvl s c) ∧ hyK (lvl s c) ≤ hyB s ∧ (∀ v < nX s, 0 < thD s v) ∧ hyK (lvl s c) * (340 / hyB s * (2 * ↑(nX s) + 1) + 170 * hyB s + hyC (lvl s c + 1)) + ∑ v ∈ range (nX s), thD s v + 911 ≤ 1070 * ↑(nX s)) ∧ (∀ c < 85, ∀ s < 152, ∀ i < nSub (lvl s c), ∀ k < 5, psd (nX s) fun v u => Rent s (lvl s c) c i k v u) ∧ True
  obtain ⟨f1, f2⟩ := f c hc i hi k hk
  --> f1 : ∀ g < 51, 0 ≤ vC 2 c i k (12 + g) + |wE 0 (12 + g)|
  --> f2 : ∀ j < 1501, 0.2 ≤ ∑ x ∈ range 40, (vF c i k (wide x) 0 * mLo 0 j (wide x) + vF c i k (wide x) 1 * mHi 0 j (wide x)) + v0C 2 c i k
  intro R hR x
  --> R : ℕ;  hR : R ≥ 64;  x : ℕ → ℝ
  --> ⊢ quad 0 W x ≤ quad R (TR.RM (vC 2 c i k) m) x + v0C 2 c i k * ∑ ν ∈ range R, x ν ^ 2 + ∑ ν ∈ range R, (fun ν => DR (fl m ν).1 (fl m ν).2) ν * x ν ^ 2
  have a := TR.quad_low (v := fun g => vC 2 c i k g + |wE 0 g|) (v0 := v0C 2 c i k - 0.2) (fun u hu => by
    --> u : ℝ;  hu : u ≥ 0  ⊢ 0 ≤ TR.pot (fun g => vC 2 c i k g + |wE 0 g|) u + (v0C 2 c i k - 0.2)
    obtain ⟨j, hj, -, b⟩ := mesh_cell h two_pos hu
    --> j : ℕ;  hj : j < 1501;  b : ∀ g < 91, mLo 0 j g ≤ gu (pR g) (aR g) u ∧ gu (pR g) (aR g) u ≤ mHi 0 j g
    have b1 : ∑ x ∈ range 40, (vF c i k (wide x) 0 * mLo 0 j (wide x) + vF c i k (wide x) 1 * mHi 0 j (wide x)) ≤
        ∑ x ∈ range 40, (vC 2 c i k (wide x) + |wE 0 (wide x)|) * gu (pR (wide x)) (aR (wide x)) u := sum_le_sum fun x hx => by
      --> x : ℕ;  hx : x ∈ range 40
      --> ⊢ vF c i k (wide x) 0 * mLo 0 j (wide x) + vF c i k (wide x) 1 * mHi 0 j (wide x) ≤ (vC 2 c i k (wide x) + |wE 0 (wide x)|) * gu (pR (wide x)) (aR (wide x)) u
      obtain ⟨b1, b2⟩ := b (wide x) (by unfold wide; /-> ⊢ (if x < 12 then x else x + 51) < 91 -/ grind)
      --> b1 : mLo 0 j (wide x) ≤ gu (pR (wide x)) (aR (wide x)) u
      --> b2 : gu (pR (wide x)) (aR (wide x)) u ≤ mHi 0 j (wide x)
      simp only [vF, if_true, one_ne_zero, if_false]
      --> ⊢ max 0 … * mLo 0 j (wide x) + min 0 (vC 2 c i k (wide x) + |wE 0 (wide x)|) * mHi 0 j (wide x) ≤ (vC 2 c i k (wide x) + |wE 0 (wide x)|) * gu (pR (wide x)) (aR (wide x)) u
      rcases le_total 0 (vC 2 c i k (wide x) + |wE 0 (wide x)|) with k | k
      --> hk : k✝ < 5;  f1 : ∀ g < 51, 0 ≤ vC 2 c i k✝ (12 + g) + |wE 0 (12 + g)|
      --> f2 : ∀ j < 1501, 0.2 ≤ ∑ x ∈ range 40, (vF c i k✝ (wide x) 0 * mLo 0 j (wide x) + vF c i k✝ (wide x) 1 * mHi 0 j (wide x)) + v0C 2 c i k✝
      --> k : 0 ≤ vC 2 c i k✝ (wide x) + |wE 0 (wide x)|
      --> ⊢ max 0 (vC 2 c i k✝ (wide x) + |wE 0 (wide x)|) * mLo 0 j (wide x) + min 0 (vC 2 c i k✝ (wide x) + |wE 0 (wide x)|) * mHi 0 j (wide x) ≤ (vC 2 c i k✝ (wide x) + |wE 0 (wide x)|) * gu (pR (wide x)) (aR (wide x)) u
      · rw [max_eq_right k, min_eq_left k]; /-> ⊢ … * mLo 0 j (wide x) + 0 * mHi 0 j (wide x) ≤ … -/ nlinarith
      --> hk : k✝ < 5;  f1 : ∀ g < 51, 0 ≤ vC 2 c i k✝ (12 + g) + |wE 0 (12 + g)|
      --> f2 : ∀ j < 1501, 0.2 ≤ ∑ x ∈ range 40, (vF c i k✝ (wide x) 0 * mLo 0 j (wide x) + vF c i k✝ (wide x) 1 * mHi 0 j (wide x)) + v0C 2 c i k✝
      --> k : vC 2 c i k✝ (wide x) + |wE 0 (wide x)| ≤ 0
      --> ⊢ max 0 (vC 2 c i k✝ (wide x) + |wE 0 (wide x)|) * mLo 0 j (wide x) + min 0 (vC 2 c i k✝ (wide x) + |wE 0 (wide x)|) * mHi 0 j (wide x) ≤ (vC 2 c i k✝ (wide x) + |wE 0 (wide x)|) * gu (pR (wide x)) (aR (wide x)) u
      · rw [max_eq_left k, min_eq_right k]; /-> ⊢ 0 * mLo 0 j (wide x) + … * mHi 0 j (wide x) ≤ … -/ nlinarith
    have sp (f : ℕ → ℝ) : ∑ g ∈ range 91, f g = ∑ x ∈ range 40, f (wide x) + ∑ g ∈ range 51, f (12 + g) := by
      rw [sum_range_add f 63 28, sum_range_add f 12 51, sum_range_add _ 12 28, add_right_comm]
      --> ⊢ ∑ x ∈ range 12, f x + ∑ x ∈ range 28, f (63 + x) + ∑ x ∈ range 51, f (12 + x) = ∑ x ∈ range 12, f (wide x) + ∑ x ∈ range 28, f (wide (12 + x)) + ∑ g ∈ range 51, f (12 + g)
      refine congrArg (· + _) (congrArg₂ _ ?_ ?_) <;> sc x hx <;> congr 1 <;> unfold wide <;> grind
    rw [TR_pot, sp]
    --> ⊢ 0 ≤ ∑ x ∈ range 40, (vC 2 c i k (wide x) + |wE 0 (wide x)|) * gu (pR (wide x)) (aR (wide x)) u + ∑ g ∈ range 51, (vC 2 c i k (12 + g) + |wE 0 (12 + g)|) * gu (pR (12 + g)) (aR (12 + g)) u + (v0C 2 c i k - 0.2)
    linarith [f2 j hj, sum_nonneg fun g hg => mul_nonneg (f1 g (mem_range.1 hg)) (gu_nonneg (pR (12 + g)) (aR (12 + g)) hu)]) m R x
  --> a : 0 ≤ quad R (TR.RM (fun g => vC 2 c i k g + |wE 0 g|) m) x + (v0C 2 c i k - 0.2) * ∑ ν ∈ range R, x ν ^ 2
  rw [quad_RM_add] at a
  --> a : 0 ≤ quad R (TR.RM (vC 2 c i k) m) x + quad R (TR.RM (fun g => |wE 0 g|) m) x + …
  suffices quad R (TR.RM (fun g => |wE 0 g|) m) x ≤ ∑ ν ∈ range R, (DR (fl m ν).1 (fl m ν).2 + 0.2) * x ν ^ 2 by
    --> this : quad R (TR.RM (fun g => |wE 0 g|) m) x ≤ ∑ ν ∈ range R, (DR (fl m ν).1 (fl m ν).2 + 0.2) * x ν ^ 2
    simp only [add_mul, sum_add_distrib, ← mul_sum] at this; rw [quad, sum_range_zero]; /-> this : … ≤ ∑ x_1 ∈ range R, DR (fl m x_1).1 (fl m x_1).2 * x x_1 ^ 2 + 0.2 * ∑ i ∈ range R, x i ^ 2  ⊢ 0 ≤ quad R (TR.RM (vC 2 c i k) m) x + v0C 2 c i k * ∑ ν ∈ range R, x ν ^ 2 + ∑ ν ∈ range R, (fun ν => DR (fl m ν).1 (fl m ν).2) ν * x ν ^ 2 -/ linarith
  have D (ν) := (DR_ge h (fl m ν).1 (fl m ν).2).2.2 (by simp only [fl]; /-> ν : ℕ  ⊢ ν + m.toNat + 2 < ν + (-m).toNat ∨ ν + (-m).toNat + 26 ≤ ν + m.toNat -/ omega)
  --> D : ∀ (ν : ℕ), 1070 * ↑(fl m ν).1 - 1e-3 ≤ DR (fl m ν).1 (fl m ν).2
  have hy := env_hyd h four_pos (b := 2.5) (by norm_num) m R
  --> hy : ∀ (c : ℕ → ℝ), quad R (TR.RM (fun g => |wE 0 g|) m) c ≤ ∑ ν ∈ range R, (2 * 170 / 2.5 * (2 * ↑(fl m ν).1 + 1) + (170 * 2.5 + hyC 0)) * c ν ^ 2
  have le (ν) (h : 1 ≤ (fl m ν).1) : 1.05 * (2 * 170 / 2.5 * (2 * (fl m ν).1 + 1) + (170 * 2.5 + hyC 0)) ≤ DR (fl m ν).1 (fl m ν).2 + 0.2 := by
    rify at h; /-> h : 1 ≤ ↑(fl m ν).1 -/ linarith [D ν]
  rcases hm with hm | hm
  --> hm : m < -2
  · refine (hy x).trans (sum_le_sum fun ν _ => mul_le_mul_of_nonneg_right ?_ (sq_nonneg _))
    --> ν : ℕ;  x✝ : ν ∈ range R
    --> ⊢ 2 * 170 / 2.5 * (2 * ↑(fl m ν).1 + 1) + (170 * 2.5 + hyC 0) ≤ DR (fl m ν).1 (fl m ν).2 + 0.2
    linarith [le ν (by simp only [fl]; omega), D ν, (fl m ν).1.cast_nonneg (α := ℝ)]
  --> hm : 150 ≤ m
  have p := quad_RM_pos TR (v := fun g => |wE 0 g|) (fun _ _ => abs_nonneg _) m R
  --> p : ∀ (c : ℕ → ℝ), 0 ≤ quad R (TR.RM (fun g => |wE 0 g|) m) c
  have z : 21 * TR.RM (fun g => |wE 0 g|) m 0 0 ≤ 0.19 := le_trans (mul_le_mul_of_nonneg_left (sum_le_sum fun g hg => by
    --> g : ℕ;  hg : g ∈ range TR.G  ⊢ (fun g => |wE 0 g|) g * TR.M m g 0 0 ≤ |wE 0 g| / (1 + aR g) ^ 150
    rcases p0 g (mem_range.1 hg) with k | k; swap; /-> hk : k✝ < 5;  f1 : ∀ g < 51, 0 ≤ vC 2 c i k✝ (12 + g) + |wE 0 (12 + g)|;  f2 : ∀ j < 1501, 0.2 ≤ ∑ x ∈ range 40, (vF c i k✝ (wide x) 0 * mLo 0 j (wide x) + vF c i k✝ (wide x) 1 * mHi 0 j (wide x)) + v0C 2 c i k✝;  a : 0 ≤ quad R (TR.RM (vC 2 c i k✝) m) x + … + (v0C 2 c i k✝ - 0.2) * ∑ ν ∈ range R, x ν ^ 2;  k : wE 0 g = 0 -/ · simp [k]
    --> hk : k✝ < 5;  f1 : ∀ g < 51, 0 ≤ vC 2 c i k✝ (12 + g) + |wE 0 (12 + g)|
    --> f2 : ∀ j < 1501, 0.2 ≤ ∑ x ∈ range 40, (vF c i k✝ (wide x) 0 * mLo 0 j (wide x) + vF c i k✝ (wide x) 1 * mHi 0 j (wide x)) + v0C 2 c i k✝
    --> a : 0 ≤ quad R (TR.RM (vC 2 c i k✝) m) x + … + (v0C 2 c i k✝ - 0.2) * ∑ ν ∈ range R, x ν ^ 2
    --> k : pR g = 0
    have a0 := aR_pos g; have f0 := fac_pos m.toNat
    --> a0 : 0 < aR g;  f0 : 0 < fac m.toNat
    have : TR.M m g 0 0 = 1 / (1 + aR g) ^ (m.toNat + 1) := by
      simp [GF.M, ME, fl, show (-m).toNat = 0 by omega, me, TR, k, Numerics.hc, show fac 0 = 1 by simp [fac]]
      --> ⊢ (√(fac m.toNat))⁻¹ * ((√(fac m.toNat))⁻¹ * (fac m.toNat / (1 + aR g) ^ (m.toNat + 1))) = ((1 + aR g) ^ (m.toNat + 1))⁻¹
      field_simp; /-> ⊢ fac m.toNat = √(fac m.toNat) ^ 2 -/ exact (Real.sq_sqrt f0.le).symm
    rw [this, mul_one_div]; gcongr; exacts [by linarith, by omega]) (by norm_num)) small
  generalize TR.RM (fun g => |wE 0 g|) m = A at *
  --> A : ℕ → ℕ → ℝ
  --> a : 0 ≤ quad R (TR.RM (vC 2 c i k) m) x + quad R A x + (v0C 2 c i k - 0.2) * ∑ ν ∈ range R, x ν ^ 2
  --> hy : ∀ (c : ℕ → ℝ), quad R A c ≤ …;  p : ∀ (c : ℕ → ℝ), 0 ≤ quad R A c;  z : 21 * A 0 0 ≤ 0.19
  --> ⊢ quad R A x ≤ ∑ ν ∈ range R, (DR (fl m ν).1 (fl m ν).2 + 0.2) * x ν ^ 2
  have e : quad R A x = 21 * quad R A (fun ν => if ν = 0 then x ν else 0) + 1.05 * quad R A (fun ν => if ν = 0 then 0 else x ν) -
      quad R A (fun ν => if ν = 0 then -20 * x ν else x ν) / 20 := by
    simp only [quad, mul_sum, sum_div, ← sum_add_distrib, ← sum_sub_distrib]; ps [0, 1]; /-> x✝² : x✝³ ∈ range R;  x✝ : x✝¹ ∈ range R  ⊢ x x✝³ * A x✝³ x✝¹ * x x✝¹ = 21 * ((if x✝³ = 0 then x x✝³ else 0) * A x✝³ x✝¹ * if x✝¹ = 0 then x x✝¹ else 0) + 1.05 * ((if x✝³ = 0 then 0 else x x✝³) * A x✝³ x✝¹ * if x✝¹ = 0 then 0 else x x✝¹) - ((if x✝³ = 0 then -20 * x x✝³ else x x✝³) * A x✝³ x✝¹ * if x✝¹ = 0 then -20 * x x✝¹ else x x✝¹) / 20 -/ split_ifs <;> ring
  have e0 : quad R A (fun ν => if ν = 0 then x ν else 0) = ∑ ν ∈ range R, if ν = 0 then A 0 0 * x ν ^ 2 else 0 := by
    simp [quad, show 0 < R by omega]; /-> ⊢ x 0 * A 0 0 * x 0 = A 0 0 * x 0 ^ 2 -/ ring
  rw [e, e0]; grw [← p (fun ν => if ν = 0 then -20 * x ν else x ν), hy]
  --> ⊢ (21 * ∑ ν ∈ range R, if ν = 0 then A 0 0 * x ν ^ 2 else 0) + 1.05 * ∑ ν ∈ range R, (2 * 170 / 2.5 * (2 * ↑(fl m ν).1 + 1) + (170 * 2.5 + hyC 0)) * (if ν = 0 then 0 else x ν) ^ 2 - 0 / 20 ≤ …
  simp only [zero_div, sub_zero, mul_sum, ← sum_add_distrib]; refine sum_le_sum fun ν _ => ?_
  --> ν : ℕ;  x✝ : ν ∈ range R  ⊢ (21 * …) + 1.05 * (… * (if ν = 0 then 0 else x ν) ^ 2) ≤ …
  split_ifs with k
  --> hk : k✝ < 5;  f1 : ∀ g < 51, 0 ≤ vC 2 c i k✝ (12 + g) + |wE 0 (12 + g)|
  --> f2 : ∀ j < 1501, 0.2 ≤ ∑ x ∈ range 40, (vF c i k✝ (wide x) 0 * mLo 0 j (wide x) + vF c i k✝ (wide x) 1 * mHi 0 j (wide x)) + v0C 2 c i k✝
  --> a : 0 ≤ quad R (TR.RM (vC 2 c i k✝) m) x + quad R A x + (v0C 2 c i k✝ - 0.2) * ∑ ν ∈ range R, x ν ^ 2
  --> k : ν = 0  ⊢ 21 * (A 0 0 * x ν ^ 2) + 1.05 * (… * 0 ^ 2) ≤ …
  · nlinarith [D ν, (fl m ν).1.cast_nonneg (α := ℝ), sq_nonneg (x ν)]
  --> hk : k✝ < 5;  f1 : ∀ g < 51, 0 ≤ vC 2 c i k✝ (12 + g) + |wE 0 (12 + g)|
  --> f2 : ∀ j < 1501, 0.2 ≤ ∑ x ∈ range 40, (vF c i k✝ (wide x) 0 * mLo 0 j (wide x) + vF c i k✝ (wide x) 1 * mHi 0 j (wide x)) + v0C 2 c i k✝
  --> a : 0 ≤ quad R (TR.RM (vC 2 c i k✝) m) x + quad R A x + (v0C 2 c i k✝ - 0.2) * ∑ ν ∈ range R, x ν ^ 2
  --> k : ¬ν = 0  ⊢ 21 * 0 + 1.05 * (… * x ν ^ 2) ≤ …
  · nlinarith [le ν (by simp only [fl]; omega), sq_nonneg (x ν)]

theorem fold_neg (z : ℤ) : fold (-1 - z) = fold z := by unfold fold; omega
theorem fold_cell (c r : ℕ) : fold ((c : ℤ) + r - 1) = c + r - 1 ∧ ((c : ℤ) + r - 1 ∈ ZS ↔ c + r < 85) := by
  rw [mem_ZS]; unfold fold; /-> ⊢ (max (↑c + ↑r - 1) (-1 - (↑c + ↑r - 1))).toNat = c + r - 1 ∧ (-84 ≤ ↑c + ↑r - 1 ∧ ↑c + ↑r - 1 < 84 ↔ c + r < 85) -/ omega

theorem spl_poly (f : ℕ → ℝ) {t u : ℝ} {c : ℕ} (hu : u ∈ Set.Icc 0 1) (h : |t| = c + u) : spl (fun z => f (fold z)) t =
    ∑ y ∈ range 5, (∑ r ∈ range 3, (if y < 3 then bp r y else 0) * (if c + r < 85 then f (c + r - 1) else 0)) * u ^ y := by
  trans spl (fun z => f (fold z)) ((c : ℤ) + u)
  --> ⊢ spl (fun z => f (fold z)) t = spl (fun z => f (fold z)) (↑↑c + u)
  · rw [Int.cast_natCast, ← h]; /-> ⊢ spl (fun z => f (fold z)) t = spl (fun z => f (fold z)) |t| -/ rcases abs_choice t with k | k <;> simp only [k, spl_neg, fold_neg]
  --> ⊢ spl (fun z => f (fold z)) (↑↑c + u) = …
  simp only [spl_cell _ _ hu, fold_cell, sum_mul]; symm; ps [1]; simp [be, sum_range_succ, -mul_ite]; /-> x✝ : x✝¹ ∈ range 3  ⊢ (bp x✝¹ 0 * if c + x✝¹ < 85 then f (c + x✝¹ - 1) else 0) + (bp x✝¹ 1 * if c + x✝¹ < 85 then f (c + x✝¹ - 1) else 0) * u + (bp x✝¹ 2 * if c + x✝¹ < 85 then f (c + x✝¹ - 1) else 0) * u ^ 2 = (bp x✝¹ 0 + bp x✝¹ 1 * u + bp x✝¹ 2 * u ^ 2) * if c + x✝¹ < 85 then f (c + x✝¹ - 1) else 0 -/ ring

theorem bil_poly (f : ℕ → ℕ → ℕ → ℝ) {t u : ℝ} {c : ℕ} (hu : u ∈ Set.Icc 0 1) (h : |t| = c + u) :
    bil (fun a b => f (fold a) (fold b) (a - b).natAbs) t t = ∑ y ∈ range 5,
      (∑ r ∈ range 3, ∑ q ∈ range 3, bb r q y * (if c + r < 85 ∧ c + q < 85 then f (c + r - 1) (c + q - 1) (ad r q) else 0)) * u ^ y := by
  trans bil (fun a b => f (fold a) (fold b) (a - b).natAbs) ((c : ℤ) + u) ((c : ℤ) + u)
  --> ⊢ … = bil (fun a b => f (fold a) (fold b) (a - b).natAbs) (↑↑c + u) (↑↑c + u)
  · rw [Int.cast_natCast, ← h]
    --> ⊢ … = bil … |t| |t|
    rcases abs_choice t with k | k <;> simp only [k, bil, spl_neg, fold_neg, show ∀ a b : ℤ, (-1 - a - (-1 - b)).natAbs = (a - b).natAbs by omega]
  --> ⊢ bil … (↑↑c + u) (↑↑c + u) = …
  simp only [bil_cell _ _ _ hu hu, fold_cell, sum_mul, mul_sum, show ∀ r q : ℕ, ((c : ℤ) + r - 1 - (c + q - 1)).natAbs = ad r q by unfold ad; /-> ⊢ ∀ (r q : ℕ), (↑c + ↑r - 1 - (↑c + ↑q - 1)).natAbs = r - q + (q - r) -/ omega]
  --> ⊢ ∑ x ∈ range 3, ∑ i ∈ range 3, be x u * (be i u * if c + x < 85 ∧ c + i < 85 then f (c + x - 1) (c + i - 1) (ad x i) else 0) = ∑ x ∈ range 5, ∑ x_1 ∈ range 3, ∑ i ∈ range 3, (bb x_1 i x * if c + x_1 < 85 ∧ c + i < 85 then f (c + x_1 - 1) (c + i - 1) (ad x_1 i) else 0) * u ^ x
  symm; ps [1, 2]; simp [be, bb, sum_range_succ, -mul_ite]; /-> x✝² : x✝³ ∈ range 3;  x✝ : x✝¹ ∈ range 3  ⊢ (long) -/ ring

def vR (t : ℝ) (g : ℕ) : ℝ := if g < 63 then -4 * gn (40 + g) * ∑ n ∈ range 10, Real.exp (-(ga (40 + g) * dl2) * (t - (12 * n - 54)) ^ 2)
  else spl (fun z => uK (g - 63) (fold z)) t
def v0R (t : ℝ) : ℝ := -lat (fun d => ∑ g ∈ range 7, w0 g d) t t / 2 - muD
def HAf (s x y : ℕ) : ℝ → ℝ := spl fun z => uH s x y (fold z)
def WR (s x y : ℕ) (t : ℝ) : ℝ := Wf s x y t - (if x = y then Wf 28 0 0 t else 0) + LLf s x y t - HAf s x y t
def kM (m : ℤ) : ℕ := if -2 ≤ m then kR (m + 2).toNat else 0
theorem dl2_pos : 0 < dl2 := by unfold dl2; /-> ⊢ 0 < 49 / 90000 -/ norm_num

theorem all_ok (h : Rad.Facts) (t : ℝ) (m : ℤ) :
    TR.OK (vR t) (v0R t - Wf 28 0 0 t) m (fun ν => DR (fl m ν).1 (fl m ν).2) (kM m) fun x y => WR (m + 2).toNat x y t := by
  have hu := fr_mem t
  --> hu : |t| - ↑⌊|t|⌋₊ ∈ Set.Icc 0 1
  have l0 : levB 28 0 = 0 := by simp [levB]
  have ht : |t| = ⌊|t|⌋₊ + (|t| - ⌊|t|⌋₊) := by ring
  have eW (s x y) : Wf s x y t = _ := pw_eq _ t
  --> eW : ∀ (s x y : ℕ), Wf s x y t = if ⌊|t|⌋₊ < 85 then ∑ r ∈ range 5, Wd s ⌊|t|⌋₊ x y r * (|t| - ↑⌊|t|⌋₊) ^ r + if x = y then levB s x else 0 else 0
  generalize |t| - ⌊|t|⌋₊ = u at *; generalize ⌊|t|⌋₊ = c at *
  --> u : ℝ;  hu : u ∈ Set.Icc 0 1;  c : ℕ;  ht : |t| = ↑c + u
  --> eW : ∀ (s x y : ℕ), Wf s x y t = if c < 85 then ∑ r ∈ range 5, Wd s c x y r * u ^ r + if x = y then levB s x else 0 else 0
  have eL (s x y) : LLf s x y t = _ := bil_poly (fun a b d => ∑ q ∈ range 2, ∑ p ∈ range 2, chi q a * chi p b * WLL s x y q p d) hu ht
  --> eL : ∀ (s x y : ℕ), LLf s x y t = ∑ y_1 ∈ range 5, (∑ r ∈ range 3, ∑ q ∈ range 3, bb r q y_1 * if c + r < 85 ∧ c + q < 85 then ∑ q_1 ∈ range 2, ∑ p ∈ range 2, chi q_1 (c + r - 1) * chi p (c + q - 1) * WLL s x y q_1 p (ad r q) else 0) * u ^ y_1
  have e0 : lat (fun d => ∑ g ∈ range 7, w0 g d) t t = _ := bil_poly (fun _ _ d => ∑ g ∈ range 7, w0 g d) hu ht
  --> e0 : lat (fun d => ∑ g ∈ range 7, w0 g d) t t = ∑ y ∈ range 5, (∑ r ∈ range 3, ∑ q ∈ range 3, bb r q y * if c + r < 85 ∧ c + q < 85 then ∑ g ∈ range 7, w0 g (ad r q) else 0) * u ^ y
  have eN (a : ℝ) : ∑ n ∈ range 10, Real.exp (a * (t - (12 * n - 54)) ^ 2) = ∑ n ∈ range 10, Real.exp (a * (c + u - (12 * n - 54)) ^ 2) := by
    rw [← ht]; rcases abs_choice t with k | k <;> rw [k]
    --> k : |t| = -t  ⊢ … = ∑ n ∈ range 10, Real.exp (a * (-t - (12 * ↑n - 54)) ^ 2)
    rw [← sum_range_reflect]; sc n hn; rw [Nat.cast_sub (by grind)]; push_cast; /-> n : ℕ;  hn : n ∈ range 10  ⊢ Real.exp (a * (t - (12 * (9 - ↑n) - 54)) ^ 2) = Real.exp (a * (-t - (12 * ↑n - 54)) ^ 2) -/ ring_nf
  by_cases hc : c < 85
  --> hc : c < 85
  · have cv {l} (hl : l < 3) {k : ℕ} {s} (ok : ∀ i < nSub l, ∀ j < 5, TR.OK (vC l c i j) (v0C l c i j) m (fun ν => DR (fl m ν).1 (fl m ν).2) k
        fun ν ν' => ∑ y ∈ range 5, Wc s c ν ν' y * ct4 l i j y) : TR.OK (vR t) (v0R t - Wf 28 0 0 t) m (fun ν => DR (fl m ν).1 (fl m ν).2) k fun x y => WR s x y t := by
      obtain ⟨i, hi, B, B0, B1, hB⟩ := controls (.inr rfl) (h.2.1 l hl).1 hu
      --> i : ℕ;  hi : i < nSub l;  B : ℕ → ℝ;  B0 : ∀ (k : ℕ), 0 ≤ B k;  B1 : ∑ k ∈ range (4 + 1), B k = 1
      --> hB : ∀ x < 4 + 1, ∑ k ∈ range (4 + 1), B k * ctl 4 (nSub l) i k x = u ^ x
      simp only [Nat.reduceAdd, ← ct4.eq_1] at B1 hB
      --> B1 : ∑ k ∈ range 5, B k = 1;  hB : ∀ x < 5, ∑ x_1 ∈ range 5, B x_1 * ct4 l i x_1 x = u ^ x
      have pl (q : ℕ → ℝ) : ∑ j ∈ range 5, B j * ∑ y ∈ range 5, q y * ct4 l i j y = ∑ y ∈ range 5, q y * u ^ y := by
        simp only [mul_sum]; ps [1]; rename_i y hy; rw [← hB y (mem_range.1 hy), mul_sum]; sc j hj; /-> y : ℕ;  hy : y ∈ range 5;  j : ℕ;  hj : j ∈ range 5  ⊢ B j * (q y * ct4 l i j y) = q y * (B j * ct4 l i j y) -/ ring
      refine TR.convex (range 5) (fun j _ => B0 j) B1.le (.inl B1) (fun j hj => ok i hi j (mem_range.1 hj)) (fun g _ => ?_) ?_ fun x y => ?_
      --> g : ℕ;  x✝ : g < TR.G  ⊢ ∑ b ∈ range 5, B b * vC l c i b g ≤ vR t g
      · simp only [vC, hi, if_true, vR]; split_ifs with hg; swap; /-> hg : ¬g < 63  ⊢ ∑ x ∈ range 5, B x * ∑ y ∈ range 5, uKc (g - 63) c y * ct4 l i x y ≤ spl (fun z => uK (g - 63) (fold z)) t -/ · rw [pl, spl_poly _ hu ht]; /-> ⊢ ∑ y ∈ range 5, uKc (g - 63) c y * u ^ y ≤ ∑ y ∈ range 5, (∑ r ∈ range 3, (if y < 3 then bp r y else 0) * if c + r < 85 then uK (g - 63) (c + r - 1) else 0) * u ^ y -/ rfl
        --> hg : g < 63
        --> ⊢ ∑ x ∈ range 5, B x * vN g c (ct4 l i x 1) (ct4 l i x 2) ≤ -4 * gn (40 + g) * ∑ n ∈ range 10, Real.exp (-(ga (40 + g) * dl2) * (t - (12 * ↑n - 54)) ^ 2)
        simp only [vN, mul_left_comm (B _), ← mul_sum]; refine mul_le_mul_of_nonpos_left ?_ (by linarith [gn_pos (40 + g)])
        --> ⊢ … ≤ ∑ i_1 ∈ range 5, B i_1 * ∑ n ∈ range 10, Real.exp (-(ga (40 + g) * dl2) * ((↑c - (12 * ↑n - 54)) ^ 2 + 2 * (↑c - (12 * ↑n - 54)) * ct4 l i i_1 1 + ct4 l i i_1 2))
        simp only [mul_sum]; rw [eN, sum_comm]; refine sum_le_sum fun n _ => ?_
        --> n : ℕ;  x✝ : n ∈ range 10
        --> ⊢ Real.exp (-(ga (40 + g) * dl2) * (↑c + u - (12 * ↑n - 54)) ^ 2) ≤ ∑ x ∈ range 5, B x * Real.exp (-(ga (40 + g) * dl2) * ((↑c - (12 * ↑n - 54)) ^ 2 + 2 * (↑c - (12 * ↑n - 54)) * ct4 l i x 1 + ct4 l i x 2))
        refine le_trans (le_of_eq (congrArg _ ?_)) (convexOn_exp.map_sum_le (fun j _ => B0 j) B1 fun _ _ => trivial)
        --> ⊢ -(ga (40 + g) * dl2) * (↑c + u - (12 * ↑n - 54)) ^ 2 = ∑ i_1 ∈ range 5, B i_1 • (-(ga (40 + g) * dl2) * ((↑c - (12 * ↑n - 54)) ^ 2 + 2 * (↑c - (12 * ↑n - 54)) * ct4 l i i_1 1 + ct4 l i i_1 2))
        have h1 := hB 1 (by simp); have h2 := hB 2 (by simp)
        --> h1 : ∑ x ∈ range 5, B x * ct4 l i x 1 = u ^ 1;  h2 : ∑ x ∈ range 5, B x * ct4 l i x 2 = u ^ 2
        simp only [sum_range_succ, sum_range_zero, smul_eq_mul] at B1 h1 h2 ⊢
        --> B1 : 0 + B 0 + B 1 + B 2 + B 3 + B 4 = 1
        --> h1 : 0 + B 0 * ct4 l i 0 1 + B 1 * ct4 l i 1 1 + B 2 * ct4 l i 2 1 + B 3 * ct4 l i 3 1 + B 4 * ct4 l i 4 1 = u ^ 1
        --> h2 : 0 + B 0 * ct4 l i 0 2 + B 1 * ct4 l i 1 2 + B 2 * ct4 l i 2 2 + B 3 * ct4 l i 3 2 + B 4 * ct4 l i 4 2 = u ^ 2
        --> ⊢ (long)
        linear_combination ga (40 + g) * dl2 * ((c - (12 * n - 54)) ^ 2 * B1 + 2 * (c - (12 * n - 54)) * h1 + h2)
      --> ⊢ ∑ b ∈ range 5, B b * v0C l c i b = v0R t - Wf 28 0 0 t
      · simp only [v0C, mul_sub, sum_sub_distrib, ← sum_mul, B1, ← mul_div_assoc, ← sum_div, mul_neg, sum_neg_distrib, pl, v0R, e0, one_mul, eW, hc, if_true, l0, add_zero]; /-> ⊢ (-∑ y ∈ range 5, sEc c y * u ^ y) / 2 - muD - ∑ y ∈ range 5, Wd 28 c 0 0 y * u ^ y = (-∑ y ∈ range 5, (∑ r ∈ range 3, ∑ q ∈ range 3, bb r q y * if c + r < 85 ∧ c + q < 85 then ∑ g ∈ range 7, w0 g (ad r q) else 0) * u ^ y) / 2 - muD - ∑ y ∈ range 5, Wd 28 c 0 0 y * u ^ y -/ rfl
      --> x y : ℕ  ⊢ ∑ b ∈ range 5, B b * ∑ y_1 ∈ range 5, Wc s c x y y_1 * ct4 l i b y_1 = WR s x y t
      · rw [pl, WR, eW, eW, eL, HAf, spl_poly _ hu ht, if_pos hc, if_pos hc]
        simp only [Wc, add_mul, sub_mul, sum_add_distrib, sum_sub_distrib]
        refine congrArg (· + _ - _) ?_; /-> ⊢ ∑ x_1 ∈ range 5, Wd s c x y x_1 * u ^ x_1 + ∑ x_1 ∈ range 5, (if x = y ∧ x_1 = 0 then levB s x else 0) * u ^ x_1 - ∑ x_1 ∈ range 5, (if x = y then Wd 28 c 0 0 x_1 else 0) * u ^ x_1 = (∑ r ∈ range 5, Wd s c x y r * u ^ r + if x = y then levB s x else 0) - if x = y then ∑ r ∈ range 5, Wd 28 c 0 0 r * u ^ r + if True then levB 28 0 else 0 else 0 -/ by_cases k : x = y <;> simp [k, l0]
    by_cases hm : m < -2 ∨ 150 ≤ m
    --> hm : m < -2 ∨ 150 ≤ m
    · rw [show kM m = 0 by unfold kM kR; /-> ⊢ (if -2 ≤ m then if (m + 2).toNat < 28 then nV (m + 2).toNat else 0 else 0) = 0 -/ split_ifs <;> omega]
      --> ⊢ TR.OK (vR t) (v0R t - Wf 28 0 0 t) m (fun ν => DR (fl m ν).1 (fl m ν).2) 0 fun x y => WR (m + 2).toNat x y t
      exact cv (l := 2) (by simp) fun i hi j hj => far_ok h hm hc hi hj _
    --> hm : ¬(m < -2 ∨ 150 ≤ m)
    obtain ⟨s, rfl⟩ : ∃ s : ℕ, m = s - 2 := ⟨(m + 2).toNat, by omega⟩
    --> ⊢ TR.OK (vR t) (v0R t - Wf 28 0 0 t) (↑s - 2) (fun ν => DR (fl (↑s - 2) ν).1 (fl (↑s - 2) ν).2) (kM (↑s - 2)) fun x y => WR (↑s - 2 + 2).toNat x y t
    rw [kM, if_pos (by omega), sub_add_cancel, Int.toNat_natCast]
    --> ⊢ TR.OK (vR t) (v0R t - Wf 28 0 0 t) (↑s - 2) … (kR s) fun x y => WR s x y t
    exact cv (h.2.2.2.2.2.2.1 s (by omega) c hc).2.2.1 fun i hi j hj => near_ok h (by omega) hc hi hj
  --> hc : ¬c < 85
  have n85 (r) : ¬c + r < 85 := by omega
  intro R _ x
  --> R : ℕ;  a✝ : R ≥ 64;  x : ℕ → ℝ
  --> ⊢ quad (kM m) (fun x y => WR (m + 2).toNat x y t) x ≤ quad R (TR.RM (vR t) m) x + (v0R t - Wf 28 0 0 t) * ∑ ν ∈ range R, x ν ^ 2 + ∑ ν ∈ range R, (fun ν => DR (fl m ν).1 (fl m ν).2) ν * x ν ^ 2
  have a := TR.quad_low (v := vR t) (v0 := v0R t - 0.2) (fun w hw => by
    --> w : ℝ;  hw : w ≥ 0  ⊢ 0 ≤ TR.pot (vR t) w + (v0R t - 0.2)
    have b := h.2.2.2.2.2.1.2.2.2
    --> b : 0.2 ≤ ∑ g ∈ range 63, vN g 85 0 0 - muD
    have : ∑ g ∈ range 63, vN g 85 0 0 ≤ TR.pot (vR t) w := by
      rw [TR_pot, ← sum_below (len := 63) (n := 91) (by simp) fun g _ hg => by simp [vR, not_lt.2 hg, spl_poly _ hu ht, n85]]
      --> ⊢ ∑ g ∈ range 63, vN g 85 0 0 ≤ ∑ i ∈ range 63, vR t i * gu (pR i) (aR i) w
      refine sum_le_sum fun g hg => ?_
      --> g : ℕ;  hg : g ∈ range 63  ⊢ vN g 85 0 0 ≤ vR t g * gu (pR g) (aR g) w
      rw [mem_range] at hg
      --> hg : g < 63
      rw [vR, if_pos hg, vN, mul_assoc _ _ (gu ..), eN]; refine mul_le_mul_of_nonpos_left ?_ (by linarith [gn_pos (40 + g)])
      --> ⊢ (∑ n ∈ range 10, Real.exp (-(ga (40 + g) * dl2) * (↑c + u - (12 * ↑n - 54)) ^ 2)) * gu (pR g) (aR g) w ≤ ∑ n ∈ range 10, Real.exp (-(ga (40 + g) * dl2) * ((↑85 - (12 * ↑n - 54)) ^ 2 + 2 * (↑85 - (12 * ↑n - 54)) * 0 + 0))
      refine (mul_le_of_le_one_right (by positivity) ?_).trans (sum_le_sum fun n hn => Real.exp_le_exp.2 (mul_le_mul_of_nonpos_left ?_ ?_))
      --> ⊢ gu (pR g) (aR g) w ≤ 1
      · rw [gu, show pR g = 0 by unfold pR; omega]; /-> ⊢ w ^ 0 * Real.exp (-aR g * w) ≤ 1 -/ simpa using mul_nonneg (aR_pos g).le hw
      --> n : ℕ;  hn : n ∈ range 10
      --> ⊢ (↑85 - (12 * ↑n - 54)) ^ 2 + 2 * (↑85 - (12 * ↑n - 54)) * 0 + 0 ≤ (↑c + u - (12 * ↑n - 54)) ^ 2
      · have : n ≤ 9 := by grind
        rify at hc this; push_cast; /-> hc : ¬↑c < 85;  this : ↑n ≤ 9  ⊢ (85 - (12 * ↑n - 54)) ^ 2 + 2 * (85 - (12 * ↑n - 54)) * 0 + 0 ≤ (↑c + u - (12 * ↑n - 54)) ^ 2 -/ nlinarith [hu.1]
      --> n : ℕ;  hn : n ∈ range 10  ⊢ -(ga (40 + g) * dl2) ≤ 0
      · linarith [mul_pos (ga_pos (40 + g)) dl2_pos]
    simp only [v0R, e0, n85, false_and, if_false, mul_zero, sum_const_zero, zero_mul]; linarith) m R x
  --> a : 0 ≤ quad R (TR.RM (vR t) m) x + (v0R t - 0.2) * ∑ ν ∈ range R, x ν ^ 2
  have b := sum_le_sum (s := range R) fun ν _ => mul_le_mul_of_nonneg_right (DR_ge h (fl m ν).1 (fl m ν).2).2.1 (sq_nonneg (x ν))
  --> b : ∑ i ∈ range R, -0.2 * x i ^ 2 ≤ ∑ i ∈ range R, DR (fl m i).1 (fl m i).2 * x i ^ 2
  rw [← mul_sum] at b; rw [quad]
  --> b : -0.2 * ∑ i ∈ range R, x i ^ 2 ≤ ∑ i ∈ range R, DR (fl m i).1 (fl m i).2 * x i ^ 2
  --> ⊢ ∑ i ∈ range (kM m), ∑ j ∈ range (kM m), x i * WR (m + 2).toNat i j t * x j ≤ …
  simp only [WR, eW, eL, HAf, spl_poly _ hu ht, n85, hc, false_and, if_false, mul_zero, sum_const_zero, zero_mul, add_zero, sub_zero, ite_self]; /-> ⊢ 0 ≤ quad R (TR.RM (vR t) m) x + v0R t * ∑ ν ∈ range R, x ν ^ 2 + ∑ x_1 ∈ range R, DR (fl m x_1).1 (fl m x_1).2 * x x_1 ^ 2 -/ linarith

theorem bd_exp {X : Type*} [MeasurableSpace X] {f : X → ℝ} (h : Measurable f) (h0 : ∀ x, 0 ≤ f x) {a : ℝ} (ha : 0 < a) :
    Bd fun x => Real.exp (-a * f x) :=
  ⟨Measurable.stronglyMeasurable (by fun_prop), 1, fun x => by simpa using mul_nonneg ha.le (h0 x)⟩
theorem bd_vR (g) : Bd (vR · g) :=
  .ite ((Bd.const _).mul (.sum _ fun _ => bd_exp (by fun_prop) (fun _ => sq_nonneg _) (mul_pos (ga_pos _) dl2_pos))) (bd_spl _ measurable_id)
theorem bd_v0R : Bd v0R := by unfold v0R lat; /-> ⊢ Bd fun t => -bil (fun z z' => (fun d => ∑ g ∈ range 7, w0 g d) (z - z').natAbs) t t / 2 - muD -/ fun_prop
theorem bd_LLf (s x y) : Bd (LLf s x y) := by unfold LLf; /-> ⊢ Bd fun t => bil (fun a b => ∑ q ∈ range 2, ∑ p ∈ range 2, chi q (fold a) * chi p (fold b) * WLL s x y q p (a - b).natAbs) t t -/ fun_prop
theorem bd_HAf (s x y) : Bd (HAf s x y) := bd_spl _ measurable_id

variable {F : Type*} [NormedAddCommGroup F] [NormedSpace ℝ F] [MeasureSpace F] [BorelSpace F]
  [FiniteDimensional ℝ F] [(volume : Measure F).IsAddHaarMeasure]
def U1 (t : Slice ℂ F) (z : Slice ℝ F) (x : F) : ℝ := TR.pot (vR (z.get x)) (normSq (t.get x)) + v0R (z.get x)
theorem bd_U1 (t : Slice ℂ F) (z : Slice ℝ F) : Bd (U1 t z) :=
  (Bd.sum _ fun g => ((bd_vR g).get z).mul ((bd_gu _ (TR.pos g)).get t)).add (bd_v0R.get z)

theorem radial_bound (h : Rad.Facts) {t : Slice ℂ F} {z : Slice ℝ F} (hi : Indep t z) (Φ : H F) {d : ℝ}
    (hD : HasSum (fun I => DR I.1 I.2 * ⟪an t I Φ, an t I Φ⟫) d) :
    ∑ s ∈ range 28, ∑ x ∈ range (nV s), ∑ y ∈ range (nV s), mq (fun X => WR s x y (z.get X)) (an t (fs s x) Φ) (an t (fs s y) Φ) ≤
      mq (U1 t z) Φ Φ - mq (fun X => Wf 28 0 0 (z.get X)) Φ Φ + d := by
  have b := (bd_Wf 28 0 0).get z
  --> b : Bd fun x => Wf 28 0 0 (z.get x)
  have := radial t TR (v := fun x => vR (z.get x)) ((bd_U1 t z).sub b) ((bd_v0R.get z).sub b) (fun g => (bd_vR g).get z)
    (fun x y => by simp only [U1, hi.symm.get, Slice.get_put, add_sub_assoc]) Φ hD (k := kM)
    (fun m => by have := nV_le (m + 2).toNat; unfold kM kR; split_ifs <;> omega) ((range 28).image fun s : ℕ => (s : ℤ) - 2)
    (fun m hm => by
      --> m : ℤ;  hm : m ∉ image (fun s => ↑s - 2) (range 28)  ⊢ kM m = 0
      unfold kM kR; split_ifs with a b <;> try rfl
      --> a : -2 ≤ m;  b : (m + 2).toNat < 28  ⊢ nV (m + 2).toNat = 0
      exact (hm (mem_image.2 ⟨_, mem_range.2 b, by omega⟩)).elim)
    (W := fun m x y X => WR (m + 2).toNat x y (z.get X))
    (fun m x y => ((((bd_Wf ..).sub (.ite (bd_Wf ..) (.const _))).add (bd_LLf ..)).sub (bd_HAf ..)).get z) fun x m => all_ok h _ m
  --> this : ∑ m ∈ image (fun s => ↑s - 2) (range 28), ∑ ν ∈ range (kM m), ∑ ν' ∈ range (kM m), mq (fun X => WR (m + 2).toNat ν ν' (z.get X)) ((an t (fl m ν)) Φ) ((an t (fl m ν')) Φ) ≤ mq (fun x => U1 t z x - Wf 28 0 0 (z.get x)) Φ Φ + d
  rw [mq_sub (bd_U1 t z) b] at this
  --> this : … ≤ mq (U1 t z) Φ Φ - mq (fun x => Wf 28 0 0 (z.get x)) Φ Φ + d
  refine le_trans (le_of_eq ?_) this
  --> ⊢ … = ∑ m ∈ image (fun s => ↑s - 2) (range 28), ∑ ν ∈ range (kM m), ∑ ν' ∈ range (kM m), mq (fun X => WR (m + 2).toNat ν ν' (z.get X)) ((an t (fl m ν)) Φ) ((an t (fl m ν')) Φ)
  rw [sum_image fun a _ b _ h => by omega]; sc s hs
  --> s : ℕ;  hs : s ∈ range 28
  --> ⊢ … = ∑ ν ∈ range (kM (↑s - 2)), ∑ ν' ∈ range (kM (↑s - 2)), mq (fun X => WR (↑s - 2 + 2).toNat ν ν' (z.get X)) ((an t (fl (↑s - 2) ν)) Φ) ((an t (fl (↑s - 2) ν')) Φ)
  rw [kM, if_pos (by omega), sub_add_cancel, Int.toNat_natCast, kR, if_pos (mem_range.1 hs)]; /-> ⊢ … = ∑ ν ∈ range (nV s), ∑ ν' ∈ range (nV s), mq (fun X => WR s ν ν' (z.get X)) ((an t (fl (↑s - 2) ν)) Φ) ((an t (fl (↑s - 2) ν')) Φ) -/ simp only [fl_fs]

theorem mq_WR (z : Slice ℝ F) (s x y) (A B : H F) : mq (fun X => WR s x y (z.get X)) A B = mq (fun X => Wf s x y (z.get X) + LLf s x y (z.get X)) A B -
    mq (fun X => HAf s x y (z.get X)) A B - if x = y then mq (fun X => Wf 28 0 0 (z.get X)) A B else 0 := by
  have a := ((bd_Wf s x y).add (bd_LLf s x y)).get z; have b := (bd_HAf s x y).get z
  --> a : Bd fun x_1 => Wf s x y (z.get x_1) + LLf s x y (z.get x_1)
  --> b : Bd fun x_1 => HAf s x y (z.get x_1)
  rw [← mq_ite, ← mq_sub a b, ← mq_sub (a.sub b) (.ite ((bd_Wf 28 0 0).get z) (.const _))]; congr 1; ext X; rw [WR]; /-> X : F  ⊢ (Wf s x y (z.get X) - if x = y then Wf 28 0 0 (z.get X) else 0) + LLf s x y (z.get X) - HAf s x y (z.get X) = … - HAf s x y (z.get X) - if x = y then Wf 28 0 0 (z.get X) else 0 -/ ring

theorem far_bessel (h : Sec.Facts) {t : Slice ℂ F} {z : Slice ℝ F} (hi : Indep t z) {Φ Φ' : H F} (hd : Der z Φ Φ') :
    ∑ s ∈ range 28, ∑ x ∈ range (nV s), (45000 / 49 * ⟪an t (fs s x) Φ', an t (fs s x) Φ'⟫ + mq (fun X => Wf 28 0 0 (z.get X)) (an t (fs s x) Φ) (an t (fs s x) Φ)) ≤
      45000 / 49 * ⟪Φ', Φ'⟫ + mq (fun X => Wf 28 0 0 (z.get X)) Φ Φ := by
  have p (A : H F) : mq (fun X => Wf 28 0 0 (z.get X)) A A =
      (⟪A + mz z (Wf 28 0 0) A, A + mz z (Wf 28 0 0) A⟫ - ⟪A - mz z (Wf 28 0 0) A, A - mz z (Wf 28 0 0) A⟫) / 4 := by
    rw [show mq (fun X => Wf 28 0 0 (z.get X)) A A = ⟪A, mz z (Wf 28 0 0) A⟫ from mq_eq ((bd_Wf 28 0 0).get z) A A, real_inner_add_add_self, real_inner_sub_sub_self]; /-> ⊢ ⟪A, (mz z (Wf 28 0 0)) A⟫ = (⟪A, A⟫ + 2 * ⟪A, (mz z (Wf 28 0 0)) A⟫ + ⟪(mz z (Wf 28 0 0)) A, (mz z (Wf 28 0 0)) A⟫ - (⟪A, A⟫ - 2 * ⟪A, (mz z (Wf 28 0 0)) A⟫ + ⟪(mz z (Wf 28 0 0)) A, (mz z (Wf 28 0 0)) A⟫)) / 4 -/ ring
  have a : HasSum (fun I => mq (fun X => Wf 28 0 0 (z.get X)) (an t I Φ) (an t I Φ)) (mq (fun X => Wf 28 0 0 (z.get X)) Φ Φ) := by
    simpa only [p, map_add, map_sub, (lc_an t _).comm (lc_mz z (bd_Wf 28 0 0)) hi] using
      ((an_sum t (Φ + mz z (Wf 28 0 0) Φ)).sub (an_sum t (Φ - mz z (Wf 28 0 0) Φ))).div_const 4
  refine le_trans (le_of_eq ?_) (sum_le_hasSum (((range 28).sigma fun s => range (nV s)).image fun p => fs p.1 p.2)
    (fun I _ => far_kin z h (hd.rk hi (tm_ph _) (tm_ph _).cj)) (((an_sum t Φ').mul_left (45000 / 49)).add a))
  --> ⊢ … = ∑ i ∈ image (fun p => fs p.fst p.snd) ((range 28).sigma fun s => range (nV s)), (45000 / 49 * ⟪(rk t (ph 0) fun x => (starRingEnd ℂ) (ph i x)) Φ', (rk t (ph 0) fun x => (starRingEnd ℂ) (ph i x)) Φ'⟫ + mq (fun X => Wf 28 0 0 (z.get X)) ((rk t (ph 0) fun x => (starRingEnd ℂ) (ph i x)) Φ) ((rk t (ph 0) fun x => (starRingEnd ℂ) (ph i x)) Φ))
  rw [sum_image fun p _ q _ h => by simpa [Sigma.ext_iff] using h, sum_sigma]; /-> ⊢ … = ∑ a ∈ range 28, ∑ s ∈ range (nV a), (45000 / 49 * ⟪(rk t (ph 0) fun x => (starRingEnd ℂ) (ph (fs ⟨a, s⟩.fst ⟨a, s⟩.snd) x)) Φ', (rk t (ph 0) fun x => (starRingEnd ℂ) (ph (fs ⟨a, s⟩.fst ⟨a, s⟩.snd) x)) Φ'⟫ + mq (fun X => Wf 28 0 0 (z.get X)) ((rk t (ph 0) fun x => (starRingEnd ℂ) (ph (fs ⟨a, s⟩.fst ⟨a, s⟩.snd) x)) Φ) ((rk t (ph 0) fun x => (starRingEnd ℂ) (ph (fs ⟨a, s⟩.fst ⟨a, s⟩.snd) x)) Φ)) -/ simp only [an]
end NS
end
end

-- Module Two
def Two.Facts : Prop :=
  (∀ «r» : ℕ, «r» < (Numerics.«nR») → (∀ «j» : ℕ, «j» < (Numerics.«lenq» ((2 : ℕ) + «r»)) → (∀ «w» : ℕ, «w» < (2 : ℕ) → (((Numerics.«kaD» ((Numerics.«mo» ((2 : ℕ) + «r»)) + (((Numerics.«lenq» ((2 : ℕ) + «r»)) - (1 : ℕ)) - «j»)) «w») = (Numerics.«kaD» ((Numerics.«mo» ((2 : ℕ) + «r»)) + «j») ((1 : ℕ) - «w»))) ∧ (∀ «s» : ℕ, «s» < (28 : ℕ) → ((Numerics.«uuD» ((Numerics.«mo» ((2 : ℕ) + «r»)) + (((Numerics.«lenq» ((2 : ℕ) + «r»)) - (1 : ℕ)) - «j»)) «w» «s») = (Numerics.«uuD» ((Numerics.«mo» ((2 : ℕ) + «r»)) + «j») «w» «s»))))))) ∧
  True
section
noncomputable section
set_option autoImplicit false
set_option maxHeartbeats 400000
namespace NS
open QM Finset ComplexConjugate Numerics
open scoped RealInnerProductSpace
open Complex (normSq)
variable {F : Type*} [NormedAddCommGroup F] [NormedSpace ℝ F] [MeasureSpace F] [BorelSpace F]
  [FiniteDimensional ℝ F] [(volume : Measure F).IsAddHaarMeasure] (S : Sys F) (Ψ : H F)

def EL (i : Fin 40) (f : ℝ → ℝ) (t n s v : ℕ) := cr (S.t i) (fs t n) * (mz (S.z i) f * an (S.t i) (fs s v))
def EO (i : Fin 40) (t s x b σ : ℕ) := Cr S i t (uf t (1 - x) b σ) * An S i s (uf s x b σ)
def Blk (i : Fin 40) (k cs g q m t s : ℕ) : Module.End ℝ (H F) :=
  if q < 2 then ∑ n ∈ range (nV t), ∑ x ∈ range (nV s), cmo k g q m t n s x • EL S i (gz (chi q) k cs) t n s x
  else ∑ x ∈ range 2, cOT g t s x m • ∑ p ∈ range 2 ×ˢ range (hq q), tg k cs (xp p.1 (sdq q * (2 * p.2 + 1))) • EO S i t s x (ro (q - 2) + p.2) p.1
def fK (k cs g D m : ℕ) (ζ : ℂ) (t : ℝ) : ℂ :=
  ∑ x ∈ range 28, (Bt D k m x * (rootK (x / 4) k * fnm D x) : ℝ) * (gz (chi 0) k cs t * fm (so g D (x % 4)) (si g D (x % 4)) (alK x) ζ)
def Md (D k cs g q m : ℕ) (i : Fin 40) : Module.End ℝ (H F) :=
  if q = 0 then ∑ x ∈ range 28, (Bt D k m x * (rootK (x / 4) k * fnm D x)) •
    (mz (S.z i) (gz (chi 0) k cs) * ms (S.t i) (fm (so g D (x % 4)) (si g D (x % 4)) (alK x)))
  else ∑ s ∈ range (28 - D), Blk S i k cs g q m (so g D s) (si g D s)
theorem bd_fK (p q x) : Bd (fm p q (alK x)) := (tm_fm _ _ (alK_pos x)).1
theorem f_Md (D k cs g m i x) : (Md S D k cs g 0 m i Ψ).f x = fK k cs g D m ((S.t i).get x) ((S.z i).get x) * Ψ.f x := by
  simp only [Md, if_true, LinearMap.sum_apply, LinearMap.smul_apply, Module.End.mul_apply, f_sum, f_smul, f_mz _ (bd_gz ..), f_ms _ (bd_fK ..), fK, sum_mul, mul_assoc]
theorem ad_comm (a b) : ad a b = ad b a := Nat.add_comm ..

theorem pt_Md (D k cs q m i) : Pt S i (Md S D k cs 0 q m i) (Md S D k cs 1 q m i) := by
  simp only [Md, so, si, if_true, one_ne_zero, if_false]; split_ifs with h
  --> h : q = 0
  --> ⊢ Pt S i (∑ x ∈ range 28, (Bt D k m x * (rootK (x / 4) k * fnm D x)) • (mz (S.z i) (gz (chi 0) k cs) * ms (S.t i) (fm (x % 4 + D) (x % 4) (alK x)))) (∑ x ∈ range 28, (Bt D k m x * (rootK (x / 4) k * fnm D x)) • (mz (S.z i) (gz (chi 0) k cs) * ms (S.t i) (fm (x % 4) (x % 4 + D) (alK x))))
  · refine .sum _ fun x _ => .smul _ ?_
    --> x : ℕ;  x✝ : x ∈ range 28
    --> ⊢ Pt S i (mz (S.z i) (gz (chi 0) k cs) * ms (S.t i) (fm (x % 4 + D) (x % 4) (alK x))) (mz (S.z i) (gz (chi 0) k cs) * ms (S.t i) (fm (x % 4) (x % 4 + D) (alK x)))
    have a := lc_mz (S.z i) (bd_gz (chi 0) k cs); have b := Lc.m (s := S.t i) (bd_fK (x % 4 + D) (x % 4) x)
    --> a : Lc (S.z i) (mz (S.z i) (gz (chi 0) k cs)) (mz (S.z i) (gz (chi 0) k cs))
    --> b : Lc (S.t i) (ms (S.t i) (fm (x % 4 + D) (x % 4) (alK x))) (ms (S.t i) fun y => (starRingEnd ℂ) (fm (x % 4 + D) (x % 4) (alK x) y))
    simp only [conj_fm] at b
    --> b : Lc (S.t i) … (ms (S.t i) fun y => fm (x % 4) (x % 4 + D) (alK x) y)
    convert Pt.mul (.z a) (.t b) using 1; /-> ⊢ mz (S.z i) (gz (chi 0) k cs) * … = (ms (S.t i) fun y => fm (x % 4) (x % 4 + D) (alK x) y) * mz (S.z i) (gz (chi 0) k cs) -/ exact LinearMap.ext (a.comm b.symm (S.tz i i).symm)
  --> h : ¬q = 0
  --> ⊢ Pt S i (∑ x ∈ range (28 - D), Blk S i k cs 0 q m (x + D) x) (∑ x ∈ range (28 - D), Blk S i k cs 1 q m x (x + D))
  refine .sum _ fun s _ => ?_
  --> s : ℕ;  x✝ : s ∈ range (28 - D)
  --> ⊢ Pt S i (Blk S i k cs 0 q m (s + D) s) (Blk S i k cs 1 q m s (s + D))
  unfold Blk; split_ifs with h2
  --> h2 : q < 2
  --> ⊢ Pt S i (∑ n ∈ range (nV (s + D)), ∑ x ∈ range (nV s), cmo k 0 q m (s + D) n s x • EL S i (gz (chi q) k cs) (s + D) n s x) (∑ n ∈ range (nV s), ∑ x ∈ range (nV (s + D)), cmo k 1 q m s n (s + D) x • EL S i (gz (chi q) k cs) s n (s + D) x)
  · obtain rfl : q = 1 := by omega
    --> ⊢ Pt S i (∑ n ∈ range (nV (s + D)), ∑ x ∈ range (nV s), cmo k 0 1 m (s + D) n s x • EL S i (gz (chi 1) k cs) (s + D) n s x) (∑ n ∈ range (nV s), ∑ x ∈ range (nV (s + D)), cmo k 1 1 m s n (s + D) x • EL S i (gz (chi 1) k cs) s n (s + D) x)
    rw [sum_comm]; refine .sum _ fun x _ => .sum _ fun n _ => ?_
    --> x : ℕ;  x✝¹ : x ∈ range (nV s);  n : ℕ;  x✝ : n ∈ range (nV (s + D))
    --> ⊢ Pt S i (cmo k 0 1 m (s + D) n s x • …) (cmo k 1 1 m s x (s + D) n • EL S i (gz (chi 1) k cs) s x (s + D) n)
    simp only [cmo, if_true, one_ne_zero, if_false, ad_comm s]
    --> ⊢ Pt S i ((if ad (s + D) s < 16 then L1T k (ad (s + D) s) s n x (m - 4) else 0) • …) ((if ad (s + D) s < 16 then L1T k (ad (s + D) s) s n x (m - 4) else 0) • …)
    have := Pt.mul (S := S) (.t (lc_cr (S.t i) (fs (s + D) n))) (.mul (.z (lc_mz (S.z i) (bd_gz (chi 1) k cs))) (.t (lc_an (S.t i) (fs s x))))
    --> this : Pt S i (cr (S.t i) (fs (s + D) n) * (mz (S.z i) (gz (chi 1) k cs) * an (S.t i) (fs s x))) (cr (S.t i) (fs s x) * mz (S.z i) (gz (chi 1) k cs) * an (S.t i) (fs (s + D) n))
    rw [mul_assoc] at this; /-> this : Pt S i … (cr (S.t i) (fs s x) * (mz (S.z i) (gz (chi 1) k cs) * an (S.t i) (fs (s + D) n))) -/ exact .smul _ this
  --> h2 : ¬q < 2
  --> ⊢ Pt S i (∑ x ∈ range 2, cOT 0 (s + D) s x m • ∑ p ∈ range 2 ×ˢ range (hq q), tg k cs (xp p.1 (sdq q * (2 * p.2 + 1))) • EO S i (s + D) s x (ro (q - 2) + p.2) p.1) (∑ x ∈ range 2, cOT 1 s (s + D) x m • ∑ p ∈ range 2 ×ˢ range (hq q), tg k cs (xp p.1 (sdq q * (2 * p.2 + 1))) • EO S i s (s + D) x (ro (q - 2) + p.2) p.1)
  rw [sum2, sum2, add_comm]
  have e (x) (hx : x < 2) : cOT 1 s (s + D) (1 - x) m = cOT 0 (s + D) s x m := by interval_cases x <;> simp [cOT, ad, mul_right_comm]
  rw [← e 0 two_pos, ← e 1 one_lt_two]
  apply Pt.add <;> exact .smul _ (.sum _ fun p _ => .smul _ (.mul (pt_Cr S i _ (tm_uf _ _ _ _)) (pt_Cr S i _ (tm_uf _ _ _ _)).symm))

def xM (i : Fin 40) (k cs g t n s q m : ℕ) : H F := xm (S.z i) (fun ν => an (S.t i) (fs s ν) Ψ) s k cs g t n q m
theorem an_xM (i k cs g t n s q m) : an (S.t i) 0 (xM S Ψ i k cs g t n s q m) = xM S Ψ i k cs g t n s q m := by
  have c {A B} (h : Lc (S.z i) A B) := (lc_an (S.t i) 0).comm h (S.tz i i)
  --> c : ∀ {A B : Module.End ℝ (H F)}, Lc (S.z i) A B → ∀ (Φ : H F), (an (S.t i) 0) (A Φ) = A ((an (S.t i) 0) Φ)
  simp only [xM, xm, Vv, yv, map_sum, map_smul, apply_ite (an _ _), c (lc_mz _ (bd_gz ..)), c (lc_cz _ (tm_uf ..)), c (lc_cz _ (tm_uf ..)).symm, an_an]

theorem Md_apply {q} (h : q ≠ 0) (D k cs g m i) : Md S D k cs g q m i Ψ =
    ∑ s ∈ range (28 - D), ∑ n ∈ range (nV (so g D s)), cr (S.t i) (fs (so g D s) n) (xM S Ψ i k cs g (so g D s) n (si g D s) q m) := by
  rw [Md, if_neg h, LinearMap.sum_apply]; sc s hs
  --> s : ℕ;  hs : s ∈ range (28 - D)  ⊢ (Blk S i k cs g q m (so g D s) (si g D s)) Ψ = …
  by_cases h2 : q < 2 <;> simp only [Blk, xM, xm, nT, Vv, h2, if_true, if_false, EL, EO, Cr, An_apply, ← yv.eq_1 (S.z i) fun ν => an (S.t i) (fs _ ν) Ψ,
    LinearMap.sum_apply, LinearMap.smul_apply, Module.End.mul_apply]
  --> h2 : q < 2
  --> ⊢ ∑ x ∈ range (nV (so g D s)), ∑ x_1 ∈ range (nV (si g D s)), cmo k g q m (so g D s) x (si g D s) x_1 • (cr (S.t i) (fs (so g D s) x)) ((mz (S.z i) (gz (chi q) k cs)) ((an (S.t i) (fs (si g D s) x_1)) Ψ)) = ∑ x ∈ range (nV (so g D s)), (cr (S.t i) (fs (so g D s) x)) (∑ x_1 ∈ range (nV (si g D s)), cmo k g q m (so g D s) x (si g D s) x_1 • (mz (S.z i) (gz (chi q) k cs)) ((an (S.t i) (fs (si g D s) x_1)) Ψ))
  · simp only [map_sum, map_smul]
  --> h2 : ¬q < 2  ⊢ (long)
  · simp only [map_sum (cr _ _), map_smul, smul_sum, cmo_O (not_lt.1 h2)]; ps [2, 0, 1] <;> rfl

theorem an_Md {q D g s n} (h : q ≠ 0) (hs : s ∈ range (28 - D)) (hn : n ∈ range (nV (so g D s))) (k cs m i) :
    an (S.t i) (fs (so g D s) n) (Md S D k cs g q m i Ψ) = xM S Ψ i k cs g (so g D s) n (si g D s) q m := by
  have e (s') : so g D s = so g D s' ↔ s = s' := by unfold so; /-> ⊢ ((if g = 0 then s + D else s) = if g = 0 then s' + D else s') ↔ s = s' -/ split_ifs <;> omega
  simp only [Md_apply S Ψ h, map_sum, an_cr, fs_inj, e, ite_and, sum_ite_irrel, sum_const_zero, sum_ite_eq, hs, hn, if_true, an_xM]

def ex (i : Fin 40) (t n s x : ℕ) : H F := an (S.t i) (fs t n) (ms (S.t i) (fm (x % 4 + (t - s)) (x % 4 + (s - t)) (alK x)) Ψ) -
  ∑ ν ∈ range (nV s), f0T t n s ν x • an (S.t i) (fs s ν) Ψ
def EE (i : Fin 40) (k cs t n s : ℕ) : ℝ := ∑ x ∈ range 28, (rootK (x / 4) k * fnm (ad t s) x) ^ 2 *
  ⟪mz (S.z i) (gz (chi 0) k cs) (ex S Ψ i t n s x), mz (S.z i) (gz (chi 0) k cs) (ex S Ψ i t n s x)⟫

theorem KF.contr (K : KF) {k D} (hk : k < 168) (hD : D < 28) (v : ℕ → H F) :
    ∑ m ∈ range 4, ⟪∑ x ∈ range 28, Bt D k m x • v x, ∑ x ∈ range 28, Bt D k m x • v x⟫ ≤ ∑ x ∈ range 28, ⟪v x, v x⟫ := by
  have := vpsd (K.B k hk D hD) v
  --> this : 0 ≤ ∑ i ∈ range 28, ∑ j ∈ range 28, ((if i = j then 1 else 0) - ∑ j_1 ∈ range 4, Bt D k j_1 i * Bt D k j_1 j) * ⟪v i, v j⟫
  simp +contextual only [sub_mul, sum_sub_distrib, ite_mul, zero_mul, one_mul, sum_ite_eq, if_true, sub_nonneg, sum_mul] at this
  --> this : ∑ x ∈ range 28, ∑ x_1 ∈ range 28, ∑ i ∈ range 4, Bt D k i x * Bt D k i x_1 * ⟪v x, v x_1⟫ ≤ ∑ x ∈ range 28, ⟪v x, v x⟫
  refine le_trans (le_of_eq ?_) this; simp only [inner_ss, inner_mm]; /-> ⊢ ∑ x ∈ range 4, ∑ x_1 ∈ range 28, ∑ x_2 ∈ range 28, Bt D k x x_1 * Bt D k x x_2 * ⟪v x_1, v x_2⟫ = ∑ x ∈ range 28, ∑ x_1 ∈ range 28, ∑ i ∈ range 4, Bt D k i x * Bt D k i x_1 * ⟪v x, v x_1⟫ -/ ps [1, 2, 0] <;> rfl

theorem KF.grp0 (K : KF) {m} (h : m < 4) : grp m = 0 := by simpa [K.mo0] using (K.g 0 (by omega)).2.2 m (K.l0 ▸ h)
theorem KF.grp_iff (K : KF) {k m} (hk : k < 168) (h : m < mo (nq k)) : m < 4 ↔ grp m = 0 := ⟨K.grp0, by have := (K.k k hk).2.2 m h; /-> this : m < 4 ∨ 0 < grp m  ⊢ grp m = 0 → m < 4 -/ omega⟩

theorem one_le (K : KF) {k D} (hk : k < 168) (hD : D < 28) (cs g i) : ∑ a ∈ range (mo (nq k)), ∑ b ∈ range (mo (nq k)),
    (if a < 4 ∧ b < 4 then 0 else (if a = b then 1 / 2 else 0) + sg g * Ym (min D 16) k a b) * ⟪Md S D k cs g (grp a) a i Ψ, Md S D k cs g (grp b) b i Ψ⟫ ≤
    ∑ s ∈ range (28 - D), ∑ n ∈ range (nV (so g D s)), (Q1 (S.z i) (fun ν => an (S.t i) (fs (si g D s) ν) Ψ) (si g D s) k cs g (so g D s) n +
      EE S Ψ i k cs (so g D s) n (si g D s) / eta) := by
  have e {q} (h : q ≠ 0) (m) (A : H F) : ⟪Md S D k cs g q m i Ψ, A⟫ = ∑ s ∈ range (28 - D), ∑ n ∈ range (nV (so g D s)),
      ⟪an (S.t i) (fs (so g D s) n) (Md S D k cs g q m i Ψ), an (S.t i) (fs (so g D s) n) A⟫ := by
    simp +contextual only [an_Md S Ψ h]; /-> ⊢ ⟪(Md S D k cs g q m i) Ψ, A⟫ = ∑ x ∈ range (28 - D), ∑ x_1 ∈ range (nV (so g D x)), ⟪xM S Ψ i k cs g (so g D x) x_1 (si g D x) q m, (an (S.t i) (fs (so g D x) x_1)) A⟫ -/ simp only [Md_apply S Ψ h, sum_inner, (lc_cr _ _).adj]
  trans ∑ s ∈ range (28 - D), ∑ n ∈ range (nV (so g D s)), ∑ a ∈ range (mo (nq k)), ∑ b ∈ range (mo (nq k)),
    (if a < 4 ∧ b < 4 then 0 else (if a = b then 1 / 2 else 0) + sg g * Ym (min D 16) k a b) *
      ⟪an (S.t i) (fs (so g D s) n) (Md S D k cs g (grp a) a i Ψ), an (S.t i) (fs (so g D s) n) (Md S D k cs g (grp b) b i Ψ)⟫
  --> ⊢ … ≤ ∑ s ∈ range (28 - D), ∑ n ∈ range (nV (so g D s)), ∑ a ∈ range (mo (nq k)), ∑ b ∈ range (mo (nq k)), (if a < 4 ∧ b < 4 then 0 else (if a = b then 1 / 2 else 0) + sg g * Ym (min D 16) k a b) * ⟪(an (S.t i) (fs (so g D s) n)) ((Md S D k cs g (grp a) a i) Ψ), (an (S.t i) (fs (so g D s) n)) ((Md S D k cs g (grp b) b i) Ψ)⟫
  · apply ge_of_eq; ps [2, 3]; rename_i a ha b hb; simp only [← mul_sum]
    --> a : ℕ;  ha : a ∈ range (mo (nq k));  b : ℕ;  hb : b ∈ range (mo (nq k))
    --> ⊢ … * ∑ i_1 ∈ range (28 - D), ∑ i_2 ∈ range (nV (so g D i_1)), ⟪(an (S.t i) (fs (so g D i_1) i_2)) ((Md S D k cs g (grp a) a i) Ψ), (an (S.t i) (fs (so g D i_1) i_2)) ((Md S D k cs g (grp b) b i) Ψ)⟫ = … * ⟪(Md S D k cs g (grp a) a i) Ψ, (Md S D k cs g (grp b) b i) Ψ⟫
    by_cases h : a < 4 ∧ b < 4; /-> h : a < 4 ∧ b < 4 -/ · simp only [if_pos h, zero_mul]
    --> h : ¬(a < 4 ∧ b < 4)
    congr 1; rw [K.grp_iff hk (mem_range.1 ha), K.grp_iff hk (mem_range.1 hb)] at h
    --> h : ¬(grp a = 0 ∧ grp b = 0)
    --> ⊢ ∑ i_1 ∈ range (28 - D), ∑ i_2 ∈ range (nV (so g D i_1)), ⟪(an (S.t i) (fs (so g D i_1) i_2)) ((Md S D k cs g (grp a) a i) Ψ), (an (S.t i) (fs (so g D i_1) i_2)) ((Md S D k cs g (grp b) b i) Ψ)⟫ = ⟪(Md S D k cs g (grp a) a i) Ψ, (Md S D k cs g (grp b) b i) Ψ⟫
    rcases not_and_or.1 h with h | h; /-> h : ¬grp a = 0 -/ · exact (e h _ _).symm
    --> h : ¬grp b = 0
    rw [real_inner_comm, e h]; /-> ⊢ … = ∑ s ∈ range (28 - D), ∑ n ∈ range (nV (so g D s)), ⟪(an (S.t i) (fs (so g D s) n)) ((Md S D k cs g (grp b) b i) Ψ), (an (S.t i) (fs (so g D s) n)) ((Md S D k cs g (grp a) a i) Ψ)⟫ -/ simp only [real_inner_comm]
  --> ⊢ ∑ s ∈ range (28 - D), ∑ n ∈ range (nV (so g D s)), ∑ a ∈ range (mo (nq k)), ∑ b ∈ range (mo (nq k)), … * ⟪(an (S.t i) (fs (so g D s) n)) ((Md S D k cs g (grp a) a i) Ψ), (an (S.t i) (fs (so g D s) n)) ((Md S D k cs g (grp b) b i) Ψ)⟫ ≤ …
  refine sum_le_sum fun s hs => sum_le_sum fun n hn => ?_
  --> s : ℕ;  hs : s ∈ range (28 - D);  n : ℕ;  hn : n ∈ range (nV (so g D s))
  --> ⊢ ∑ a ∈ range (mo (nq k)), ∑ b ∈ range (mo (nq k)), (if a < 4 ∧ b < 4 then 0 else (if a = b then 1 / 2 else 0) + sg g * Ym (min D 16) k a b) * ⟪(an (S.t i) (fs (so g D s) n)) ((Md S D k cs g (grp a) a i) Ψ), (an (S.t i) (fs (so g D s) n)) ((Md S D k cs g (grp b) b i) Ψ)⟫ ≤ Q1 (S.z i) (fun ν => (an (S.t i) (fs (si g D s) ν)) Ψ) (si g D s) k cs g (so g D s) n + EE S Ψ i k cs (so g D s) n (si g D s) / eta
  have n4 : 4 ≤ mo (nq k) := by
    have := off_lt (K.step hk) (q := 0) (j := 3) (by have := (K.k k hk).2.1 0 (by omega); have := K.h0; omega) (by simp [K.l0]); /-> this : mo 0 + 3 < mo (nq k) -/ omega
  refine (leak_le n4 (Ym_symm _ k) K.eta (neg_one_pow_eq_or ℝ g) (fun a => xM S Ψ i k cs g (so g D s) n (si g D s) (grp a) a) _
    fun a ha h => an_Md S Ψ (by have := K.grp_iff hk ha; omega) hs hn ..).trans (add_le_add (le_of_eq ?_) (div_le_div_of_nonneg_right ?_ K.eta.le))
  --> ⊢ ∑ a ∈ range (mo (nq k)), ∑ b ∈ range (mo (nq k)), (if a < 4 ∧ b < 4 then 0 else (if a = b then 1 / 2 else 0) + (-1) ^ g * Ym (min D 16) k a b + if a < 4 ∨ b < 4 then 0 else eta * ∑ c ∈ range 4, Ym (min D 16) k c a * Ym (min D 16) k c b) * ⟪xM S Ψ i k cs g (so g D s) n (si g D s) (grp a) a, xM S Ψ i k cs g (so g D s) n (si g D s) (grp b) b⟫ = …
  · rw [Q1, ad_so]; /-> ⊢ … = ∑ i_1 ∈ range (mo (nq k)), ∑ j ∈ range (mo (nq k)), Pf g (min D 16) k i_1 j * ⟪xm (S.z i) … (si g D s) k cs g (so g D s) n (grp i_1) i_1, xm (S.z i) (fun ν => (an (S.t i) (fs (si g D s) ν)) Ψ) (si g D s) k cs g (so g D s) n (grp j) j⟫ -/ rfl
  --> ⊢ ∑ c ∈ range 4, ⟪(an (S.t i) (fs (so g D s) n)) ((Md S D k cs g (grp c) c i) Ψ) - xM S Ψ i k cs g (so g D s) n (si g D s) (grp c) c, (an (S.t i) (fs (so g D s) n)) ((Md S D k cs g (grp c) c i) Ψ) - xM S Ψ i k cs g (so g D s) n (si g D s) (grp c) c⟫ ≤ …
  refine le_trans (le_of_eq ?_) ((K.contr hk hD fun x => (rootK (x / 4) k * fnm D x) • mz (S.z i) (gz (chi 0) k cs) (ex S Ψ i (so g D s) n (si g D s) x)).trans
    (by simp only [EE, ad_so, inner_mm, sq, le_rfl]))
  --> ⊢ … = ∑ m ∈ range 4, ⟪∑ x ∈ range 28, Bt D k m x • (rootK (x / 4) k * fnm D x) • (mz (S.z i) (gz (chi 0) k cs)) (ex S Ψ i (so g D s) n (si g D s) x), ∑ x ∈ range 28, Bt D k m x • (rootK (x / 4) k * fnm D x) • (mz (S.z i) (gz (chi 0) k cs)) (ex S Ψ i (so g D s) n (si g D s) x)⟫
  sc m hm; refine congrArg (fun v : H F => ⟪v, v⟫) ?_
  --> m : ℕ;  hm : m ∈ range 4
  --> ⊢ (an (S.t i) (fs (so g D s) n)) ((Md S D k cs g (grp m) m i) Ψ) - xM S Ψ i k cs g (so g D s) n (si g D s) (grp m) m = …
  have l (t n s x) : cmo k g 0 m t n s x = L0T k t n s x m := by
    rw [cmo, if_pos rfl]; /-> ⊢ (if k < 60 then L0T k t n s x m else 0) = L0T k t n s x m -/ exact ite_eq_left_iff.2 fun h => by simp [L0T, Bt, h]
  have p (a) : a + (so g D s - si g D s) = so g D a ∧ a + (si g D s - so g D s) = si g D a := by unfold so si; /-> ⊢ (a + ((if g = 0 then s + D else s) - if g = 0 then s else s + D) = if g = 0 then a + D else a) ∧ a + ((if g = 0 then s else s + D) - if g = 0 then s + D else s) = if g = 0 then a else a + D -/ split_ifs <;> omega
  simp only [K.grp0 (mem_range.1 hm), Md, xM, xm, nT, Vv, two_pos, if_true, l, L0T, ad_so, ex, p, LinearMap.sum_apply, LinearMap.smul_apply, Module.End.mul_apply, map_sum, map_smul, map_sub,
    smul_sub, sum_sub_distrib, smul_smul, smul_sum, sum_smul, (lc_an _ _).comm (lc_mz _ (bd_gz ..)) (S.tz i i)]
  congr 1; ps [1, 0]; /-> x✝² : x✝³ ∈ range 28;  x✝ : x✝¹ ∈ range (nV (si g D s))  ⊢ (Bt D k m x✝³ * rootK (x✝³ / 4) k * fnm D x✝³ * f0T (so g D s) n (si g D s) x✝¹ x✝³) • (mz (S.z i) (gz (chi 0) k cs)) ((an (S.t i) (fs (si g D s) x✝¹)) Ψ) = (Bt D k m x✝³ * (rootK (x✝³ / 4) k * fnm D x✝³ * f0T (so g D s) n (si g D s) x✝¹ x✝³)) • (mz (S.z i) (gz (chi 0) k cs)) ((an (S.t i) (fs (si g D s) x✝¹)) Ψ) -/ simp only [mul_assoc]

theorem chi_mem (e a) : chi e a ∈ Set.Icc 0 1 := by unfold chi; /-> ⊢ (if e = 0 then 1 else min 1 |chiD a|) ∈ Set.Icc 0 1 -/ split_ifs <;> simp
theorem bil_le_one {f : ℤ → ℤ → ℝ} (h : ∀ a b, f a b ≤ 1) (t t') : bil f t t' ≤ 1 :=
  have k {f : ℤ → ℝ} (h : ∀ a, f a ≤ 1) (t) : spl f t ≤ 1 := (sum_le_sum fun a _ => mul_le_of_le_one_left (bs_nonneg _) (h a)).trans (sum_bs t)
  k (fun a => k (h a) _) _

theorem one_total (K : KF) (i) {τ : ℕ → ℝ} (hτ : ∀ s R, ∑ ν ∈ Ico (nV s) R, ⟪an (S.t i) (fs s ν) Ψ, an (S.t i) (fs s ν) Ψ⟫ ≤ τ s) :
    ∑ D ∈ range 28, ∑ k ∈ range 168, ∑ cs ∈ range 2, ∑ g ∈ range 2, nuw D / 168 * ∑ a ∈ range (mo (nq k)), ∑ b ∈ range (mo (nq k)),
      (if a < 4 ∧ b < 4 then 0 else (if a = b then 1 / 2 else 0) + sg g * Ym (min D 16) k a b) * ⟪Md S D k cs g (grp a) a i Ψ, Md S D k cs g (grp b) b i Ψ⟫ ≤
    ∑ s ∈ range 28, (Qs (S.z i) (fun ν => an (S.t i) (fs s ν) Ψ) s + csT s * τ s) := by
  refine (sum_le_sum fun D hD => sum_le_sum fun k hk => sum_le_sum fun cs _ => sum_le_sum fun g _ =>
    mul_le_mul_of_nonneg_left (one_le S Ψ K (mem_range.1 hk) (mem_range.1 hD) cs g i) (by linarith [nuw_pos D])).trans ?_
  --> ⊢ ∑ i_1 ∈ range 28, ∑ i_2 ∈ range 168, ∑ i_3 ∈ range 2, ∑ i_4 ∈ range 2, nuw i_1 / 168 * ∑ s ∈ range (28 - i_1), ∑ n ∈ range (nV (so i_4 i_1 s)), (Q1 (S.z i) (fun ν => (an (S.t i) (fs (si i_4 i_1 s) ν)) Ψ) (si i_4 i_1 s) i_2 i_3 i_4 (so i_4 i_1 s) n + EE S Ψ i i_2 i_3 (so i_4 i_1 s) n (si i_4 i_1 s) / eta) ≤ …
  let f (g t s : ℕ) := ∑ n ∈ range (nV t), ∑ k ∈ range 168, ∑ cs ∈ range 2,
    (Q1 (S.z i) (fun ν => an (S.t i) (fs s ν) Ψ) s k cs g t n + EE S Ψ i k cs t n s / eta) / 168
  trans ∑ g ∈ range 2, ∑ s ∈ range 28, ∑ t ∈ range 28, om' g t s * f g t s
  --> ⊢ … ≤ ∑ g ∈ range 2, ∑ s ∈ range 28, ∑ t ∈ range 28, om' g t s * f g t s
  · apply le_of_eq; simp only [← sum_om]; simp only [f, mul_sum]; ps [3, 0, 4, 5, 1, 2] <;> ring
  --> ⊢ ∑ g ∈ range 2, ∑ s ∈ range 28, ∑ t ∈ range 28, om' g t s * f g t s ≤ …
  rw [sum_comm]; refine sum_le_sum fun s _ => ?_
  --> s : ℕ;  x✝ : s ∈ range 28  ⊢ ∑ x ∈ range 2, ∑ t ∈ range 28, om' x t s * f x t s ≤ … + csT s * τ s
  simp only [f, add_div, sum_add_distrib, mul_add, show om' = om from rfl]; refine add_le_add (le_of_eq ?_) ?_
  --> ⊢ ∑ x ∈ range 2, ∑ x_1 ∈ range 28, om x x_1 s * ∑ x_2 ∈ range (nV x_1), ∑ x_3 ∈ range 168, ∑ x_4 ∈ range 2, Q1 (S.z i) (fun ν => (an (S.t i) (fs s ν)) Ψ) s x_3 x_4 x x_1 x_2 / 168 = …
  · simp only [Qs, mul_sum]; /-> ⊢ ∑ x ∈ range 2, ∑ x_1 ∈ range 28, ∑ x_2 ∈ range (nV x_1), ∑ x_3 ∈ range 168, ∑ i_1 ∈ range 2, om x x_1 s * (Q1 (S.z i) (fun ν => (an (S.t i) (fs s ν)) Ψ) s x_3 i_1 x x_1 x_2 / 168) = ∑ t ∈ range 28, ∑ n ∈ range (nV t), ∑ k ∈ range 168, ∑ cs ∈ range 2, ∑ g ∈ range 2, om g t s / 168 * Q1 (S.z i) (fun ν => (an (S.t i) (fs s ν)) Ψ) s k cs g t n -/ ps [1, 2, 3, 4, 0] <;> ring
  --> ⊢ ∑ x ∈ range 2, ∑ x_1 ∈ range 28, om x x_1 s * ∑ x ∈ range (nV x_1), ∑ x_2 ∈ range 168, ∑ x_3 ∈ range 2, EE S Ψ i x_2 x_3 x_1 x s / eta / 168 ≤ csT s * τ s
  trans ∑ g ∈ range 2, ∑ t ∈ range 28, ∑ n ∈ range (nV t), ∑ x ∈ range 28, ∑ k ∈ range 168,
    om g t s * (rootK (x / 4) k * fnm (ad t s) x) ^ 2 / eta / 168 * (leak t n s x * τ s); swap
  --> ⊢ ∑ g ∈ range 2, ∑ t ∈ range 28, ∑ n ∈ range (nV t), ∑ x ∈ range 28, ∑ k ∈ range 168, om g t s * (rootK (x / 4) k * fnm (ad t s) x) ^ 2 / eta / 168 * (leak t n s x * τ s) ≤ csT s * τ s
  · apply le_of_eq; simp only [csT, w0, mul_sum, sum_div, sum_mul, show ∀ k, cosk k (2 * 0) = 1 by simp [cosk]]; /-> ⊢ … = ∑ x ∈ range 28, ∑ x_1 ∈ range (nV x), ∑ x_2 ∈ range 2, ∑ x_3 ∈ range 28, ∑ i ∈ range 168, om x_2 x s * (fnm (ad x s) x_3 ^ 2 * leak x x_1 s x_3 * (rootK (x_3 / 4) i ^ 2 / 168 * 1)) / eta * τ s -/ ps [1, 2, 0, 3, 4] <;> ring
  --> ⊢ … ≤ ∑ g ∈ range 2, ∑ t ∈ range 28, ∑ n ∈ range (nV t), ∑ x ∈ range 28, ∑ k ∈ range 168, om g t s * (rootK (x / 4) k * fnm (ad t s) x) ^ 2 / eta / 168 * (leak t n s x * τ s)
  trans ∑ g ∈ range 2, ∑ t ∈ range 28, ∑ n ∈ range (nV t), ∑ x ∈ range 28, ∑ k ∈ range 168, om g t s * (rootK (x / 4) k * fnm (ad t s) x) ^ 2 / eta / 168 *
    ∑ cs ∈ range 2, ⟪mz (S.z i) (gz (chi 0) k cs) (ex S Ψ i t n s x), mz (S.z i) (gz (chi 0) k cs) (ex S Ψ i t n s x)⟫
  --> ⊢ … ≤ ∑ g ∈ range 2, ∑ t ∈ range 28, ∑ n ∈ range (nV t), ∑ x ∈ range 28, ∑ k ∈ range 168, … * ∑ cs ∈ range 2, ⟪(mz (S.z i) (gz (chi 0) k cs)) (ex S Ψ i t n s x), (mz (S.z i) (gz (chi 0) k cs)) (ex S Ψ i t n s x)⟫
  · apply le_of_eq; simp only [EE, mul_sum, sum_div]; ps [0, 1, 2, 5, 3, 4] <;> ring
  --> ⊢ ∑ g ∈ range 2, ∑ t ∈ range 28, ∑ n ∈ range (nV t), ∑ x ∈ range 28, ∑ k ∈ range 168, … * ∑ cs ∈ range 2, ⟪(mz (S.z i) (gz (chi 0) k cs)) (ex S Ψ i t n s x), (mz (S.z i) (gz (chi 0) k cs)) (ex S Ψ i t n s x)⟫ ≤ ∑ g ∈ range 2, ∑ t ∈ range 28, ∑ n ∈ range (nV t), ∑ x ∈ range 28, ∑ k ∈ range 168, om g t s * (rootK (x / 4) k * fnm (ad t s) x) ^ 2 / eta / 168 * (leak t n s x * τ s)
  refine sum_le_sum fun g _ => sum_le_sum fun t _ => sum_le_sum fun n _ => sum_le_sum fun x _ => sum_le_sum fun k _ => mul_le_mul_of_nonneg_left ?_
    (by have := K.eta; have := nuw_pos (ad t s); unfold om; /-> g : ℕ;  x✝⁴ : g ∈ range 2;  t : ℕ;  x✝³ : t ∈ range 28;  n : ℕ;  x✝² : n ∈ range (nV t);  x : ℕ;  x✝¹ : x ∈ range 28;  k : ℕ;  x✝ : k ∈ range 168;  this✝ : 0 < eta;  this : 0 < nuw (ad t s)  ⊢ 0 ≤ (if g = 0 ∧ s ≤ t ∨ g ≠ 0 ∧ t ≤ s then nuw (ad t s) else 0) * … / eta / 168 -/ split_ifs <;> positivity)
  --> g : ℕ;  x✝⁴ : g ∈ range 2;  t : ℕ;  x✝³ : t ∈ range 28;  n : ℕ;  x✝² : n ∈ range (nV t);  x : ℕ
  --> x✝¹ : x ∈ range 28;  k : ℕ;  x✝ : k ∈ range 168  ⊢ … ≤ leak t n s x * τ s
  have o := outleg (S.t i) (s - 2) (t - 2) n (x % 4 + (t - s)) (x % 4 + (s - t)) (nV s) (alK_pos x) (by omega) Ψ (by simpa only [fl_fs] using hτ s)
    (e := ex S Ψ i t n s x) (by simp only [fl_fs]; /-> ⊢ ex S Ψ i t n s x = (an (S.t i) (fs t n)) ((ms (S.t i) (fm (x % 4 + (t - s)) (x % 4 + (s - t)) (alK x))) Ψ) - ∑ x_1 ∈ range (nV s), ME (fs t n) (fs s x_1) (x % 4 + (t - s)) (alK x) • (an (S.t i) (fs s x_1)) Ψ -/ rfl)
  --> o : ⟪ex S Ψ i t n s x, ex S Ψ i t n s x⟫ ≤ (ME (fl (↑t - 2) n) (fl (↑t - 2) n) (x % 4 + (t - s) + (x % 4 + (s - t))) (alK x + alK x) - ∑ ν ∈ range (nV s), ME (fl (↑t - 2) n) (fl (↑s - 2) ν) (x % 4 + (t - s)) (alK x) ^ 2) * τ s
  simp only [fl_fs] at o; refine le_trans ?_ o
  --> o : … ≤ (ME (fs t n) (fs t n) … (alK x + alK x) - ∑ x_1 ∈ range (nV s), ME (fs t n) (fs s x_1) (x % 4 + (t - s)) (alK x) ^ 2) * τ s
  --> ⊢ … ≤ ⟪ex S Ψ i t n s x, ex S Ψ i t n s x⟫
  have b (cs) := ((bd_gz (chi 0) k cs).mul (bd_gz (chi 0) k cs)).get (S.z i)
  --> b : ∀ (cs : ℕ), Bd fun x => gz (chi 0) k cs ((S.z i).get x) * gz (chi 0) k cs ((S.z i).get x)
  simp only [mz_mz _ _ (bd_gz ..) (bd_gz ..)]; rw [← mq_sum _ b]
  --> ⊢ mq (fun x => ∑ i_1 ∈ range 2, gz (chi 0) k i_1 ((S.z i).get x) * gz (chi 0) k i_1 ((S.z i).get x)) (ex S Ψ i t n s x) (ex S Ψ i t n s x) ≤ …
  refine (mq_mono (.sum _ b) (.const 1) (fun X => ?_) _).trans (by rw [mq_const, one_mul])
  --> X : F  ⊢ ∑ i_1 ∈ range 2, gz (chi 0) k i_1 ((S.z i).get X) * gz (chi 0) k i_1 ((S.z i).get X) ≤ 1
  rw [sum_gz]; /-> ⊢ bil (fun z z' => chi 0 (fold z) * chi 0 (fold z') * cosk k (2 * (z - z').natAbs)) ((S.z i).get X) ((S.z i).get X) ≤ 1 -/ exact bil_le_one (fun a b => by simp [chi, cosk, Real.cos_le_one]) _ _

theorem two_hop (K : KF) (hT : Two.Facts) (h : Anti S Ψ) {i j} (n : i ≠ j) {r} (hr : r < nR) :
    ∑ D ∈ range 28, ∑ k ∈ range (2 * hq (2 + r)), ∑ cs ∈ range 2, ∑ m ∈ range (lenq (2 + r)),
      nuw D / 168 * ⟪Md S D k cs 0 (2 + r) (mo (2 + r) + m) i Ψ, Md S D k cs 0 (2 + r) (mo (2 + r) + m) j Ψ⟫ ≤ 0 := by
  obtain ⟨Z, hZ⟩ : ∃ Z : ℕ × ℕ → ℕ → ℕ → Fin 40 → H F, ∀ p m D i, Z p m D i =
    ∑ s ∈ range (28 - D), ∑ x ∈ range 2, cOT 0 (so 0 D s) (si 0 D s) x m • EO S i (so 0 D s) (si 0 D s) x (ro r + p.2) p.1 Ψ := ⟨_, fun _ _ _ _ => rfl⟩
  have e (D k cs m i) : Md S D k cs 0 (2 + r) m i Ψ = ∑ p ∈ range 2 ×ˢ range (hq (2 + r)), tg k cs (xp p.1 (sdq (2 + r) * (2 * p.2 + 1))) • Z p m D i := by
    simp only [Md, Blk, show 2 + r ≠ 0 by omega, show ¬2 + r < 2 by omega, if_false, hZ, LinearMap.sum_apply, LinearMap.smul_apply, smul_sum, Nat.add_sub_cancel_left]
    ps [2, 0, 1]; /-> x✝⁵ : ℕ × ℕ;  x✝⁴ : x✝⁵ ∈ range 2 ×ˢ range (hq (2 + r));  x✝² : x✝³ ∈ range (28 - D);  x✝ : x✝¹ ∈ range 2  ⊢ cOT 0 (so 0 D x✝³) (si 0 D x✝³) x✝¹ m • tg k cs (xp x✝⁵.1 (sdq (2 + r) * (2 * x✝⁵.2 + 1))) • (EO S i (so 0 D x✝³) (si 0 D x✝³) x✝¹ (ro r + x✝⁵.2) x✝⁵.1) Ψ = tg k cs (xp x✝⁵.1 (sdq (2 + r) * (2 * x✝⁵.2 + 1))) • cOT 0 (so 0 D x✝³) (si 0 D x✝³) x✝¹ m • (EO S i (so 0 D x✝³) (si 0 D x✝³) x✝¹ (ro r + x✝⁵.2) x✝⁵.1) Ψ -/ rw [smul_comm]
  have o (p) (hp : p ∈ range 2 ×ˢ range (hq (2 + r))) (q) (hq' : q ∈ range 2 ×ˢ range (hq (2 + r))) : ∑ k ∈ range (2 * hq (2 + r)), ∑ cs ∈ range 2,
      tg k cs (xp p.1 (sdq (2 + r) * (2 * p.2 + 1))) * tg k cs (xp q.1 (sdq (2 + r) * (2 * q.2 + 1))) = if p = q then ((2 * hq (2 + r) : ℕ) : ℝ) else 0 := by
    simp only [mem_product, mem_range] at hp hq'
    --> hp : p.1 < 2 ∧ p.2 < hq (2 + r);  hq' : q.1 < 2 ∧ q.2 < hq (2 + r)
    have x {σ} (h : σ < 2) (a) : xp σ (sdq (2 + r) * (2 * a + 1)) = sdq (2 + r) * (site σ a + 1 / 2) := by interval_cases σ <;> simp [xp, site] <;> ring
    simp only [sum_tg, x hp.1, x hq'.1, ← mul_sub, add_sub_add_right_eq_sub, ← Int.cast_sub]
    --> ⊢ ∑ x ∈ range (2 * hq (2 + r)), Real.cos (kk x * (↑(sdq (2 + r)) * ↑(site p.1 p.2 - site q.1 q.2))) = …
    rw [dct (K.g _ (by omega)).2.1 (by unfold site; /-> ⊢ ((if p.1 = 0 then ↑p.2 else -1 - ↑p.2) - if q.1 = 0 then ↑q.2 else -1 - ↑q.2).natAbs < 2 * (2 * hq (2 + r)) -/ split_ifs <;> omega)]
    --> ⊢ (if site p.1 p.2 - site q.1 q.2 = 0 then ↑(2 * hq (2 + r)) else 0) = if p = q then ↑(2 * hq (2 + r)) else 0
    exact if_congr (by rw [Prod.ext_iff]; unfold site; split_ifs <;> omega) rfl rfl
  trans ∑ p ∈ range 2 ×ˢ range (hq (2 + r)), ∑ q ∈ range 2 ×ˢ range (hq (2 + r)), (if p = q then ((2 * hq (2 + r) : ℕ) : ℝ) else 0) *
    ((∑ m ∈ range (lenq (2 + r)), ∑ D ∈ range 28, nuw D * ⟪Z p (mo (2 + r) + m) D i, Z q (mo (2 + r) + m) D j⟫) / 168)
  --> ⊢ … ≤ ∑ p ∈ range 2 ×ˢ range (hq (2 + r)), ∑ q ∈ range 2 ×ˢ range (hq (2 + r)), (if p = q then ↑(2 * hq (2 + r)) else 0) * ((∑ m ∈ range (lenq (2 + r)), ∑ D ∈ range 28, nuw D * ⟪Z p (mo (2 + r) + m) D i, Z q (mo (2 + r) + m) D j⟫) / 168)
  · apply le_of_eq; simp only [e, inner_ss, inner_mm, mul_sum]; ps [4, 5]; rename_i p hp q hq'
    --> p : ℕ × ℕ;  hp : p ∈ range 2 ×ˢ range (hq (2 + r));  q : ℕ × ℕ
    --> hq' : q ∈ range 2 ×ˢ range (hq (2 + r))
    --> ⊢ ∑ x ∈ range 28, ∑ x_1 ∈ range (2 * hq (2 + r)), ∑ x_2 ∈ range 2, ∑ x_3 ∈ range (lenq (2 + r)), nuw x / 168 * (tg x_1 x_2 (xp p.1 (sdq (2 + r) * (2 * p.2 + 1))) * tg x_1 x_2 (xp q.1 (sdq (2 + r) * (2 * q.2 + 1))) * ⟪Z p (mo (2 + r) + x_3) x i, Z q (mo (2 + r) + x_3) x j⟫) = …
    rw [← o p hp q hq']; simp only [sum_mul]; simp only [sum_div, mul_sum]; /-> ⊢ … = ∑ x ∈ range (2 * hq (2 + r)), ∑ x_1 ∈ range 2, ∑ x_2 ∈ range (lenq (2 + r)), ∑ i_1 ∈ range 28, tg x x_1 (xp p.1 (sdq (2 + r) * (2 * p.2 + 1))) * tg x x_1 (xp q.1 (sdq (2 + r) * (2 * q.2 + 1))) * (nuw i_1 * ⟪Z p (mo (2 + r) + x_2) i_1 i, Z q (mo (2 + r) + x_2) i_1 j⟫ / 168) -/ ps [1, 2, 3, 0] <;> ring
  --> ⊢ ∑ p ∈ range 2 ×ˢ range (hq (2 + r)), ∑ q ∈ range 2 ×ˢ range (hq (2 + r)), (if p = q then ↑(2 * hq (2 + r)) else 0) * ((∑ m ∈ range (lenq (2 + r)), ∑ D ∈ range 28, nuw D * ⟪Z p (mo (2 + r) + m) D i, Z q (mo (2 + r) + m) D j⟫) / 168) ≤ 0
  refine sum_nonpos fun p hp => ?_
  --> p : ℕ × ℕ;  hp : p ∈ range 2 ×ˢ range (hq (2 + r))
  simp only [ite_mul, zero_mul, sum_ite_eq, hp, if_true]; refine mul_nonpos_of_nonneg_of_nonpos (by positivity) ?_
  --> ⊢ (∑ m ∈ range (lenq (2 + r)), ∑ D ∈ range 28, nuw D * ⟪Z p (mo (2 + r) + m) D i, Z p (mo (2 + r) + m) D j⟫) / 168 ≤ 0
  let P (m a s b t : ℕ) := (uuD m a s * uuD m b t) • An S i s (uf s a (ro r + p.2) p.1) (An S j t (uf t b (ro r + p.2) p.1) Ψ)
  let N (m g : ℕ) := ∑ D ∈ range 28, ∑ s ∈ range (28 - D), nuw D * ∑ s' ∈ range (28 - D), ∑ x ∈ range 2, ∑ y ∈ range 2,
    kaD m x * kaD m y * ⟪P m x (si g D s) (1 - y) (so g D s'), P m (1 - x) (so g D s) y (si g D s')⟫
  have a : ∑ m ∈ range (lenq (2 + r)), ∑ g ∈ range 2, N (mo (2 + r) + m) g ≤ 0 := sum_nonpos fun m _ => hop_neg (P _) (fun a s b t => by
    --> m : ℕ;  x✝ : m ∈ range (lenq (2 + r));  a s b t : ℕ
    --> ⊢ P (mo (2 + r) + m) a s b t = -P (mo (2 + r) + m) b t a s
    simp only [P]; rw [h.An n _ _ (tm_uf _ _ _ _) (tm_uf _ _ _ _), smul_neg, mul_comm]) _
  have b : ∑ m ∈ range (lenq (2 + r)), N (mo (2 + r) + m) 1 = ∑ m ∈ range (lenq (2 + r)), N (mo (2 + r) + m) 0 := by
    rw [← sum_range_reflect]; sc m hm; sc D hD; sc s hs; congr 1; sc s' hs'
    --> m : ℕ;  hm : m ∈ range (lenq (2 + r));  D : ℕ;  hD : D ∈ range 28;  s : ℕ;  hs : s ∈ range (28 - D)
    --> s' : ℕ;  hs' : s' ∈ range (28 - D)  ⊢ (long)
    rw [mem_range] at hs hs'
    --> hs : s < 28 - D;  hs' : s' < 28 - D  ⊢ (long)
    have k := hT.1 r hr m (mem_range.1 hm)
    --> k : ∀ w < 2, kaD (mo (2 + r) + (lenq (2 + r) - 1 - m)) w = kaD (mo (2 + r) + m) (1 - w) ∧ ∀ s < 28, uuD (mo (2 + r) + (lenq (2 + r) - 1 - m)) w s = uuD (mo (2 + r) + m) w s
    --> ⊢ (long)
    simp only [sum2, P, so, si, if_true, one_ne_zero, if_false, Nat.sub_zero, Nat.sub_self]
    simp (disch := omega) only [fun w h => (k w h).1, fun w h => (k w h).2, inner_mm, Nat.sub_zero, Nat.sub_self]
    simp only [real_inner_comm]; ring
  have c (m) : ∑ D ∈ range 28, nuw D * ⟪Z p m D i, Z p m D j⟫ = N m 0 := by
    simp only [N, hZ, inner_ss, mul_sum]; ps [0, 1, 2, 3, 4]
    --> x✝⁸ : x✝⁹ ∈ range 28;  x✝⁶ : x✝⁷ ∈ range (28 - x✝⁹);  x✝⁴ : x✝⁵ ∈ range (28 - x✝⁹)
    --> x✝² : x✝³ ∈ range 2;  x✝ : x✝¹ ∈ range 2
    --> ⊢ nuw x✝⁹ * ⟪cOT 0 (so 0 x✝⁹ x✝⁷) (si 0 x✝⁹ x✝⁷) x✝³ m • (EO S i (so 0 x✝⁹ x✝⁷) (si 0 x✝⁹ x✝⁷) x✝³ (ro r + p.2) p.1) Ψ, cOT 0 (so 0 x✝⁹ x✝⁵) (si 0 x✝⁹ x✝⁵) x✝¹ m • (EO S j (so 0 x✝⁹ x✝⁵) (si 0 x✝⁹ x✝⁵) x✝¹ (ro r + p.2) p.1) Ψ⟫ = nuw x✝⁹ * (kaD m x✝³ * kaD m x✝¹ * ⟪P m x✝³ (si 0 x✝⁹ x✝⁷) (1 - x✝¹) (so 0 x✝⁹ x✝⁵), P m (1 - x✝³) (so 0 x✝⁹ x✝⁷) x✝¹ (si 0 x✝⁹ x✝⁵)⟫)
    simp only [P, inner_mm, EO, Module.End.mul_apply, (pt_Cr S i _ (tm_uf _ _ _ _)).swap (pt_Cr S j _ (tm_uf _ _ _ _)) n,
      (pt_Cr S i _ (tm_uf _ _ _ _)).symm.comm (pt_Cr S j _ (tm_uf _ _ _ _)).symm n, cOT, show ∀ x, ad 0 x = x by simp [ad]]; ring
  simp only [sum2, sum_add_distrib] at a; simp only [c]; /-> a : ∑ x ∈ range (lenq (2 + r)), N (mo (2 + r) + x) 0 + ∑ x ∈ range (lenq (2 + r)), N (mo (2 + r) + x) 1 ≤ 0  ⊢ (∑ x ∈ range (lenq (2 + r)), N (mo (2 + r) + x) 0) / 168 ≤ 0 -/ linarith

def rK (D k cs x : ℕ) (X : F) : ℂ := ∑ i, gz (chi 0) k cs ((S.z i).get X) * fm (x % 4 + D) (x % 4) (alK x) ((S.t i).get X)
theorem bd_rK (D k cs x) : Bd (rK S D k cs x) := .sum _ fun _ => ((bd_gz ..).get _).ofReal.mul ((bd_fK ..).get _)
def shf (D k cs x : ℕ) : ℝ := if D = 0 ∧ cs = 0 then shD x k else 0
def hsh (D k cs q m : ℕ) : ℝ := if q = 0 then ∑ x ∈ range 28, Bt D k m x * (rootK (x / 4) k * shf D k cs x) else if q = 1 ∧ D = 0 ∧ cs = 0 then hD k (m - 4) else 0
def VK (i j : Fin 40) (X : F) : ℝ := ∑ g ∈ range 7,
  lat (w0 g) ((S.z i).get X) ((S.z j).get X) * Real.exp (-(ga (40 + g) / 750) * normSq ((S.t i).get X - (S.t j).get X))
def UK (i : Fin 40) (X : F) : ℝ := ∑ x ∈ range 28, spl (fun z => uK x (fold z)) ((S.z i).get X) * gu (x % 4) (alK x) (normSq ((S.t i).get X))
theorem bd_VK (i j) : Bd (VK S i j) := .sum _ fun g => Bd.mul (by unfold lat; /-> ⊢ Bd fun x => bil (fun z z' => w0 g (z - z').natAbs) ((S.z i).get x) ((S.z j).get x) -/ fun_prop)
  (bd_exp (by fun_prop) (fun _ => Complex.normSq_nonneg _) (by linarith [ga_pos (40 + g)]))
theorem bd_UK (i) : Bd (UK S i) := .sum _ fun x => Bd.mul (by fun_prop) ((bd_gu _ (alK_pos x)).get _)
theorem gz_cos (χ k) : gz χ k 0 = spl fun z => χ (fold z) * cosk k (2 * fold z + 1) := by
  unfold gz; congr 1; ext z; congr 1; rw [tg, if_pos rfl, cosk_eq]
  --> z : ℤ  ⊢ Real.cos (kk k * (↑z + 1 / 2)) = Real.cos (kk k * (↑(2 * fold z + 1) / 2))
  obtain h | h : (fold z : ℤ) = z ∨ (fold z : ℤ) = -1 - z := by unfold fold; /-> ⊢ ↑(max z (-1 - z)).toNat = z ∨ ↑(max z (-1 - z)).toNat = -1 - z -/ omega
  all_goals rify at h; push_cast; rw [h]
  --> h : ↑(fold z) = ↑z  ⊢ Real.cos (kk k * (↑z + 1 / 2)) = Real.cos (kk k * ((2 * ↑z + 1) / 2))
  · ring_nf
  --> h : ↑(fold z) = -1 - ↑z
  --> ⊢ Real.cos (kk k * (↑z + 1 / 2)) = Real.cos (kk k * ((2 * (-1 - ↑z) + 1) / 2))
  · rw [← Real.cos_neg]; /-> ⊢ Real.cos (-(kk k * (↑z + 1 / 2))) = Real.cos (kk k * ((2 * (-1 - ↑z) + 1) / 2)) -/ ring_nf

theorem two_wide (K : KF) : ∑ D ∈ range 28, ∑ k ∈ range 168, ∑ cs ∈ range 2, nuw D / 168 * ∑ m ∈ range 4,
    ⟪∑ i, Md S D k cs 0 0 m i Ψ - hsh D k cs 0 m • Ψ, ∑ i, Md S D k cs 0 0 m i Ψ - hsh D k cs 0 m • Ψ⟫ ≤
    mq (fun X => (∑ i, ∑ j, VK S i j X) / 2 - ∑ i, UK S i X + ∑ k ∈ range 168, ∑ x ∈ range 28, (rootK (x / 4) k * shD x k) ^ 2 / 336) Ψ Ψ := by
  have b (D k cs x) : Bd fun X => (rootK (x / 4) k : ℂ) * (fnm D x * rK S D k cs x X - shf D k cs x) := by have := bd_rK S D k cs x; /-> this : Bd (rK S D k cs x) -/ fun_prop
  have b2 (D k cs x) := (Bd.const (nuw D / 168)).mul ((b D k cs x).norm.pow 2)
  --> b2 : ∀ (D k cs x : ℕ), Bd fun x_1 => nuw D / 168 * ‖↑(rootK (x / 4) k) * (↑(fnm D x) * rK S D k cs x x_1 - ↑(shf D k cs x))‖ ^ 2
  refine le_trans ?_ (mq_mono (.sum (range 28) fun D => .sum (range 168) fun k => .sum (range 2) fun cs => .sum (range 28) (b2 D k cs))
    ((((Bd.sum _ fun i => .sum _ (bd_VK S i)).div_const _).sub (.sum _ (bd_UK S))).add (.const _)) (fun X => ?_) _)
  --> ⊢ … ≤ mq (fun x => ∑ i ∈ range 28, ∑ i_1 ∈ range 168, ∑ i_2 ∈ range 2, ∑ i_3 ∈ range 28, nuw i / 168 * ‖↑(rootK (i_3 / 4) i_1) * (↑(fnm i i_3) * rK S i i_1 i_2 i_3 x - ↑(shf i i_1 i_2 i_3))‖ ^ 2) Ψ Ψ
  · rw [mq_sum _ fun D => .sum _ fun k => .sum _ fun cs => .sum _ (b2 D k cs)]; refine sum_le_sum fun D hD => ?_
    --> D : ℕ;  hD : D ∈ range 28
    --> ⊢ … ≤ mq (fun x => ∑ i ∈ range 168, ∑ i_1 ∈ range 2, ∑ i_2 ∈ range 28, nuw D / 168 * ‖↑(rootK (i_2 / 4) i) * (↑(fnm D i_2) * rK S D i i_1 i_2 x - ↑(shf D i i_1 i_2))‖ ^ 2) Ψ Ψ
    rw [mq_sum _ fun k => .sum _ fun cs => .sum _ (b2 D k cs)]; refine sum_le_sum fun k hk => ?_
    --> k : ℕ;  hk : k ∈ range 168
    --> ⊢ … ≤ mq (fun x => ∑ i ∈ range 2, ∑ i_1 ∈ range 28, nuw D / 168 * ‖↑(rootK (i_1 / 4) k) * (↑(fnm D i_1) * rK S D k i i_1 x - ↑(shf D k i i_1))‖ ^ 2) Ψ Ψ
    rw [mq_sum _ fun cs => .sum _ (b2 D k cs)]; refine sum_le_sum fun cs _ => ?_
    --> cs : ℕ;  x✝ : cs ∈ range 2
    --> ⊢ … ≤ mq (fun x => ∑ i ∈ range 28, nuw D / 168 * ‖↑(rootK (i / 4) k) * (↑(fnm D i) * rK S D k cs i x - ↑(shf D k cs i))‖ ^ 2) Ψ Ψ
    rw [mq_sum _ (b2 D k cs)]; simp only [mq_cmul, ← mul_sum]; refine mul_le_mul_of_nonneg_left ?_ (by linarith [nuw_pos D])
    --> ⊢ … ≤ ∑ i ∈ range 28, mq (fun x => …) Ψ Ψ
    refine le_trans (le_of_eq ?_) ((K.contr (mem_range.1 hk) (mem_range.1 hD) fun x => ml (fun X => (rootK (x / 4) k : ℂ) * (fnm D x * rK S D k cs x X - shf D k cs x)) Ψ).trans (le_of_eq ?_))
    --> ⊢ … = ∑ m ∈ range 4, ⟪∑ x ∈ range 28, Bt D k m x • (ml fun X => ↑(rootK (x / 4) k) * (↑(fnm D x) * rK S D k cs x X - ↑(shf D k cs x))) Ψ, ∑ x ∈ range 28, Bt D k m x • (ml fun X => ↑(rootK (x / 4) k) * (↑(fnm D x) * rK S D k cs x X - ↑(shf D k cs x))) Ψ⟫
    · sc m hm; refine congrArg (fun v : H F => ⟪v, v⟫) ?_; ext X
      --> m : ℕ;  hm : m ∈ range 4;  X : F
      --> ⊢ (∑ i, (Md S D k cs 0 0 m i) Ψ - hsh D k cs 0 m • Ψ).f X = (∑ x ∈ range 28, …).f X
      simp only [f_sub, f_sum, f_smul, f_Md, f_ml (b ..), fK, hsh, if_true, so, si, Complex.ofReal_sum, sum_mul]
      --> ⊢ ∑ x, ∑ i ∈ range 28, ↑(Bt D k m i * (rootK (i / 4) k * fnm D i)) * (↑(gz (chi 0) k cs ((S.z x).get X)) * fm (i % 4 + D) (i % 4) (alK i) ((S.t x).get X)) * Ψ.f X - ∑ i ∈ range 28, ↑(Bt D k m i * (rootK (i / 4) k * shf D k cs i)) * Ψ.f X = ∑ x ∈ range 28, ↑(Bt D k m x) * (… * Ψ.f X)
      rw [sum_comm, ← sum_sub_distrib]; sc x hx; rw [← sum_mul, ← mul_sum, rK]; push_cast; /-> x : ℕ;  hx : x ∈ range 28  ⊢ (↑(Bt D k m x) * (↑(rootK (x / 4) k) * ↑(fnm D x)) * ∑ i, ↑(gz (chi 0) k cs ((S.z i).get X)) * fm (x % 4 + D) (x % 4) (alK x) ((S.t i).get X)) * Ψ.f X - ↑(Bt D k m x) * (↑(rootK (x / 4) k) * ↑(shf D k cs x)) * Ψ.f X = ↑(Bt D k m x) * (↑(rootK (x / 4) k) * (↑(fnm D x) * ∑ i, ↑(gz (chi 0) k cs ((S.z i).get X)) * fm (x % 4 + D) (x % 4) (alK x) ((S.t i).get X) - ↑(shf D k cs x)) * Ψ.f X) -/ ring
    --> ⊢ ∑ x ∈ range 28, ⟪(ml fun X => ↑(rootK (x / 4) k) * (↑(fnm D x) * rK S D k cs x X - ↑(shf D k cs x))) Ψ, (ml fun X => ↑(rootK (x / 4) k) * (↑(fnm D x) * rK S D k cs x X - ↑(shf D k cs x))) Ψ⟫ = …
    · sc x hx; rw [inner_sq]; /-> x : ℕ;  hx : x ∈ range 28  ⊢ ∫ (x_1 : F), ‖(… Ψ).f x_1‖ ^ 2 = mq (fun x_1 => ‖↑(rootK (x / 4) k) * (↑(fnm D x) * rK S D k cs x x_1 - ↑(shf D k cs x))‖ ^ 2) Ψ Ψ -/ simp only [mq, f_ml (b ..), real_inner_self_eq_norm_sq, norm_mul _ (Ψ.f _), mul_pow]
  --> X : F
  --> ⊢ ∑ i ∈ range 28, ∑ i_1 ∈ range 168, ∑ i_2 ∈ range 2, ∑ i_3 ∈ range 28, nuw i / 168 * ‖↑(rootK (i_3 / 4) i_1) * (↑(fnm i i_3) * rK S i i_1 i_2 i_3 X - ↑(shf i i_1 i_2 i_3))‖ ^ 2 ≤ (∑ i, ∑ i_1, VK S i i_1 X) / 2 - ∑ i, UK S i X + …
  have e (D k cs x) : nuw D / 168 * ‖(rootK (x / 4) k : ℂ) * (fnm D x * rK S D k cs x X - shf D k cs x)‖ ^ 2 =
      rootK (x / 4) k ^ 2 / 336 * (2 * nuw D * (fnm D x ^ 2 * ‖rK S D k cs x X‖ ^ 2)) -
        (if D = 0 then if cs = 0 then rootK (x / 4) k ^ 2 / 168 * shD x k * fnm 0 x * (rK S 0 k 0 x X).re else 0 else 0) +
        if D = 0 then if cs = 0 then (rootK (x / 4) k * shD x k) ^ 2 / 336 else 0 else 0 := by
    simp only [Complex.sq_norm, Complex.normSq_apply, shf]; by_cases h : D = 0 <;> by_cases h' : cs = 0 <;> simp [h, h', nuw] <;> ring
  simp only [e, sum_add_distrib, sum_sub_distrib, sum_ite_irrel, sum_const_zero, sum_ite_eq', mem_range, Nat.ofNat_pos, if_true]
  --> ⊢ ∑ x ∈ range 28, ∑ x_1 ∈ range 168, ∑ x_2 ∈ range 2, ∑ x_3 ∈ range 28, rootK (x_3 / 4) x_1 ^ 2 / 336 * (2 * nuw x * (fnm x x_3 ^ 2 * ‖rK S x x_1 x_2 x_3 X‖ ^ 2)) - ∑ x ∈ range 168, ∑ x_1 ∈ range 28, rootK (x_1 / 4) x ^ 2 / 168 * shD x_1 x * fnm 0 x_1 * (rK S 0 x 0 x_1 X).re + ∑ x ∈ range 168, ∑ x_1 ∈ range 28, (rootK (x_1 / 4) x * shD x_1 x) ^ 2 / 336 ≤ …
  refine add_le_add (sub_le_sub ?_ (le_of_eq ?_)) le_rfl
  --> ⊢ … ≤ (∑ i, ∑ i_1, VK S i i_1 X) / 2
  · trans ∑ g ∈ range 7, ∑ k ∈ range 168, ∑ cs ∈ range 2, rootK g k ^ 2 / 336 * ∑ i, ∑ j, gz (chi 0) k cs ((S.z i).get X) * gz (chi 0) k cs ((S.z j).get X) *
      Real.exp (-(ga (40 + g) / 750) * normSq ((S.t i).get X - (S.t j).get X))
    --> ⊢ … ≤ ∑ g ∈ range 7, ∑ k ∈ range 168, ∑ cs ∈ range 2, rootK g k ^ 2 / 336 * ∑ i, ∑ j, gz (chi 0) k cs ((S.z i).get X) * gz (chi 0) k cs ((S.z j).get X) * Real.exp (-(ga (40 + g) / 750) * normSq ((S.t i).get X - (S.t j).get X))
    · refine le_trans (le_of_eq ?_) (sum_le_sum fun g _ => sum_le_sum fun k _ => sum_le_sum fun cs _ =>
        mul_le_mul_of_nonneg_left (taylor_le' (by linarith [ga_pos (40 + g)]) _ _) (by positivity))
      --> ⊢ … = ∑ i ∈ range 7, ∑ i_1 ∈ range 168, ∑ i_2 ∈ range 2, rootK i i_1 ^ 2 / 336 * ∑ D ∈ range 28, ∑ q ∈ range 4, 2 * nuw D * ((ga (40 + i) / 750) ^ (q + D) / fac (q + D) * ((ga (40 + i) / 750) ^ q / fac q) * ‖∑ i_3, ↑(gz (chi 0) i_1 i_2 ((S.z i_3).get X)) * fm (q + D) q (ga (40 + i) / 750) ((S.t i_3).get X)‖ ^ 2)
      have f2 (D x) : fnm D x ^ 2 = alK x ^ (x % 4 + D) / fac (x % 4 + D) * (alK x ^ (x % 4) / fac (x % 4)) :=
        Real.sq_sqrt (by have := alK_pos x; have := fac_pos (x % 4 + D); have := fac_pos (x % 4); /-> D x : ℕ;  this✝¹ : 0 < alK x;  this✝ : 0 < fac (x % 4 + D);  this : 0 < fac (x % 4)  ⊢ 0 ≤ alK x ^ (x % 4 + D) / fac (x % 4 + D) * (alK x ^ (x % 4) / fac (x % 4)) -/ positivity)
      simp only [mul_sum]; symm; ps [3, 1, 2]; rw [← sum_range_div_mod 7 4]; simp only [f2]; /-> x✝⁵ : ℕ;  x✝⁴ : x✝⁵ ∈ range 28;  x✝³ : ℕ;  x✝² : x✝³ ∈ range 168;  x✝¹ : ℕ;  x✝ : x✝¹ ∈ range 2  ⊢ (long) -/ rfl
    --> ⊢ ∑ g ∈ range 7, ∑ k ∈ range 168, ∑ cs ∈ range 2, rootK g k ^ 2 / 336 * ∑ i, ∑ j, gz (chi 0) k cs ((S.z i).get X) * gz (chi 0) k cs ((S.z j).get X) * Real.exp (-(ga (40 + g) / 750) * normSq ((S.t i).get X - (S.t j).get X)) ≤ (∑ i, ∑ i_1, VK S i i_1 X) / 2
    apply le_of_eq
    --> ⊢ … = (∑ i, ∑ i_1, VK S i i_1 X) / 2
    have l (g t t') : lat (w0 g) t t' = ∑ k ∈ range 168, rootK g k ^ 2 / 168 * ∑ cs ∈ range 2, gz (chi 0) k cs t * gz (chi 0) k cs t' := by
      simp only [sum_gz, bil_sum, lat, w0, chi, if_true, one_mul]
    simp only [VK, l, mul_sum, sum_mul, sum_div]; ps [3, 4, 0, 1, 2] <;> ring
  --> ⊢ ∑ i, UK S i X = …
  · simp only [UK, rK, add_zero, fm_self, ← Complex.ofReal_mul, ← Complex.ofReal_sum, Complex.ofReal_re, gz_cos, spl, uK, sum_mul, mul_sum, gu, chi, if_true]
    ps [3, 1, 0, 2] <;> ring

theorem cmo_one (k m D s n x) : cmo k 0 1 (4 + m) (s + D) n s x = L1T k D s n x m := by
  simp only [cmo, one_ne_zero, if_true, if_false, show ad (s + D) s = D by simp [ad], Nat.add_sub_cancel_left]
  --> ⊢ (if D < 16 then L1T k D s n x m else 0) = L1T k D s n x m
  exact ite_eq_left_iff.2 fun h => by simp [L1T, Le, h]
theorem Md_one (D k cs m i) : Md S D k cs 0 1 (4 + m) i Ψ = ∑ x ∈ XS D, L1T k D x.1 x.2.1 x.2.2 m • EL S i (gz (chi 1) k cs) (x.1 + D) x.2.1 x.1 x.2.2 Ψ := by
  simp only [Md, Blk, one_ne_zero, one_lt_two, if_true, if_false, so, si, cmo_one, XS, sum_sigma, sum_product, LinearMap.sum_apply, LinearMap.smul_apply]

theorem mean_one (i) : ∑ k ∈ range 168, ∑ m ∈ range 10, hD k m / 168 * ⟪Md S 0 k 0 0 1 (4 + m) i Ψ, Ψ⟫ =
    ∑ s ∈ range 28, ∑ x ∈ range (nV s), ∑ y ∈ range (nV s), mq (fun X => HAf s x y ((S.z i).get X)) (an (S.t i) (fs s x) Ψ) (an (S.t i) (fs s y) Ψ) := by
  have e (s x y t) : HAf s x y t = ∑ k ∈ range 168, ∑ m ∈ range 10, hD k m / 168 * L1T k 0 s x y m * gz (chi 1) k 0 t := by
    simp only [HAf, gz_cos, spl, uH, sum_mul, mul_sum]; /-> ⊢ ∑ z ∈ ZS, ∑ x_1 ∈ range 168, ∑ i ∈ range 10, hD x_1 i / 168 * L1T x_1 0 s x y i * (chi 1 (fold z) * cosk x_1 (2 * fold z + 1)) * bs (t - ↑z) = ∑ x_1 ∈ range 168, ∑ x_2 ∈ range 10, ∑ i ∈ ZS, hD x_1 x_2 / 168 * L1T x_1 0 s x y x_2 * (chi 1 (fold i) * cosk x_1 (2 * fold i + 1) * bs (t - ↑i)) -/ ps [1, 2, 0] <;> ring
  have b (χ k cs) : Bd fun X => gz χ k cs ((S.z i).get X) := (bd_gz ..).get _
  simp (disch := intros; fun_prop) only [e, mq_sum, mq_cmul]
  --> ⊢ … = ∑ x ∈ range 28, ∑ x_1 ∈ range (nV x), ∑ x_2 ∈ range (nV x), ∑ x_3 ∈ range 168, ∑ x_4 ∈ range 10, hD x_3 x_4 / 168 * L1T x_3 0 x x_1 x_2 x_4 * mq (fun x => gz (chi 1) x_3 0 ((S.z i).get x)) ((an (S.t i) (fs x x_1)) Ψ) ((an (S.t i) (fs x x_2)) Ψ)
  simp only [Md_one, sum_inner, real_inner_smul_left, XS, sum_sigma, sum_product, mul_sum, Nat.sub_zero, add_zero]; ps [2, 3, 4, 0, 1]
  --> x✝⁹ : ℕ;  x✝⁸ : x✝⁹ ∈ range 28;  x✝⁷ : ℕ;  x✝⁶ : x✝⁷ ∈ range (nV x✝⁹);  x✝⁵ : ℕ
  --> x✝⁴ : x✝⁵ ∈ range (nV x✝⁹);  x✝³ : ℕ;  x✝² : x✝³ ∈ range 168;  x✝¹ : ℕ;  x✝ : x✝¹ ∈ range 10
  --> ⊢ hD x✝³ x✝¹ / 168 * (L1T x✝³ 0 x✝⁹ x✝⁷ x✝⁵ x✝¹ * ⟪(EL S i (gz (chi 1) x✝³ 0) x✝⁹ x✝⁷ x✝⁹ x✝⁵) Ψ, Ψ⟫) = hD x✝³ x✝¹ / 168 * L1T x✝³ 0 x✝⁹ x✝⁷ x✝⁵ x✝¹ * mq (fun x => gz (chi 1) x✝³ 0 ((S.z i).get x)) ((an (S.t i) (fs x✝⁹ x✝⁷)) Ψ) ((an (S.t i) (fs x✝⁹ x✝⁵)) Ψ)
  rw [mul_assoc, EL, Module.End.mul_apply, (lc_cr _ _).adj, real_inner_comm, mq_eq (b ..)]; /-> ⊢ hD x✝³ x✝¹ / 168 * (L1T x✝³ 0 x✝⁹ x✝⁷ x✝⁵ x✝¹ * ⟪(an (S.t i) (fs x✝⁹ x✝⁷)) Ψ, (mz (S.z i) (gz (chi 1) x✝³ 0) * an (S.t i) (fs x✝⁹ x✝⁵)) Ψ⟫) = hD x✝³ x✝¹ / 168 * (L1T x✝³ 0 x✝⁹ x✝⁷ x✝⁵ x✝¹ * ⟪(an (S.t i) (fs x✝⁹ x✝⁷)) Ψ, (ml fun x => ↑(gz (chi 1) x✝³ 0 ((S.z i).get x))) ((an (S.t i) (fs x✝⁹ x✝⁵)) Ψ)⟫) -/ rfl
end NS
end
end

-- Module Pair
def Pair.Facts : Prop :=
  (∀ «m» : ℕ, «m» < (59 : ℕ) → (∀ «d» : ℕ, «d» < (19 : ℕ) → (∀ «c» : ℕ, «c» < (2 : ℕ) → (∀ «N» : ℕ, «N» < (5 : ℕ) → (Numerics.psd (24 : ℕ) fun «v» «u» : ℕ => (((∑ «g» ∈ Finset.range (16 : ℕ), ((Numerics.«vs» «d» «g») * (Numerics.«MP» «m» «g» «v» «u»))) + (if («v» = «u») … (the rest restates the numerics in Lean)
section
noncomputable section
set_option autoImplicit false
set_option maxHeartbeats 400000
namespace NS
open QM Finset ComplexConjugate Numerics
open scoped RealInnerProductSpace
open Complex (normSq)
def TP : GF := ⟨16, fun _ => 0, fun g => gb g / 375, fun g => by have := gb_pos g; /-> this : 0 < gb g  ⊢ 0 < gb g / 375 -/ positivity⟩
theorem Dp_nonneg (c s) : 0 ≤ Dp c s := by unfold Dp; /-> ⊢ 0 ≤ if s ≤ 2 + 2 * c then 0 else 11 * ↑(s - 2) -/ split_ifs <;> positivity
theorem cls_lt (T) : cls T < 2 := by unfold cls; /-> ⊢ (if T ≤ 30 then 1 else 0) < 2 -/ split_ifs <;> simp
theorem cls_spec (T) : cls T = 1 ∧ T ≤ 30 ∨ cls T = 0 ∧ 30 < T := by unfold cls; /-> ⊢ (if T ≤ 30 then 1 else 0) = 1 ∧ T ≤ 30 ∨ (if T ≤ 30 then 1 else 0) = 0 ∧ 30 < T -/ split_ifs <;> omega
theorem TP_pos (d m R c) : 0 ≤ quad R (TP.RM (vs d) m) c := by
  rw [GF.quad_RM]; /-> ⊢ 0 ≤ ∑ g ∈ range TP.G, vs d g * quad R (TP.M m g) c -/ exact sum_nonneg fun g _ => mul_nonneg (vs_nonneg _ _) (TP.M_psd ..)

theorem TP_ok (h : Pair.Facts) {m d c N : ℕ} (hm : m < 59) (hd : d < 19) (hc : c < 2) (hN : N < 5) :
    TP.OK (vs d) 0 (m - (4 : ℕ)) (fun ν => Dp c (N + (fl (m - (4 : ℕ)) ν).1)) (kP c N m) (Wr d c N m) := by
  refine TP.schur (N := 24) (θ := fun _ => 10) (hy := fun _ => 0) (by unfold kP; omega) (by simp) (by simp) ?_
    (fun R c => by simpa using TP_pos ..) fun ν hν => ?_
  --> ⊢ psd 24 fun ν ν' => (TP.RM (vs d) (↑m - ↑4) ν ν' + if ν = ν' then 0 + Dp c (N + (fl (↑m - ↑4) ν).1) - (∑ g ∈ range TP.G, |vs d g| * TP.rho (↑m - ↑4) 24 g ν) ^ 2 / 10 else 0) - if ν < kP c N m ∧ ν' < kP c N m then Wr d c N m ν ν' else 0
  · simp only [GF.RM, GF.rho, GF.M, ME, fl_nat]; exact h.1 m hm d hd c hc N hN
  --> ν : ℕ;  hν : ν ≥ 24  ⊢ 0 + ∑ i ∈ range 24, 10 ≤ 0 + Dp c (N + (fl (↑m - ↑4) ν).1)
  · rw [fl_nat, Dp, if_neg (by simp only; /-> ⊢ ¬N + (ν + (4 - m)) ≤ 2 + 2 * c -/ omega)]
    --> ⊢ 0 + ∑ i ∈ range 24, 10 ≤ 0 + 11 * ↑(N + (ν + (4 - m), ν + (m - 4)).1 - 2)
    have : ((22 : ℕ) : ℝ) ≤ (N + (ν + (4 - m)) - 2 : ℕ) := Nat.cast_le.2 (by omega)
    simp only [sum_const, card_range, nsmul_eq_mul, Nat.cast_ofNat] at this ⊢; /-> this : 22 ≤ ↑(N + (ν + (4 - m)) - 2)  ⊢ 0 + 24 * 10 ≤ 0 + 11 * ↑(N + (ν + (4 - m)) - 2) -/ linarith

abbrev Pr := (ℕ × ℕ) × ℕ × ℕ
def Tp (p : Pr) : ℕ := p.1.2 + p.2.2 + 4 - (p.1.1 + p.2.1)
def DP (p : Pr) : ℝ := Dp (cls (Tp p)) (p.1.1 + p.2.1)
def pen2 (p : Pr) : ℝ := pen p.1.1 p.1.2 + pen p.2.1 p.2.2
theorem pen2_nonneg (p) : 0 ≤ pen2 p := add_nonneg (pen_nonneg _ _) (pen_nonneg _ _)
theorem inF_spec {n j} (h : inF n j = 1) : n = 0 ∧ j ≤ 25 ∨ n ≤ 2 ∧ j ≤ n + 13 := by
  rw [inF_iff, nV] at h; /-> h : n ≤ j + 2 ∧ j + 2 - n < 28 ∧ min n j < if j + 2 - n < 16 then min (j + 2 - n + 1) 3 else 1 -/ split_ifs at h <;> omega
theorem DP_le (p : Pr) : DP p ≤ pen2 p := by
  rw [DP, Dp]; split_ifs with h; /-> h : p.1.1 + p.2.1 ≤ 2 + 2 * cls (Tp p)  ⊢ 0 ≤ pen2 p -/ · exact pen2_nonneg p
  --> h : ¬p.1.1 + p.2.1 ≤ 2 + 2 * cls (Tp p)  ⊢ 11 * ↑(p.1.1 + p.2.1 - 2) ≤ pen2 p
  have k (n j) : ∃ e : ℕ, 11 * (e : ℝ) ≤ pen n j ∧ (e = n ∨ e = 0 ∧ (n = 0 ∧ j ≤ 25 ∨ n ≤ 2 ∧ j ≤ n + 13)) := by
    by_cases h : inF n j = 1
    --> h : inF n j = 1
    · exact ⟨0, by simpa using pen_nonneg n j, .inr ⟨rfl, inF_spec h⟩⟩
    --> h : ¬inF n j = 1
    · exact ⟨n, by rw [pen, if_neg h]; linarith, .inl rfl⟩
  obtain ⟨a, a1, a2⟩ := k p.1.1 p.1.2; obtain ⟨b, b1, b2⟩ := k p.2.1 p.2.2
  --> a : ℕ;  a1 : 11 * ↑a ≤ pen p.1.1 p.1.2
  --> a2 : a = p.1.1 ∨ a = 0 ∧ (p.1.1 = 0 ∧ p.1.2 ≤ 25 ∨ p.1.1 ≤ 2 ∧ p.1.2 ≤ p.1.1 + 13);  b : ℕ
  --> b1 : 11 * ↑b ≤ pen p.2.1 p.2.2
  --> b2 : b = p.2.1 ∨ b = 0 ∧ (p.2.1 = 0 ∧ p.2.2 ≤ 25 ∨ p.2.1 ≤ 2 ∧ p.2.2 ≤ p.2.1 + 13)
  have : ((p.1.1 + p.2.1 - 2 : ℕ) : ℝ) ≤ (a + b : ℕ) := Nat.cast_le.2 (by have := cls_spec (Tp p); have := Tp.eq_1 p; /-> this✝ : cls (Tp p) = 1 ∧ Tp p ≤ 30 ∨ cls (Tp p) = 0 ∧ 30 < Tp p;  this : Tp p = p.1.2 + p.2.2 + 4 - (p.1.1 + p.2.1)  ⊢ p.1.1 + p.2.1 - 2 ≤ a + b -/ omega)
  rw [Nat.cast_add] at this; unfold pen2; /-> this : ↑(p.1.1 + p.2.1 - 2) ≤ ↑a + ↑b  ⊢ 11 * ↑(p.1.1 + p.2.1 - 2) ≤ pen p.1.1 p.1.2 + pen p.2.1 p.2.2 -/ linarith

abbrev El := Σ _ : ℕ, ℕ × ℕ
def BL (T : ℕ) : Finset El := (range (3 + 2 * cls T)).sigma fun s => range (s + 1) ×ˢ range (T + s - 3)
theorem mem_BL {T} {e : El} : e ∈ BL T ↔ e.1 < 3 + 2 * cls T ∧ e.2.1 < e.1 + 1 ∧ e.2.2 < T + e.1 - 3 := by
  simp only [BL, mem_sigma, mem_product, mem_range]
def pr (T : ℕ) (e : El) : Pr := ((e.1 - e.2.1, T + e.1 - 4 - e.2.2), e.2)
def el (p : Pr) : El := ⟨p.1.1 + p.2.1, p.2⟩
theorem pr_inv {T e} (h : e ∈ BL T) : Tp (pr T e) = T ∧ el (pr T e) = e := by
  rw [mem_BL] at h; simp only [Tp, pr, el]; /-> h : e.fst < 3 + 2 * cls T ∧ e.snd.1 < e.fst + 1 ∧ e.snd.2 < T + e.fst - 3  ⊢ T + e.fst - 4 - e.snd.2 + e.snd.2 + 4 - (e.fst - e.snd.1 + e.snd.1) = T ∧ ⟨e.fst - e.snd.1 + e.snd.1, e.snd⟩ = e -/ exact ⟨by omega, Sigma.ext (by simp only; omega) .rfl⟩
def KP (d : ℕ) (p q : Pr) : ℝ := Kp d p.1.1 p.1.2 p.2.1 p.2.2 q.1.1 q.1.2 q.2.1 q.2.2

theorem fs_pair {s ν t μ : ℕ} (hs : s < 28) (hν : ν < nV s) (ht : t < 28) (hμ : μ < nV t) :
    el (fs s ν, fs t μ) ∈ BL (s + t) ∧ pr (s + t) (el (fs s ν, fs t μ)) = (fs s ν, fs t μ) := by
  have a := inF_spec ((fs_in s ν).2 ⟨hs, hν⟩); have b := inF_spec ((fs_in t μ).2 ⟨ht, hμ⟩)
  --> a : (fs s ν).1 = 0 ∧ (fs s ν).2 ≤ 25 ∨ (fs s ν).1 ≤ 2 ∧ (fs s ν).2 ≤ (fs s ν).1 + 13
  --> b : (fs t μ).1 = 0 ∧ (fs t μ).2 ≤ 25 ∨ (fs t μ).1 ≤ 2 ∧ (fs t μ).2 ≤ (fs t μ).1 + 13
  have c := cls_spec (s + t)
  --> c : cls (s + t) = 1 ∧ s + t ≤ 30 ∨ cls (s + t) = 0 ∧ 30 < s + t
  have e (s ν) : (fs s ν).2 + 2 = s + (fs s ν).1 := by simp only [fs]; /-> ⊢ ν + (s - 2) + 2 = s + (ν + (2 - s)) -/ omega
  have := e s ν; have := e t μ
  --> this✝ : (fs s ν).2 + 2 = s + (fs s ν).1;  this : (fs t μ).2 + 2 = t + (fs t μ).1
  simp only [mem_BL, el, pr, Prod.ext_iff, and_true]; /-> ⊢ ((fs s ν).1 + (fs t μ).1 < 3 + 2 * cls (s + t) ∧ (fs t μ).1 < (fs s ν).1 + (fs t μ).1 + 1 ∧ (fs t μ).2 < s + t + ((fs s ν).1 + (fs t μ).1) - 3) ∧ (fs s ν).1 + (fs t μ).1 - (fs t μ).1 = (fs s ν).1 ∧ s + t + ((fs s ν).1 + (fs t μ).1) - 4 - (fs t μ).2 = (fs s ν).2 -/ omega

theorem sum_KP (d : ℕ) (f : Pr → Pr → ℝ) :
    ∑ D ∈ range 28, ∑ x ∈ XS D, ∑ y ∈ XS D, Kd d D x.1 x.2.1 x.2.2 y.1 y.2.1 y.2.2 *
      f (fs x.1 x.2.2, fs (y.1 + D) y.2.1) (fs (x.1 + D) x.2.1, fs y.1 y.2.2) =
    ∑ T ∈ range 55, ∑ e ∈ BL T, ∑ e' ∈ BL T, KP d (pr T e) (pr T e') * f (pr T e) (pr T e') := by
  simp only [← sum_product']; rw [sum_sigma', sum_sigma']
  --> ⊢ ∑ x ∈ (range 28).sigma fun x => XS x ×ˢ XS x, Kd d x.fst x.snd.1.fst x.snd.1.snd.1 x.snd.1.snd.2 x.snd.2.fst x.snd.2.snd.1 x.snd.2.snd.2 * f (fs x.snd.1.fst x.snd.1.snd.2, fs (x.snd.2.fst + x.fst) x.snd.2.snd.1) (fs (x.snd.1.fst + x.fst) x.snd.1.snd.1, fs x.snd.2.fst x.snd.2.snd.2) = ∑ x ∈ (range 55).sigma fun x => BL x ×ˢ BL x, KP d (pr x.fst x.snd.1) (pr x.fst x.snd.2) * f (pr x.fst x.snd.1) (pr x.fst x.snd.2)
  let a (y : Σ _ : ℕ, El × El) : Pr := (fs y.2.1.1 y.2.1.2.2, fs (y.2.2.1 + y.1) y.2.2.2.1)
  let b (y : Σ _ : ℕ, El × El) : Pr := (fs (y.2.1.1 + y.1) y.2.1.2.1, fs y.2.2.1 y.2.2.2.2)
  let T (y : Σ _ : ℕ, El × El) := y.2.1.1 + (y.2.2.1 + y.1)
  have k (y) (hy : y ∈ (range 28).sigma fun D => XS D ×ˢ XS D) : T y < 55 ∧ (el (a y) ∈ BL (T y) ∧ pr (T y) (el (a y)) = a y) ∧
      el (b y) ∈ BL (T y) ∧ pr (T y) (el (b y)) = b y := by
    simp only [mem_sigma, mem_product, XS, mem_range] at hy
    --> hy : y.fst < 28 ∧ (y.snd.1.fst < 28 - y.fst ∧ y.snd.1.snd.1 < nV (y.snd.1.fst + y.fst) ∧ y.snd.1.snd.2 < nV y.snd.1.fst) ∧ y.snd.2.fst < 28 - y.fst ∧ y.snd.2.snd.1 < nV (y.snd.2.fst + y.fst) ∧ y.snd.2.snd.2 < nV y.snd.2.fst
    refine ⟨by simp only [T]; omega, by apply fs_pair <;> omega, ?_⟩
    --> ⊢ el (b y) ∈ BL (T y) ∧ pr (T y) (el (b y)) = b y
    rw [show T y = y.2.1.1 + y.1 + y.2.2.1 by simp only [T]; omega]; /-> ⊢ el (b y) ∈ BL (y.snd.1.fst + y.fst + y.snd.2.fst) ∧ pr (y.snd.1.fst + y.fst + y.snd.2.fst) (el (b y)) = b y -/ apply fs_pair <;> omega
  refine sum_of_injOn (fun y => ⟨T y, el (a y), el (b y)⟩) (fun y hy y' hy' h => ?_) (fun y hy => ?_) ?_ fun y hy => ?_
  --> y : (_ : ℕ) × ((_ : ℕ) × ℕ × ℕ) × (_ : ℕ) × ℕ × ℕ;  hy : y ∈ ↑((range 28).sigma fun x => XS x ×ˢ XS x)
  --> y' : (_ : ℕ) × ((_ : ℕ) × ℕ × ℕ) × (_ : ℕ) × ℕ × ℕ
  --> hy' : y' ∈ ↑((range 28).sigma fun x => XS x ×ˢ XS x)
  --> h : (fun y => ⟨T y, (el (a y), el (b y))⟩) y = (fun y => ⟨T y, (el (a y), el (b y))⟩) y'  ⊢ y = y'
  · have h1 := congrArg (fun x => pr x.1 x.2.1) h; have h2 := congrArg (fun x => pr x.1 x.2.2) h
    --> h1 : pr ((fun y => ⟨T y, (el (a y), el (b y))⟩) y).fst ((fun y => ⟨T y, (el (a y), el (b y))⟩) y).snd.1 = pr ((fun y => ⟨T y, (el (a y), el (b y))⟩) y').fst ((fun y => ⟨T y, (el (a y), el (b y))⟩) y').snd.1
    --> h2 : pr ((fun y => ⟨T y, (el (a y), el (b y))⟩) y).fst ((fun y => ⟨T y, (el (a y), el (b y))⟩) y).snd.2 = pr ((fun y => ⟨T y, (el (a y), el (b y))⟩) y').fst ((fun y => ⟨T y, (el (a y), el (b y))⟩) y').snd.2
    simp only [k y hy, k y' hy'] at h1 h2
    --> h1 : a y = a y';  h2 : b y = b y'
    obtain ⟨D, ⟨s, n, v⟩, t, m, u⟩ := y; obtain ⟨D', ⟨s', n', v'⟩, t', m', u'⟩ := y'
    --> D s n v t m u : ℕ;  hy : ⟨D, (⟨s, (n, v)⟩, ⟨t, (m, u)⟩)⟩ ∈ ↑((range 28).sigma fun x => XS x ×ˢ XS x)
    --> D' s' n' v' t' m' u' : ℕ
    --> hy' : ⟨D', (⟨s', (n', v')⟩, ⟨t', (m', u')⟩)⟩ ∈ ↑((range 28).sigma fun x => XS x ×ˢ XS x)
    --> h : … ⟨D, (⟨s, (n, v)⟩, ⟨t, (m, u)⟩)⟩ = … ⟨D', (⟨s', (n', v')⟩, ⟨t', (m', u')⟩)⟩
    --> h1 : a ⟨D, (⟨s, (n, v)⟩, ⟨t, (m, u)⟩)⟩ = a ⟨D', (⟨s', (n', v')⟩, ⟨t', (m', u')⟩)⟩
    --> h2 : b ⟨D, (⟨s, (n, v)⟩, ⟨t, (m, u)⟩)⟩ = b ⟨D', (⟨s', (n', v')⟩, ⟨t', (m', u')⟩)⟩
    --> ⊢ ⟨D, (⟨s, (n, v)⟩, ⟨t, (m, u)⟩)⟩ = ⟨D', (⟨s', (n', v')⟩, ⟨t', (m', u')⟩)⟩
    simp [a, b] at h1 h2 ⊢; /-> h1 : (s = s' ∧ v = v') ∧ t + D = t' + D' ∧ m = m';  h2 : (s + D = s' + D' ∧ n = n') ∧ t = t' ∧ u = u'  ⊢ D = D' ∧ (s = s' ∧ n = n' ∧ v = v') ∧ t = t' ∧ m = m' ∧ u = u' -/ omega
  --> y : (_ : ℕ) × ((_ : ℕ) × ℕ × ℕ) × (_ : ℕ) × ℕ × ℕ;  hy : y ∈ ↑((range 28).sigma fun x => XS x ×ˢ XS x)
  --> ⊢ (fun y => ⟨T y, (el (a y), el (b y))⟩) y ∈ ↑((range 55).sigma fun x => BL x ×ˢ BL x)
  · simp only [mem_coe, mem_sigma, mem_product, mem_range, k y hy, and_self]
  --> ⊢ ∀ i ∈ …, i ∉ (fun y => ⟨T y, (el (a y), el (b y))⟩) '' ↑((range 28).sigma fun x => XS x ×ˢ XS x) → KP d (pr i.fst i.snd.1) (pr i.fst i.snd.2) * f (pr i.fst i.snd.1) (pr i.fst i.snd.2) = 0
  · rintro ⟨T', e, e'⟩ he hn
    --> T' : ℕ;  e e' : El;  he : ⟨T', (e, e')⟩ ∈ (range 55).sigma fun x => BL x ×ˢ BL x
    --> hn : ⟨T', (e, e')⟩ ∉ (fun y => ⟨T y, (el (a y), el (b y))⟩) '' ↑((range 28).sigma fun x => XS x ×ˢ XS x)
    --> ⊢ KP d (pr ⟨T', (e, e')⟩.fst ⟨T', (e, e')⟩.snd.1) (pr ⟨T', (e, e')⟩.fst ⟨T', (e, e')⟩.snd.2) * f (pr ⟨T', (e, e')⟩.fst ⟨T', (e, e')⟩.snd.1) (pr ⟨T', (e, e')⟩.fst ⟨T', (e, e')⟩.snd.2) = 0
    simp only [mem_sigma, mem_product] at he
    --> he : T' ∈ range 55 ∧ e ∈ BL T' ∧ e' ∈ BL T'
    refine mul_eq_zero_of_left (if_neg fun h => hn ?_) _
    --> ⊢ ⟨T', (e, e')⟩ ∈ (fun y => ⟨T y, (el (a y), el (b y))⟩) '' ↑((range 28).sigma fun x => XS x ×ˢ XS x)
    obtain ⟨i1, i2⟩ := pr_inv he.2.1; obtain ⟨j1, j2⟩ := pr_inv he.2.2
    --> i1 : Tp (pr T' e) = T';  i2 : el (pr T' e) = e;  j1 : Tp (pr T' e') = T';  j2 : el (pr T' e') = e'
    have ex (I : ℕ × ℕ) (h : inF I.1 I.2 = 1) : ∃ s ν, I = fs s ν :=
      ⟨I.2 + 2 - I.1, min I.1 I.2, by have := ((inF_iff _ _).1 h).1; simp only [fs, Prod.ext_iff]; /-> I : ℕ × ℕ;  h : inF I.1 I.2 = 1;  this : I.1 ≤ I.2 + 2  ⊢ I.1 = min I.1 I.2 + (2 - (I.2 + 2 - I.1)) ∧ I.2 = min I.1 I.2 + (I.2 + 2 - I.1 - 2) -/ omega⟩
    dsimp only at h
    --> h : inF (pr T' e).1.1 (pr T' e).1.2 = 1 ∧ inF (pr T' e).2.1 (pr T' e).2.2 = 1 ∧ inF (pr T' e').1.1 (pr T' e').1.2 = 1 ∧ inF (pr T' e').2.1 (pr T' e').2.2 = 1 ∧ (pr T' e).1.2 + 2 - (pr T' e).1.1 ≤ (pr T' e').1.2 + 2 - (pr T' e').1.1
    generalize pr T' e = p at h i1 i2; generalize pr T' e' = q at h j1 j2
    --> p : Pr;  i1 : Tp p = T';  i2 : el p = e;  q : Pr
    --> h : inF p.1.1 p.1.2 = 1 ∧ inF p.2.1 p.2.2 = 1 ∧ inF q.1.1 q.1.2 = 1 ∧ inF q.2.1 q.2.2 = 1 ∧ p.1.2 + 2 - p.1.1 ≤ q.1.2 + 2 - q.1.1
    --> j1 : Tp q = T';  j2 : el q = e'
    obtain ⟨I, J⟩ := p; obtain ⟨K, L⟩ := q
    --> I J : ℕ × ℕ;  i1 : Tp (I, J) = T';  i2 : el (I, J) = e;  K L : ℕ × ℕ;  j1 : Tp (K, L) = T'
    --> j2 : el (K, L) = e'
    --> h : inF (I, J).1.1 (I, J).1.2 = 1 ∧ inF (I, J).2.1 (I, J).2.2 = 1 ∧ inF (K, L).1.1 (K, L).1.2 = 1 ∧ inF (K, L).2.1 (K, L).2.2 = 1 ∧ (I, J).1.2 + 2 - (I, J).1.1 ≤ (K, L).1.2 + 2 - (K, L).1.1
    obtain ⟨s1, v1, rfl⟩ := ex I h.1; obtain ⟨s2, v2, rfl⟩ := ex J h.2.1
    --> s1 v1 s2 v2 : ℕ;  i1 : Tp (fs s1 v1, fs s2 v2) = T';  i2 : el (fs s1 v1, fs s2 v2) = e
    --> h : inF (fs s1 v1, fs s2 v2).1.1 (fs s1 v1, fs s2 v2).1.2 = 1 ∧ inF (fs s1 v1, fs s2 v2).2.1 (fs s1 v1, fs s2 v2).2.2 = 1 ∧ inF (K, L).1.1 (K, L).1.2 = 1 ∧ inF (K, L).2.1 (K, L).2.2 = 1 ∧ (fs s1 v1, fs s2 v2).1.2 + 2 - (fs s1 v1, fs s2 v2).1.1 ≤ (K, L).1.2 + 2 - (K, L).1.1
    obtain ⟨s3, v3, rfl⟩ := ex K h.2.2.1; obtain ⟨s4, v4, rfl⟩ := ex L h.2.2.2.1
    --> s3 v3 s4 v4 : ℕ;  j1 : Tp (fs s3 v3, fs s4 v4) = T';  j2 : el (fs s3 v3, fs s4 v4) = e'
    --> h : … ∧ … ∧ inF (fs s3 v3, fs s4 v4).1.1 (fs s3 v3, fs s4 v4).1.2 = 1 ∧ inF (fs s3 v3, fs s4 v4).2.1 (fs s3 v3, fs s4 v4).2.2 = 1 ∧ … ≤ (fs s3 v3, fs s4 v4).1.2 + 2 - (fs s3 v3, fs s4 v4).1.1
    simp only [fs_in, fs_sec] at h
    --> h : (s1 < 28 ∧ v1 < nV s1) ∧ (s2 < 28 ∧ v2 < nV s2) ∧ (s3 < 28 ∧ v3 < nV s3) ∧ (s4 < 28 ∧ v4 < nV s4) ∧ s1 ≤ s3
    have tp (s ν t μ) : Tp (fs s ν, fs t μ) = s + t := by simp only [Tp, fs]; /-> ⊢ ν + (s - 2) + (μ + (t - 2)) + 4 - (ν + (2 - s) + (μ + (2 - t))) = s + t -/ omega
    rw [tp] at i1 j1
    --> i1 : s1 + s2 = T';  j1 : s3 + s4 = T'
    obtain ⟨D, rfl⟩ := Nat.le.dest h.2.2.2.2
    --> D : ℕ;  j1 : s1 + D + s4 = T';  j2 : el (fs (s1 + D) v3, fs s4 v4) = e'
    --> h : (s1 < 28 ∧ v1 < nV s1) ∧ (s2 < 28 ∧ v2 < nV s2) ∧ (s1 + D < 28 ∧ v3 < nV (s1 + D)) ∧ (s4 < 28 ∧ v4 < nV s4) ∧ s1 ≤ s1 + D
    obtain rfl : s2 = s4 + D := by omega
    refine ⟨⟨D, ⟨s1, v3, v1⟩, s4, v2, v4⟩, ?_, by simp only [a, b, T, i1, i2, j2]⟩
    --> ⊢ ⟨D, (⟨s1, (v3, v1)⟩, ⟨s4, (v2, v4)⟩)⟩ ∈ ↑((range 28).sigma fun x => XS x ×ˢ XS x)
    simp only [mem_coe, mem_sigma, mem_product, XS, mem_range]; /-> ⊢ D < 28 ∧ (s1 < 28 - D ∧ v3 < nV (s1 + D) ∧ v1 < nV s1) ∧ s4 < 28 - D ∧ v2 < nV (s4 + D) ∧ v4 < nV s4 -/ omega
  --> y : (_ : ℕ) × ((_ : ℕ) × ℕ × ℕ) × (_ : ℕ) × ℕ × ℕ;  hy : y ∈ (range 28).sigma fun x => XS x ×ˢ XS x
  --> ⊢ (long)
  · simp only [k y hy]; congr 1
    --> ⊢ Kd d y.fst y.snd.1.fst y.snd.1.snd.1 y.snd.1.snd.2 y.snd.2.fst y.snd.2.snd.1 y.snd.2.snd.2 = KP d (a y) (b y)
    simp only [mem_sigma, mem_product, XS, mem_range] at hy
    --> hy : y.fst < 28 ∧ (y.snd.1.fst < 28 - y.fst ∧ y.snd.1.snd.1 < nV (y.snd.1.fst + y.fst) ∧ y.snd.1.snd.2 < nV y.snd.1.fst) ∧ y.snd.2.fst < 28 - y.fst ∧ y.snd.2.snd.1 < nV (y.snd.2.fst + y.fst) ∧ y.snd.2.snd.2 < nV y.snd.2.fst
    simp only [KP, Kp, a, b, fs_in, fs_sec, fs_min]; rw [if_pos (by omega), Nat.add_sub_cancel_left]

variable {F ι : Type*} [NormedAddCommGroup F] [NormedSpace ℝ F] [MeasureSpace F] [BorelSpace F]
  [FiniteDimensional ℝ F] [(volume : Measure F).IsAddHaarMeasure] {s t : Slice ℂ F}

def a2 (s t : Slice ℂ F) (Φ : H F) (p : Pr) : H F := an s p.1 (an t p.2 Φ)
theorem bessel2 (s t : Slice ℂ F) (Φ : H F) {w : ℕ × ℕ → ℝ} (hw : ∀ I, 0 ≤ w I) {P : ℝ}
    (h : HasSum (fun I => w I * ⟪an t I Φ, an t I Φ⟫) P) (S : Finset Pr) : ∑ p ∈ S, w p.2 * ⟪a2 s t Φ p, a2 s t Φ p⟫ ≤ P := by
  have a := sum_le_sum_of_subset_of_nonneg (f := fun p : Pr => w p.2 * ⟪a2 s t Φ p, a2 s t Φ p⟫) (subset_product (s := S))
    fun _ _ _ => mul_nonneg (hw _) real_inner_self_nonneg
  --> a : ∑ i ∈ S, w i.2 * ⟪a2 s t Φ i, a2 s t Φ i⟫ ≤ ∑ i ∈ image Prod.fst S ×ˢ image Prod.snd S, w i.2 * ⟪a2 s t Φ i, a2 s t Φ i⟫
  rw [sum_product_right] at a
  --> a : … ≤ ∑ y ∈ image Prod.snd S, ∑ x ∈ image Prod.fst S, w (x, y).2 * ⟪a2 s t Φ (x, y), a2 s t Φ (x, y)⟫
  have b := sum_le_hasSum (S.image Prod.snd) (fun _ _ => mul_nonneg (hw _) real_inner_self_nonneg) h
  --> b : ∑ i ∈ image Prod.snd S, w i * ⟪(an t i) Φ, (an t i) Φ⟫ ≤ P
  refine a.trans (le_trans (sum_le_sum fun I _ => ?_) b)
  --> I : ℕ × ℕ;  x✝ : I ∈ image Prod.snd S
  --> ⊢ ∑ x ∈ image Prod.fst S, w (x, I).2 * ⟪a2 s t Φ (x, I), a2 s t Φ (x, I)⟫ ≤ w I * ⟪(an t I) Φ, (an t I) Φ⟫
  simp only [← mul_sum, a2]
  --> ⊢ w I * ∑ i ∈ image Prod.fst S, ⟪(an s i) ((an t I) Φ), (an s i) ((an t I) Φ)⟫ ≤ w I * ⟪(an t I) Φ, (an t I) Φ⟫
  exact mul_le_mul_of_nonneg_left (an_bessel s (an t I Φ) (S.image Prod.fst) (e := fun I => I) fun _ _ _ _ h => h) (hw _)

theorem rot_bessel (h : Indep s t) (Φ : H F) (S : Finset Pr) : ∃ S' : Finset Pr,
    ∑ p ∈ S, DP p * ⟪a2 (cm h) (rel h) Φ p, a2 (cm h) (rel h) Φ p⟫ ≤ ∑ p ∈ S', DP p * ⟪a2 s t Φ p, a2 s t Φ p⟫ := by
  let B (b : ℕ × ℕ) : Finset Pr := (Iic b ×ˢ Iic b).filter fun p => p.1 + p.2 = b
  have mB (b p) : p ∈ B b ↔ p.1 + p.2 = b := by
    simp only [B, mem_filter, mem_product, mem_Iic, and_iff_right_iff_imp]; rintro rfl; /-> ⊢ p.1 ≤ p.1 + p.2 ∧ p.2 ≤ p.1 + p.2 -/ simp
  refine ⟨(S.image fun p => p.1 + p.2).biUnion B, ?_⟩
  --> ⊢ … ≤ ∑ p ∈ (image (fun p => p.1 + p.2) S).biUnion B, DP p * ⟪a2 s t Φ p, a2 s t Φ p⟫
  rw [sum_biUnion fun a _ b _ hab => disjoint_left.2 fun p h1 h2 => hab (((mB _ _).1 h1).symm.trans ((mB _ _).1 h2)),
    ← sum_fiberwise_of_maps_to fun p => mem_image_of_mem (fun p : Pr => p.1 + p.2) (s := S)]
  --> ⊢ ∑ j ∈ image (fun p => p.1 + p.2) S, ∑ i ∈ S with i.1 + i.2 = j, DP i * ⟪a2 (cm h) (rel h) Φ i, a2 (cm h) (rel h) Φ i⟫ ≤ ∑ x ∈ image (fun p => p.1 + p.2) S, ∑ i ∈ B x, DP i * ⟪a2 s t Φ i, a2 s t Φ i⟫
  refine sum_le_sum fun b _ => ?_
  --> b : ℕ × ℕ;  x✝ : b ∈ image (fun p => p.1 + p.2) S
  --> ⊢ ∑ i ∈ S with i.1 + i.2 = b, … ≤ ∑ i ∈ B b, DP i * ⟪a2 s t Φ i, a2 s t Φ i⟫
  have e (p : Pr) (h : p.1 + p.2 = b) : DP p = Dp (cls (b.2 + 4 - b.1)) b.1 := h ▸ rfl
  rw [sum_congr rfl fun p hp => by rw [e p (mem_filter.1 hp).2], sum_congr (rfl : B b = _) fun p hp => by rw [e p ((mB _ _).1 hp)], ← mul_sum, ← mul_sum]
  --> ⊢ Dp (cls (b.2 + 4 - b.1)) b.1 * ∑ i ∈ S with i.1 + i.2 = b, … ≤ Dp (cls (b.2 + 4 - b.1)) b.1 * ∑ i ∈ B b, ⟪a2 s t Φ i, a2 s t Φ i⟫
  refine mul_le_mul_of_nonneg_left ?_ (Dp_nonneg _ _)
  --> ⊢ … ≤ ∑ i ∈ B b, ⟪a2 s t Φ i, a2 s t Φ i⟫
  obtain ⟨Ψ, hΨ⟩ : ∃ Ψ, Ψ = ∑ p ∈ B b, cr t p.2 (cr s p.1 (a2 s t Φ p)) := ⟨_, rfl⟩
  have k (p) (hp : p ∈ B b) : a2 s t Ψ p = a2 s t Φ p := by
    trans ∑ q ∈ B b, if p = q then a2 s t Φ q else 0; swap; /-> ⊢ (∑ q ∈ B b, if p = q then a2 s t Φ q else 0) = a2 s t Φ p -/ · simp only [sum_ite_eq, hp, if_true]
    --> ⊢ a2 s t Ψ p = ∑ q ∈ B b, if p = q then a2 s t Φ q else 0
    simp only [hΨ, a2, map_sum]; sc q hq
    --> q : Pr;  hq : q ∈ B b
    --> ⊢ (an s p.1) ((an t p.2) ((cr t q.2) ((cr s q.1) ((an s q.1) ((an t q.2) Φ))))) = if p = q then (an s q.1) ((an t q.2) Φ) else 0
    rw [an_cr, (lc_an t _).comm (lc_cr s _) h.symm, (lc_an t _).comm (lc_an s _) h.symm, an_an]
    --> ⊢ (an s p.1) (if p.2 = q.2 then (cr s q.1) ((an s q.1) ((an t q.2) Φ)) else 0) = …
    simp only [apply_ite (an s _), an_cr, an_an, map_zero, ← ite_and]; /-> ⊢ (if p.2 = q.2 ∧ p.1 = q.1 then (an s q.1) ((an t q.2) Φ) else 0) = … -/ exact if_congr (by rw [Prod.ext_iff (x := p), and_comm]) rfl rfl
  have := bessel2 (cm h) (rel h) Ψ (w := fun _ => 1) (by simp) (by simpa only [one_mul] using an_sum (rel h) Ψ) (S.filter fun p => p.1 + p.2 = b)
  --> this : ∑ p ∈ S with p.1 + p.2 = b, 1 * ⟪a2 (cm h) (rel h) Ψ p, a2 (cm h) (rel h) Ψ p⟫ ≤ ⟪Ψ, Ψ⟫
  refine le_trans (le_of_eq ?_) (this.trans (le_of_eq ?_))
  --> ⊢ … = ∑ p ∈ S with p.1 + p.2 = b, 1 * ⟪a2 (cm h) (rel h) Ψ p, a2 (cm h) (rel h) Ψ p⟫
  · sc p hp; rw [one_mul]
    --> p : Pr;  hp : p ∈ {p ∈ S | p.1 + p.2 = b}
    --> ⊢ ⟪a2 (cm h) (rel h) Φ p, a2 (cm h) (rel h) Φ p⟫ = ⟪a2 (cm h) (rel h) Ψ p, a2 (cm h) (rel h) Ψ p⟫
    suffices a2 (cm h) (rel h) Ψ p = a2 (cm h) (rel h) Φ p by rw [this]
    obtain ⟨⟨n, j⟩, m, l⟩ := p
    --> n j m l : ℕ;  hp : ((n, j), m, l) ∈ {p ∈ S | p.1 + p.2 = b}
    --> ⊢ a2 (cm h) (rel h) Ψ ((n, j), m, l) = a2 (cm h) (rel h) Φ ((n, j), m, l)
    simp only [a2, an_rot]; sc x hx; sc y hy; congr 1
    --> x : ℕ;  hx : x ∈ range (n + m + 1);  y : ℕ;  hy : y ∈ range (j + l + 1)
    --> ⊢ (an s (n + m - x, j + l - y)) ((an t (x, y)) Ψ) = (an s (n + m - x, j + l - y)) ((an t (x, y)) Φ)
    exact k (_, _) ((mB _ _).2 (by rw [← (mem_filter.1 hp).2]; simp at hx hy ⊢; /-> hx : x ≤ n + m;  hy : y ≤ j + l  ⊢ n + m - x + x = n + m ∧ j + l - y + y = j + l -/ omega))
  --> ⊢ ⟪Ψ, Ψ⟫ = ∑ i ∈ B b, ⟪a2 s t Φ i, a2 s t Φ i⟫
  · nth_rw 1 [hΨ]; rw [sum_inner]; sc p hp; /-> p : Pr;  hp : p ∈ B b  ⊢ ⟪(cr t p.2) ((cr s p.1) (a2 s t Φ p)), Ψ⟫ = ⟪a2 s t Φ p, a2 s t Φ p⟫ -/ rw [(lc_cr t _).adj, (lc_cr s _).adj, ← a2, k p hp]

theorem Wp_eq (hF : Pair.Facts) (h : Indep s t) (Φ : H F) {w : F → ℝ} (hw : Bd w) (d : ℕ) {T : ℕ} (hT : T < 55) :
    ∑ e ∈ BL T, ∑ e' ∈ BL T, Wp d T e.1 e.2.1 e.2.2 e'.1 e'.2.1 e'.2.2 * mq w (a2 s t Φ (pr T e)) (a2 s t Φ (pr T e')) =
    ∑ N ∈ range 5, ∑ J ∈ range 55, ∑ ν ∈ range (if J ≤ T + N then kP (cls T) N (T + N - J) else 0),
      ∑ ν' ∈ range (if J ≤ T + N then kP (cls T) N (T + N - J) else 0), Wr d (cls T) N (T + N - J) ν ν' *
        mq w (a2 (cm h) (rel h) Φ ((N, J), fl ((T : ℤ) + N - J - 4) ν)) (a2 (cm h) (rel h) Φ ((N, J), fl ((T : ℤ) + N - J - 4) ν')) := by
  have c2 := cls_lt T
  --> c2 : cls T < 2
  let r (N J x : ℕ) := a2 (cm h) (rel h) Φ ((N, J), x - N, T + x - 4 - J)
  trans ∑ x ∈ range (3 + 2 * cls T), ∑ y ∈ range (3 + 2 * cls T), ∑ N ∈ range (min x y + 1), ∑ J ∈ range (T + min x y - 3),
    Wv d T N J x y * mq w (r N J x) (r N J y)
  --> ⊢ … = ∑ x ∈ range (3 + 2 * cls T), ∑ y ∈ range (3 + 2 * cls T), ∑ N ∈ range (min x y + 1), ∑ J ∈ range (T + min x y - 3), Wv d T N J x y * mq w (r N J x) (r N J y)
  · simp only [BL, sum_sigma]; ps [0, 2]; rename_i x hx y hy
    --> x : ℕ;  hx : x ∈ range (3 + 2 * cls T);  y : ℕ;  hy : y ∈ range (3 + 2 * cls T)
    --> ⊢ ∑ x_1 ∈ range (x + 1) ×ˢ range (T + x - 3), ∑ x_2 ∈ range (y + 1) ×ˢ range (T + y - 3), Wp d T x x_1.1 x_1.2 y x_2.1 x_2.2 * mq w (a2 s t Φ (pr T ⟨x, x_1⟩)) (a2 s t Φ (pr T ⟨y, x_2⟩)) = …
    rw [mem_range] at hx hy
    --> hx : x < 3 + 2 * cls T;  hy : y < 3 + 2 * cls T
    have e (N J x) (h1 : N ≤ x) (h2 : J < T + x - 3) : r N J x = ∑ p ∈ range (x + 1) ×ˢ range (T + x - 3),
        (Ku N (x - N) p.1 * Ku J (T + x - 4 - J) p.2) • a2 s t Φ (pr T ⟨x, p⟩) := by
      simp only [r, a2, an_rot, sum_product, pr]
      --> ⊢ ∑ ν ∈ range (N + (x - N) + 1), ∑ l ∈ range (J + (T + x - 4 - J) + 1), (Ku N (x - N) ν * Ku J (T + x - 4 - J) l) • (an s (N + (x - N) - ν, J + (T + x - 4 - J) - l)) ((an t (ν, l)) Φ) = ∑ x_1 ∈ range (x + 1), ∑ x_2 ∈ range (T + x - 3), (Ku N (x - N) x_1 * Ku J (T + x - 4 - J) x_2) • (an s (x - x_1, T + x - 4 - x_2)) ((an t (x_1, x_2)) Φ)
      rw [show N + (x - N) = x by omega, show J + (T + x - 4 - J) = T + x - 4 by omega, show T + x - 4 + 1 = T + x - 3 by omega]
    symm
    --> ⊢ … = ∑ x_1 ∈ range (x + 1) ×ˢ range (T + x - 3), ∑ x_2 ∈ range (y + 1) ×ˢ range (T + y - 3), Wp d T x x_1.1 x_1.2 y x_2.1 x_2.2 * mq w (a2 s t Φ (pr T ⟨x, x_1⟩)) (a2 s t Φ (pr T ⟨y, x_2⟩))
    rw [sum_congr rfl fun N hN => sum_congr rfl fun J hJ => by rw [e N J x (by grind) (by grind), e N J y (by grind) (by grind)]]
    --> ⊢ ∑ N ∈ range (min x y + 1), ∑ J ∈ range (T + min x y - 3), Wv d T N J x y * mq w (∑ p ∈ range (x + 1) ×ˢ range (T + x - 3), (Ku N (x - N) p.1 * Ku J (T + x - 4 - J) p.2) • a2 s t Φ (pr T ⟨x, p⟩)) (∑ p ∈ range (y + 1) ×ˢ range (T + y - 3), (Ku N (y - N) p.1 * Ku J (T + y - 4 - J) p.2) • a2 s t Φ (pr T ⟨y, p⟩)) = …
    simp only [mq_eq hw, map_sum, map_smul, inner_ss, inner_mm, mul_sum]; ps [2, 3]; rename_i p hp q hq
    --> p : ℕ × ℕ;  hp : p ∈ range (x + 1) ×ˢ range (T + x - 3);  q : ℕ × ℕ
    --> hq : q ∈ range (y + 1) ×ˢ range (T + y - 3)
    --> ⊢ ∑ x_1 ∈ range (min x y + 1), ∑ x_2 ∈ range (T + min x y - 3), Wv d T x_1 x_2 x y * (Ku x_1 (x - x_1) p.1 * Ku x_2 (T + x - 4 - x_2) p.2 * (Ku x_1 (y - x_1) q.1 * Ku x_2 (T + y - 4 - x_2) q.2) * ⟪a2 s t Φ (pr T ⟨x, p⟩), (ml fun x => ↑(w x)) (a2 s t Φ (pr T ⟨y, q⟩))⟫) = Wp d T x p.1 p.2 y q.1 q.2 * ⟪a2 s t Φ (pr T ⟨x, p⟩), (ml fun x => ↑(w x)) (a2 s t Φ (pr T ⟨y, q⟩))⟫
    simp only [Wp, sum_mul]; sc N hN
    --> N : ℕ;  hN : N ∈ range (min x y + 1)
    --> ⊢ ∑ x_1 ∈ range (T + min x y - 3), Wv d T N x_1 x y * (Ku N (x - N) p.1 * Ku x_1 (T + x - 4 - x_1) p.2 * (Ku N (y - N) q.1 * Ku x_1 (T + y - 4 - x_1) q.2) * …) = Ku N (x - N) p.1 * Ku N (y - N) q.1 * gwT d (gwE T x y N p.2 q.2) * …
    simp only [mem_product, mem_range] at hp hq hN
    --> hp : p.1 < x + 1 ∧ p.2 < T + x - 3;  hq : q.1 < y + 1 ∧ q.2 < T + y - 3;  hN : N < min x y + 1
    simp only [gwT, hF.2.1 T hT x hx y hy N hN _ hp.2 _ hq.2, gwf, mul_sum, sum_mul]; sc J hJ; /-> J : ℕ;  hJ : J ∈ range (T + min x y - 3)  ⊢ Wv d T N J x y * (Ku N (x - N) p.1 * Ku J (T + x - 4 - J) p.2 * (Ku N (y - N) q.1 * Ku J (T + y - 4 - J) q.2) * …) = Ku N (x - N) p.1 * Ku N (y - N) q.1 * (Ku J (T + x - 4 - J) p.2 * Ku J (T + y - 4 - J) q.2 * Wv d T N J x y) * … -/ ring
  --> ⊢ ∑ x ∈ range (3 + 2 * cls T), ∑ y ∈ range (3 + 2 * cls T), ∑ N ∈ range (min x y + 1), ∑ J ∈ range (T + min x y - 3), Wv d T N J x y * mq w (r N J x) (r N J y) = …
  trans ∑ x ∈ range (3 + 2 * cls T), ∑ y ∈ range (3 + 2 * cls T), ∑ N ∈ range 5, ∑ J ∈ range 55,
    if N ≤ x ∧ J + 4 ≤ T + x then if N ≤ y ∧ J + 4 ≤ T + y then Wv d T N J x y * mq w (r N J x) (r N J y) else 0 else 0
  --> ⊢ … = ∑ x ∈ range (3 + 2 * cls T), ∑ y ∈ range (3 + 2 * cls T), ∑ N ∈ range 5, ∑ J ∈ range 55, if N ≤ x ∧ J + 4 ≤ T + x then if N ≤ y ∧ J + 4 ≤ T + y then Wv d T N J x y * mq w (r N J x) (r N J y) else 0 else 0
  · sc x hx; sc y hy; rw [mem_range] at hx hy
    --> x : ℕ;  hx : x < 3 + 2 * cls T;  y : ℕ;  hy : y < 3 + 2 * cls T
    --> ⊢ ∑ N ∈ range (min x y + 1), ∑ J ∈ range (T + min x y - 3), Wv d T N J x y * mq w (r N J x) (r N J y) = ∑ N ∈ range 5, ∑ J ∈ range 55, if N ≤ x ∧ J + 4 ≤ T + x then if N ≤ y ∧ J + 4 ≤ T + y then Wv d T N J x y * mq w (r N J x) (r N J y) else 0 else 0
    simp only [← ite_and]; rw [← sum_product', ← sum_product', ← sum_filter]; congr 1; ext p
    --> p : ℕ × ℕ
    --> ⊢ p ∈ range (min x y + 1) ×ˢ range (T + min x y - 3) ↔ p ∈ {a ∈ range 5 ×ˢ range 55 | (a.1 ≤ x ∧ a.2 + 4 ≤ T + x) ∧ a.1 ≤ y ∧ a.2 + 4 ≤ T + y}
    simp only [mem_product, mem_range, mem_filter]; /-> ⊢ p.1 < min x y + 1 ∧ p.2 < T + min x y - 3 ↔ (p.1 < 5 ∧ p.2 < 55) ∧ (p.1 ≤ x ∧ p.2 + 4 ≤ T + x) ∧ p.1 ≤ y ∧ p.2 + 4 ≤ T + y -/ omega
  --> ⊢ (∑ x ∈ range (3 + 2 * cls T), ∑ y ∈ range (3 + 2 * cls T), ∑ N ∈ range 5, ∑ J ∈ range 55, if N ≤ x ∧ J + 4 ≤ T + x then if N ≤ y ∧ J + 4 ≤ T + y then … else 0 else 0) = …
  ps [2, 3]; rename_i N hN J hJ
  --> N : ℕ;  hN : N ∈ range 5;  J : ℕ;  hJ : J ∈ range 55
  --> ⊢ (∑ x ∈ range (3 + 2 * cls T), ∑ x_1 ∈ range (3 + 2 * cls T), if N ≤ x ∧ J + 4 ≤ T + x then if N ≤ x_1 ∧ J + 4 ≤ T + x_1 then Wv d T N J x x_1 * mq w (r N J x) (r N J x_1) else 0 else 0) = …
  simp only [sum_ite_irrel, sum_const_zero]; simp only [← sum_filter]
  --> ⊢ ∑ a ∈ range (3 + 2 * cls T) with N ≤ a ∧ J + 4 ≤ T + a, ∑ a_1 ∈ range (3 + 2 * cls T) with N ≤ a_1 ∧ J + 4 ≤ T + a_1, Wv d T N J a a_1 * mq w (r N J a) (r N J a_1) = …
  have e (f : ℕ → ℕ × ℕ → ℝ) : ∑ x ∈ range (3 + 2 * cls T) with N ≤ x ∧ J + 4 ≤ T + x, f (min (x - N) (T + x - 4 - J)) (x - N, T + x - 4 - J) =
      ∑ ν ∈ range (if J ≤ T + N then kP (cls T) N (T + N - J) else 0), f ν (fl ((T : ℤ) + N - J - 4) ν) := by
    refine sum_nbij' (fun x => min (x - N) (T + x - 4 - J)) (fun ν => N + ν + (J + 4 - (T + N))) ?_ ?_ ?_ ?_ ?_
    --> ⊢ ∀ a ∈ {x ∈ range (3 + 2 * cls T) | N ≤ x ∧ J + 4 ≤ T + x}, min (a - N) (T + a - 4 - J) ∈ …
    all_goals simp only [mem_filter, mem_range, kP]; intro x
    --> x : ℕ
    --> ⊢ x < 3 + 2 * cls T ∧ N ≤ x ∧ J + 4 ≤ T + x → min (x - N) (T + x - 4 - J) < if J ≤ T + N then 3 + 2 * cls T - N - (4 - (T + N - J)) else 0
    iterate 4 (try split_ifs) <;> omega
    --> x : ℕ
    --> ⊢ x < 3 + 2 * cls T ∧ N ≤ x ∧ J + 4 ≤ T + x → f (min (x - N) (T + x - 4 - J)) (x - N, T + x - 4 - J) = f (min (x - N) (T + x - 4 - J)) (fl (↑T + ↑N - ↑J - 4) (min (x - N) (T + x - 4 - J)))
    intro hx; congr 1; simp only [fl, Prod.ext_iff]; /-> hx : x < 3 + 2 * cls T ∧ N ≤ x ∧ J + 4 ≤ T + x  ⊢ x - N = min (x - N) (T + x - 4 - J) + (-(↑T + ↑N - ↑J - 4)).toNat ∧ T + x - 4 - J = min (x - N) (T + x - 4 - J) + (↑T + ↑N - ↑J - 4).toNat -/ omega
  rw [← e fun ν I => ∑ ν' ∈ range (if J ≤ T + N then kP (cls T) N (T + N - J) else 0), Wr d (cls T) N (T + N - J) ν ν' *
    mq w (a2 (cm h) (rel h) Φ ((N, J), I)) (a2 (cm h) (rel h) Φ ((N, J), fl ((T : ℤ) + N - J - 4) ν'))]; sc x hx
  --> x : ℕ;  hx : x ∈ {x ∈ range (3 + 2 * cls T) | N ≤ x ∧ J + 4 ≤ T + x}
  --> ⊢ ∑ a ∈ range (3 + 2 * cls T) with N ≤ a ∧ J + 4 ≤ T + a, Wv d T N J x a * mq w (r N J x) (r N J a) = ∑ ν' ∈ …, Wr d (cls T) N (T + N - J) (min (x - N) (T + x - 4 - J)) ν' * mq w (a2 (cm h) (rel h) Φ ((N, J), x - N, T + x - 4 - J)) …
  exact e fun ν I => Wr d (cls T) N (T + N - J) (min (x - N) (T + x - 4 - J)) ν * mq w (r N J x) (a2 (cm h) (rel h) Φ ((N, J), I))

theorem pair_bound (hF : Pair.Facts) (h : Indep s t) (Φ : H F) {w : ℕ → F → ℝ} (hw : ∀ d, Bd (w d)) (w0 : ∀ d x, 0 ≤ w d x)
    (w1 : ∀ x, ∑ d ∈ range 19, w d x ≤ 1) (wi : ∀ σ hσ d x y, w d ((rot h σ hσ).put x y) = w d x) {P Q : ℝ}
    (hP : HasSum (fun I => pen I.1 I.2 * ⟪an s I Φ, an s I Φ⟫) P) (hQ : HasSum (fun I => pen I.1 I.2 * ⟪an t I Φ, an t I Φ⟫) Q) :
    ∑ d ∈ range 19, ∑ D ∈ range 28, ∑ x ∈ XS D, ∑ y ∈ XS D, Kd d D x.1 x.2.1 x.2.2 y.1 y.2.1 y.2.2 *
      mq (w d) (a2 s t Φ (fs x.1 x.2.2, fs (y.1 + D) y.2.1)) (a2 s t Φ (fs (x.1 + D) x.2.1, fs y.1 y.2.2)) ≤
    mq (fun x => ∑ d ∈ range 19, w d x * vsum d (normSq (s.get x - t.get x) / 750)) Φ Φ + P + Q := by
  obtain ⟨E, hE⟩ : ∃ E, E = ∑ T ∈ range 55, ∑ e ∈ BL T, pen2 (pr T e) * ⟪a2 s t Φ (pr T e), a2 s t Φ (pr T e)⟫ := ⟨_, rfl⟩
  have pn (S : Finset Pr) : ∑ p ∈ S, DP p * ⟪a2 (cm h) (rel h) Φ p, a2 (cm h) (rel h) Φ p⟫ ≤ P + Q - E := by
    obtain ⟨S', k⟩ := rot_bessel h Φ S
    --> S' : Finset Pr
    --> k : ∑ p ∈ S, DP p * ⟪a2 (cm h) (rel h) Φ p, a2 (cm h) (rel h) Φ p⟫ ≤ ∑ p ∈ S', DP p * ⟪a2 s t Φ p, a2 s t Φ p⟫
    rw [hE, sum_sigma', ← sum_image (f := fun p => pen2 p * ⟪a2 s t Φ p, a2 s t Φ p⟫) (g := fun x : Σ _ : ℕ, El => pr x.1 x.2)
      (Set.LeftInvOn.injOn (f₁' := fun p => ⟨Tp p, el p⟩) fun x hx => by simp only [pr_inv (mem_sigma.1 hx).2])]
    --> ⊢ … ≤ P + Q - ∑ x ∈ image (fun x => pr x.fst x.snd) ((range 55).sigma BL), pen2 x * ⟪a2 s t Φ x, a2 s t Φ x⟫
    have z : ∀ p ∈ ((range 55).sigma BL).image fun x => pr x.1 x.2, DP p = 0 := forall_mem_image.2 fun x hx => by
      --> x : (_ : ℕ) × El;  hx : x ∈ (range 55).sigma BL  ⊢ DP (pr x.fst x.snd) = 0
      have := mem_BL.1 (mem_sigma.1 hx).2
      --> this : x.snd.fst < 3 + 2 * cls x.fst ∧ x.snd.snd.1 < x.snd.fst + 1 ∧ x.snd.snd.2 < x.fst + x.snd.fst - 3
      rw [DP, (pr_inv (mem_sigma.1 hx).2).1]; /-> ⊢ Dp (cls x.fst) ((pr x.fst x.snd).1.1 + (pr x.fst x.snd).2.1) = 0 -/ exact if_pos (by simp only [pr]; /-> ⊢ x.snd.fst - x.snd.snd.1 + x.snd.snd.1 ≤ 2 + 2 * cls x.fst -/ omega)
    generalize ((range 55).sigma BL).image (fun x => pr x.1 x.2) = X at z
    --> X : Finset Pr;  z : ∀ p ∈ X, DP p = 0  ⊢ … ≤ P + Q - ∑ x ∈ X, pen2 x * ⟪a2 s t Φ x, a2 s t Φ x⟫
    have b1 := bessel2 s t Φ (fun _ => pen_nonneg _ _) hQ (S' ∪ X)
    --> b1 : ∑ p ∈ S' ∪ X, pen p.2.1 p.2.2 * ⟪a2 s t Φ p, a2 s t Φ p⟫ ≤ Q
    have b2 := bessel2 t s Φ (fun _ => pen_nonneg _ _) hP ((S' ∪ X).image Prod.swap)
    --> b2 : ∑ p ∈ image Prod.swap (S' ∪ X), pen p.2.1 p.2.2 * ⟪a2 t s Φ p, a2 t s Φ p⟫ ≤ P
    rw [sum_image Prod.swap_injective.injOn] at b2
    --> b2 : ∑ x ∈ S' ∪ X, pen x.swap.2.1 x.swap.2.2 * ⟪a2 t s Φ x.swap, a2 t s Φ x.swap⟫ ≤ P
    have sw (p : Pr) : a2 t s Φ p.swap = a2 s t Φ p := (lc_an t _).comm (lc_an s _) h.symm _
    simp only [sw, Prod.snd_swap] at b2
    --> b2 : ∑ x ∈ S' ∪ X, pen x.1.1 x.1.2 * ⟪a2 s t Φ x, a2 s t Φ x⟫ ≤ P
    have b := add_le_add b2 b1
    --> b : ∑ x ∈ S' ∪ X, pen x.1.1 x.1.2 * ⟪a2 s t Φ x, a2 s t Φ x⟫ + ∑ p ∈ S' ∪ X, pen p.2.1 p.2.2 * ⟪a2 s t Φ p, a2 s t Φ p⟫ ≤ P + Q
    simp only [← sum_add_distrib, ← add_mul, ← pen2.eq_1] at b
    --> b : ∑ x ∈ S' ∪ X, pen2 x * ⟪a2 s t Φ x, a2 s t Φ x⟫ ≤ P + Q
    rw [← sdiff_union_self_eq_union, sum_union sdiff_disjoint] at b
    --> b : ∑ x ∈ S' \ X, pen2 x * ⟪a2 s t Φ x, a2 s t Φ x⟫ + ∑ x ∈ X, pen2 x * ⟪a2 s t Φ x, a2 s t Φ x⟫ ≤ P + Q
    rw [← sum_subset (sdiff_subset (s := S') (t := X)) fun p h1 h2 => by rw [z p (by simpa [h1] using h2), zero_mul]] at k
    --> k : ∑ p ∈ S, DP p * ⟪a2 (cm h) (rel h) Φ p, a2 (cm h) (rel h) Φ p⟫ ≤ ∑ x ∈ S' \ X, DP x * ⟪a2 s t Φ x, a2 s t Φ x⟫
    have := sum_le_sum (s := S' \ X) fun p _ => mul_le_mul_of_nonneg_right (DP_le p) (real_inner_self_nonneg (x := a2 s t Φ p))
    --> this : ∑ i ∈ S' \ X, DP i * ⟪a2 s t Φ i, a2 s t Φ i⟫ ≤ ∑ i ∈ S' \ X, pen2 i * ⟪a2 s t Φ i, a2 s t Φ i⟫
    linarith
  have su (C : ℕ × ℕ) : Summable fun I => DP (C, I) * ⟪a2 (cm h) (rel h) Φ (C, I), a2 (cm h) (rel h) Φ (C, I)⟫ :=
    summable_of_sum_le (c := P + Q - E) (fun I => mul_nonneg (Dp_nonneg _ _) real_inner_self_nonneg) fun S => by
      --> C : ℕ × ℕ;  S : Finset (ℕ × ℕ)
      --> ⊢ ∑ x ∈ S, DP (C, x) * ⟪a2 (cm h) (rel h) Φ (C, x), a2 (cm h) (rel h) Φ (C, x)⟫ ≤ P + Q - E
      simpa only [sum_product, sum_singleton] using pn ({C} ×ˢ S)
  choose δ hδ using su
  --> δ : ℕ × ℕ → ℝ
  --> hδ : ∀ (C : ℕ × ℕ), HasSum (fun I => DP (C, I) * ⟪a2 (cm h) (rel h) Φ (C, I), a2 (cm h) (rel h) Φ (C, I)⟫) (δ C)
  have δle := hasSum_le_of_sum_le (hasSum_sum (s := range 5 ×ˢ range 55) fun C _ => hδ C) fun S => by
    --> S : Finset (ℕ × ℕ)
    --> ⊢ ∑ i ∈ S, ∑ i_1 ∈ range 5 ×ˢ range 55, DP (i_1, i) * ⟪a2 (cm h) (rel h) Φ (i_1, i), a2 (cm h) (rel h) Φ (i_1, i)⟫ ≤ ?m.969
    have := pn ((range 5 ×ˢ range 55) ×ˢ S); /-> this : ∑ p ∈ (range 5 ×ˢ range 55) ×ˢ S, DP p * ⟪a2 (cm h) (rel h) Φ p, a2 (cm h) (rel h) Φ p⟫ ≤ P + Q - E -/ rwa [sum_product_right] at this
  --> δle : ∑ i ∈ range 5 ×ˢ range 55, δ i ≤ P + Q - E
  obtain ⟨V, hV⟩ : ∃ V : F → ℝ, V = fun x => ∑ d ∈ range 19, w d x * TP.pot (vs d) (normSq ((rel h).get x)) := ⟨_, rfl⟩
  have bV : Bd V := hV ▸ .sum _ fun d => (hw d).mul ((TP.bd_pot _).get _)
  rw [show (fun x => ∑ d ∈ range 19, w d x * vsum d (normSq (s.get x - t.get x) / 750)) = V by
    rw [hV]; ext x; sc d hd; congr 1; sc g hg
    --> x : F;  d : ℕ;  hd : d ∈ range 19;  g : ℕ;  hg : g ∈ range TP.G
    --> ⊢ vs d g * Real.exp (-gb g * (normSq (s.get x - t.get x) / 750)) = vs d g * gu (TP.P g) (TP.a g) (normSq ((rel h).get x))
    simp only [rel_get, map_mul, Complex.normSq_ofReal, hh_sq, gu, TP]; /-> ⊢ … = vs d g * ((1 / 2 * normSq (s.get x - t.get x)) ^ 0 * Real.exp (-(gb g / 375) * (1 / 2 * normSq (s.get x - t.get x)))) -/ ring_nf]
  --> ⊢ … ≤ mq V Φ Φ + P + Q
  have Vle : ∑ C ∈ range 5 ×ˢ range 55, mq V (an (cm h) C Φ) (an (cm h) C Φ) ≤ mq V Φ Φ := by
    have V0 (x) : 0 ≤ V x := hV ▸ sum_nonneg fun d _ => mul_nonneg (w0 _ _) (sum_nonneg fun g _ => mul_nonneg (vs_nonneg _ _)
      (mul_nonneg (pow_nonneg (Complex.normSq_nonneg _) _) (Real.exp_pos _).le))
    obtain ⟨C, hC⟩ := bV.2
    --> C : ℝ;  hC : ∀ (x : F), ‖V x‖ ≤ C
    have b : Bd fun x => √(V x) := ⟨Real.continuous_sqrt.comp_stronglyMeasurable bV.1, √C, fun x => by
      --> x : F  ⊢ ‖√(V x)‖ ≤ √C
      rw [Real.norm_of_nonneg (by positivity)]; /-> ⊢ √(V x) ≤ √C -/ exact Real.sqrt_le_sqrt ((le_abs_self _).trans (hC x))⟩
    have e (A : H F) : ⟪ml (fun x => (√(V x) : ℝ)) A, ml (fun x => (√(V x) : ℝ)) A⟫ = mq V A A := by
      simp only [inner_eq, mq, f_ml b.ofReal, ← Complex.real_smul, inner_mm, Real.mul_self_sqrt (V0 _)]
    have := an_bessel (cm h) (ml (fun x => (√(V x) : ℝ)) Φ) (range 5 ×ˢ range 55) (Set.injOn_id _)
    --> this : ∑ i ∈ range 5 ×ˢ range 55, ⟪(an (cm h) (id i)) ((ml fun x => ↑√(V x)) Φ), (an (cm h) (id i)) ((ml fun x => ↑√(V x)) Φ)⟫ ≤ ⟪(ml fun x => ↑√(V x)) Φ, (ml fun x => ↑√(V x)) Φ⟫
    simpa only [an, rk_ml (s := cm h) b.ofReal (fun x y => by simp only [hV, (indep_rot h).symm.get]; simp only [cm, wi]) (tm_ph _) (tm_ph _).cj, e, id] using this
  have rad (C) (hC : C ∈ range 5 ×ˢ range 55) : ∑ T ∈ range 55, ∑ ν ∈ range (if C.2 ≤ T + C.1 then kP (cls T) C.1 (T + C.1 - C.2) else 0),
      ∑ ν' ∈ range (if C.2 ≤ T + C.1 then kP (cls T) C.1 (T + C.1 - C.2) else 0), ∑ d ∈ range 19, Wr d (cls T) C.1 (T + C.1 - C.2) ν ν' *
        mq (w d) (a2 (cm h) (rel h) Φ (C, fl ((T : ℤ) + C.1 - C.2 - 4) ν)) (a2 (cm h) (rel h) Φ (C, fl ((T : ℤ) + C.1 - C.2 - 4) ν')) ≤
      mq V (an (cm h) C Φ) (an (cm h) C Φ) + δ C := by
    obtain ⟨N, J⟩ := C; simp only [mem_product, mem_range] at hC
    --> N J : ℕ;  hC : N < 5 ∧ J < 55  ⊢ (long)
    have sw (I) : an (rel h) I (an (cm h) (N, J) Φ) = a2 (cm h) (rel h) Φ ((N, J), I) := (lc_an _ _).comm (lc_an _ _) (indep_rot h).symm _
    have := radial (rel h) TP (v0 := fun _ => 0) (v := fun x g => ∑ d ∈ range 19, w d x * vs d g) bV (.const _) (fun g => by fun_prop)
      (fun x y => by simp only [hV, Slice.get_put]; simp only [rel, wi, GF.pot, mul_sum, sum_mul, add_zero]; ps [1, 0]; /-> x : F;  y : ℂ;  x✝² : x✝³ ∈ range TP.G;  x✝ : x✝¹ ∈ range 19  ⊢ w x✝¹ x * (vs x✝¹ x✝³ * gu (TP.P x✝³) (TP.a x✝³) (normSq y)) = w x✝¹ x * vs x✝¹ x✝³ * gu (TP.P x✝³) (TP.a x✝³) (normSq y) -/ ring)
      (an (cm h) (N, J) Φ) (D := fun I => DP ((N, J), I)) (by simpa only [sw] using hδ (N, J))
      (k := fun m => if 0 ≤ m + 4 + J - N ∧ m + 4 + J - N < 55 ∧ 0 ≤ m + 4 then kP (cls (m + 4 + J - N).toNat) N (m + 4).toNat else 0)
      (fun m => by have := cls_lt (m + 4 + J - N).toNat; simp only [kP]; split_ifs <;> omega) ((range 55).image fun T : ℕ => (T : ℤ) + N - J - 4)
      (fun m hm => if_neg fun k => hm (mem_image.2 ⟨(m + 4 + J - N).toNat, mem_range.2 (by omega), by omega⟩))
      (W := fun m ν ν' x => ∑ d ∈ range 19, w d x * Wr d (cls (m + 4 + J - N).toNat) N (m + 4).toNat ν ν') (fun _ _ _ => by fun_prop)
      fun x m => TP.convex (range 19) (v0 := fun _ => 0) (fun d _ => w0 d x) (w1 x) (.inr fun _ => Dp_nonneg _ _) (fun d hd => by
        --> x : F;  m : ℤ;  d : ℕ;  hd : d ∈ range 19
        --> ⊢ TP.OK (vs d) 0 m (fun x => Dp (cls (Tp ((N, J), fl m x))) (((N, J), fl m x).1.1 + ((N, J), fl m x).2.1)) (if 0 ≤ m + 4 + ↑J - ↑N ∧ m + 4 + ↑J - ↑N < 55 ∧ 0 ≤ m + 4 then kP (cls (m + 4 + ↑J - ↑N).toNat) N (m + 4).toNat else 0) (Wr d (cls (m + 4 + ↑J - ↑N).toNat) N (m + 4).toNat)
        have e (ν) : Tp ((N, J), fl m ν) = (m + 4 + J - N).toNat := by simp only [Tp, fl]; /-> ⊢ J + (ν + m.toNat) + 4 - (N + (ν + (-m).toNat)) = (m + 4 + ↑J - ↑N).toNat -/ omega
        simp only [DP, e]
        --> ⊢ TP.OK (vs d) 0 m (fun x => Dp (cls (m + 4 + ↑J - ↑N).toNat) (N + (fl m x).1)) … …
        split_ifs with k
        --> k : 0 ≤ m + 4 + ↑J - ↑N ∧ m + 4 + ↑J - ↑N < 55 ∧ 0 ≤ m + 4
        --> ⊢ TP.OK (vs d) 0 m … (kP (cls (m + 4 + ↑J - ↑N).toNat) N (m + 4).toNat) …
        · have := TP_ok hF (m := (m + 4).toNat) (by omega) (mem_range.1 hd) (cls_lt (m + 4 + J - N).toNat) hC.1
          --> this : TP.OK (vs d) 0 (↑(m + 4).toNat - ↑4) (fun ν => Dp (cls (m + 4 + ↑J - ↑N).toNat) (N + (fl (↑(m + 4).toNat - ↑4) ν).1)) (kP (cls (m + 4 + ↑J - ↑N).toNat) N (m + 4).toNat) (Wr d (cls (m + 4 + ↑J - ↑N).toNat) N (m + 4).toNat)
          rwa [show ((m + 4).toNat : ℤ) - (4 : ℕ) = m by omega] at this
        --> k : ¬(0 ≤ m + 4 + ↑J - ↑N ∧ m + 4 + ↑J - ↑N < 55 ∧ 0 ≤ m + 4)  ⊢ TP.OK (vs d) 0 m … 0 …
        · intro R _ c; rw [quad]; simp only [sum_range_zero, zero_mul, add_zero]
          --> R : ℕ;  a✝ : R ≥ 64;  c : ℕ → ℝ
          --> ⊢ 0 ≤ quad R (TP.RM (vs d) m) c + ∑ x ∈ range R, Dp (cls (m + 4 + ↑J - ↑N).toNat) (N + (fl m x).1) * c x ^ 2
          exact add_nonneg (TP_pos ..) (sum_nonneg fun _ _ => mul_nonneg (Dp_nonneg _ _) (sq_nonneg _)))
        (fun _ _ => le_rfl) (by simp) fun _ _ => rfl
    refine le_trans (le_of_eq ?_) this
    rw [sum_image fun a _ b _ h => by omega]; sc T hT; rw [mem_range] at hT
    --> T : ℕ;  hT : T < 55  ⊢ (long)
    simp only [show ((T : ℤ) + N - J - 4 + 4 + J - N) = T by ring, Int.toNat_natCast, show ((T : ℤ) + N - J - 4 + 4).toNat = T + N - J by omega,
      show (0 ≤ (T : ℤ) ∧ (T : ℤ) < 55 ∧ 0 ≤ (T : ℤ) + N - J - 4 + 4) ↔ J ≤ T + N by omega, sw]
    sc ν hν; sc ν' hν'; rw [mq_sum _ fun _ => by fun_prop]; sc d hd; rw [mq_mulc, mul_comm]
  have blk (T) (hT : T ∈ range 55) : 0 ≤ ∑ d ∈ range 19, ∑ e ∈ BL T, ∑ e' ∈ BL T, (Wp d T e.1 e.2.1 e.2.2 e'.1 e'.2.1 e'.2.2 - KP d (pr T e) (pr T e')) *
      mq (w d) (a2 s t Φ (pr T e)) (a2 s t Φ (pr T e')) + ∑ e ∈ BL T, pen2 (pr T e) * ⟪a2 s t Φ (pr T e), a2 s t Φ (pr T e)⟫ := by
    rw [mem_range] at hT
    --> hT : T < 55
    have dec (e) (he : e ∈ BL T) := hF.2.2.1 T hT _ (mem_BL.1 he).1 _ (mem_BL.1 he).2.1 _ (mem_BL.1 he).2.2
    --> dec : ∀ e ∈ BL T, blE T e.fst e.snd.1 e.snd.2 < blN T ∧ blD 0 T (blE T e.fst e.snd.1 e.snd.2) = e.fst ∧ blD 1 T (blE T e.fst e.snd.1 e.snd.2) = e.snd.1 ∧ blD 2 T (blE T e.fst e.snd.1 e.snd.2) = e.snd.2
    have := sum_nonneg fun d (hd : d ∈ range 19) => mq_psd (BL T) (w := fun e e' x => (Wp d T e.1 e.2.1 e.2.2 e'.1 e'.2.1 e'.2.2 -
      KP d (pr T e) (pr T e') + if e = e' then pen2 (pr T e) else 0) * w d x) (fun _ _ => (Bd.const _).mul (hw d)) (fun x c => by
        --> d : ℕ;  hd : d ∈ range 19;  x : F;  c : El → ℝ
        --> ⊢ 0 ≤ ∑ i ∈ BL T, ∑ j ∈ BL T, c i * ((Wp d T i.fst i.snd.1 i.snd.2 j.fst j.snd.1 j.snd.2 - KP d (pr T i) (pr T j) + if i = j then pen2 (pr T i) else 0) * w d x) * c j
        refine (mul_nonneg (psd_reindex (hF.2.2.2.1 T hT d (mem_range.1 hd)) (BL T) _ (fun e he => (dec e he).1) c) (w0 d x)).trans (le_of_eq ?_)
        --> ⊢ (∑ a ∈ BL T, ∑ b ∈ BL T, c a * Pent d T (blD 0 T (blE T a.fst a.snd.1 a.snd.2)) (blD 1 T (blE T a.fst a.snd.1 a.snd.2)) (blD 2 T (blE T a.fst a.snd.1 a.snd.2)) (blD 0 T (blE T b.fst b.snd.1 b.snd.2)) (blD 1 T (blE T b.fst b.snd.1 b.snd.2)) (blD 2 T (blE T b.fst b.snd.1 b.snd.2)) * c b) * w d x = …
        simp only [sum_mul]; sc e he; sc e' he'
        --> e : El;  he : e ∈ BL T;  e' : El;  he' : e' ∈ BL T  ⊢ (long)
        simp only [dec e he, dec e' he', Pent, KP, pr, pen2, Sigma.ext_iff, heq_iff_eq, Prod.ext_iff]; ring) fun e => a2 s t Φ (pr T e)
    --> this : 0 ≤ ∑ i ∈ range 19, ∑ i_1 ∈ BL T, ∑ j ∈ BL T, mq (fun x => (Wp i T i_1.fst i_1.snd.1 i_1.snd.2 j.fst j.snd.1 j.snd.2 - KP i (pr T i_1) (pr T j) + if i_1 = j then pen2 (pr T i_1) else 0) * w i x) (a2 s t Φ (pr T i_1)) (a2 s t Φ (pr T j))
    simp only [mq_cmul] at this
    --> this : 0 ≤ ∑ x ∈ range 19, ∑ x_1 ∈ BL T, ∑ x_2 ∈ BL T, (Wp x T x_1.fst x_1.snd.1 x_1.snd.2 x_2.fst x_2.snd.1 x_2.snd.2 - KP x (pr T x_1) (pr T x_2) + if x_1 = x_2 then pen2 (pr T x_1) else 0) * mq (w x) (a2 s t Φ (pr T x_1)) (a2 s t Φ (pr T x_2))
    simp +contextual only [add_mul, sum_add_distrib, ite_mul, zero_mul, sum_ite_eq, if_true] at this
    --> this : 0 ≤ ∑ x ∈ range 19, ∑ x_1 ∈ BL T, ∑ x_2 ∈ BL T, (… - KP x (pr T x_1) (pr T x_2)) * … + ∑ x ∈ range 19, ∑ x_1 ∈ BL T, pen2 (pr T x_1) * mq (w x) (a2 s t Φ (pr T x_1)) (a2 s t Φ (pr T x_1))
    refine this.trans (add_le_add le_rfl ?_)
    --> ⊢ ∑ x ∈ range 19, ∑ x_1 ∈ BL T, pen2 (pr T x_1) * mq (w x) (a2 s t Φ (pr T x_1)) (a2 s t Φ (pr T x_1)) ≤ …
    rw [sum_comm]; refine sum_le_sum fun e _ => ?_
    --> e : El;  x✝ : e ∈ BL T
    --> ⊢ ∑ x ∈ range 19, pen2 (pr T e) * mq (w x) (a2 s t Φ (pr T e)) (a2 s t Φ (pr T e)) ≤ …
    rw [← mul_sum, ← mq_sum _ hw]
    --> ⊢ pen2 (pr T e) * mq (fun x => ∑ i ∈ range 19, w i x) (a2 s t Φ (pr T e)) (a2 s t Φ (pr T e)) ≤ …
    exact mul_le_mul_of_nonneg_left ((mq_mono (.sum _ hw) (.const 1) w1 _).trans (by rw [mq_const, one_mul])) (pen2_nonneg _)
  have b := sum_nonneg blk
  --> b : 0 ≤ ∑ i ∈ range 55, (∑ d ∈ range 19, ∑ e ∈ BL i, ∑ e' ∈ BL i, (Wp d i e.fst e.snd.1 e.snd.2 e'.fst e'.snd.1 e'.snd.2 - KP d (pr i e) (pr i e')) * mq (w d) (a2 s t Φ (pr i e)) (a2 s t Φ (pr i e')) + ∑ e ∈ BL i, pen2 (pr i e) * ⟪a2 s t Φ (pr i e), a2 s t Φ (pr i e)⟫)
  simp only [sum_add_distrib, sub_mul, sum_sub_distrib, ← hE] at b
  --> b : 0 ≤ ∑ x ∈ range 55, ∑ x_1 ∈ range 19, ∑ x_2 ∈ BL x, ∑ x_3 ∈ BL x, Wp x_1 x x_2.fst x_2.snd.1 x_2.snd.2 x_3.fst x_3.snd.1 x_3.snd.2 * mq (w x_1) (a2 s t Φ (pr x x_2)) (a2 s t Φ (pr x x_3)) - ∑ x ∈ range 55, ∑ x_1 ∈ range 19, ∑ x_2 ∈ BL x, ∑ x_3 ∈ BL x, KP x_1 (pr x x_2) (pr x x_3) * mq (w x_1) (a2 s t Φ (pr x x_2)) (a2 s t Φ (pr x x_3)) + E
  rw [sum_congr rfl fun T hT => sum_congr rfl fun d _ => Wp_eq hF h Φ (hw d) d (mem_range.1 hT)] at b
  --> b : 0 ≤ ∑ T ∈ range 55, ∑ d ∈ range 19, ∑ N ∈ range 5, ∑ J ∈ range 55, ∑ ν ∈ range (if J ≤ T + N then kP (cls T) N (T + N - J) else 0), ∑ ν' ∈ range (if J ≤ T + N then kP (cls T) N (T + N - J) else 0), Wr d (cls T) N (T + N - J) ν ν' * mq (w d) (a2 (cm h) (rel h) Φ ((N, J), fl (↑T + ↑N - ↑J - 4) ν)) (a2 (cm h) (rel h) Φ ((N, J), fl (↑T + ↑N - ↑J - 4) ν')) - … + E
  have r := sum_le_sum rad
  rw [sum_add_distrib, sum_product] at r
  rw [sum_congr rfl fun d _ => sum_KP d fun p q => mq (w d) (a2 s t Φ p) (a2 s t Φ q), sum_comm]
  --> ⊢ ∑ y ∈ range 55, ∑ x ∈ range 19, ∑ e ∈ BL y, ∑ e' ∈ BL y, KP x (pr y e) (pr y e') * mq (w x) (a2 s t Φ (pr y e)) (a2 s t Φ (pr y e')) ≤ mq V Φ Φ + P + Q
  have fin {A A' K X Y : ℝ} (b : 0 ≤ A - K + E) (r : A' ≤ X + Y) (x : X ≤ mq V Φ Φ) (y : Y ≤ P + Q - E) (e : A = A') : K ≤ mq V Φ Φ + P + Q := by linarith
  refine fin b r Vle δle ?_
  ps [2, 3, 0, 4, 5, 1] <;> rfl
end NS
end
end

-- Module Top
section
noncomputable section
set_option autoImplicit false
set_option maxHeartbeats 400000
namespace NS
open QM Finset ComplexConjugate Numerics
open scoped RealInnerProductSpace
open Complex (normSq)
open Filter Topology
theorem bd_exp' {X : Type*} [MeasurableSpace X] {f : X → ℝ} (h : Measurable f) (h0 : ∀ x, 0 ≤ f x) {a : ℝ} (ha : 0 < a) :
    Bd fun x => Real.exp (-a * f x) := …  -- left out, as it's much like another proof
section
variable {F : Type*} [NormedAddCommGroup F] [NormedSpace ℝ F] [MeasureSpace F] [BorelSpace F]
  [FiniteDimensional ℝ F] [(volume : Measure F).IsAddHaarMeasure] (S : Sys F)
def r2 (ζ : ℂ) (t : ℝ) : ℝ := normSq ζ / 750 + dl2 * t ^ 2
theorem r2_nonneg (ζ t) : 0 ≤ r2 ζ t := by have := Complex.normSq_nonneg ζ; unfold r2 dl2; /-> this : 0 ≤ normSq ζ  ⊢ 0 ≤ normSq ζ / 750 + 49 / 90000 * t ^ 2 -/ positivity
def ree (i j : Fin 40) (X : F) := r2 ((S.t i).get X - (S.t j).get X) ((S.z i).get X - (S.z j).get X)
def ren (i : Fin 40) (n : ℕ) (X : F) := r2 ((S.t i).get X) ((S.z i).get X - (12 * n - 54))
theorem bd_ee (g i j) : Bd fun X => Real.exp (-ga g * ree S i j X) := bd_exp' (by simp only [ree, r2]; fun_prop) (fun _ => r2_nonneg ..) (ga_pos g)
theorem bd_en (g i n) : Bd fun X => Real.exp (-ga g * ren S i n X) := bd_exp' (by simp only [ren, r2]; fun_prop) (fun _ => r2_nonneg ..) (ga_pos g)
theorem pairs_eq (f) : pairs f = ∑ i, ∑ j, f i j - ∑ i, f i i := by rw [sum_pairs]; /-> ⊢ pairs f = pairs f + ∑ i, f i i - ∑ i, f i i -/ ring
theorem bd_GU {X : Type*} [MeasurableSpace X] {f : X → ℝ} (h : Measurable f) (h0 : ∀ x, 0 ≤ f x) : Bd fun x => GU (f x) :=
  (Bd.sum _ fun g => (Bd.const _).mul (bd_exp' h h0 (ga_pos g))).add (.const _)

theorem singular (hG : Pot.Facts) {s : Slice ℂ F} {Φ A B : H F} (h : CovF s Φ A B) {y : F → ℝ} (hy : Measurable y)
    (e : ∀ x, ∃ c d, ∀ z, y (s.put x z) = r2 (z - c) d) (hi : Integrable fun x => 1 / √(y x) * ⟪Φ.f x, Φ.f x⟫) :
    mq (fun x => 1 / √(y x)) Φ Φ ≤ mq (fun x => GU (y x)) Φ Φ + 1.2e-6 * (⟪A, A⟫ + ⟪B, B⟫ + 2 * ⟪Φ, Φ⟫) := by
  have y0 (x) : 0 ≤ y x := by obtain ⟨c, d, e⟩ := e x; rw [← put_get s x, e]; /-> c : ℂ;  d : ℝ;  e : ∀ (z : ℂ), y (s.put x z) = r2 (z - c) d  ⊢ 0 ≤ r2 (s.get x - c) d -/ exact r2_nonneg ..
  have l : Tendsto (fun σ : ℝ => mq (fun x => √(y x) / (y x + σ)) Φ Φ) (𝓝[>] 0) (𝓝 (mq (fun x => 1 / √(y x)) Φ Φ)) := by
    refine tendsto_integral_filter_of_dominated_convergence _ (.of_forall fun σ => (Measurable.aestronglyMeasurable (by fun_prop)).mul (Φ.tm.inner Φ.tm).1)
      (eventually_nhdsWithin_of_forall fun σ (hσ : 0 < σ) => .of_forall fun x => ?_) hi (.of_forall fun x => .mul_const _ ?_)
    --> σ : ℝ;  hσ : 0 < σ;  x : F
    --> ⊢ ‖(fun x => √(y x) / (y x + σ)) x * ⟪Φ.f x, Φ.f x⟫‖ ≤ 1 / √(y x) * ⟪Φ.f x, Φ.f x⟫
    · have := real_inner_self_nonneg (x := Φ.f x)
      --> this : 0 ≤ ⟪Φ.f x, Φ.f x⟫
      rcases (y0 x).eq_or_lt with k | k; /-> k : 0 = y x -/ · simp [← k]
      --> k : 0 < y x
      beta_reduce; rw [Real.norm_of_nonneg (by positivity), ← Real.sqrt_div_self']; gcongr; /-> ⊢ y x ≤ y x + σ -/ linarith
    --> x : F  ⊢ Tendsto (fun n => (fun x => √(y x) / (y x + n)) x) (𝓝[>] 0) (𝓝 ((fun x => 1 / √(y x)) x))
    rcases (y0 x).eq_or_lt with k | k; · simp [← k]
    --> k : 0 < y x
    beta_reduce; rw [← Real.sqrt_div_self']
    --> ⊢ Tendsto (fun n => √(y x) / (y x + n)) (𝓝[>] 0) (𝓝 (√(y x) / y x))
    exact tendsto_nhdsWithin_of_tendsto_nhds (tendsto_const_nhds.div (by simpa using (tendsto_id (x := 𝓝 (0 : ℝ))).const_add (y x)) k.ne')
  refine le_of_tendsto l (eventually_nhdsWithin_of_forall fun σ (hσ : 0 < σ) => ?_)
  --> σ : ℝ;  hσ : 0 < σ
  --> ⊢ mq (fun x => √(y x) / (y x + σ)) Φ Φ ≤ mq (fun x => GU (y x)) Φ Φ + 12e-7 * (⟪A, A⟫ + ⟪B, B⟫ + 2 * ⟪Φ, Φ⟫)
  have le (x) : √(y x) / (y x + σ) ≤ 1 / √(y x + σ) := by have := y0 x; rw [← Real.sqrt_div_self']; gcongr; /-> this : 0 ≤ y x  ⊢ y x ≤ y x + σ -/ linarith
  have b : Bd fun x => √(y x) / (y x + σ) := ⟨Measurable.stronglyMeasurable (by fun_prop), 1 / √σ, fun x => by
    --> x : F  ⊢ ‖√(y x) / (y x + σ)‖ ≤ 1 / √σ
    have := y0 x; rw [Real.norm_of_nonneg (by positivity)]; refine (le x).trans ?_; gcongr; /-> this : 0 ≤ y x  ⊢ σ ≤ y x + σ -/ linarith⟩
  have := h.hyd (((b.sub (bd_GU hy y0)).mul (.const (1 / 1.2e-6))).sub (.const 2)) fun x => by
    --> x : F
    --> ⊢ ∃ c, ∃ σ_1 > 0, ∀ (y_1 : ℂ), (√(y (s.put x y_1)) / (y (s.put x y_1) + σ) - GU (y (s.put x y_1))) * (1 / 12e-7) - 2 ≤ (normSq (y_1 - c) + σ_1) ^ (-(3 / 4)) / 8 - 2
    obtain ⟨c, d, e⟩ := e x
    --> c : ℂ;  d : ℝ;  e : ∀ (z : ℂ), y (s.put x z) = r2 (z - c) d
    have d0 : 0 < 750 * (dl2 * d ^ 2 + σ) := by unfold dl2; /-> ⊢ 0 < 750 * (49 / 90000 * d ^ 2 + σ) -/ positivity
    refine ⟨c, _, d0, fun z => ?_⟩
    --> z : ℂ
    --> ⊢ (√(y (s.put x z)) / (y (s.put x z) + σ) - GU (y (s.put x z))) * (1 / 12e-7) - 2 ≤ (normSq (z - c) + 750 * (dl2 * d ^ 2 + σ)) ^ (-(3 / 4)) / 8 - 2
    have z0 := Complex.normSq_nonneg (z - c)
    --> z0 : 0 ≤ normSq (z - c)
    have a := (le _).trans (gauss_up hG (add_pos_of_nonneg_of_pos (y0 (s.put x z)) hσ))
    --> a : √(y (s.put x z)) / (y (s.put x z) + σ) ≤ GU (y (s.put x z) + σ) + 1e-9 * (y (s.put x z) + σ) ^ (-(3 / 4))
    have m : GU (y (s.put x z) + σ) ≤ GU (y (s.put x z)) := add_le_add (sum_le_sum fun g _ =>
      mul_le_mul_of_nonneg_left (Real.exp_le_exp.2 (by nlinarith [ga_pos g])) (gn_pos g).le) le_rfl
    have p : (y (s.put x z) + σ) ^ (-(3 / 4) : ℝ) ≤ 150 * (normSq (z - c) + 750 * (dl2 * d ^ 2 + σ)) ^ (-(3 / 4) : ℝ) := by
      refine (Real.rpow_le_rpow_of_nonpos (x := (5.3 : ℝ) ^ (-4 : ℝ) * (normSq (z - c) + 750 * (dl2 * d ^ 2 + σ))) (by positivity)
        (by rw [e, r2]; norm_num; linarith) (by norm_num)).trans ?_
      --> ⊢ (5.3 ^ (-4) * …) ^ (-(3 / 4)) ≤ 150 * (normSq (z - c) + 750 * (dl2 * d ^ 2 + σ)) ^ (-(3 / 4))
      rw [Real.mul_rpow (by positivity) (by positivity), ← Real.rpow_mul (by norm_num)]; gcongr; /-> ⊢ 5.3 ^ (-4 * -(3 / 4)) ≤ 150 -/ norm_num
    linarith
  --> this : mq (fun x => (√(y x) / (y x + σ) - GU (y x)) * (1 / 12e-7) - 2) Φ Φ ≤ ⟪A, A⟫ + ⟪B, B⟫
  rw [mq_sub ((b.sub (bd_GU hy y0)).mul (.const _)) (.const _), mq_mulc, mq_sub b (bd_GU hy y0), mq_const] at this; /-> this : (mq (fun x => √(y x) / (y x + σ)) Φ Φ - mq (fun x => GU (y x)) Φ Φ) * (1 / 12e-7) - 2 * ⟪Φ, Φ⟫ ≤ ⟪A, A⟫ + ⟪B, B⟫ -/ linarith
end

def kap : ℝ := √750
theorem kap_sq : kap ^ 2 = 750 := Real.sq_sqrt (by norm_num)
theorem kap_ne : kap ≠ 0 := by unfold kap; /-> ⊢ √750 ≠ 0 -/ positivity
def zeta : Space →L[ℝ] ℂ := LinearMap.toContinuousLinearMap
  ⟨⟨fun y => ⟨kap * y 0, -kap * y 1⟩, fun a b => by apply Complex.ext <;> simp <;> ring⟩, fun c a => by apply Complex.ext <;> simp <;> ring⟩
def tco : Space →L[ℝ] ℝ := (300 / 7 : ℝ) • EuclideanSpace.proj 2
def emC : ℂ →L[ℝ] Space := kap⁻¹ • (Complex.reCLM.smulRight (unit 0) - Complex.imCLM.smulRight (unit 1))
def emR : ℝ →L[ℝ] Space := (ContinuousLinearMap.id ℝ ℝ).smulRight ((7 / 300 : ℝ) • unit 2)
@[simp] theorem zeta_re (y) : (zeta y).re = kap * y 0 := rfl
@[simp] theorem zeta_im (y) : (zeta y).im = -kap * y 1 := rfl
theorem tco_eq (y) : tco y = 300 / 7 * y 2 := rfl
@[simp] theorem zeta_emC (v) : zeta (emC v) = v := by apply Complex.ext <;> simp [emC, unit, kap_ne] <;> field_simp [kap_ne]
@[simp] theorem zeta_emR (v) : zeta (emR v) = 0 := by apply Complex.ext <;> simp [emR, unit]
@[simp] theorem tco_emC (v) : tco (emC v) = 0 := by simp [tco_eq, emC, unit]
@[simp] theorem tco_emR (v) : tco (emR v) = v := by simp [tco_eq, emR, unit]
def sys : Sys (Config 40) where
  t i := ⟨.single ℝ (fun _ => Space) i ∘L emC, zeta ∘L .proj i, by simp⟩
  z i := ⟨.single ℝ (fun _ => Space) i ∘L emR, tco ∘L .proj i, by simp⟩
  tt h := by constructor <;> simp [h, h.symm]
  zz h := by constructor <;> simp [h, h.symm]
  tz i j := by by_cases h : i = j <;> constructor <;> simp [h, Pi.single_apply, apply_ite]
theorem norm_r2 (y : Space) : ‖y‖ ^ 2 = r2 (zeta y) (tco y) := by
  simp only [EuclideanSpace.norm_sq_eq, Fin.sum_univ_three, Real.norm_eq_abs, sq_abs, r2, Complex.normSq_apply, zeta_re, zeta_im, tco_eq, dl2]
  --> ⊢ y.ofLp 0 ^ 2 + y.ofLp 1 ^ 2 + y.ofLp 2 ^ 2 = (kap * y.ofLp 0 * (kap * y.ofLp 0) + -kap * y.ofLp 1 * (-kap * y.ofLp 1)) / 750 + 49 / 90000 * (300 / 7 * y.ofLp 2) ^ 2
  linear_combination -(y 0 ^ 2 + y 1 ^ 2) / 750 * kap_sq
def nuc (n : ℕ) : Space := !₂[0, 0, 0.28 * n - 1.26]
theorem ree_eq (i j X) : ree sys i j X = ‖X i - X j‖ ^ 2 := by rw [norm_r2, map_sub, map_sub]; /-> ⊢ ree sys i j X = r2 (zeta (X i) - zeta (X j)) (tco (X i) - tco (X j)) -/ rfl
theorem nuc_r2 (y n) : ‖y - nuc n‖ ^ 2 = r2 (zeta y) (tco y - (12 * n - 54)) := by
  rw [norm_r2, map_sub, map_sub]; congr 1
  --> ⊢ zeta y - zeta (nuc n) = zeta y
  · apply Complex.ext <;> simp [nuc]
  --> ⊢ tco y - tco (nuc n) = tco y - (12 * ↑n - 54)
  · simp [tco_eq, nuc]; /-> ⊢ 300 / 7 * (0.28 * ↑n - 1.26) = 12 * ↑n - 54 -/ ring
theorem ren_eq (i n X) : ren sys i n X = ‖X i - nuc n‖ ^ 2 := (nuc_r2 _ _).symm
theorem pairs_Iio {f : Fin 40 → Fin 40 → ℝ} (h : ∀ i j, f i j = f j i) : pairs f = 2 * ∑ i, ∑ j ∈ Iio i, f i j := by
  have : ∑ i, ∑ j ∈ Iio i, f i j = ∑ i, ∑ j ∈ Ioi i, f i j := by
    rw [sum_comm' (s' := Ioi) (t' := univ) (by simp)]; ps [0, 1]; /-> x✝³ : Fin 40;  x✝² : x✝³ ∈ univ;  x✝¹ : Fin 40;  x✝ : x✝¹ ∈ Ioi x✝³  ⊢ f x✝¹ x✝³ = f x✝³ x✝¹ -/ exact h ..
  rw [two_mul]; nth_rw 1 [this]; rw [← sum_add_distrib]; sc i hi
  --> i : Fin 40;  hi : i ∈ univ  ⊢ ∑ j ∈ univ.erase i, f i j = ∑ j > i, f i j + ∑ j < i, f i j
  rw [← sum_union (disjoint_Ioi_Iio i)]; congr 1; ext; /-> ⊢ a✝ ∈ univ.erase i ↔ a✝ ∈ Ioi i ∪ Iio i -/ simp [eq_comm]
theorem pot_eq (X) : (molecule 40 0 nuclei).potential X = pairs (fun i j => 1 / ‖X i - X j‖) / 2 - 4 * ∑ i, ∑ n ∈ range 10, 1 / ‖X i - nuc n‖ + eNuc := by
  have : nuclei = nucleiOf 10 (fun _ => 4) fun n k => if k = 2 then 0.28 * n - 1.26 else 0 := by
    simp only [nuclei, nucleiOf, List.range_succ, List.range_zero, List.nil_append, List.cons_append, List.map_cons, List.map_nil]; norm_num
  --> this : nuclei = nucleiOf 10 (fun x => 4) fun n k => if k = 2 then 0.28 * ↑n - 1.26 else 0
  simp only [molecule, coulomb, this, sum_nucleiOf, nuclearRepulsion_nucleiOf, sum_sub_distrib]
  --> ⊢ ∑ x, ∑ j < x, 1 / ‖X x - X j‖ - ∑ x, ∑ x_1 ∈ range 10, 4 / ‖X x - !₂[if 0 = 2 then 0.28 * ↑x_1 - 1.26 else 0, if 1 = 2 then 0.28 * ↑x_1 - 1.26 else 0, if True then 0.28 * ↑x_1 - 1.26 else 0]‖ + ∑ a ∈ range 10, ∑ b ∈ range a, 4 * 4 / √(∑ k ∈ range 3, ((if k = 2 then 0.28 * ↑a - 1.26 else 0) - if k = 2 then 0.28 * ↑b - 1.26 else 0) ^ 2) = …
  rw [pairs_Iio fun i j => by rw [norm_sub_rev], mul_div_cancel_left₀ _ two_ne_zero]; refine congrArg₂ _ (congrArg _ ?_) ?_
  --> ⊢ ∑ x, ∑ x_1 ∈ range 10, 4 / ‖X x - !₂[if 0 = 2 then 0.28 * ↑x_1 - 1.26 else 0, if 1 = 2 then 0.28 * ↑x_1 - 1.26 else 0, if True then 0.28 * ↑x_1 - 1.26 else 0]‖ = 4 * ∑ i, ∑ n ∈ range 10, 1 / ‖X i - nuc n‖
  · simp only [mul_sum, mul_one_div]; /-> ⊢ … = ∑ x, ∑ x_1 ∈ range 10, 4 / ‖X x - nuc x_1‖ -/ rfl
  --> ⊢ ∑ a ∈ range 10, ∑ b ∈ range a, 4 * 4 / √(∑ k ∈ range 3, ((if k = 2 then 0.28 * ↑a - 1.26 else 0) - if k = 2 then 0.28 * ↑b - 1.26 else 0) ^ 2) = eNuc
  · sc a ha; sc b hb
    --> a : ℕ;  ha : a ∈ range 10;  b : ℕ;  hb : b ∈ range a  ⊢ … = 16 / (0.28 * ↑(a - b))
    rw [← Real.sqrt_sq (x := 0.28 * (a - b : ℕ)) (by positivity), Nat.cast_sub (mem_range.1 hb).le, sum3]; /-> ⊢ 4 * 4 / √(((if 0 = 2 then 0.28 * ↑a - 1.26 else 0) - if 0 = 2 then 0.28 * ↑b - 1.26 else 0) ^ 2 + ((if 1 = 2 then 0.28 * ↑a - 1.26 else 0) - if 1 = 2 then 0.28 * ↑b - 1.26 else 0) ^ 2 + ((if 2 = 2 then 0.28 * ↑a - 1.26 else 0) - if 2 = 2 then 0.28 * ↑b - 1.26 else 0) ^ 2) = 16 / √((0.28 * (↑a - ↑b)) ^ 2) -/ norm_num [mul_sub]

def Av (r : Space) : Space := !₂[-1500 * r 1 / 2, 1500 * r 0 / 2, 0]
def Dk (ψ : Config 40 → ℂ) (i : Fin 40) (k : Fin 3) (X : Config 40) : ℂ := fderiv ℝ ψ X (unitOf i k) + Complex.I * (Av (X i) k : ℝ) * ψ X
def lad (j : ℕ) (d : Fin 3 → ℂ) : ℂ := if j = 0 then (kap⁻¹ / 2 : ℝ) * (d 0 - Complex.I * d 1) else if j = 1 then -(kap⁻¹ / 2 : ℝ) * (d 0 + Complex.I * d 1) else (7 / 300 : ℝ) * d 2
def kin (ψ : Config 40 → ℂ) (X : Config 40) : ℝ := ∑ i, ∑ k, ‖Dk ψ i k X‖ ^ 2 / 2
def Alt (ψ : Config 40 → ℂ) : Prop := ∀ i j, i ≠ j → ∀ X, ψ (X ∘ Equiv.swap i j) = -ψ X
structure St (ψ : Config 40 → ℂ) : Prop where
  sm : ContDiff ℝ (⊤ : ℕ∞) ψ
  cs : HasCompactSupport ψ
  alt : Alt ψ
def En (ψ : Config 40 → ℂ) : ℝ := ∫ X, (kin ψ X + (molecule 40 0 nuclei).potential X * ‖ψ X‖ ^ 2)
def ES : Set ℝ := {E | ∃ ψ, St ψ ∧ ∫ X, ‖ψ X‖ ^ 2 = 1 ∧ E = En ψ}
theorem quantity_eq : quantity = sInf ES - 30000 := by
  rw [quantity, energyInField, sub_eq_add_neg (sInf _)]; congr 1; swap; /-> ⊢ 1500 * (↑0 - ↑40 / 2) = -30000 -/ · norm_num
  --> ⊢ ((molecule 40 0 nuclei).magneticEnergy fun r => !₂[-1500 * r.ofLp 1 / 2, 1500 * r.ofLp 0 / 2, 0]) = sInf ES
  refine congrArg sInf (Set.ext fun E => exists_congr fun ψ => ?_)
  --> E : ℝ;  ψ : (Fin 40 → Space) → ℂ  ⊢ (long)
  simp only [show ∀ i, (molecule 40 0 nuclei).mass i = 1 from fun _ => rfl, mul_one]
  exact ⟨fun ⟨a, b, c, d, e, f⟩ => ⟨⟨a, b, fun i j h X => Complex.ext (c i j h (by simp) X) (d i j h (by simp) X)⟩, e, f⟩,
    fun ⟨⟨a, b, c⟩, e, f⟩ => ⟨a, b, fun i j h _ X => congrArg Complex.re (c i j h X), fun i j h _ X => congrArg Complex.im (c i j h X), e, f⟩⟩

variable {ψ : Config 40 → ℂ}
theorem tm_cs {f : Config 40 → ℂ} (h : Continuous f) (c : HasCompactSupport f) : Tm f :=
  ⟨⟨h.stronglyMeasurable, h.bounded_above_of_compact_support c⟩, h.integrable_of_hasCompactSupport c⟩
theorem cont_Dk (h : ContDiff ℝ (⊤ : ℕ∞) ψ) (i k) : Continuous (Dk ψ i k) := by
  have := h.continuous; have := h.continuous_fderiv (by simp); unfold Dk Av; /-> this✝ : Continuous ψ;  this : Continuous (fderiv ℝ ψ)  ⊢ Continuous fun X => (fderiv ℝ ψ X) (unitOf i k) + Complex.I * ↑(!₂[-1500 * (X i).ofLp 1 / 2, 1500 * (X i).ofLp 0 / 2, 0].ofLp k) * ψ X -/ fun_prop
theorem St.cs_Dk (h : St ψ) (i k) : HasCompactSupport (Dk ψ i k) := (h.cs.fderiv_apply ℝ _).add h.cs.mul_left
theorem St.tm (h : St ψ) : Tm ψ := tm_cs h.sm.continuous h.cs
theorem St.tmD (h : St ψ) (i k) : Tm (Dk ψ i k) := tm_cs (cont_Dk h.sm i k) (h.cs_Dk i k)
theorem tm_lad {X : Type*} [MeasureSpace X] {d : Fin 3 → X → ℂ} (h : ∀ k, Tm (d k)) (j) : Tm fun x => lad j (d · x) := by
  unfold lad; split_ifs; /-> h✝ : j = 0  ⊢ Tm fun x => ↑(kap⁻¹ / 2) * ((fun x_1 => d x_1 x) 0 - Complex.I * (fun x_1 => d x_1 x) 1) -/ exacts [((h 0).sub ((h 1).cmul _)).cmul _, ((h 0).add ((h 1).cmul _)).cmul _, (h 2).cmul _]
def LD (h : ∀ i k, Tm (Dk ψ i k)) (i : Fin 40) (j : ℕ) : H (Config 40) := .mk _ (tm_lad (h i) j)
theorem int_kin (h : ∀ i k, Tm (Dk ψ i k)) : Integrable (kin ψ) :=
  integrable_finsetSum _ fun i _ => integrable_finsetSum _ fun k _ => (h i k).sq.div_const _
theorem kin_eq (h : ∀ i k, Tm (Dk ψ i k)) :
    ∫ X, kin ψ X = ∑ i, (750 * ⟪LD h i 0, LD h i 0⟫ + 750 * ⟪LD h i 1, LD h i 1⟫ + 45000 / 49 * ⟪LD h i 2, LD h i 2⟫) := by
  unfold kin; rw [integral_finsetSum _ fun i _ => integrable_finsetSum _ fun k _ => (h i k).sq.div_const _]; sc i hi
  --> i : Fin 40;  hi : i ∈ univ
  --> ⊢ ∫ (a : Config 40), ∑ i_1, ‖Dk ψ i i_1 a‖ ^ 2 / 2 = … + 45000 / 49 * ⟪LD h i 2, LD h i 2⟫
  have k (j c) := (LD h i j).tm.sq.const_mul c
  --> k : ∀ (j : ℕ) (c : ℝ), Integrable (fun x => c * ‖(LD h i j).f x‖ ^ 2) volume
  simp only [inner_sq, ← integral_const_mul]; rw [← integral_add (k ..) (k ..), ← integral_add ((k ..).fun_add (k ..)) (k ..)]; congr 1; ext X
  --> X : Config 40
  --> ⊢ ∑ i_1, ‖Dk ψ i i_1 X‖ ^ 2 / 2 = 750 * ‖(LD h i 0).f X‖ ^ 2 + 750 * ‖(LD h i 1).f X‖ ^ 2 + 45000 / 49 * ‖(LD h i 2).f X‖ ^ 2
  simp only [LD, f_mk, lad, Fin.sum_univ_three, if_true, one_ne_zero, OfNat.ofNat_ne_zero, OfNat.ofNat_ne_one, if_false, norm_mul, mul_pow, norm_neg, Complex.norm_real,
    Real.norm_eq_abs, sq_abs, div_pow, inv_pow, kap_sq]
  --> ⊢ ‖Dk ψ i 0 X‖ ^ 2 / 2 + ‖Dk ψ i 1 X‖ ^ 2 / 2 + ‖Dk ψ i 2 X‖ ^ 2 / 2 = 750 * (750⁻¹ / 2 ^ 2 * ‖Dk ψ i 0 X - Complex.I * Dk ψ i 1 X‖ ^ 2) + 750 * (750⁻¹ / 2 ^ 2 * ‖Dk ψ i 0 X + Complex.I * Dk ψ i 1 X‖ ^ 2) + 45000 / 49 * (7 ^ 2 / 300 ^ 2 * ‖Dk ψ i 2 X‖ ^ 2)
  simp [Complex.sq_norm, Complex.normSq_apply]; ring

theorem St.cov (h : St ψ) (i) : CovF (sys.t i) (.mk ψ h.tm) (LD h.tmD i 0) (LD h.tmD i 1) := fun X => by
  --> ⊢ Cov (fun y => (H.mk ψ ⋯).f ((sys.t i).put X y)) (fun y => (LD ⋯ i 0).f ((sys.t i).put X y)) fun y => (LD ⋯ i 1).f ((sys.t i).put X y)
  have t {f : Config 40 → ℂ} (h : Continuous f) (c : HasCompactSupport f) : Tm fun y => f ((sys.t i).put X y) :=
    ⟨(tm_cs h c).1.comp (meas_put' _ X), Continuous.integrable_of_hasCompactSupport (by unfold Slice.put; /-> f : Config 40 → ℂ;  h : Continuous f;  c : HasCompactSupport f  ⊢ Continuous fun y => f (X + (sys.t i).embed (y - (sys.t i).get X)) -/ fun_prop)
      (.intro (c.isCompact.image (sys.t i).get.continuous) fun y hy => image_eq_zero_of_notMem_tsupport fun k => hy ⟨_, k, Slice.get_put ..⟩)⟩
  refine ⟨t h.sm.continuous h.cs, tm_lad (fun k => t (cont_Dk h.sm i k) (h.cs_Dk i k)) 0, tm_lad (fun k => t (cont_Dk h.sm i k) (h.cs_Dk i k)) 1, fun v z => ?_⟩
  --> v z : ℂ
  --> ⊢ HasDerivAt (fun t => (H.mk ψ ⋯).f ((sys.t i).put X (z + ↑t * v))) ((starRingEnd ℂ) v * (LD ⋯ i 0).f ((sys.t i).put X z) - v * (LD ⋯ i 1).f ((sys.t i).put X z) - ((starRingEnd ℂ) v * z - v * (starRingEnd ℂ) z) / 2 * (H.mk ψ ⋯).f ((sys.t i).put X z)) 0
  have e (t : ℝ) : (sys.t i).put X (z + t * v) = (sys.t i).put X z + t • (sys.t i).embed v := by
    simp only [Slice.put, ← Complex.real_smul, map_sub, map_add, map_smul]; /-> ⊢ X + ((sys.t i).embed z + t • (sys.t i).embed v - (sys.t i).embed ((sys.t i).get X)) = X + ((sys.t i).embed z - (sys.t i).embed ((sys.t i).get X)) + t • (sys.t i).embed v -/ abel
  have g : zeta ((sys.t i).put X z i) = z := (sys.t i).get_put X z
  simp only [e, f_mk, LD]; generalize (sys.t i).put X z = Y at *; subst g
  --> Y : Config 40;  e : ∀ (t : ℝ), (sys.t i).put X (zeta (Y i) + ↑t * v) = Y + t • (sys.t i).embed v
  --> ⊢ HasDerivAt (fun t => ψ (Y + t • (sys.t i).embed v)) ((((starRingEnd ℂ) v * lad 0 fun x => Dk ψ i x Y) - v * lad 1 fun x => Dk ψ i x Y) - ((starRingEnd ℂ) v * zeta (Y i) - v * (starRingEnd ℂ) (zeta (Y i))) / 2 * ψ Y) 0
  refine HasDerivAt.congr_deriv ((h.sm.differentiable (by simp) Y).hasFDerivAt.hasLineDerivAt _) ?_
  --> ⊢ (fderiv ℝ ψ Y) ((sys.t i).embed v) = … - …
  rw [show (sys.t i).embed v = kap⁻¹ • (v.re • unitOf i 0 - v.im • unitOf i 1) by simp [sys, emC, unitOf]]
  --> ⊢ (fderiv ℝ ψ Y) (kap⁻¹ • (v.re • unitOf i 0 - v.im • unitOf i 1)) = …
  have := kap_ne
  --> this : kap ≠ 0
  apply Complex.ext <;> simp [lad, Dk, Av, -Complex.ofReal_div, -Complex.ofReal_inv] <;> field_simp <;> ring_nf <;> rw [kap_sq] <;> ring

theorem St.der (h : St ψ) (i) : Der (sys.z i) (.mk ψ h.tm) (LD h.tmD i 2) := fun X => by
  --> ⊢ (∀ (t : ℝ), HasDerivAt (fun t => (H.mk ψ ⋯).f ((sys.z i).put X t)) ((LD ⋯ i 2).f ((sys.z i).put X t)) t) ∧ Continuous fun t => (LD ⋯ i 2).f ((sys.z i).put X t)
  refine ⟨fun t => ?_, continuous_const.mul ((cont_Dk h.sm i 2).comp (by unfold Slice.put; /-> ⊢ Continuous fun y => X + (sys.z i).embed (y - (sys.z i).get X) -/ fun_prop))⟩
  --> t : ℝ  ⊢ HasDerivAt (fun t => (H.mk ψ ⋯).f ((sys.z i).put X t)) ((LD ⋯ i 2).f ((sys.z i).put X t)) t
  have := (h.sm.differentiable (by simp) _).hasFDerivAt.comp_hasDerivAt t
    (((sys.z i).embed.hasFDerivAt.comp_hasDerivAt t ((hasDerivAt_id t).sub_const ((sys.z i).get X))).const_add X)
  --> this : HasDerivAt (ψ ∘ fun x => X + (⇑(sys.z i).embed ∘ fun x => id x - (sys.z i).get X) x) ((fderiv ℝ ψ (X + (⇑(sys.z i).embed ∘ fun x => id x - (sys.z i).get X) t)) ((sys.z i).embed 1)) t
  refine this.congr_deriv ?_
  --> ⊢ (fderiv ℝ ψ (X + (⇑(sys.z i).embed ∘ fun x => id x - (sys.z i).get X) t)) ((sys.z i).embed 1) = (LD ⋯ i 2).f ((sys.z i).put X t)
  rw [show (sys.z i).embed 1 = (7 / 300 : ℝ) • unitOf i 2 by simp [sys, emR, unitOf]]
  --> ⊢ … ((7 / 300) • unitOf i 2) = (LD ⋯ i 2).f ((sys.z i).put X t)
  change fderiv ℝ ψ ((sys.z i).put X t) _ = _; /-> ⊢ (fderiv ℝ ψ ((sys.z i).put X t)) ((7 / 300) • unitOf i 2) = (LD ⋯ i 2).f ((sys.z i).put X t) -/ simp [LD, lad, Dk, Av]

theorem St.anti (h : St ψ) : Anti sys (.mk ψ h.tm) := fun i j n I J u w hu hw => by
  --> ⊢ (az (sys.z i) u) ((an (sys.t i) I) ((az (sys.z j) w) ((an (sys.t j) J) (H.mk ψ ⋯)))) = -(az (sys.z i) w) ((an (sys.t i) J) ((az (sys.z j) u) ((an (sys.t j) I) (H.mk ψ ⋯))))
  have := (Pt.mul (S := sys) (i := i) (.z (lc_cz _ hw).symm) (.t (lc_an _ J))).comm (.mul (.z (lc_cz _ hu).symm) (.t (lc_an _ I))) n (.mk ψ h.tm)
  --> this : (az (sys.z i) w * an (sys.t i) J) ((az (sys.z j) u * an (sys.t j) I) (H.mk ψ ⋯)) = (az (sys.z j) u * an (sys.t j) I) ((az (sys.z i) w * an (sys.t i) J) (H.mk ψ ⋯))
  simp only [Module.End.mul_apply] at this; rw [this]; ext X
  --> this : (az (sys.z i) w) ((an (sys.t i) J) ((az (sys.z j) u) ((an (sys.t j) I) (H.mk ψ ⋯)))) = (az (sys.z j) u) ((an (sys.t j) I) ((az (sys.z i) w) ((an (sys.t i) J) (H.mk ψ ⋯))))
  --> X : Config 40
  --> ⊢ ((az (sys.z i) u) …).f X = (-(az (sys.z j) u) ((an (sys.t j) I) ((az (sys.z i) w) ((an (sys.t i) J) (H.mk ψ ⋯))))).f X
  have p (i X t z) : (sys.t i).put ((sys.z i).put X t) z = Function.update X i (emR t + emC z) := by
    have e (y : Space) : emR (tco y) + emC (zeta y) = y := by
      ext k; fin_cases k <;> simp [emR, emC, unit, kap_ne, tco_eq]; /-> ⊢ 300 / 7 * y.ofLp 2 * (7 / 300) = y.ofLp 2 -/ ring
    funext l; by_cases k : l = i; swap; /-> l : Fin 40;  k : ¬l = i  ⊢ (sys.t i).put ((sys.z i).put X t) z l = Function.update X i (emR t + emC z) l -/ · simp [Slice.put, sys, k]
    --> l : Fin 40;  k : l = i
    --> ⊢ (sys.t i).put ((sys.z i).put X t) z l = Function.update X i (emR t + emC z) l
    subst k; simp [Slice.put, sys]; /-> n : i ≠ j;  this : (az (sys.z i) w) ((an (sys.t i) J) …) = (az (sys.z j) u) ((an (sys.t j) I) ((az (sys.z i) w) ((an (sys.t i) J) (H.mk ψ ⋯))))  ⊢ X l + (emR t - emR (tco (X l))) + (emC z - emC (zeta (X l))) = emR t + emC z -/ linear_combination (norm := module) -e (X l)
  have s (a b) : ψ (Function.update (Function.update X j a) i b) = -ψ (Function.update (Function.update X i a) j b) := by
    rw [← h.alt i j n]; congr 1; funext l; simp only [Function.comp, Function.update_apply, Equiv.swap_apply_def]; /-> l : Fin 40  ⊢ (if l = i then b else if l = j then a else X l) = if (if l = i then j else if l = j then i else l) = j then b else if (if l = i then j else if l = j then i else l) = i then a else X (if l = i then j else if l = j then i else l) -/ grind
  have e {i j} (n : i ≠ j) (Φ : H (Config 40)) : (az (sys.z i) u (an (sys.t i) I (az (sys.z j) w (an (sys.t j) J Φ)))).f X =
      (e0 ((sys.z i).get X) * ph 0 ((sys.t i).get X) * (e0 ((sys.z j).get X) * ph 0 ((sys.t j).get X))) * ∫ t, ∫ z, ∫ t', ∫ z',
        u t * conj (ph I z) * w t' * conj (ph J z') * Φ.f (Function.update (Function.update X i (emR t + emC z)) j (emR t' + emC z')) := by
    simp only [f_az _ hu, f_az _ hw, f_an, (sys.tz _ _).get, (sys.tz _ _).symm.get, (sys.tt n.symm).get, (sys.zz n.symm).get]
    --> ⊢ ↑(e0 ((sys.z i).get X)) * ∫ (t : ℝ), ↑(u t) * (ph 0 ((sys.t i).get X) * ∫ (y : ℂ), (starRingEnd ℂ) (ph I y) * (↑(e0 ((sys.z j).get X)) * ∫ (t_1 : ℝ), ↑(w t_1) * (ph 0 ((sys.t j).get X) * ∫ (y_1 : ℂ), (starRingEnd ℂ) (ph J y_1) * Φ.f ((sys.t j).put ((sys.z j).put ((sys.t i).put ((sys.z i).put X t) y) t_1) y_1)))) = …
    simp only [p, ← integral_const_mul]; congr! 8; /-> x✝³ : ℝ;  x✝² : ℂ;  x✝¹ : ℝ;  x✝ : ℂ  ⊢ (long) -/ ring
  rw [f_neg, e n, e n.symm]; simp only [f_mk, s, mul_neg, integral_neg]; ring

theorem St.wt (h : St ψ) {V : Config 40 → ℝ} (hV : Weight V) : Integrable fun X => V X * ‖ψ X‖ ^ 2 :=
  (hV.mul_rapid (Test.rapid ⟨h.sm.norm_sq ℝ, h.cs.comp_left (g := fun z : ℂ => ‖z‖ ^ 2) (by simp)⟩)).integrable
theorem Bd.weight {V : Config 40 → ℝ} (h : Bd V) : Weight V := (Slow.of_bounded h.1.measurable _ h.2.choose_spec).weight
def ev (ψ : Config 40 → ℂ) (V : Config 40 → ℝ) : ℝ := ∫ X, V X * ‖ψ X‖ ^ 2
theorem mq_ev (h : Tm ψ) (V) : mq V (.mk ψ h) (.mk ψ h) = ev ψ V := by simp only [mq, ev, f_mk, real_inner_self_eq_norm_sq]
theorem ev_split {a : Fin 40 → Fin 40 → Config 40 → ℝ} {b : Fin 40 → ℕ → Config 40 → ℝ} (h : Tm ψ)
    (ha : ∀ i j, Integrable fun X => a i j X * ‖ψ X‖ ^ 2) (hb : ∀ i n, Integrable fun X => b i n X * ‖ψ X‖ ^ 2) (c : ℝ) :
    ev ψ (fun X => pairs (fun i j => a i j X) / 2 - 4 * ∑ i, ∑ n ∈ range 10, b i n X + c) =
      pairs (fun i j => ev ψ (a i j)) / 2 - 4 * ∑ i, ∑ n ∈ range 10, ev ψ (b i n) + c * ∫ X, ‖ψ X‖ ^ 2 := by
  have a1 (i) := integrable_finsetSum (univ.erase i) fun j _ => ha i j
  --> a1 : ∀ (i : Fin 40), Integrable (fun a_1 => ∑ i_1 ∈ univ.erase i, a i i_1 a_1 * ‖ψ a_1‖ ^ 2) volume
  have b1 (i) := integrable_finsetSum (range 10) fun j _ => hb i j
  --> b1 : ∀ (i : Fin 40), Integrable (fun a => ∑ i_1 ∈ range 10, b i i_1 a * ‖ψ a‖ ^ 2) volume
  have a2 := (integrable_finsetSum univ fun i _ => a1 i).div_const 2
  --> a2 : Integrable (fun x => (∑ i, ∑ i_1 ∈ univ.erase i, a i i_1 x * ‖ψ x‖ ^ 2) / 2) volume
  have b2 := (integrable_finsetSum univ fun i _ => b1 i).const_mul 4
  --> b2 : Integrable (fun x => 4 * ∑ i, ∑ i_1 ∈ range 10, b i i_1 x * ‖ψ x‖ ^ 2) volume
  simp only [ev, pairs, add_mul, sub_mul, div_mul_eq_mul_div, mul_assoc, sum_mul]
  --> ⊢ ∫ (X : Config 40), (∑ x, ∑ i ∈ univ.erase x, a x i X * ‖ψ X‖ ^ 2) / 2 - 4 * ∑ x, ∑ i ∈ range 10, b x i X * ‖ψ X‖ ^ 2 + c * ‖ψ X‖ ^ 2 = ((∑ i, ∑ j ∈ univ.erase i, ∫ (X : Config 40), a i j X * ‖ψ X‖ ^ 2) / 2 - 4 * ∑ i, ∑ n ∈ range 10, ∫ (X : Config 40), b i n X * ‖ψ X‖ ^ 2) + c * ∫ (X : Config 40), ‖ψ X‖ ^ 2
  rw [integral_add (a2.sub' b2) (h.sq.const_mul _), integral_sub a2 b2, integral_div, integral_const_mul, integral_const_mul,
    integral_finsetSum _ fun i _ => a1 i, integral_finsetSum _ fun i _ => b1 i]
  --> ⊢ (∑ i, ∫ (a_1 : Config 40), ∑ i_1 ∈ univ.erase i, a i i_1 a_1 * ‖ψ a_1‖ ^ 2 ∂volume) / 2 - 4 * ∑ i, ∫ (a : Config 40), ∑ i_1 ∈ range 10, b i i_1 a * ‖ψ a‖ ^ 2 ∂volume + c * ∫ (a : Config 40), ‖ψ a‖ ^ 2 ∂volume = …
  simp only [integral_finsetSum _ fun j _ => ha _ j, integral_finsetSum _ fun j _ => hb _ j]
theorem St.En_eq (h : St ψ) : En ψ = (∫ X, kin ψ X) + (pairs (fun i j => ev ψ fun X => 1 / ‖X i - X j‖) / 2 -
    4 * ∑ i, ∑ n ∈ range 10, ev ψ (fun X => 1 / ‖X i - nuc n‖) + eNuc * ∫ X, ‖ψ X‖ ^ 2) := by
  rw [En, integral_add (int_kin h.tmD) (h.wt (regular_molecule ..).weight), ← ev_split h.tm (fun i j => h.wt (by fun_prop)) fun i n => h.wt (by fun_prop)]
  --> ⊢ (∫ (a : Config 40), kin ψ a) + ∫ (a : Config 40), (molecule 40 0 nuclei).potential a * ‖ψ a‖ ^ 2 = (∫ (X : Config 40), kin ψ X) + ev ψ fun X => (pairs fun i j => 1 / ‖X i - X j‖) / 2 - 4 * ∑ i, ∑ n ∈ range 10, 1 / ‖X i - nuc n‖ + eNuc
  simp only [pot_eq, ev]

def GL' (y : ℝ) : ℝ := ∑ g ∈ range 59, gc g * Real.exp (-ga g * y) - 1e-7
theorem bd_GL {X : Type*} [MeasurableSpace X] {f : X → ℝ} (h : Measurable f) (h0 : ∀ x, 0 ≤ f x) : Bd fun x => GL' (f x) :=
  (Bd.sum _ fun g => (Bd.const _).mul (bd_exp' h h0 (ga_pos g))).sub (.const _)
theorem St.below (h : St ψ) (hG : Pot.Facts) {d : Config 40 → Space} (hd : Continuous d) (w : Weight fun X => 1 / ‖d X‖) (ae : ∀ᵐ X, d X ≠ 0) :
    ev ψ (fun X => GL' (‖d X‖ ^ 2)) ≤ ev ψ fun X => 1 / ‖d X‖ :=
  integral_mono_ae ((bd_GL (by fun_prop) fun _ => sq_nonneg _).int h.tm.sq) (h.wt w) (ae.mono fun X k =>
    mul_le_mul_of_nonneg_right (sub_le_iff_le_add.2 (gauss_low hG (norm_pos_iff.2 k))) (sq_nonneg _))
theorem St.above (h : St ψ) (hG : Pot.Facts) (i) {d : Config 40 → Space} (hd : Continuous d) (w : Weight fun X => 1 / ‖X i - d X‖)
    (inv : ∀ X z, d ((sys.t i).put X z) = d X) : ev ψ (fun X => 1 / ‖X i - d X‖) ≤ ev ψ (fun X => GU (‖X i - d X‖ ^ 2)) +
      1.2e-6 * (⟪LD h.tmD i 0, LD h.tmD i 0⟫ + ⟪LD h.tmD i 1, LD h.tmD i 1⟫ + 2 * ∫ X, ‖ψ X‖ ^ 2) := by
  have := singular hG (h.cov i) (y := fun X => ‖X i - d X‖ ^ 2) (by fun_prop) (fun X => ⟨zeta (d X), tco (X i) - tco (d X), fun z => by
    --> X : Config 40;  z : ℂ
    --> ⊢ ‖(sys.t i).put X z i - d ((sys.t i).put X z)‖ ^ 2 = r2 (z - zeta (d X)) (tco (X i) - tco (d X))
    rw [norm_r2, map_sub, map_sub, inv]; congr 2; /-> ⊢ zeta ((sys.t i).put X z i) = z -/ exacts [(sys.t i).get_put X z, (sys.tz i i).symm.get X z]⟩)
    (by simpa only [Real.sqrt_sq (norm_nonneg _), real_inner_self_eq_norm_sq, f_mk] using h.wt w)
  --> this : mq (fun x => 1 / √(‖x i - d x‖ ^ 2)) (H.mk ψ ⋯) (H.mk ψ ⋯) ≤ mq (fun x => GU (‖x i - d x‖ ^ 2)) (H.mk ψ ⋯) (H.mk ψ ⋯) + 12e-7 * (⟪LD ⋯ i 0, LD ⋯ i 0⟫ + ⟪LD ⋯ i 1, LD ⋯ i 1⟫ + 2 * ⟪H.mk ψ ⋯, H.mk ψ ⋯⟫)
  simpa only [Real.sqrt_sq (norm_nonneg _), mq_ev, inner_sq (.mk ψ _), f_mk] using this

def Vu (X : Config 40) : ℝ := pairs (fun i j => GU (‖X i - X j‖ ^ 2)) / 2 - 4 * ∑ i, ∑ n ∈ range 10, GL' (‖X i - nuc n‖ ^ 2) + (eNuc + 0.002)
theorem bd_uee (i j : Fin 40) : Bd fun X : Config 40 => GU (‖X i - X j‖ ^ 2) := bd_GU (by fun_prop) fun _ => sq_nonneg _
theorem bd_len (i : Fin 40) (n) : Bd fun X : Config 40 => GL' (‖X i - nuc n‖ ^ 2) := bd_GL (by fun_prop) fun _ => sq_nonneg _
theorem bd_Vu : Bd Vu := (((Bd.sum _ fun i => .sum _ (bd_uee i)).div_const _).sub ((Bd.const _).mul (.sum _ fun i => .sum _ (bd_len i)))).add (.const _)

theorem St.En_le (h : St ψ) (hG : Pot.Facts) : En ψ ≤ 1.0000001 * (∫ X, kin ψ X) + ev ψ Vu := by
  have a := sum_le_sum (s := univ) fun i _ => sum_le_sum (s := univ.erase i) fun j hj =>
    h.above hG i (d := fun X => X j) (by fun_prop) (by fun_prop) fun X z => by simp [Slice.put, sys, ne_of_mem_erase hj]
  --> a : (∑ i, ∑ i_1 ∈ univ.erase i, ev ψ fun X => 1 / ‖X i - X i_1‖) ≤ ∑ i, ∑ i_1 ∈ univ.erase i, ((ev ψ fun X => GU (‖X i - X i_1‖ ^ 2)) + 12e-7 * (⟪LD ⋯ i 0, LD ⋯ i 0⟫ + ⟪LD ⋯ i 1, LD ⋯ i 1⟫ + 2 * ∫ (X : Config 40), ‖ψ X‖ ^ 2))
  have b := sum_le_sum (s := univ) fun i _ => sum_le_sum (s := range 10) fun n _ =>
    h.below hG (d := fun X => X i - nuc n) (by fun_prop) (by fun_prop) (by simpa only [sub_ne_zero] using ae_particle (volume.ae_ne (nuc n)) i)
  --> b : (∑ i, ∑ i_1 ∈ range 10, ev ψ fun X => GL' (‖X i - nuc i_1‖ ^ 2)) ≤ ∑ i, ∑ i_1 ∈ range 10, ev ψ fun X => 1 / ‖X i - nuc i_1‖
  have c (j) := sum_nonneg (s := univ) fun i _ => real_inner_self_nonneg (x := LD h.tmD i j)
  --> c : ∀ (j : ℕ), 0 ≤ ∑ i, ⟪LD ⋯ i j, LD ⋯ i j⟫
  have d : 0 ≤ ∫ X, ‖ψ X‖ ^ 2 := by positivity
  unfold Vu; rw [h.En_eq, kin_eq h.tmD, ev_split h.tm (fun i j => (bd_uee i j).int h.tm.sq) fun i n => (bd_len i n).int h.tm.sq]
  simp only [pairs, sum_add_distrib, sum_const, card_erase_of_mem (mem_univ _), card_univ, Fintype.card_fin, nsmul_eq_mul, ← mul_sum, Nat.reduceSub, Nat.cast_ofNat] at a ⊢
  --> a : … ≤ (∑ x, ∑ x_1 ∈ univ.erase x, ev ψ fun X => GU (‖X x - X x_1‖ ^ 2)) + 39 * (12e-7 * (∑ x, ⟪LD ⋯ x 0, LD ⋯ x 0⟫ + ∑ x, ⟪LD ⋯ x 1, LD ⋯ x 1⟫ + 40 * (2 * ∫ (X : Config 40), ‖ψ X‖ ^ 2)))
  --> ⊢ (long)
  linarith [c 0, c 1, c 2]

theorem Dk_mul {χ : Config 40 → ℂ} (hχ : ContDiff ℝ (⊤ : ℕ∞) χ) (h : ContDiff ℝ (⊤ : ℕ∞) ψ) (i k X) :
    Dk (fun X => χ X * ψ X) i k X = χ X * Dk ψ i k X + fderiv ℝ χ X (unitOf i k) * ψ X := by
  simp [Dk, fderiv_fun_mul (hχ.differentiable (by simp) X) (h.differentiable (by simp) X)]; /-> ⊢ χ X * (fderiv ℝ ψ X) (unitOf i k) + ψ X * (fderiv ℝ χ X) (unitOf i k) + Complex.I * ↑((Av (X i)).ofLp k) * (χ X * ψ X) = χ X * ((fderiv ℝ ψ X) (unitOf i k) + Complex.I * ↑((Av (X i)).ofLp k) * ψ X) + (fderiv ℝ χ X) (unitOf i k) * ψ X -/ ring

theorem St.upper (h : St ψ) {U : ℝ} (p : 0 < ∫ X, ‖ψ X‖ ^ 2) (l : En ψ < U * ∫ X, ‖ψ X‖ ^ 2) : ∃ E ∈ ES, E < U := by
  obtain ⟨c, hc⟩ : ∃ c : ℂ, ‖c‖ ^ 2 = (∫ X, ‖ψ X‖ ^ 2)⁻¹ := ⟨(√(∫ X, ‖ψ X‖ ^ 2)⁻¹ : ℝ), by simp [p.le]⟩
  refine ⟨_, ⟨fun X => c * ψ X, ⟨contDiff_const.mul h.sm, h.cs.mul_left, fun i j n X => by simp [h.alt i j n]⟩, ?_, rfl⟩, ?_⟩
  --> ⊢ ∫ (X : Config 40), ‖(fun X => c * ψ X) X‖ ^ 2 = 1
  · simp only [norm_mul, mul_pow, integral_const_mul, hc, inv_mul_cancel₀ p.ne']
  --> ⊢ (En fun X => c * ψ X) < U
  have : En (fun X => c * ψ X) = ‖c‖ ^ 2 * En ψ := by
    rw [En, En, ← integral_const_mul]; congr 1; ext X
    --> X : Config 40
    --> ⊢ kin (fun X => c * ψ X) X + (molecule 40 0 nuclei).potential X * ‖c * ψ X‖ ^ 2 = ‖c‖ ^ 2 * (kin ψ X + (molecule 40 0 nuclei).potential X * ‖ψ X‖ ^ 2)
    simp [kin, Dk_mul contDiff_const h.sm, mul_pow, mul_div_assoc, ← mul_sum]; /-> ⊢ ‖c‖ ^ 2 * ∑ i, ∑ i_1, ‖Dk ψ i i_1 X‖ ^ 2 / 2 + (molecule 40 0 nuclei).potential X * (‖c‖ ^ 2 * ‖ψ X‖ ^ 2) = ‖c‖ ^ 2 * (∑ i, ∑ k, ‖Dk ψ i k X‖ ^ 2 / 2 + …) -/ ring
  rwa [this, hc, inv_mul_lt_iff₀' p]

theorem upper (hG : Pot.Facts) (sm : ContDiff ℝ (⊤ : ℕ∞) ψ) (alt : Alt ψ) (t : Tm ψ) (tD : ∀ i k, Tm (Dk ψ i k)) {U : ℝ} (p : 0 < ∫ X, ‖ψ X‖ ^ 2)
    (l : 1.0000001 * (∫ X, kin ψ X) + ev ψ Vu < U * ∫ X, ‖ψ X‖ ^ 2) : ∃ E ∈ ES, E < U := by
  obtain ⟨χ, sχ, cχ, χ0, sy⟩ : ∃ χ : Config 40 → ℂ, ContDiff ℝ (⊤ : ℕ∞) χ ∧ HasCompactSupport χ ∧ χ 0 = 1 ∧ ∀ (σ : Equiv.Perm (Fin 40)) X, χ (X ∘ σ) = χ X := by
    refine ⟨fun X => (Real.smoothTransition (1 - ∑ i, ‖X i‖ ^ 2) : ℝ), Complex.ofRealCLM.contDiff.comp (Real.smoothTransition.contDiff.comp
      (contDiff_const.sub (.sum fun i _ => (contDiff_apply ℝ _ i).norm_sq ℝ))), .intro (isCompact_closedBall 0 1) fun X hX => ?_, by simp,
      fun σ X => by simp only [Function.comp, Equiv.sum_comp σ fun i => ‖X i‖ ^ 2]⟩
    --> X : Config 40;  hX : X ∉ Metric.closedBall 0 1  ⊢ ↑(1 - ∑ i, ‖X i‖ ^ 2).smoothTransition = 0
    obtain ⟨i, hi⟩ : ∃ i, 1 < ‖X i‖ := by simpa [pi_norm_le_iff_of_nonneg] using hX
    rw [Real.smoothTransition.zero_of_nonpos, Complex.ofReal_zero]
    --> ⊢ 1 - ∑ i, ‖X i‖ ^ 2 ≤ 0
    nlinarith [single_le_sum (f := fun i => ‖X i‖ ^ 2) (fun _ _ => sq_nonneg _) (mem_univ i)]
  have s (r : ℝ) : ContDiff ℝ (⊤ : ℕ∞) fun X => χ (r • X) := sχ.comp (contDiff_const_smul r)
  have lim {V : Config 40 → ℝ} {f g : Config 40 → ℂ} (hV : Bd V) (hf : Tm f) (hg : Tm g) (v) :
      Tendsto (fun r : ℝ => ∫ X, V X * ‖χ (r • X) * f X + r * fderiv ℝ χ (r • X) v * g X‖ ^ 2) (𝓝 0) (𝓝 (∫ X, V X * ‖f X‖ ^ 2)) := by
    have c1 := sχ.continuous; have c2 := sχ.continuous_fderiv (by simp)
    --> c1 : Continuous χ;  c2 : Continuous (fderiv ℝ χ)
    obtain ⟨A, hA⟩ := (tm_cs c1 cχ).1.2
    --> A : ℝ;  hA : ∀ (x : Config 40), ‖χ x‖ ≤ A
    obtain ⟨B, hB⟩ := (tm_cs (by fun_prop) (cχ.fderiv_apply ℝ v)).1.2
    --> B : ℝ;  hB : ∀ (x : Config 40), ‖(fderiv ℝ χ x) v‖ ≤ B
    have m1 := hV.1.measurable; have m2 := hf.1.1.measurable; have m3 := hg.1.1.measurable
    --> m1 : Measurable V;  m2 : Measurable f;  m3 : Measurable g
    have T : Tm fun X => A * ‖f X‖ + 1 * B * ‖g X‖ := (Tm.cmul ⟨hf.1.norm, hf.2.norm⟩ _).add (Tm.cmul ⟨hg.1.norm, hg.2.norm⟩ _)
    refine tendsto_integral_filter_of_dominated_convergence _ (.of_forall fun r => Measurable.aestronglyMeasurable (by fun_prop))
      ?_ (hV.norm.int (T.mul T.1).2) (.of_forall fun X => Continuous.tendsto' (by fun_prop) _ _ (by simp [χ0]))
    --> ⊢ ∀ᶠ (n : ℝ) in 𝓝 0, ∀ᵐ (a : Config 40), ‖V a * ‖χ (n • a) * f a + ↑n * (fderiv ℝ χ (n • a)) v * g a‖ ^ 2‖ ≤ ‖V a‖ * ((A * ‖f a‖ + 1 * B * ‖g a‖) * (A * ‖f a‖ + 1 * B * ‖g a‖))
    filter_upwards [Metric.closedBall_mem_nhds 0 one_pos] with r hr
    --> r : ℝ;  hr : r ∈ Metric.closedBall 0 1
    --> ⊢ ∀ᵐ (a : Config 40), ‖V a * ‖χ (r • a) * f a + ↑r * (fderiv ℝ χ (r • a)) v * g a‖ ^ 2‖ ≤ …
    refine .of_forall fun X => norm_mul_le_of_le le_rfl ?_
    --> X : Config 40
    --> ⊢ ‖‖χ (r • X) * f X + ↑r * (fderiv ℝ χ (r • X)) v * g X‖ ^ 2‖ ≤ (A * ‖f X‖ + 1 * B * ‖g X‖) * (A * ‖f X‖ + 1 * B * ‖g X‖)
    rw [norm_pow, norm_norm, ← sq]; gcongr
    --> ⊢ ‖χ (r • X) * f X + ↑r * (fderiv ℝ χ (r • X)) v * g X‖ ≤ A * ‖f X‖ + 1 * B * ‖g X‖
    exact norm_add_le_of_le (norm_mul_le_of_le (hA _) le_rfl) (norm_mul_le_of_le (norm_mul_le_of_le (by simpa using hr) (hB _)) le_rfl)
  have l1 {V} (hV : Bd V) := lim hV t .zero 0
  --> l1 : ∀ {V : Config 40 → ℝ}, Bd V → Tendsto (fun r => ∫ (X : Config 40), V X * ‖χ (r • X) * ψ X + ↑r * (fderiv ℝ χ (r • X)) 0 * 0‖ ^ 2) (𝓝 0) (𝓝 (∫ (X : Config 40), V X * ‖ψ X‖ ^ 2))
  simp only [mul_zero, add_zero] at l1
  --> l1 : ∀ {V : Config 40 → ℝ}, Bd V → Tendsto (fun r => ∫ (X : Config 40), V X * ‖χ (r • X) * ψ X‖ ^ 2) (𝓝 0) …
  have l0 := l1 (.const 1)
  --> l0 : Tendsto (fun r => ∫ (X : Config 40), 1 * ‖χ (r • X) * ψ X‖ ^ 2) (𝓝 0) (𝓝 (∫ (X : Config 40), 1 * ‖ψ X‖ ^ 2))
  simp only [one_mul] at l0
  --> l0 : Tendsto (fun r => ∫ (X : Config 40), ‖χ (r • X) * ψ X‖ ^ 2) (𝓝 0) (𝓝 (∫ (X : Config 40), ‖ψ X‖ ^ 2))
  have st (r : ℝ) (hr : r ≠ 0) : St fun X => χ (r • X) * ψ X := ⟨(s r).mul sm, (cχ.comp_smul hr).mul_right, fun i j n X => by
    --> r : ℝ;  hr : r ≠ 0;  i j : Fin 40;  n : i ≠ j;  X : Fin 40 → Space
    --> ⊢ χ (r • X ∘ ⇑(Equiv.swap i j)) * ψ (X ∘ ⇑(Equiv.swap i j)) = -(χ (r • X) * ψ X)
    simp only [alt i j n, mul_neg]; rw [← sy (Equiv.swap i j) (r • X)]; /-> ⊢ -(χ (r • X ∘ ⇑(Equiv.swap i j)) * ψ X) = -(χ ((r • X) ∘ ⇑(Equiv.swap i j)) * ψ X) -/ rfl⟩
  have ke {ψ} (h : ∀ i k, Tm (Dk ψ i k)) : ∫ X, kin ψ X = ∑ i, ∑ k, ∫ X, 2⁻¹ * ‖Dk ψ i k X‖ ^ 2 := by
    unfold kin; rw [integral_finsetSum _ fun i _ => integrable_finsetSum _ fun k _ => (h i k).sq.div_const _]; sc i hi
    --> i : Fin 40;  hi : i ∈ univ
    --> ⊢ ∫ (a : Config 40), ∑ i_1, ‖Dk ψ i i_1 a‖ ^ 2 / 2 = ∑ k, ∫ (X : Config 40), 2⁻¹ * ‖Dk ψ i k X‖ ^ 2
    rw [integral_finsetSum _ fun k _ => (h i k).sq.div_const _]; /-> ⊢ ∑ i_1, ∫ (a : Config 40), ‖Dk ψ i i_1 a‖ ^ 2 / 2 = ∑ k, ∫ (X : Config 40), 2⁻¹ * ‖Dk ψ i k X‖ ^ 2 -/ simp only [div_eq_inv_mul]
  rw [ke tD] at l
  --> l : (1.0000001 * ∑ i, ∑ k, ∫ (X : Config 40), 2⁻¹ * ‖Dk ψ i k X‖ ^ 2) + ev ψ Vu < U * ∫ (X : Config 40), ‖ψ X‖ ^ 2
  obtain ⟨r, ⟨a, b⟩, hr⟩ := ((((((tendsto_finsetSum univ fun i _ => tendsto_finsetSum univ fun k _ => lim (.const 2⁻¹) (tD i k) t (unitOf i k)).const_mul 1.0000001).add
    (l1 bd_Vu)).eventually_lt (l0.const_mul U) l).and (l0.eventually_const_lt p)).filter_mono (nhdsWithin_le_nhds (s := {0}ᶜ))).and self_mem_nhdsWithin |>.exists
  --> r : ℝ;  hr : r ∉ {0}
  --> a : (1.0000001 * ∑ c, ∑ c_1, ∫ (X : Config 40), 2⁻¹ * ‖χ (r • X) * Dk ψ c c_1 X + ↑r * (fderiv ℝ χ (r • X)) (unitOf c c_1) * ψ X‖ ^ 2) + ∫ (X : Config 40), Vu X * ‖χ (r • X) * ψ X‖ ^ 2 < U * ∫ (X : Config 40), ‖χ (r • X) * ψ X‖ ^ 2
  --> b : 0 < ∫ (X : Config 40), ‖χ (r • X) * ψ X‖ ^ 2
  refine (st r hr).upper b (((st r hr).En_le hG).trans_lt ?_)
  --> ⊢ (1.0000001 * ∫ (X : Config 40), kin (fun X => χ (r • X) * ψ X) X) + ev (fun X => χ (r • X) * ψ X) Vu < U * ∫ (X : Config 40), ‖χ (r • X) * ψ X‖ ^ 2
  rw [ke (st r hr).tmD]; simp only [Dk_mul (s r) sm, fderiv_comp_smul, ContinuousLinearMap.smul_apply, Complex.real_smul]; /-> ⊢ (1.0000001 * ∑ x, ∑ x_1, ∫ (X : Config 40), 2⁻¹ * ‖χ (r • X) * Dk ψ x x_1 X + ↑r * (fderiv ℝ χ (r • X)) (unitOf x x_1) * ψ X‖ ^ 2) + ev (fun X => χ (r • X) * ψ X) Vu < … -/ exact a
end NS
end
end

-- Module Low
section
noncomputable section
set_option autoImplicit false
set_option maxHeartbeats 400000
namespace NS
open QM Finset ComplexConjugate Numerics
open scoped RealInnerProductSpace
open Complex (normSq)
variable {F : Type*} [NormedAddCommGroup F] [NormedSpace ℝ F] [MeasureSpace F] [BorelSpace F]
  [FiniteDimensional ℝ F] [(volume : Measure F).IsAddHaarMeasure] (S : Sys F) (Ψ : H F)

theorem Kd_eq {d} (hd : d < 168) (D s n v t m u) : (if d < 19 then Kd d D s n v t m u else 0) =
    ∑ k ∈ range 168, ∑ j ∈ range 10, 2 * (nuw D / 168) * (L1T k D s n v j * L1T k D t m u j) * cosk k (2 * d) := by
  trans Kd d D s n v t m u
  --> ⊢ (if d < 19 then Kd d D s n v t m u else 0) = Kd d D s n v t m u
  · refine ite_eq_left_iff.2 fun h => ?_
    --> h : ¬d < 19  ⊢ 0 = Kd d D s n v t m u
    have z (e) (he : e ∈ range 10) (f) (hf : f ∈ range 10) : tri d e f = 0 := by
      rw [mem_range] at he hf
      --> he : e < 10;  hf : f < 10
      have k (x : ℤ) (h0 : 0 < x) (h1 : x < 200) : ∑ k ∈ range 168, Real.cos (kk k * x) = 0 := by
        simpa [h0.ne'] using dct (n := 168) (sd := 1) rfl (d := x) (by omega)
      trans (∑ k ∈ range 168, (Real.cos (kk k * (d + e + f : ℤ)) + Real.cos (kk k * (d + e - f : ℤ)) + Real.cos (kk k * (d - e + f : ℤ)) + Real.cos (kk k * (d - e - f : ℤ)))) / 672
      --> ⊢ tri d e f = (∑ k ∈ range 168, (Real.cos (kk k * ↑(↑d + ↑e + ↑f)) + Real.cos (kk k * ↑(↑d + ↑e - ↑f)) + Real.cos (kk k * ↑(↑d - ↑e + ↑f)) + Real.cos (kk k * ↑(↑d - ↑e - ↑f)))) / 672
      · rw [tri, sum_div]; sc k hk; simp [cosk_eq, mul_add, mul_sub, Real.cos_add, Real.cos_sub]; /-> k : ℕ;  hk : k ∈ range 168  ⊢ (long) -/ ring
      --> ⊢ (∑ k ∈ range 168, (Real.cos (kk k * ↑(↑d + ↑e + ↑f)) + Real.cos (kk k * ↑(↑d + ↑e - ↑f)) + Real.cos (kk k * ↑(↑d - ↑e + ↑f)) + Real.cos (kk k * ↑(↑d - ↑e - ↑f)))) / 672 = 0
      simp (disch := omega) only [sum_add_distrib, k]; /-> ⊢ (0 + 0 + 0 + 0) / 672 = 0 -/ simp
    simp +contextual only [Kd, LTr, skip0, z, mul_zero, sum_const_zero, ite_self]
  --> ⊢ Kd d D s n v t m u = …
  simp only [Kd, LTr, L1T, skip0]; simp only [tri, sum_mul_sum]; simp only [mul_sum, sum_mul]; /-> ⊢ ∑ x ∈ range 10, ∑ x_1 ∈ range 10, ∑ x_2 ∈ range 10, ∑ i ∈ range 168, 2 * nuw D * (Le D s n v x x_1 * (Le D t m u x x_2 * (cosk i (2 * d) * cosk i (2 * x_1) * cosk i (2 * x_2) / 168))) = ∑ x ∈ range 168, ∑ x_1 ∈ range 10, ∑ x_2 ∈ range 10, ∑ i ∈ range 10, 2 * (nuw D / 168) * (Le D s n v x_1 x_2 * cosk x (2 * x_2) * (Le D t m u x_1 i * cosk x (2 * i))) * cosk x (2 * d) -/ ps [3, 0, 1, 2] <;> ring

def VS (i j : Fin 40) (X : F) : ℝ := lat (vsum · (normSq ((S.t i).get X - (S.t j).get X) / 750)) ((S.z i).get X) ((S.z j).get X)
theorem bd_VS (i j) : Bd (VS S i j) := by
  unfold VS; simp only [lat, bil_eq, vsum]
  --> ⊢ Bd fun X => ∑ z ∈ ZS, ∑ z' ∈ ZS, bs ((S.z i).get X - ↑z) * bs ((S.z j).get X - ↑z') * ∑ g ∈ range 16, vs (z - z').natAbs g * Real.exp (-gb g * (normSq ((S.t i).get X - (S.t j).get X) / 750))
  exact .sum _ fun _ => .sum _ fun _ => Bd.mul (by fun_prop) (.sum _ fun g => (Bd.const _).mul
    (bd_exp (by fun_prop) (fun _ => div_nonneg (Complex.normSq_nonneg _) (by norm_num)) (gb_pos g)))

theorem two_near (hF : Pair.Facts) {i j} (n : i ≠ j) {P Q : ℝ} (hP : HasSum (fun I => pen I.1 I.2 * ⟪an (S.t i) I Ψ, an (S.t i) I Ψ⟫) P)
    (hQ : HasSum (fun I => pen I.1 I.2 * ⟪an (S.t j) I Ψ, an (S.t j) I Ψ⟫) Q) :
    2 * ∑ D ∈ range 28, ∑ k ∈ range 168, ∑ cs ∈ range 2, ∑ m ∈ range 10, nuw D / 168 * ⟪Md S D k cs 0 1 (4 + m) i Ψ, Md S D k cs 0 1 (4 + m) j Ψ⟫ ≤
      mq (VS S i j) Ψ Ψ + P + Q := by
  obtain ⟨w, hw⟩ : ∃ w : ℕ → F → ℝ, ∀ d X, w d X =
    bil (fun a b => if (a - b).natAbs = d then chi 1 (fold a) * chi 1 (fold b) else 0) ((S.z i).get X) ((S.z j).get X) := ⟨_, fun _ _ => rfl⟩
  have bw (d) : Bd (w d) := by rw [funext (hw d)]; /-> ⊢ Bd fun x => bil (fun a b => if (a - b).natAbs = d then chi 1 (fold a) * chi 1 (fold b) else 0) ((S.z i).get x) ((S.z j).get x) -/ fun_prop
  have sw (c : ℕ → ℝ) (X) : ∑ d ∈ range 19, c d * w d X =
      bil (fun a b => (if (a - b).natAbs < 19 then c (a - b).natAbs else 0) * (chi 1 (fold a) * chi 1 (fold b))) ((S.z i).get X) ((S.z j).get X) := by
    simp only [hw, bil_sum, mul_ite, mul_zero, sum_ite_eq, mem_range, ite_mul, zero_mul]
  have c0 (a b) : 0 ≤ chi 1 a * chi 1 b := mul_nonneg (chi_mem ..).1 (chi_mem ..).1
  have c1 (a b) : chi 1 a * chi 1 b ≤ 1 := mul_le_one₀ (chi_mem ..).2 (chi_mem ..).1 (chi_mem ..).2
  refine le_trans (le_of_eq ?_) ((pair_bound hF (S.tt n) Ψ bw (fun d X => ?_) (fun X => ?_) (fun σ hσ d X y => ?_) hP hQ).trans ?_)
  --> ⊢ … = ∑ d ∈ range 19, ∑ D ∈ range 28, ∑ x ∈ XS D, ∑ y ∈ XS D, Kd d D x.fst x.snd.1 x.snd.2 y.fst y.snd.1 y.snd.2 * mq (w d) (a2 (S.t i) (S.t j) Ψ (fs x.fst x.snd.2, fs (y.fst + D) y.snd.1)) (a2 (S.t i) (S.t j) Ψ (fs (x.fst + D) x.snd.1, fs y.fst y.snd.2))
  · have e (k cs t n' s v t' m s' u) : ⟪EL S i (gz (chi 1) k cs) t n' s v Ψ, EL S j (gz (chi 1) k cs) t' m s' u Ψ⟫ =
        mq (fun X => gz (chi 1) k cs ((S.z i).get X) * gz (chi 1) k cs ((S.z j).get X)) (a2 (S.t i) (S.t j) Ψ (fs s v, fs t' m)) (a2 (S.t i) (S.t j) Ψ (fs t n', fs s' u)) := by
      simp only [EL, Module.End.mul_apply, (Pt.t (S := S) (lc_cr (S.t i) _)).swap (.t (lc_cr (S.t j) _)) n,
        (lc_an _ _).comm (lc_mz _ (bd_gz ..)) (S.tz _ _), mz_mz _ _ (bd_gz ..) (bd_gz ..), a2, (lc_an _ _).comm (lc_an _ _) (S.tt n)]
    simp only [Md_one, inner_ss, inner_mm, e, mul_sum]; symm; ps [1]; symm
    --> x✝¹ : ℕ;  x✝ : x✝¹ ∈ range 28  ⊢ (long)
    conv_rhs => simp only [sum_comm (s := range 19)]
    ps [3, 4]; rename_i D _ x _ y _
    --> D : ℕ;  x✝² : D ∈ range 28;  x : (_ : ℕ) × ℕ × ℕ;  x✝¹ : x ∈ XS D;  y : (_ : ℕ) × ℕ × ℕ
    --> x✝ : y ∈ XS D  ⊢ (long)
    have b (k cs i) : Bd fun X => gz (chi 1) k cs ((S.z i).get X) := (bd_gz ..).get _
    simp (disch := intros; fun_prop) only [← mq_cmul, ← mq_sum]; congr 1; ext X
    --> X : F
    --> ⊢ ∑ i_1 ∈ range 168, ∑ i_2 ∈ range 2, ∑ i_3 ∈ range 10, 2 * (nuw D / 168 * (L1T i_1 D x.fst x.snd.1 x.snd.2 i_3 * L1T i_1 D y.fst y.snd.1 y.snd.2 i_3 * (gz (chi 1) i_1 i_2 ((S.z i).get X) * gz (chi 1) i_1 i_2 ((S.z j).get X)))) = ∑ i ∈ range 19, Kd i D x.fst x.snd.1 x.snd.2 y.fst y.snd.1 y.snd.2 * w i X
    rw [sw]; simp only [sum_comm (s := range 2), ← mul_sum (range 2), sum_gz]
    simp only [bil_eq, mul_sum]; ps [2, 3]; rename_i a ha b hb
    --> a : ℤ;  ha : a ∈ ZS;  b : ℤ;  hb : b ∈ ZS  ⊢ (long)
    rw [Kd_eq (by rw [mem_ZS] at ha hb; omega)]; simp only [sum_mul, mul_sum]; ps [0, 1] <;> ring
  --> d : ℕ;  X : F  ⊢ 0 ≤ w d X
  · rw [hw, bil_eq]; /-> ⊢ 0 ≤ ∑ z ∈ ZS, ∑ z' ∈ ZS, bs ((S.z i).get X - ↑z) * bs ((S.z j).get X - ↑z') * if (z - z').natAbs = d then chi 1 (fold z) * chi 1 (fold z') else 0 -/ exact sum_nonneg fun _ _ => sum_nonneg fun _ _ => mul_nonneg (mul_nonneg (bs_nonneg _) (bs_nonneg _)) (by split_ifs; /-> x✝³ : ℤ;  x✝² : x✝³ ∈ ZS;  x✝¹ : ℤ;  x✝ : x✝¹ ∈ ZS;  h✝ : (x✝³ - x✝¹).natAbs = d  ⊢ 0 ≤ chi 1 (fold x✝³) * chi 1 (fold x✝¹) -/ exacts [c0 .., le_rfl])
  --> X : F  ⊢ ∑ d ∈ range 19, w d X ≤ 1
  · have := sw (fun _ => 1) X; simp only [one_mul] at this
    --> this : ∑ x ∈ range 19, w x X = bil (fun a b => (if (a - b).natAbs < 19 then 1 else 0) * (chi 1 (fold a) * chi 1 (fold b))) ((S.z i).get X) ((S.z j).get X)
    rw [this]; /-> ⊢ bil (fun a b => (if (a - b).natAbs < 19 then 1 else 0) * (chi 1 (fold a) * chi 1 (fold b))) ((S.z i).get X) ((S.z j).get X) ≤ 1 -/ exact bil_le_one (fun a b => by split_ifs <;> simp [c1]) _ _
  --> σ : ℝ;  hσ : σ * σ = 1;  d : ℕ;  X : F;  y : ℂ  ⊢ w d ((rot ⋯ σ hσ).put X y) = w d X
  · have this (l : Fin 40) : (S.z l).get ((rot (S.tt n) σ hσ).put X y) = (S.z l).get X := by
      rw [Slice.put]; generalize y - _ = y; /-> ⊢ (S.z l).get (X + (rot ⋯ σ hσ).embed y) = (S.z l).get X -/ simp [rot, (S.tz _ l).2]
    simp only [hw, this]
  --> ⊢ mq (fun x => ∑ d ∈ range 19, w d x * vsum d (normSq ((S.t i).get x - (S.t j).get x) / 750)) Ψ Ψ + P + Q ≤ mq (VS S i j) Ψ Ψ + P + Q
  gcongr
  --> ⊢ … ≤ mq (VS S i j) Ψ Ψ
  refine mq_mono (.sum _ fun d => (bw d).mul (.sum _ fun g => (Bd.const _).mul
    (bd_exp (by fun_prop) (fun _ => div_nonneg (Complex.normSq_nonneg _) (by norm_num)) (gb_pos g)))) (bd_VS S i j) (fun X => ?_) _
  --> X : F
  --> ⊢ ∑ i_1 ∈ range 19, w i_1 X * ∑ i_2 ∈ range 16, vs i_1 i_2 * Real.exp (-gb i_2 * (normSq ((S.t i).get X - (S.t j).get X) / 750)) ≤ VS S i j X
  simp only [mul_comm (w _ X)]; rw [sw, VS, lat, bil_eq, bil_eq]
  --> ⊢ ∑ z ∈ ZS, ∑ z' ∈ ZS, bs ((S.z i).get X - ↑z) * bs ((S.z j).get X - ↑z') * ((if (z - z').natAbs < 19 then ∑ i_1 ∈ range 16, vs (z - z').natAbs i_1 * Real.exp (-gb i_1 * …) else 0) * (chi 1 (fold z) * chi 1 (fold z'))) ≤ ∑ z ∈ ZS, ∑ z' ∈ ZS, bs ((S.z i).get X - ↑z) * bs ((S.z j).get X - ↑z') * vsum (z - z').natAbs (normSq ((S.t i).get X - (S.t j).get X) / 750)
  refine sum_le_sum fun _ _ => sum_le_sum fun _ _ => mul_le_mul_of_nonneg_left ?_ (mul_nonneg (bs_nonneg _) (bs_nonneg _))
  --> x✝³ : ℤ;  x✝² : x✝³ ∈ ZS;  x✝¹ : ℤ;  x✝ : x✝¹ ∈ ZS
  --> ⊢ (if (x✝³ - x✝¹).natAbs < 19 then ∑ i_1 ∈ range 16, vs (x✝³ - x✝¹).natAbs i_1 * … else 0) * (chi 1 (fold x✝³) * chi 1 (fold x✝¹)) ≤ vsum (x✝³ - x✝¹).natAbs …
  split_ifs; /-> h✝ : (x✝³ - x✝¹).natAbs < 19  ⊢ (∑ i_1 ∈ range 16, …) * … ≤ … -/ exacts [mul_le_of_le_one_right (vsum_nonneg ..) (c1 ..), by simpa using vsum_nonneg ..]

def R1 (i : Fin 40) : ℝ := ∑ D ∈ range 28, ∑ k ∈ range 168, ∑ cs ∈ range 2, ∑ g ∈ range 2, nuw D / 168 * ∑ a ∈ range (mo (nq k)), ∑ b ∈ range (mo (nq k)),
  (if a < 4 ∧ b < 4 then 0 else (if a = b then 1 / 2 else 0) + sg g * Ym (min D 16) k a b) * ⟪Md S D k cs g (grp a) a i Ψ, Md S D k cs g (grp b) b i Ψ⟫

theorem one_body (K : KF) (hS : Sec.Facts) (hR : Rad.Facts) (i) {L : ℝ} (hL : HasSum (fun I : ℕ × ℕ => I.1 * ⟪an (S.t i) I Ψ, an (S.t i) I Ψ⟫) L)
    {Ψ' : H F} (hd : Der (S.z i) Ψ Ψ') : ∃ P, HasSum (fun I => pen I.1 I.2 * ⟪an (S.t i) I Ψ, an (S.t i) I Ψ⟫) P ∧
    R1 S Ψ i + 39 * P ≤ 1499.999 * L + 45000 / 49 * ⟪Ψ', Ψ'⟫ + mq (U1 (S.t i) (S.z i)) Ψ Ψ +
      ∑ k ∈ range 168, ∑ m ∈ range 10, hD k m / 168 * ⟪Md S 0 k 0 0 1 (4 + m) i Ψ, Ψ⟫ +
      ∑ s ∈ range 28, (∑ p ∈ range 2, ∑ a ∈ range 12, ⟪An S i s (pf s p a) Ψ, An S i s (pf s p a) Ψ⟫) / 2 := by
  have nn (I) := real_inner_self_nonneg (x := an (S.t i) I Ψ)
  --> nn : ∀ (I : ℕ × ℕ), 0 ≤ ⟪(an (S.t i) I) Ψ, (an (S.t i) I) Ψ⟫
  obtain ⟨P, hP⟩ : Summable fun I : ℕ × ℕ => pen I.1 I.2 * ⟪an (S.t i) I Ψ, an (S.t i) I Ψ⟫ :=
    ((hL.mul_left 11).add (an_sum (S.t i) Ψ)).summable.of_nonneg_of_le (fun I => mul_nonneg (pen_nonneg ..) (nn I)) fun ⟨n, j⟩ => by
      --> x✝ : ℕ × ℕ;  n j : ℕ
      --> ⊢ pen (n, j).1 (n, j).2 * ⟪(an (S.t i) (n, j)) Ψ, (an (S.t i) (n, j)) Ψ⟫ ≤ 11 * (↑(n, j).1 * ⟪(an (S.t i) (n, j)) Ψ, (an (S.t i) (n, j)) Ψ⟫) + ⟪(an (S.t i) (n, j)) Ψ, (an (S.t i) (n, j)) Ψ⟫
      have : pen n j ≤ 11 * n + 1 := by
        simp only [pen, inF_iff]; split_ifs with a; swap; /-> a : ¬(n ≤ j + 2 ∧ j + 2 - n < 28 ∧ min n j < nV (j + 2 - n))  ⊢ 2e-5 + 11 * ↑n ≤ 11 * ↑n + 1 -/ · linarith
        --> a : n ≤ j + 2 ∧ j + 2 - n < 28 ∧ min n j < nV (j + 2 - n)
        --> ⊢ 2e-5 + |pnD (j + 2 - n) (min n j)| ≤ 11 * ↑n + 1
        have := (hR.1 _ a.2.1).2 _ a.2.2
        --> this : |pnD (j + 2 - n) (min n j)| ≤ 5e-3 + ↑(min n j + (2 - (j + 2 - n)))
        rw [show min n j + (2 - (j + 2 - n)) = n by omega] at this; /-> this : |pnD (j + 2 - n) (min n j)| ≤ 5e-3 + ↑n -/ linarith [n.cast_nonneg (α := ℝ)]
      linarith [mul_le_mul_of_nonneg_right this (nn (n, j))]
  have su (s : ℕ) : Summable fun I : ℕ × ℕ => if I.1 ≤ I.2 + 2 ∧ I.2 + 2 - I.1 = s ∧ nV s ≤ min I.1 I.2 then ⟪an (S.t i) I Ψ, an (S.t i) I Ψ⟫ else 0 :=
    (an_sum (S.t i) Ψ).summable.of_nonneg_of_le (fun I => by split_ifs; exacts [nn I, le_rfl]) fun I => by split_ifs; /-> s : ℕ;  I : ℕ × ℕ;  h✝ : I.1 ≤ I.2 + 2 ∧ I.2 + 2 - I.1 = s ∧ nV s ≤ min I.1 I.2  ⊢ ⟪(an (S.t i) I) Ψ, (an (S.t i) I) Ψ⟫ ≤ ⟪(an (S.t i) I) Ψ, (an (S.t i) I) Ψ⟫ -/ exacts [le_rfl, nn I]
  choose τ hτ using su
  --> τ : ℕ → ℝ
  --> hτ : ∀ (s : ℕ), HasSum (fun I => if I.1 ≤ I.2 + 2 ∧ I.2 + 2 - I.1 = s ∧ nV s ≤ min I.1 I.2 then ⟪(an (S.t i) I) Ψ, (an (S.t i) I) Ψ⟫ else 0) (τ s)
  have a := one_total S Ψ K i (τ := τ) fun s R => by
    --> s R : ℕ  ⊢ ∑ ν ∈ Ico (nV s) R, ⟪(an (S.t i) (fs s ν)) Ψ, (an (S.t i) (fs s ν)) Ψ⟫ ≤ τ s
    refine le_trans (le_of_eq ?_) (sum_le_hasSum ((Ico (nV s) R).image (fs s)) (fun I _ => by split_ifs; exacts [nn I, le_rfl]) (hτ s))
    --> ⊢ … = ∑ i_1 ∈ image (fs s) (Ico (nV s) R), if i_1.1 ≤ i_1.2 + 2 ∧ i_1.2 + 2 - i_1.1 = s ∧ nV s ≤ min i_1.1 i_1.2 then ⟪(an (S.t i) i_1) Ψ, (an (S.t i) i_1) Ψ⟫ else 0
    rw [sum_image fun a _ b _ h => (fs_inj.1 h).2]; sc ν hν; /-> ν : ℕ;  hν : ν ∈ Ico (nV s) R  ⊢ … = if (fs s ν).1 ≤ (fs s ν).2 + 2 ∧ (fs s ν).2 + 2 - (fs s ν).1 = s ∧ nV s ≤ min (fs s ν).1 (fs s ν).2 then ⟪(an (S.t i) (fs s ν)) Ψ, (an (S.t i) (fs s ν)) Ψ⟫ else 0 -/ rw [if_pos ⟨by simp only [fs]; omega, fs_sec .., (fs_min s ν).symm ▸ (mem_Ico.1 hν).1⟩]
  --> a : ∑ D ∈ range 28, ∑ k ∈ range 168, ∑ cs ∈ range 2, ∑ g ∈ range 2, nuw D / 168 * ∑ a ∈ range (mo (nq k)), ∑ b ∈ range (mo (nq k)), (if a < 4 ∧ b < 4 then 0 else (if a = b then 1 / 2 else 0) + sg g * Ym (min D 16) k a b) * ⟪(Md S D k cs g (grp a) a i) Ψ, (Md S D k cs g (grp b) b i) Ψ⟫ ≤ ∑ s ∈ range 28, (Qs (S.z i) (fun ν => (an (S.t i) (fs s ν)) Ψ) s + csT s * τ s)
  have b := radial_bound hR (S.tz i i) Ψ ((((hL.mul_left 1499.999).sub (hP.mul_left 39)).sub
    (hasSum_sum (s := range 28) fun s _ => (hτ s).mul_left (csT s))).congr_fun fun I => by
      --> I : ℕ × ℕ
      --> ⊢ DR I.1 I.2 * … = 1499.999 * (↑I.1 * ⟪(an (S.t i) I) Ψ, (an (S.t i) I) Ψ⟫) - 39 * (pen I.1 I.2 * ⟪(an (S.t i) I) Ψ, (an (S.t i) I) Ψ⟫) - ∑ i_1 ∈ range 28, csT i_1 * if I.1 ≤ I.2 + 2 ∧ I.2 + 2 - I.1 = i_1 ∧ nV i_1 ≤ min I.1 I.2 then ⟪(an (S.t i) I) Ψ, (an (S.t i) I) Ψ⟫ else 0
      simp only [DR, sub_mul, mul_assoc, ite_and, mul_ite, mul_zero, sum_ite_irrel, sum_const_zero, sum_ite_eq, mem_range, ite_mul, zero_mul])
  --> b : ∑ s ∈ range 28, ∑ x ∈ range (nV s), ∑ y ∈ range (nV s), mq (fun X => WR s x y ((S.z i).get X)) ((an (S.t i) (fs s x)) Ψ) ((an (S.t i) (fs s y)) Ψ) ≤ mq (U1 (S.t i) (S.z i)) Ψ Ψ - mq (fun X => Wf 28 0 0 ((S.z i).get X)) Ψ Ψ + (1499.999 * L - 39 * P - ∑ i ∈ range 28, csT i * τ i)
  have c := sum_le_sum (s := range 28) fun s hs => sector_bound (S.z i) (fun ν => an (S.t i) (fs s ν) Ψ) (fun ν => an (S.t i) (fs s ν) Ψ') K hS (mem_range.1 hs)
    fun _ => hd.rk (S.tz i i) (tm_ph _) (tm_ph _).cj
  have d := far_bessel hS (S.tz i i) hd
  --> d : ∑ s ∈ range 28, ∑ x ∈ range (nV s), (45000 / 49 * ⟪(an (S.t i) (fs s x)) Ψ', (an (S.t i) (fs s x)) Ψ'⟫ + mq (fun X => Wf 28 0 0 ((S.z i).get X)) ((an (S.t i) (fs s x)) Ψ) ((an (S.t i) (fs s x)) Ψ)) ≤ 45000 / 49 * ⟪Ψ', Ψ'⟫ + mq (fun X => Wf 28 0 0 ((S.z i).get X)) Ψ Ψ
  refine ⟨P, hP, ?_⟩
  --> ⊢ R1 S Ψ i + 39 * P ≤ 1499.999 * L + 45000 / 49 * ⟪Ψ', Ψ'⟫ + mq (U1 (S.t i) (S.z i)) Ψ Ψ + ∑ k ∈ range 168, ∑ m ∈ range 10, hD k m / 168 * ⟪(Md S 0 k 0 0 1 (4 + m) i) Ψ, Ψ⟫ + ∑ s ∈ range 28, (∑ p ∈ range 2, ∑ a ∈ range 12, ⟪(An S i s (pf s p a)) Ψ, (An S i s (pf s p a)) Ψ⟫) / 2
  simp +contextual only [mq_WR, sum_sub_distrib, sum_ite_eq, if_true] at b
  rw [← R1, sum_add_distrib] at a; simp only [sum_add_distrib, ← mul_sum] at c d
  --> a : R1 S Ψ i ≤ ∑ x ∈ range 28, Qs (S.z i) (fun ν => (an (S.t i) (fs x ν)) Ψ) x + ∑ x ∈ range 28, csT x * τ x
  --> d : 45000 / 49 * ∑ i_1 ∈ range 28, ∑ i_2 ∈ range (nV i_1), ⟪(an (S.t i) (fs i_1 i_2)) Ψ', (an (S.t i) (fs i_1 i_2)) Ψ'⟫ + ∑ x ∈ range 28, ∑ x_1 ∈ range (nV x), mq … ((an (S.t i) (fs x x_1)) Ψ) ((an (S.t i) (fs x x_1)) Ψ) ≤ …
  rw [mean_one]; simp only [An_apply]; /-> ⊢ R1 S Ψ i + 39 * P ≤ … + ∑ s ∈ range 28, ∑ x ∈ range (nV s), ∑ y ∈ range (nV s), mq (fun X => HAf s x y ((S.z i).get X)) ((an (S.t i) (fs s x)) Ψ) ((an (S.t i) (fs s y)) Ψ) + ∑ x ∈ range 28, (∑ x_1 ∈ range 2, ∑ x_2 ∈ range 12, ⟪∑ ν ∈ range (nV x), (az (S.z i) (pf x x_1 x_2 ν)) ((an (S.t i) (fs x ν)) Ψ), ∑ ν ∈ range (nV x), (az (S.z i) (pf x x_1 x_2 ν)) ((an (S.t i) (fs x ν)) Ψ)⟫) / 2 -/ linarith

theorem two_body (K : KF) (hF : Pair.Facts) (hT : Two.Facts) (h : Anti S Ψ) (n1 : ⟪Ψ, Ψ⟫ = 1) {P : Fin 40 → ℝ}
    (hP : ∀ i, HasSum (fun I => pen I.1 I.2 * ⟪an (S.t i) I Ψ, an (S.t i) I Ψ⟫) (P i)) :
    0 ≤ mq (fun X => (∑ i, ∑ j, VK S i j X) / 2 - ∑ i, UK S i X + eWide) Ψ Ψ + (pairs (fun i j => (mq (VS S i j) Ψ Ψ + P i + P j) / 2) -
      ∑ i, ∑ k ∈ range 168, ∑ m ∈ range 10, hD k m / 168 * ⟪Md S 0 k 0 0 1 (4 + m) i Ψ, Ψ⟫ + eNear) + 0 + ∑ i, R1 S Ψ i := by
  let f (D k cs q m : ℕ) := if q = 0 then ⟪∑ i, Md S D k cs 0 q m i Ψ - hsh D k cs q m • Ψ, ∑ i, Md S D k cs 0 q m i Ψ - hsh D k cs q m • Ψ⟫ else
    pairs (fun i j => ⟪Md S D k cs 0 q m i Ψ, Md S D k cs 0 q m j Ψ⟫) - 2 * hsh D k cs q m * ∑ i, ⟪Md S D k cs 0 q m i Ψ, Ψ⟫ + hsh D k cs q m ^ 2
  have a := sum_nonneg (s := range 28) fun D _ => sum_nonneg (s := range 168) fun k hk => sum_nonneg (s := range 2) fun cs _ =>
    mul_nonneg (show 0 ≤ nuw D / 168 by linarith [nuw_pos D]) <| mixing (S := S) n1 (A := fun g m => Md S D k cs g (grp m) m) (fun _ _ => pt_Md S ..)
      (Ym_symm (min D 16) k) (K.Y k (mem_range.1 hk) _ (by omega)) (fun a ha b hb i => by
        --> D : ℕ;  x✝¹ : D ∈ range 28;  k : ℕ;  hk : k ∈ range 168;  cs : ℕ;  x✝ : cs ∈ range 2;  a : ℕ
        --> ha : a < 4;  b : ℕ;  hb : b < 4;  i : Fin 40
        --> ⊢ ⟪(Md S D k cs 0 (grp a) a i) Ψ, (Md S D k cs 0 (grp b) b i) Ψ⟫ = ⟪(Md S D k cs 1 (grp a) a i) Ψ, (Md S D k cs 1 (grp b) b i) Ψ⟫
        have e (m ζ t) : fK k cs 1 D m ζ t = conj (fK k cs 0 D m ζ t) := by
          simp only [fK, map_sum, map_mul, Complex.conj_ofReal, conj_fm, so, si, if_true, one_ne_zero, if_false]
        rw [real_inner_comm]; simp only [K.grp0 ha, K.grp0 hb, inner_re, f_Md, e, map_mul, Complex.conj_conj]; congr 2; ext; /-> x✝ : F  ⊢ (starRingEnd ℂ) (fK k cs 0 D b ((S.t i).get x✝) ((S.z i).get x✝)) * (starRingEnd ℂ) (Ψ.f x✝) * (fK k cs 0 D a ((S.t i).get x✝) ((S.z i).get x✝) * Ψ.f x✝) = fK k cs 0 D a ((S.t i).get x✝) ((S.z i).get x✝) * (starRingEnd ℂ) (Ψ.f x✝) * ((starRingEnd ℂ) (fK k cs 0 D b ((S.t i).get x✝) ((S.z i).get x✝)) * Ψ.f x✝) -/ ring)
      fun m => hsh D k cs (grp m) m
  simp only [mul_add (nuw _ / 168), sum_add_distrib] at a
  refine a.trans (add_le_add ?_ (le_of_eq ?_)); swap
  --> ⊢ ∑ x ∈ range 28, ∑ x_1 ∈ range 168, ∑ x_2 ∈ range 2, nuw x / 168 * ∑ i, ∑ g ∈ range 2, ∑ a ∈ range (mo (nq x_1)), ∑ b ∈ range (mo (nq x_1)), (if a < 4 ∧ b < 4 then 0 else (if a = b then 1 / 2 else 0) + sg g * Ym (min x 16) x_1 a b) * ⟪(Md S x x_1 x_2 g (grp a) a i) Ψ, (Md S x x_1 x_2 g (grp b) b i) Ψ⟫ = ∑ i, R1 S Ψ i
  · simp only [R1, mul_sum]; ps [3] <;> rfl
  clear a
  trans ∑ q ∈ range (2 + nR), ∑ D ∈ range 28, ∑ k ∈ range (2 * hq q), ∑ cs ∈ range 2, nuw D / 168 * ∑ j ∈ range (lenq q), f D k cs q (mo q + j)
  · apply ge_of_eq; rw [sum_congr rfl fun q h => sum_congr rfl fun D _ => (sum_lt (K.hq_le (mem_range.1 h)) _).symm]
    ps [1, 2]; rename_i D _ k hk; simp only [ite_sum_zero]; ps [1]; rename_i cs _
    --> D : ℕ;  x✝¹ : D ∈ range 28;  k : ℕ;  hk : k ∈ range 168;  cs : ℕ;  x✝ : cs ∈ range 2  ⊢ (long)
    simp only [← mul_ite_zero, ← mul_sum]; congr 1
    rw [← K.modes (mem_range.1 hk) (f D k cs)]; sc m hm; /-> m : ℕ;  hm : m ∈ range (mo (nq k))  ⊢ f D k cs (grp m) m = if m < 4 then ⟪∑ i, (Md S D k cs 0 (grp m) m i) Ψ - hsh D k cs (grp m) m • Ψ, ∑ i, (Md S D k cs 0 (grp m) m i) Ψ - hsh D k cs (grp m) m • Ψ⟫ else (pairs fun i j => ⟪(Md S D k cs 0 (grp m) m i) Ψ, (Md S D k cs 0 (grp m) m j) Ψ⟫) - 2 * hsh D k cs (grp m) m * ∑ i, ⟪(Md S D k cs 0 (grp m) m i) Ψ, Ψ⟫ + hsh D k cs (grp m) m ^ 2 -/ simp only [f, K.grp_iff (mem_range.1 hk) (mem_range.1 hm)]
  --> ⊢ ∑ q ∈ range (2 + nR), ∑ D ∈ range 28, ∑ k ∈ range (2 * hq q), ∑ cs ∈ range 2, nuw D / 168 * ∑ j ∈ range (lenq q), f D k cs q (mo q + j) ≤ …
  have m1 : mo 1 = 4 := by rw [(K.g 0 (by omega)).1, K.mo0, K.l0]
  rw [sum_range_add, sum2]; refine add_le_add (add_le_add ?_ ?_) (sum_nonpos fun r hr => ?_)
  --> ⊢ ∑ D ∈ range 28, ∑ k ∈ range (2 * hq 0), ∑ cs ∈ range 2, nuw D / 168 * ∑ j ∈ range (lenq 0), f D k cs 0 (mo 0 + j) ≤ …
  · simp only [K.h0, K.l0, K.mo0, zero_add, f, if_true]; /-> ⊢ ∑ x ∈ range 28, ∑ x_1 ∈ range (2 * 84), ∑ x_2 ∈ range 2, nuw x / 168 * ∑ x_3 ∈ range 4, ⟪∑ i, (Md S x x_1 x_2 0 0 x_3 i) Ψ - hsh x x_1 x_2 0 x_3 • Ψ, ∑ i, (Md S x x_1 x_2 0 0 x_3 i) Ψ - hsh x x_1 x_2 0 x_3 • Ψ⟫ ≤ … -/ exact two_wide S Ψ K
  --> ⊢ ∑ D ∈ range 28, ∑ k ∈ range (2 * hq 1), ∑ cs ∈ range 2, nuw D / 168 * ∑ j ∈ range (lenq 1), f D k cs 1 (mo 1 + j) ≤ … + eNear
  · simp only [K.h1, K.l1, m1, f, one_ne_zero, if_false, sum_add_distrib, sum_sub_distrib, mul_add, mul_sub, Nat.reduceMul]
    refine add_le_add (sub_le_sub ?_ (le_of_eq ?_)) (le_of_eq ?_)
    --> ⊢ (∑ x ∈ range 28, ∑ x_1 ∈ range 168, ∑ x_2 ∈ range 2, nuw x / 168 * ∑ x_3 ∈ range 10, pairs fun i j => ⟪(Md S x x_1 x_2 0 1 (4 + x_3) i) Ψ, (Md S x x_1 x_2 0 1 (4 + x_3) j) Ψ⟫) ≤ pairs …
    · refine le_trans (le_of_eq ?_) (sum_le_sum fun i _ => sum_le_sum fun j hj => (le_div_iff₀' two_pos).2 (two_near S Ψ hF (ne_of_mem_erase hj).symm (hP i) (hP j)))
      --> ⊢ … = ∑ i, ∑ i_1 ∈ univ.erase i, ∑ D ∈ range 28, ∑ k ∈ range 168, ∑ cs ∈ range 2, ∑ m ∈ range 10, nuw D / 168 * ⟪(Md S D k cs 0 1 (4 + m) i) Ψ, (Md S D k cs 0 1 (4 + m) i_1) Ψ⟫
      simp only [pairs, mul_sum]; /-> ⊢ ∑ x ∈ range 28, ∑ x_1 ∈ range 168, ∑ x_2 ∈ range 2, ∑ x_3 ∈ range 10, ∑ x_4, ∑ i ∈ univ.erase x_4, nuw x / 168 * ⟪(Md S x x_1 x_2 0 1 (4 + x_3) x_4) Ψ, (Md S x x_1 x_2 0 1 (4 + x_3) i) Ψ⟫ = … -/ ps [4, 5] <;> rfl
    --> ⊢ … = ∑ x ∈ range 28, ∑ x_1 ∈ range 168, ∑ x_2 ∈ range 2, nuw x / 168 * ∑ x_3 ∈ range 10, 2 * hsh x x_1 x_2 1 (4 + x_3) * ∑ i, ⟪(Md S x x_1 x_2 0 1 (4 + x_3) i) Ψ, Ψ⟫
    all_goals simp only [hsh, one_ne_zero, if_false, true_and, ite_and, mul_ite, ite_mul, mul_zero, zero_mul, ite_pow, zero_pow two_ne_zero, sum_ite_irrel, sum_const_zero,
      sum_ite_eq', mem_range, Nat.ofNat_pos, if_true, Nat.add_sub_cancel_left]
    --> ⊢ … = ∑ x ∈ range 168, nuw 0 / 168 * ∑ x_1 ∈ range 10, 2 * hD x x_1 * ∑ i, ⟪(Md S 0 x 0 0 1 (4 + x_1) i) Ψ, Ψ⟫
    · simp only [mul_sum, nuw, if_true]; /-> ⊢ … = ∑ x ∈ range 168, ∑ x_1 ∈ range 10, ∑ i, 1 / 2 / 168 * (2 * hD x x_1 * ⟪(Md S 0 x 0 0 1 (4 + x_1) i) Ψ, Ψ⟫) -/ ps [1, 2, 0] <;> ring
    --> ⊢ ∑ x ∈ range 168, nuw 0 / 168 * ∑ x_1 ∈ range 10, hD x x_1 ^ 2 = eNear
    · simp only [mul_sum, nuw, if_true, eNear]; /-> ⊢ ∑ x ∈ range 168, ∑ i ∈ range 10, 1 / 2 / 168 * hD x i ^ 2 = ∑ k ∈ range 168, ∑ m ∈ range 10, hD k m ^ 2 / 336 -/ ps [0, 1] <;> ring
  --> r : ℕ;  hr : r ∈ range nR
  --> ⊢ ∑ D ∈ range 28, ∑ k ∈ range (2 * hq (2 + r)), ∑ cs ∈ range 2, nuw D / 168 * ∑ j ∈ range (lenq (2 + r)), f D k cs (2 + r) (mo (2 + r) + j) ≤ 0
  · refine le_trans (le_of_eq ?_) (sum_nonpos (s := univ) fun i _ => sum_nonpos (s := univ.erase i) fun j hj => two_hop S Ψ K hT h (ne_of_mem_erase hj).symm (mem_range.1 hr))
    --> ⊢ … = ∑ i, ∑ i_1 ∈ univ.erase i, ∑ D ∈ range 28, ∑ k ∈ range (2 * hq (2 + r)), ∑ cs ∈ range 2, ∑ m ∈ range (lenq (2 + r)), nuw D / 168 * ⟪(Md S D k cs 0 (2 + r) (mo (2 + r) + m) i) Ψ, (Md S D k cs 0 (2 + r) (mo (2 + r) + m) i_1) Ψ⟫
    simp only [f, hsh, show 2 + r ≠ 0 by omega, show 2 + r ≠ 1 by omega, false_and, if_false, mul_zero, zero_mul, sub_zero, zero_pow two_ne_zero, add_zero, pairs, mul_sum, sum_const_zero]
    --> ⊢ ∑ x ∈ range 28, ∑ x_1 ∈ range (2 * hq (2 + r)), ∑ x_2 ∈ range 2, ∑ x_3 ∈ range (lenq (2 + r)), ∑ x_4, ∑ i ∈ univ.erase x_4, nuw x / 168 * ⟪(Md S x x_1 x_2 0 (2 + r) (mo (2 + r) + x_3) x_4) Ψ, (Md S x x_1 x_2 0 (2 + r) (mo (2 + r) + x_3) i) Ψ⟫ = …
    ps [4, 5] <;> rfl

def Vb (X : F) : ℝ := pairs (fun i j => ∑ g ∈ range 19, gc (40 + g) * Real.exp (-ga (40 + g) * ree S i j X)) / 2 -
  4 * ∑ i, ∑ n ∈ range 10, ∑ g ∈ range 63, gn (40 + g) * Real.exp (-ga (40 + g) * ren S i n X)
theorem bd_Vb : Bd (Vb S) := ((Bd.sum _ fun _ => .sum _ fun _ => .sum _ fun _ => (Bd.const _).mul (bd_ee S ..)).div_const _).sub
  ((Bd.const _).mul (.sum _ fun _ => .sum _ fun _ => .sum _ fun _ => (Bd.const _).mul (bd_en S ..)))

theorem low_bound (K : KF) (hG : Pot.Facts) (hF : Pair.Facts) (hT : Two.Facts) (hS : Sec.Facts) (hR : Rad.Facts) (h : Anti S Ψ) (n1 : ⟪Ψ, Ψ⟫ = 1)
    {L : Fin 40 → ℝ} (hL : ∀ i, HasSum (fun I : ℕ × ℕ => I.1 * ⟪an (S.t i) I Ψ, an (S.t i) I Ψ⟫) (L i)) {Ψ' : Fin 40 → H F} (hd : ∀ i, Der (S.z i) Ψ (Ψ' i)) :
    eLow ≤ ∑ i, (1499.999 * L i + 45000 / 49 * ⟪Ψ' i, Ψ' i⟫) + mq (Vb S) Ψ Ψ := by
  choose P hP a using fun i => one_body S Ψ K hS hR i (hL i) (hd i)
  --> P : Fin 40 → ℝ
  --> hP : ∀ (i : Fin 40), HasSum (fun I => pen I.1 I.2 * ⟪(an (S.t i) I) Ψ, (an (S.t i) I) Ψ⟫) (P i)
  --> a : ∀ (i : Fin 40), R1 S Ψ i + 39 * P i ≤ 1499.999 * L i + 45000 / 49 * ⟪Ψ' i, Ψ' i⟫ + mq (U1 (S.t i) (S.z i)) Ψ Ψ + ∑ k ∈ range 168, ∑ m ∈ range 10, hD k m / 168 * ⟪(Md S 0 k 0 0 1 (4 + m) i) Ψ, Ψ⟫ + ∑ s ∈ range 28, (∑ p ∈ range 2, ∑ a ∈ range 12, ⟪(An S i s (pf s p a)) Ψ, (An S i s (pf s p a)) Ψ⟫) / 2
  have a := sum_le_sum (s := univ) fun i _ => a i
  --> a : ∑ i, (R1 S Ψ i + 39 * P i) ≤ ∑ i, (… + …)
  have b := two_body S Ψ K hF hT h n1 hP
  --> b : 0 ≤ mq (fun X => (∑ i, ∑ j, VK S i j X) / 2 - ∑ i, UK S i X + eWide) Ψ Ψ + ((pairs fun i j => (mq (VS S i j) Ψ Ψ + P i + P j) / 2) - ∑ i, ∑ k ∈ range 168, ∑ m ∈ range 10, hD k m / 168 * ⟪(Md S 0 k 0 0 1 (4 + m) i) Ψ, Ψ⟫ + eNear) + 0 + ∑ i, R1 S Ψ i
  have c : ∑ i, ∑ s ∈ range 28, (∑ p ∈ range 2, ∑ a ∈ range 12, ⟪An S i s (pf s p a) Ψ, An S i s (pf s p a) Ψ⟫) / 2 ≤ ePauli := by
    simp only [sum_div]; simp only [sum_comm (s := (univ : Finset (Fin 40)))]
    --> ⊢ ∑ x ∈ range 28, ∑ x_1 ∈ range 2, ∑ y ∈ range 12, ∑ x_2, ⟪(An S x_2 x (pf x x_1 y)) Ψ, (An S x_2 x (pf x x_1 y)) Ψ⟫ / 2 ≤ ePauli
    refine sum_le_sum fun s _ => sum_le_sum fun p hp => sum_le_sum fun a _ => ?_
    --> s : ℕ;  x✝¹ : s ∈ range 28;  p : ℕ;  hp : p ∈ range 2;  a : ℕ;  x✝ : a ∈ range 12
    --> ⊢ ∑ x, ⟪(An S x s (pf s p a)) Ψ, (An S x s (pf s p a)) Ψ⟫ / 2 ≤ ∑ n ∈ range (nV s), ∑ a_1 ∈ range 84, ∑ b ∈ range 84, pvD s p a (n * 84 + a_1) * Gp p a_1 b * pvD s p a (n * 84 + b)
    rw [← sum_div]; grw [h.pauli n1 s (tm_pf s p a)]; apply le_of_eq
    --> ⊢ (∑ ν ∈ range (nV s), ∫ (t : ℝ), pf s p a ν t * pf s p a ν t) / 2 = …
    simp only [pf, int_sum2 _ _ _ _ (tm_ep p) (tm_ep p), sum_div]; sc n hn; sc x hx; sc y hy
    --> n : ℕ;  hn : n ∈ range (nV s);  x : ℕ;  hx : x ∈ range 84;  y : ℕ;  hy : y ∈ range 84
    --> ⊢ (pvD s p a (n * 84 + x) * ∫ (t : ℝ), ep p x t * ep p y t) * pvD s p a (n * 84 + y) / 2 = pvD s p a (n * 84 + x) * Gp p x y * pvD s p a (n * 84 + y)
    rw [int_ep (mem_range.1 hp) (mem_range.1 hp) (mem_range.1 hx) (mem_range.1 hy), if_pos rfl]; /-> ⊢ pvD s p a (n * 84 + x) * (2 * Gp p x y) * pvD s p a (n * 84 + y) / 2 = … -/ ring
  have e : pairs (fun i j => (mq (VS S i j) Ψ Ψ + P i + P j) / 2) = mq (fun X => pairs (fun i j => VS S i j X) / 2) Ψ Ψ + ∑ i, 39 * P i := by
    simp only [div_eq_mul_inv (pairs _), mq_mulc]; simp only [pairs]
    --> ⊢ ∑ x, ∑ x_1 ∈ univ.erase x, (mq (VS S x x_1) Ψ Ψ + P x + P x_1) / 2 = mq (fun x => ∑ x_1, ∑ x_2 ∈ univ.erase x_1, VS S x_1 x_2 x) Ψ Ψ * 2⁻¹ + ∑ i, 39 * P i
    rw [mq_sum _ fun i => .sum _ (bd_VS S i)]; simp only [mq_sum _ (bd_VS S _), ← sum_div, sum_add_distrib]
    --> ⊢ (∑ x, ∑ x_1 ∈ univ.erase x, mq (VS S x x_1) Ψ Ψ + ∑ x, ∑ x_1 ∈ univ.erase x, P x + ∑ x, ∑ x ∈ univ.erase x, P x) / 2 = (∑ x, ∑ i ∈ univ.erase x, mq (VS S x i) Ψ Ψ) * 2⁻¹ + ∑ i, 39 * P i
    simp [← mul_sum]; /-> ⊢ (∑ x, ∑ x_1, mq (VS S x x_1) Ψ Ψ - ∑ x, mq (VS S x x) Ψ Ψ + 39 * ∑ i, P i + (40 * ∑ i, P i - ∑ i, P i)) / 2 = (∑ x, ∑ x_1, mq (VS S x x_1) Ψ Ψ - ∑ x, mq (VS S x x) Ψ Ψ) * 2⁻¹ + 39 * ∑ i, P i -/ ring
  have b1 : Bd fun X => (∑ i, ∑ j, VK S i j X) / 2 - ∑ i, UK S i X + eWide := (((Bd.sum _ fun i => .sum _ (bd_VK S i)).div_const _).sub (.sum _ (bd_UK S))).add (.const _)
  have b2 : Bd fun X => pairs (fun i j => VS S i j X) / 2 := (Bd.sum _ fun i => .sum _ (bd_VS S i)).div_const _
  have b3 := Bd.sum univ fun i => bd_U1 (S.t i) (S.z i)
  --> b3 : Bd fun x => ∑ i, U1 (S.t i) (S.z i) x
  have f := mq_mono ((b1.add b2).add b3) ((bd_Vb S).add (.const (780 * (∑ g ∈ range 7, |epsK g| + 0.000012) - 40 * muD + eWide))) (fun X => by
    --> X : F
    --> ⊢ (∑ i, ∑ j, VK S i j X) / 2 - ∑ i, UK S i X + eWide + (pairs fun i j => VS S i j X) / 2 + ∑ i, U1 (S.t i) (S.z i) X ≤ Vb S X + (780 * (∑ g ∈ range 7, |epsK g| + 12e-6) - 40 * muD + eWide)
    have p : pairs (fun i j => VK S i j X + VS S i j X) ≤ pairs fun i j => ∑ g ∈ range 19, gc (40 + g) * Real.exp (-ga (40 + g) * ree S i j X) +
        (∑ g ∈ range 7, |epsK g| + 0.000012) := sum_le_sum fun i _ => sum_le_sum fun j _ => by
      --> i : Fin 40;  x✝¹ : i ∈ univ;  j : Fin 40;  x✝ : j ∈ univ.erase i
      --> ⊢ (fun i j => VK S i j X + VS S i j X) i j ≤ (fun i j => ∑ g ∈ range 19, gc (40 + g) * Real.exp (-ga (40 + g) * ree S i j X) + (∑ g ∈ range 7, |epsK g| + 12e-6)) i j
      have u0 := Complex.normSq_nonneg ((S.t i).get X - (S.t j).get X)
      --> u0 : 0 ≤ normSq ((S.t i).get X - (S.t j).get X)
      simp only; rw [sum_range_add _ 7 12, add_add_add_comm, ← sum_add_distrib]; refine add_le_add (sum_le_sum fun g hg => ?_) ?_
      --> g : ℕ;  hg : g ∈ range 7
      --> ⊢ lat (w0 g) ((S.z i).get X) ((S.z j).get X) * Real.exp (-(ga (40 + g) / 750) * normSq ((S.t i).get X - (S.t j).get X)) ≤ … + |epsK g|
      · grw [lat_w0 hG (mem_range.1 hg)]; rw [add_mul, mul_assoc, ← Real.exp_add]
        --> ⊢ gc (40 + g) * Real.exp (-ga (40 + g) * (dl2 * ((S.z i).get X - (S.z j).get X) ^ 2) + -(ga (40 + g) / 750) * …) + |epsK g| * Real.exp (-(ga (40 + g) / 750) * normSq ((S.t i).get X - (S.t j).get X)) ≤ …
        refine add_le_add (le_of_eq (by rw [ree, r2]; ring_nf)) (mul_le_of_le_one_right (abs_nonneg _) (Real.exp_le_one_iff.2 ?_))
        --> ⊢ -(ga (40 + g) / 750) * normSq ((S.t i).get X - (S.t j).get X) ≤ 0
        nlinarith [ga_pos (40 + g)]
      --> ⊢ VS S i j X ≤ ∑ x ∈ range 12, gc (40 + (7 + x)) * Real.exp (-ga (40 + (7 + x)) * ree S i j X) + 12e-6
      · simp only [← add_assoc]; /-> ⊢ VS S i j X ≤ ∑ x ∈ range 12, gc (40 + 7 + x) * Real.exp (-ga (40 + 7 + x) * ree S i j X) + 12e-6 -/ exact lat_vs hG (by positivity) _ _
    have q (i) : U1 (S.t i) (S.z i) X = -4 * ∑ n ∈ range 10, ∑ g ∈ range 63, gn (40 + g) * Real.exp (-ga (40 + g) * ren S i n X) + UK S i X + (-VK S i i X / 2 - muD) := by
      rw [U1, TR_pot, sum_range_add _ 63 28]; refine congrArg₂ _ (congrArg₂ _ ?_ ?_) ?_
      --> ⊢ ∑ x ∈ range 63, vR ((S.z i).get X) x * gu (pR x) (aR x) (normSq ((S.t i).get X)) = …
      · symm; simp only [mul_sum]; ps [1]; rename_i g hg; rw [mem_range] at hg
        --> g : ℕ;  hg : g < 63
        --> ⊢ ∑ x ∈ range 10, -4 * (gn (40 + g) * Real.exp (-ga (40 + g) * ren S i x X)) = vR ((S.z i).get X) g * gu (pR g) (aR g) (normSq ((S.t i).get X))
        simp only [vR, aR, hg, if_true, gu, show pR g = 0 by unfold pR; omega, mul_sum, sum_mul, pow_zero, one_mul, mul_assoc, ← Real.exp_add, ren, r2]
        --> ⊢ ∑ x ∈ range 10, -4 * (gn (40 + g) * Real.exp (-ga (40 + g) * (normSq ((S.t i).get X) / 750 + dl2 * ((S.z i).get X - (12 * ↑x - 54)) ^ 2))) = ∑ x ∈ range 10, -4 * (gn (40 + g) * Real.exp (-(ga (40 + g) * dl2) * ((S.z i).get X - (12 * ↑x - 54)) ^ 2 + -(ga (40 + g) / 750) * normSq ((S.t i).get X)))
        sc n hn; /-> n : ℕ;  hn : n ∈ range 10  ⊢ -4 * (gn (40 + g) * Real.exp (-ga (40 + g) * (normSq ((S.t i).get X) / 750 + dl2 * ((S.z i).get X - (12 * ↑n - 54)) ^ 2))) = -4 * (gn (40 + g) * Real.exp (-(ga (40 + g) * dl2) * ((S.z i).get X - (12 * ↑n - 54)) ^ 2 + …)) -/ ring_nf
      --> ⊢ ∑ x ∈ range 28, vR ((S.z i).get X) (63 + x) * gu (pR (63 + x)) (aR (63 + x)) (normSq ((S.t i).get X)) = UK S i X
      · sc x hx; /-> x : ℕ;  hx : x ∈ range 28  ⊢ … = spl (fun z => uK x (fold z)) ((S.z i).get X) * gu (x % 4) (alK x) (normSq ((S.t i).get X)) -/ simp only [vR, aR, pR, show ¬63 + x < 63 by omega, if_false, Nat.add_sub_cancel_left]
      --> ⊢ v0R ((S.z i).get X) = -VK S i i X / 2 - muD
      · simp only [v0R, VK, sub_self, map_zero, mul_zero, Real.exp_zero, mul_one, lat, bil_eq, mul_sum]; congr 3; /-> ⊢ ∑ x ∈ ZS, ∑ x_1 ∈ ZS, ∑ i_1 ∈ range 7, bs ((S.z i).get X - ↑x) * bs ((S.z i).get X - ↑x_1) * w0 i_1 (x - x_1).natAbs = ∑ x ∈ range 7, ∑ z ∈ ZS, ∑ z' ∈ ZS, bs ((S.z i).get X - ↑z) * bs ((S.z i).get X - ↑z') * w0 x (z - z').natAbs -/ ps [2, 0, 1] <;> rfl
    generalize ∑ g ∈ range 7, |epsK g| + 0.000012 = ε at *
    --> ε : ℝ;  p : … ≤ pairs fun i j => … + ε  ⊢ … ≤ Vb S X + (780 * ε - 40 * muD + eWide)
    simp only [q, Vb, pairs_eq, sum_add_distrib, sum_sub_distrib, ← mul_sum, ← sum_div, sum_neg_distrib, sum_const, card_univ, Fintype.card_fin, nsmul_eq_mul, Nat.cast_ofNat] at p ⊢
    --> p : ∑ x, ∑ x_1, VK S x x_1 X + ∑ x, ∑ x_1, VS S x x_1 X - (∑ x, VK S x x X + ∑ x, VS S x x X) ≤ ∑ x, ∑ x_1, ∑ g ∈ range 19, gc (40 + g) * Real.exp (-ga (40 + g) * ree S x x_1 X) + 40 * (40 * ε) - (∑ x, ∑ g ∈ range 19, gc (40 + g) * Real.exp (-ga (40 + g) * ree S x x X) + 40 * ε)
    --> ⊢ (long)
    linarith) Ψ
  --> f : mq (fun x => (∑ i, ∑ j, VK S i j x) / 2 - ∑ i, UK S i x + eWide + (pairs fun i j => VS S i j x) / 2 + ∑ i, U1 (S.t i) (S.z i) x) Ψ Ψ ≤ mq (fun x => Vb S x + (780 * (∑ g ∈ range 7, |epsK g| + 12e-6) - 40 * muD + eWide)) Ψ Ψ
  rw [mq_add (b1.add b2) b3, mq_add b1 b2, mq_sum _ fun i => bd_U1 _ _, mq_add (bd_Vb S) (.const _), mq_const, n1] at f
  --> f : mq (fun X => (∑ i, ∑ j, VK S i j X) / 2 - ∑ i, UK S i X + eWide) Ψ Ψ + mq (fun X => (pairs fun i j => VS S i j X) / 2) Ψ Ψ + ∑ i, mq (U1 (S.t i) (S.z i)) Ψ Ψ ≤ mq (Vb S) Ψ Ψ + … * 1
  simp only [sum_add_distrib] at a ⊢; rw [eLow]; linarith
end NS
end
end

-- Module Bot
section
noncomputable section
set_option autoImplicit false
set_option maxHeartbeats 400000
namespace NS
open QM Finset ComplexConjugate Numerics
open scoped RealInnerProductSpace
theorem far_le (X : Config 40) : Vb sys X + (eNuc - eFar - 0.0097) ≤
    pairs (fun i j => GL' (‖X i - X j‖ ^ 2)) / 2 - 4 * ∑ i, ∑ n ∈ range 10, GU (‖X i - nuc n‖ ^ 2) + eNuc := by
  obtain ⟨K, hK⟩ : ∃ K : ℝ → ℝ, ∀ y, ∑ g ∈ range 40, gc g * Real.exp (-ga g * y) = K y := ⟨_, fun _ => rfl⟩
  have p : PosKernel fun x y : Space => ∑ g ∈ range 40, gc g * Real.exp (-ga g * ‖x - y‖ ^ 2) := by
    apply PosKernel.sum; intro g _; /-> g : ℕ;  a✝ : g ∈ range 40  ⊢ PosKernel fun x y => gc g * Real.exp (-ga g * ‖x - y‖ ^ 2) -/ exact (posKernel_gaussian (ga_pos g).le).const_mul (gc_pos g).le
  have o := p.onsager X (range 10) (fun _ => 4) nuc
  --> o : ∑ i, (∑ a ∈ range 10, 4 * ∑ g ∈ range 40, gc g * Real.exp (-ga g * ‖X i - nuc a‖ ^ 2) - (∑ g ∈ range 40, gc g * Real.exp (-ga g * ‖X i - X i‖ ^ 2)) / 2) - (∑ a ∈ range 10, ∑ b ∈ range 10, (4 * ∑ g ∈ range 40, gc g * Real.exp (-ga g * ‖nuc a - nuc b‖ ^ 2)) * 4) / 2 ≤ ∑ i, ∑ j < i, ∑ g ∈ range 40, gc g * Real.exp (-ga g * ‖X i - X j‖ ^ 2)
  have n (a b : ℕ) : ‖nuc a - nuc b‖ ^ 2 = (0.28 * (a - b : ℝ)) ^ 2 := by simp [EuclideanSpace.norm_sq_eq, Fin.sum_univ_three, nuc, mul_sub]
  have l (y) : GL' y = K y + ∑ g ∈ range 19, gc (40 + g) * Real.exp (-ga (40 + g) * y) - 1e-7 := by rw [GL', sum_range_add _ 40 19, hK]
  have u (y) : GU y = K y + ∑ g ∈ range 63, gn (40 + g) * Real.exp (-ga (40 + g) * y) + 6e-6 := by
    rw [GU, sum_range_add _ 40 63, ← hK, sum_congr rfl fun g hg => by rw [gn, if_pos (mem_range.1 hg), mul_one]]
  have s := pairs_Iio (f := fun i j => K (‖X i - X j‖ ^ 2)) fun i j => by rw [norm_sub_rev]
  --> s : (pairs fun i j => K (‖X i - X j‖ ^ 2)) = 2 * ∑ i, ∑ j < i, K (‖X i - X j‖ ^ 2)
  have z : ∑ g ∈ range 40, gc g = K 0 := by simp [← hK]
  simp only [hK, n, sub_self, norm_zero, zero_pow two_ne_zero] at o
  --> o : ∑ x, (∑ x_1 ∈ range 10, 4 * K (‖X x - nuc x_1‖ ^ 2) - K 0 / 2) - (∑ x ∈ range 10, ∑ x_1 ∈ range 10, 4 * K ((0.28 * (↑x - ↑x_1)) ^ 2) * 4) / 2 ≤ ∑ x, ∑ x_1 < x, K (‖X x - X x_1‖ ^ 2)
  simp only [Vb, eFar, hK, z, l, u, ree_eq, ren_eq]
  generalize ∑ a ∈ range 10, ∑ b ∈ range 10, 4 * K ((0.28 * (a - b : ℝ)) ^ 2) * 4 = c at *
  --> c : ℝ
  --> o : ∑ x, (∑ x_1 ∈ range 10, 4 * K (‖X x - nuc x_1‖ ^ 2) - K 0 / 2) - c / 2 ≤ ∑ x, ∑ x_1 < x, K (‖X x - X x_1‖ ^ 2)
  --> ⊢ (long)
  simp only [pairs, sum_add_distrib, sum_sub_distrib, sum_const, card_erase_of_mem (mem_univ _), card_univ, Fintype.card_fin, card_range, nsmul_eq_mul, ← mul_sum,
    Nat.reduceSub, Nat.cast_ofNat] at o s ⊢
  --> o : 4 * ∑ i, ∑ i_1 ∈ range 10, K (‖X i - nuc i_1‖ ^ 2) - 40 * (K 0 / 2) - c / 2 ≤ …
  --> s : ∑ x, ∑ x_1 ∈ univ.erase x, K (‖X x - X x_1‖ ^ 2) = 2 * ∑ i, ∑ j < i, K (‖X i - X j‖ ^ 2)
  --> ⊢ (long)
  linarith

theorem lower (K : Ker.Facts) (hG : Pot.Facts) (hF : Pair.Facts) (hT : Two.Facts) (hS : Sec.Facts) (hR : Rad.Facts) : ∀ E ∈ ES, eBot + 30000 ≤ E := by
  rintro _ ⟨ψ, h, n, rfl⟩
  --> ψ : Config 40 → ℂ;  h : St ψ;  n : ∫ (X : Config 40), ‖ψ X‖ ^ 2 = 1  ⊢ eBot + 30000 ≤ En ψ
  have n1 : ⟪H.mk ψ h.tm, H.mk ψ h.tm⟫ = 1 := (inner_sq _).trans n
  choose L hL l using fun i => (h.cov i).levels
  --> L : Fin 40 → ℝ
  --> hL : ∀ (i : Fin 40), HasSum (fun I => ↑I.1 * ⟪(an (sys.t i) I) (H.mk ψ ⋯), (an (sys.t i) I) (H.mk ψ ⋯)⟫) (L i)
  --> l : ∀ (i : Fin 40), 2 * L i + ⟪H.mk ψ ⋯, H.mk ψ ⋯⟫ ≤ ⟪LD ⋯ i 0, LD ⋯ i 0⟫ + ⟪LD ⋯ i 1, LD ⋯ i 1⟫
  have a := low_bound sys _ (toKF K) hG hF hT hS hR h.anti n1 hL h.der
  --> a : eLow ≤ ∑ i, (1499.999 * L i + 45000 / 49 * ⟪LD ⋯ i 2, LD ⋯ i 2⟫) + mq (Vb sys) (H.mk ψ ⋯) (H.mk ψ ⋯)
  have b := sum_le_sum (s := univ) fun i _ => sum_le_sum (s := univ.erase i) fun j hj =>
    h.below hG (d := fun X => X i - X j) (by fun_prop) (by fun_prop) (ae_distinct.mono fun X k => sub_ne_zero.2 (k i j (ne_of_mem_erase hj).symm))
  --> b : (∑ i, ∑ i_1 ∈ univ.erase i, ev ψ fun X => GL' (‖X i - X i_1‖ ^ 2)) ≤ ∑ i, ∑ i_1 ∈ univ.erase i, ev ψ fun X => 1 / ‖X i - X i_1‖
  have c := sum_le_sum (s := univ) fun i _ => sum_le_sum (s := range 10) fun m _ => h.above hG i (d := fun _ => nuc m) (by fun_prop) (by fun_prop) fun _ _ => rfl
  --> c : (∑ i, ∑ i_1 ∈ range 10, ev ψ fun X => 1 / ‖X i - nuc i_1‖) ≤ ∑ i, ∑ i_1 ∈ range 10, ((ev ψ fun X => GU (‖X i - nuc i_1‖ ^ 2)) + 12e-7 * (⟪LD ⋯ i 0, LD ⋯ i 0⟫ + ⟪LD ⋯ i 1, LD ⋯ i 1⟫ + 2 * ∫ (X : Config 40), ‖ψ X‖ ^ 2))
  have b1 (i j : Fin 40) : Bd fun X : Config 40 => GL' (‖X i - X j‖ ^ 2) := bd_GL (by fun_prop) fun _ => sq_nonneg _
  have b2 (i : Fin 40) (n) : Bd fun X : Config 40 => GU (‖X i - nuc n‖ ^ 2) := bd_GU (by fun_prop) fun _ => sq_nonneg _
  have d := mq_mono ((bd_Vb sys).add (.const _)) ((((Bd.sum _ fun i => .sum _ (b1 i)).div_const _).sub ((Bd.const _).mul (.sum _ fun i => .sum _ (b2 i)))).add (.const _))
    far_le (.mk ψ h.tm)
  --> d : mq (fun x => Vb sys x + (eNuc - eFar - 97e-4)) (H.mk ψ ⋯) (H.mk ψ ⋯) ≤ mq (fun x => (∑ i, ∑ i_1 ∈ univ.erase i, GL' (‖x i - x i_1‖ ^ 2)) / 2 - 4 * ∑ i, ∑ i_1 ∈ range 10, GU (‖x i - nuc i_1‖ ^ 2) + eNuc) (H.mk ψ ⋯) (H.mk ψ ⋯)
  rw [mq_add (bd_Vb sys) (.const _), mq_const, n1] at d
  --> d : mq (Vb sys) (H.mk ψ ⋯) (H.mk ψ ⋯) + (eNuc - eFar - 97e-4) * 1 ≤ …
  have d := d.trans_eq ((mq_ev ..).trans (ev_split h.tm (fun i j => (b1 i j).int h.tm.sq) (fun i n => (b2 i n).int h.tm.sq) _))
  --> d : … ≤ ((pairs fun i j => ev ψ fun X => GL' (‖X i - X j‖ ^ 2)) / 2 - 4 * ∑ i, ∑ n ∈ range 10, ev ψ fun X => GU (‖X i - nuc n‖ ^ 2)) + eNuc * ∫ (X : Config 40), ‖ψ X‖ ^ 2
  have e := sum_le_sum (s := univ) fun i _ => l i
  --> e : ∑ i, (2 * L i + ⟪H.mk ψ ⋯, H.mk ψ ⋯⟫) ≤ ∑ i, (⟪LD ⋯ i 0, LD ⋯ i 0⟫ + ⟪LD ⋯ i 1, LD ⋯ i 1⟫)
  have f := sum_nonneg (s := univ) fun i _ => (hL i).nonneg fun _ => mul_nonneg (Nat.cast_nonneg _) real_inner_self_nonneg
  --> f : 0 ≤ ∑ i, L i
  rw [h.En_eq, kin_eq h.tmD, eBot]
  --> ⊢ eLow + eNuc - eFar - 16e-3 + 30000 ≤ ∑ i, (750 * ⟪LD ⋯ i 0, LD ⋯ i 0⟫ + 750 * ⟪LD ⋯ i 1, LD ⋯ i 1⟫ + 45000 / 49 * ⟪LD ⋯ i 2, LD ⋯ i 2⟫) + (((pairs fun i j => ev ψ fun X => 1 / ‖X i - X j‖) / 2 - 4 * ∑ i, ∑ n ∈ range 10, ev ψ fun X => 1 / ‖X i - nuc n‖) + eNuc * ∫ (X : Config 40), ‖ψ X‖ ^ 2)
  simp only [n, n1, pairs, sum_add_distrib, sum_const, card_univ, Fintype.card_fin, card_range, nsmul_eq_mul, ← mul_sum, Nat.cast_ofNat] at a c d e ⊢
  --> a : eLow ≤ 1499.999 * ∑ i, L i + 45000 / 49 * ∑ i, ⟪LD ⋯ i 2, LD ⋯ i 2⟫ + mq (Vb sys) (H.mk ψ ⋯) (H.mk ψ ⋯)
  --> c : … ≤ (∑ x, ∑ x_1 ∈ range 10, ev ψ fun X => GU (‖X x - nuc x_1‖ ^ 2)) + 10 * (12e-7 * (∑ x, ⟪LD ⋯ x 0, LD ⋯ x 0⟫ + ∑ x, ⟪LD ⋯ x 1, LD ⋯ x 1⟫ + 40 * (2 * 1)))
  --> d : … ≤ ((∑ x, ∑ x_1 ∈ univ.erase x, ev ψ fun X => GL' (‖X x - X x_1‖ ^ 2)) / 2 - …) + eNuc * 1
  --> e : 2 * ∑ i, L i + 40 * 1 ≤ ∑ x, ⟪LD ⋯ x 0, LD ⋯ x 0⟫ + ∑ x, ⟪LD ⋯ x 1, LD ⋯ x 1⟫
  --> ⊢ eLow + eNuc - eFar - 16e-3 + 30000 ≤ 750 * ∑ i, ⟪LD ⋯ i 0, LD ⋯ i 0⟫ + 750 * ∑ i, ⟪LD ⋯ i 1, LD ⋯ i 1⟫ + 45000 / 49 * ∑ i, ⟪LD ⋯ i 2, LD ⋯ i 2⟫ + (((∑ x, ∑ x_1 ∈ univ.erase x, ev ψ fun X => 1 / ‖X x - X x_1‖) / 2 - …) + eNuc * 1)
  linarith
end NS
end
end

-- Module Cid
section
noncomputable section
set_option autoImplicit false
set_option maxHeartbeats 400000
namespace NS
open QM Finset ComplexConjugate Numerics
open scoped RealInnerProductSpace
section
variable {V ι : Type*} [SeminormedAddCommGroup V] [InnerProductSpace ℝ V] [DecidableEq ι]
structure Car (a c : ι → Module.End ℝ V) : Prop where
  adj : ∀ p u v, ⟪c p u, v⟫ = ⟪u, a p v⟫
  aa : ∀ p q u, a p (a q u) = -a q (a p u)
  cc : ∀ p q u, c p (c q u) = -c q (c p u)
  ac : ∀ p q u, a p (c q u) = (if p = q then u else 0) - c q (a p u)
variable {a c : ι → Module.End ℝ V}
theorem Car.adj' (h : Car a c) (p u v) : ⟪u, c p v⟫ = ⟪a p u, v⟫ := by rw [real_inner_comm, h.adj, real_inner_comm]
def up (S : Finset ι) (c : ι → Module.End ℝ V) (n : ℕ) (v : ι → V) : V := (n + 1 : ℝ)⁻¹ • ∑ p ∈ S, c p (v p)
theorem up_neg (S : Finset ι) (n) (v : ι → V) : up S c n (fun p => -v p) = -up S c n v := by simp [up]
theorem Car.a_up (h : Car a c) {S : Finset ι} {p} (hp : p ∈ S) {n : ℕ} {v : ι → V} (e : ∑ q ∈ S, c q (a p (v q)) = -((n : ℝ) • v p)) :
    a p (up S c n v) = v p := by
  simp only [up, map_smul, map_sum, h.ac, sum_sub_distrib, sum_ite_eq, hp, if_true, e]
  --> ⊢ (↑n + 1)⁻¹ • (v p - -(↑n • v p)) = v p
  rw [inv_smul_eq_iff₀ (by positivity)]; /-> ⊢ v p - -(↑n • v p) = (↑n + 1) • v p -/ module
theorem Car.a_up' (h : Car a c) {S : Finset ι} {p} (hp : p ∈ S) {n : ℕ} {v : ι → ι → V} (e : ∀ q, a p (up S c n (v q)) = -v p q) :
    a p (up S c (n + 1) fun q => up S c n (v q)) = up S c n (v p) :=
  h.a_up hp (by simp only [e, map_neg, sum_neg_distrib]; /-> ⊢ -∑ x ∈ S, (c x) (v p x) = -(↑(n + 1) • up S c n (v p)) -/ rw [up, Nat.cast_succ, smul_inv_smul₀ (by positivity)])
theorem Car.inner_up (h : Car a c) (S : Finset ι) (n v) (u : V) : ⟪up S c n v, u⟫ = (n + 1 : ℝ)⁻¹ * ∑ p ∈ S, ⟪v p, a p u⟫ := by
  simp only [up, real_inner_smul_left, sum_inner, h.adj]

structure Quasi (S : Finset ι) (a : ι → Module.End ℝ V) (w : ι → ι → ι → ι → ℝ) (Ψ : V) : Prop where
  m0 : ⟪Ψ, Ψ⟫ = 1 + (∑ p ∈ S, ∑ q ∈ S, ∑ r ∈ S, ∑ s ∈ S, w p q r s * w p q r s) / 24
  m1 : ∀ p ∈ S, ∀ x ∈ S, ⟪a p Ψ, a x Ψ⟫ = (∑ q ∈ S, ∑ r ∈ S, ∑ s ∈ S, w p q r s * w x q r s) / 6
  m2 : ∀ p ∈ S, ∀ q ∈ S, ∀ x ∈ S, ∀ y ∈ S, ⟪a q (a p Ψ), a y (a x Ψ)⟫ = (∑ r ∈ S, ∑ s ∈ S, w p q r s * w x y r s) / 2
  z2 : ∀ p ∈ S, ∀ q ∈ S, ⟪Ψ, a q (a p Ψ)⟫ = 0
  z3 : ∀ p ∈ S, ∀ q ∈ S, ∀ x ∈ S, ∀ y ∈ S, ⟪a y Ψ, a x (a q (a p Ψ))⟫ = 0
  z4 : ∀ p ∈ S, ∀ q ∈ S, ∀ x ∈ S, ∀ y ∈ S, ⟪Ψ, a y (a x (a q (a p Ψ)))⟫ = w p q x y

def dbl (S : Finset ι) (c : ι → Module.End ℝ V) (w : ι → ι → ι → ι → ℝ) (Φ : V) : V :=
  up S c 3 fun p => up S c 2 fun q => up S c 1 fun r => up S c 0 fun s => w p q r s • Φ

theorem Car.quasi (h : Car a c) (S : Finset ι) {w : ι → ι → ι → ι → ℝ} (w1 : ∀ p q r s, w q p r s = -w p q r s) (w2 : ∀ p q r s, w p r q s = -w p q r s)
    (w3 : ∀ p q r s, w p q s r = -w p q r s) {Φ : V} (z : ∀ p, a p Φ = 0) (n : ⟪Φ, Φ⟫ = 1) : Quasi S a w (Φ + dbl S c w Φ) := by
  have a0 (p q r s) (hs : s ∈ S) : a s (up S c 0 fun s => w p q r s • Φ) = w p q r s • Φ := h.a_up hs (by simp [z])
  have a1 (p q r) (hr : r ∈ S) : a r (up S c 1 fun r => up S c 0 fun s => w p q r s • Φ) = up S c 0 fun s => w p q r s • Φ :=
    h.a_up' hr fun s => by rw [a0 _ _ _ _ hr, w3, neg_smul]
  have a2 (p q) (hq : q ∈ S) : a q (up S c 2 fun q => up S c 1 fun r => up S c 0 fun s => w p q r s • Φ) = up S c 1 fun r => up S c 0 fun s => w p q r s • Φ :=
    h.a_up' hq fun r => by rw [a1 _ _ _ hq]; /-> p q : ι;  hq : q ∈ S;  r : ι  ⊢ (up S c 0 fun s => w p r q s • Φ) = -up S c 0 fun s => w p q r s • Φ -/ simp only [w2 p q r, neg_smul, up_neg]
  have a3 (p) (hp : p ∈ S) : a p (dbl S c w Φ) = up S c 2 fun q => up S c 1 fun r => up S c 0 fun s => w p q r s • Φ :=
    h.a_up' hp fun q => by rw [a2 _ _ hp]; /-> p : ι;  hp : p ∈ S;  q : ι  ⊢ (up S c 1 fun r => up S c 0 fun s => w q p r s • Φ) = -up S c 1 fun r => up S c 0 fun s => w p q r s • Φ -/ simp only [w1 p q, neg_smul, up_neg]
  have o (n v) : ⟪Φ, up S c n v⟫ = 0 := by rw [real_inner_comm, h.inner_up]; /-> ⊢ (↑n + 1)⁻¹ * ∑ p ∈ S, ⟪v p, (a p) Φ⟫ = 0 -/ simp [z]
  unfold dbl at a3 ⊢; clear w1 w2 w3
  --> a3 : ∀ p ∈ S, (a p) (up S c 3 fun p => …) = up S c 2 fun q => up S c 1 fun r => up S c 0 fun s => w p q r s • Φ
  --> ⊢ Quasi S a w (Φ + up S c 3 fun p => up S c 2 fun q => up S c 1 fun r => up S c 0 fun s => w p q r s • Φ)
  constructor <;> simp +contextual only [a0, a1, a2, a3, o, z, n, map_zero, map_add, zero_add, inner_add_left, inner_add_right, h.inner_up, map_smul, smul_zero, inner_zero_right,
    real_inner_smul_left, real_inner_smul_right, sum_const_zero, mul_zero, add_zero, mul_one, ← mul_sum, implies_true]
  all_goals try simp only [mul_comm (w _ _ _ _) (w _ _ _ _)]
  --> ⊢ 1 + (↑3 + 1)⁻¹ * ((↑2 + 1)⁻¹ * ((↑1 + 1)⁻¹ * ((↑0 + 1)⁻¹ * ∑ i ∈ S, ∑ i_1 ∈ S, ∑ i_2 ∈ S, ∑ x ∈ S, w i i_1 i_2 x * w i i_1 i_2 x))) = 1 + (∑ p ∈ S, ∑ q ∈ S, ∑ r ∈ S, ∑ s ∈ S, w p q r s * w p q r s) / 24
  all_goals intros; push_cast; ring
end

inductive Ob | o (i : ℕ) | v (a : ℕ) deriving DecidableEq
open Ob
instance : Countable Ob := Function.Surjective.countable (f := Sum.elim o v) (by rintro (i | a); /-> i : ℕ  ⊢ ∃ a, Sum.elim o v a = o i -/ exacts [⟨.inl i, rfl⟩, ⟨.inr a, rfl⟩])
instance : MeasurableSpace Ob := ⊤
instance : MeasureSpace Ob := ⟨.count⟩
instance : SigmaFinite (volume : Measure Ob) := inferInstanceAs (SigmaFinite Measure.count)
def OS (O V : Finset ℕ) : Finset Ob := O.image o ∪ V.image v
variable {O V : Finset ℕ}
@[simp] theorem o_mem {i} : o i ∈ OS O V ↔ i ∈ O := by simp [OS]
@[simp] theorem v_mem {i} : v i ∈ OS O V ↔ i ∈ V := by simp [OS]
theorem sum_OS {M : Type*} [AddCommMonoid M] (f : Ob → M) : ∑ p ∈ OS O V, f p = ∑ i ∈ O, f (o i) + ∑ a ∈ V, f (v a) := by
  rw [OS, sum_union (by simp [disjoint_left]), sum_image (by simp), sum_image (by simp)]

open FockSpace in
abbrev FV := Vec Ob
def dlt (p q : Ob) : ℝ := if q = p then 1 else 0
theorem int_dlt (p) (f : Ob → ℝ) : ∫ q, dlt p q * f q = f p := by
  rw [show (fun q => dlt p q * f q) = Set.indicator {p} f by ext; simp [dlt, Set.indicator_apply], integral_indicator (by simp), integral_singleton]
  --> ⊢ volume.real {p} • f p = f p
  simp [volume, Measure.real]
theorem tame_dlt (p) : FockSpace.Tame (dlt p) := ⟨⟨.of_discrete, 1, fun q => by unfold dlt; /-> ⊢ ‖if q = p then 1 else 0‖ ≤ 1 -/ split_ifs <;> simp⟩,
  .of_integral_ne_zero (by have := int_dlt p 1; simp at this; /-> this : ∫ (q : Ob), dlt p q = 1  ⊢ ∫ (a : Ob), dlt p a ≠ 0 -/ simp [this])⟩
def fa (p : Ob) : Module.End ℝ FV := FockSpace.remove (dlt p)
def fc (p : Ob) : Module.End ℝ FV := FockSpace.add (dlt p)
theorem car : Car fa fc := ⟨fun _ _ _ => FockSpace.inner_add .., fun _ _ _ => FockSpace.remove_remove .., fun _ _ _ => FockSpace.add_add ..,
  fun p q u => by rw [fa, fc, FockSpace.remove_add _ (tame_dlt _) (tame_dlt _), int_dlt]; /-> ⊢ dlt q p • u - (FockSpace.add (dlt q)) ((FockSpace.remove (dlt p)) u) = (if p = q then u else 0) - (FockSpace.add (dlt q)) ((FockSpace.remove (dlt p)) u) -/ simp [dlt]⟩
theorem part_fa (p) (u : FV) (n z) : (fa p u).part n z = u.part (n + 1) (Fin.cons p z) := by
  rw [fa, FockSpace.part_remove _ (tame_dlt _), FockSpace.lower, int_dlt]

def vac : FV := .mk (fun n _ => if n = 0 then 1 else 0) (fun n => by
  --> ⊢ (FockSpace.Tame fun x => if n = 0 then 1 else 0) ∧ FockSpace.Anti fun x => if n = 0 then 1 else 0
  cases n with
  --> ⊢ (FockSpace.Tame fun x => if 0 = 0 then 1 else 0) ∧ FockSpace.Anti fun x => if 0 = 0 then 1 else 0
  | zero => exact ⟨⟨.const _, by rw [volume_pi, Measure.pi_of_empty]; simp⟩, fun σ z => by simp [Subsingleton.elim σ 1, FockSpace.parity]⟩
  --> ⊢ (FockSpace.Tame fun x => if n + 1 = 0 then 1 else 0) ∧ FockSpace.Anti fun x => if n + 1 = 0 then 1 else 0
  | succ n => exact ⟨FockSpace.Tame.zero, by simp [FockSpace.Anti]⟩) ⟨1, fun n h => by ext; simp; /-> x✝ : Fin n → Ob  ⊢ ¬n = 0 -/ omega⟩
theorem fa_vac (p) : fa p vac = 0 := by ext; /-> n✝ : ℕ;  z✝ : Fin n✝ → Ob  ⊢ FockSpace.Vec.part ((fa p) vac) n✝ z✝ = FockSpace.Vec.part 0 n✝ z✝ -/ simp [part_fa, vac]
theorem vac_norm : ⟪vac, vac⟫ = 1 := by
  rw [FockSpace.inner_eq, tsum_eq_single 0 fun n h => by simp [FockSpace.pairing, vac, h]]
  --> ⊢ FockSpace.pairing vac vac 0 = 1
  simp [FockSpace.pairing, vac, volume_pi, Measure.real]

def Lev (S : Finset Ob) : ℕ → Submodule ℝ FV
  | 0 => ℝ ∙ vac
  | n + 1 => Submodule.span ℝ {u | ∃ p ∈ S, ∃ w ∈ Lev S n, fc p w = u}
variable {S : Finset Ob}
theorem lev_c {n u p} (hp : p ∈ S) (h : u ∈ Lev S n) : fc p u ∈ Lev S (n + 1) := Submodule.subset_span ⟨p, hp, u, h, rfl⟩
theorem lev_zero {u} (h : u ∈ Lev S 0) (p) : fa p u = 0 := by obtain ⟨c, rfl⟩ := Submodule.mem_span_singleton.1 h; /-> c : ℝ;  h : c • vac ∈ Lev S 0  ⊢ (fa p) (c • vac) = 0 -/ simp [fa_vac]
theorem lev_a {n u} (h : u ∈ Lev S (n + 1)) (p) : fa p u ∈ Lev S n := by
  induction n using Nat.strong_induction_on generalizing u with | _ n ih
  --> ih : ∀ m < n, ∀ {u : FV}, u ∈ Lev S (m + 1) → (fa p) u ∈ Lev S m
  refine (Submodule.span_le (p := (Lev S n).comap (fa p))).2 ?_ h
  --> ⊢ {u | ∃ p ∈ S, ∃ w ∈ Lev S n, (fc p) w = u} ⊆ ↑(Submodule.comap (fa p) (Lev S n))
  rintro _ ⟨q, hq, w, hw, rfl⟩
  --> q : Ob;  hq : q ∈ S;  w : FV;  hw : w ∈ Lev S n  ⊢ (fc q) w ∈ ↑(Submodule.comap (fa p) (Lev S n))
  rw [SetLike.mem_coe, Submodule.mem_comap, car.ac]; refine sub_mem (by split_ifs <;> simp [hw]) ?_
  --> ⊢ (fc q) ((fa p) w) ∈ Lev S n
  cases n with
  --> ih : ∀ m < 0, ∀ {u : FV}, u ∈ Lev S (m + 1) → (fa p) u ∈ Lev S m;  h : u ∈ Lev S (0 + 1)
  --> hw : w ∈ Lev S 0  ⊢ (fc q) ((fa p) w) ∈ Lev S 0
  | zero => simp [lev_zero hw]
  --> ih : ∀ m < n + 1, ∀ {u : FV}, u ∈ Lev S (m + 1) → (fa p) u ∈ Lev S m;  h : u ∈ Lev S (n + 1 + 1)
  --> hw : w ∈ Lev S (n + 1)  ⊢ (fc q) ((fa p) w) ∈ Lev S (n + 1)
  | succ n => exact lev_c hq (ih n (by simp) hw)
theorem lev_num {n u} (h : u ∈ Lev S n) : ∑ p ∈ S, fc p (fa p u) = (n : ℝ) • u := by
  induction n generalizing u with
  --> h : u ∈ Lev S 0  ⊢ ∑ p ∈ S, (fc p) ((fa p) u) = ↑0 • u
  | zero => simp [lev_zero h]
  | succ n ih =>
    --> ih : ∀ {u : FV}, u ∈ Lev S n → ∑ p ∈ S, (fc p) ((fa p) u) = ↑n • u;  h : u ∈ Lev S (n + 1)
    --> ⊢ ∑ p ∈ S, (fc p) ((fa p) u) = ↑(n + 1) • u
    rw [Lev] at h
    --> h : u ∈ Submodule.span ℝ {u | ∃ p ∈ S, ∃ w ∈ Lev S n, (fc p) w = u}
    induction h using Submodule.span_induction with
    | mem _ h =>
      --> h : x✝ ∈ {u | ∃ p ∈ S, ∃ w ∈ Lev S n, (fc p) w = u}  ⊢ ∑ p ∈ S, (fc p) ((fa p) x✝) = ↑(n + 1) • x✝
      obtain ⟨q, hq, w, hw, rfl⟩ := h
      --> q : Ob;  hq : q ∈ S;  w : FV;  hw : w ∈ Lev S n
      --> ⊢ ∑ p ∈ S, (fc p) ((fa p) ((fc q) w)) = ↑(n + 1) • (fc q) w
      simp only [car.ac, map_sub, car.cc _ q (fa _ w), apply_ite (fc _), map_zero, sub_neg_eq_add, sum_add_distrib, sum_ite_eq', hq, if_true, ← map_sum, ih hw, map_smul]
      --> ⊢ (fc q) w + ↑n • (fc q) w = ↑(n + 1) • (fc q) w
      push_cast; /-> ⊢ (fc q) w + ↑n • (fc q) w = (↑n + 1) • (fc q) w -/ module
    --> ⊢ ∑ p ∈ S, (fc p) ((fa p) 0) = ↑(n + 1) • 0
    | zero => simp
    --> hx✝ : x✝ ∈ Submodule.span ℝ {u | ∃ p ∈ S, ∃ w ∈ Lev S n, (fc p) w = u}
    --> hy✝ : y✝ ∈ Submodule.span ℝ {u | ∃ p ∈ S, ∃ w ∈ Lev S n, (fc p) w = u}
    --> a : ∑ p ∈ S, (fc p) ((fa p) x✝) = ↑(n + 1) • x✝;  b : ∑ p ∈ S, (fc p) ((fa p) y✝) = ↑(n + 1) • y✝
    --> ⊢ ∑ p ∈ S, (fc p) ((fa p) (x✝ + y✝)) = ↑(n + 1) • (x✝ + y✝)
    | add _ _ _ _ a b => simp only [map_add, sum_add_distrib, a, b, smul_add]
    --> c : ℝ;  hx✝ : x✝ ∈ Submodule.span ℝ {u | ∃ p ∈ S, ∃ w ∈ Lev S n, (fc p) w = u}
    --> a : ∑ p ∈ S, (fc p) ((fa p) x✝) = ↑(n + 1) • x✝
    --> ⊢ ∑ p ∈ S, (fc p) ((fa p) (c • x✝)) = ↑(n + 1) • c • x✝
    | smul c _ _ a => simp only [map_smul, ← smul_sum, a]; /-> ⊢ c • ↑(n + 1) • x✝ = ↑(n + 1) • c • x✝ -/ rw [smul_comm]

variable (O V) (t : ℕ → ℕ → ℕ → ℕ → ℝ) (h : Ob → Ob → ℝ) (g : Ob → Ob → Ob → Ob → ℝ)
def ww : Ob → Ob → Ob → Ob → ℝ
  | o i, o j, v a, v b => -t i j a b
  | o i, v a, o j, v b => t i j a b
  | o i, v a, v b, o j => -t i j a b
  | v a, o i, o j, v b => -t i j a b
  | v a, o i, v b, o j => t i j a b
  | v a, v b, o i, o j => -t i j a b
  | _, _, _, _ => 0
def cP (a b c d : ℕ) := ∑ i ∈ O, ∑ j ∈ O, t i j a b * t i j c d
def cH (i j k l : ℕ) := ∑ a ∈ V, ∑ b ∈ V, t i j a b * t k l a b
def cR (i a j b : ℕ) := ∑ k ∈ O, ∑ c ∈ V, t i k a c * t j k b c
def cV (a b : ℕ) := (∑ i ∈ O, cR O V t i a i b) / 2
def cO (i j : ℕ) := (∑ k ∈ O, cH V t i k j k) / 2
def cN := 1 + (∑ i ∈ O, cO O V t i i) / 2
def cE := cN O V t * (∑ i ∈ O, h (o i) (o i) + (∑ i ∈ O, ∑ j ∈ O, (g (o i) (o j) (o i) (o j) - g (o i) (o j) (o j) (o i))) / 2) +
  ∑ a ∈ V, ∑ b ∈ V, (h (v a) (v b) + ∑ i ∈ O, (g (o i) (v a) (o i) (v b) - g (o i) (v a) (v b) (o i))) * cV O V t a b -
  ∑ i ∈ O, ∑ j ∈ O, (h (o i) (o j) + ∑ k ∈ O, (g (o k) (o i) (o k) (o j) - g (o k) (o i) (o j) (o k))) * cO O V t i j +
  (∑ a ∈ V, ∑ b ∈ V, ∑ c ∈ V, ∑ d ∈ V, g (v a) (v b) (v c) (v d) * cP O t a b c d) / 4 +
  (∑ i ∈ O, ∑ j ∈ O, ∑ k ∈ O, ∑ l ∈ O, g (o i) (o j) (o k) (o l) * cH V t i j k l) / 4 +
  ∑ i ∈ O, ∑ j ∈ O, ∑ a ∈ V, ∑ b ∈ V, g (o i) (o j) (v a) (v b) * t i j a b -
  ∑ i ∈ O, ∑ a ∈ V, ∑ j ∈ O, ∑ b ∈ V, g (o i) (v a) (o j) (v b) * cR O V t j a i b +
  ∑ i ∈ O, ∑ a ∈ V, ∑ b ∈ V, ∑ j ∈ O, g (o i) (v a) (v b) (o j) * cR O V t j a i b

theorem det_state : ∃ Φ ∈ Lev (OS O V) O.card, ⟪Φ, Φ⟫ = 1 ∧ (∀ i ∈ O, fc (o i) Φ = 0) ∧ ∀ p, (∀ i ∈ O, p ≠ o i) → fa p Φ = 0 := by
  suffices ∀ A ⊆ O, ∃ Φ ∈ Lev (OS O V) A.card, ⟪Φ, Φ⟫ = 1 ∧ (∀ i ∈ A, fc (o i) Φ = 0) ∧ ∀ p, (∀ i ∈ A, p ≠ o i) → fa p Φ = 0 from this O subset_rfl
  intro A
  --> A : Finset ℕ
  --> ⊢ A ⊆ O → ∃ Φ ∈ Lev (OS O V) #A, ⟪Φ, Φ⟫ = 1 ∧ (∀ i ∈ A, (fc (o i)) Φ = 0) ∧ ∀ (p : Ob), (∀ i ∈ A, p ≠ o i) → (fa p) Φ = 0
  induction A using Finset.induction with
  --> ⊢ ∅ ⊆ O → ∃ Φ ∈ Lev (OS O V) #∅, ⟪Φ, Φ⟫ = 1 ∧ (∀ i ∈ ∅, (fc (o i)) Φ = 0) ∧ ∀ (p : Ob), (∀ i ∈ ∅, p ≠ o i) → (fa p) Φ = 0
  | empty => exact fun _ => ⟨vac, Submodule.mem_span_singleton_self _, vac_norm, by simp, fun p _ => fa_vac p⟩
  | insert j A hj ih =>
    --> j : ℕ;  hj : j ∉ A
    --> ih : A ⊆ O → ∃ Φ ∈ Lev (OS O V) #A, ⟪Φ, Φ⟫ = 1 ∧ (∀ i ∈ A, (fc (o i)) Φ = 0) ∧ ∀ (p : Ob), (∀ i ∈ A, p ≠ o i) → (fa p) Φ = 0
    --> ⊢ insert j A ⊆ O → ∃ Φ ∈ Lev (OS O V) #(insert j A), ⟪Φ, Φ⟫ = 1 ∧ (∀ i ∈ insert j A, (fc (o i)) Φ = 0) ∧ ∀ (p : Ob), (∀ i ∈ insert j A, p ≠ o i) → (fa p) Φ = 0
    intro s; obtain ⟨Φ, l, n, a, b⟩ := ih ((subset_insert ..).trans s)
    --> s : insert j A ⊆ O;  Φ : FV;  l : Φ ∈ Lev (OS O V) #A;  n : ⟪Φ, Φ⟫ = 1;  a : ∀ i ∈ A, (fc (o i)) Φ = 0
    --> b : ∀ (p : Ob), (∀ i ∈ A, p ≠ o i) → (fa p) Φ = 0
    refine ⟨fc (o j) Φ, by rw [card_insert_of_notMem hj]; exact lev_c (o_mem.2 (s (by simp))) l, ?_, fun i hi => ?_, fun p hp => ?_⟩
    --> ⊢ ⟪(fc (o j)) Φ, (fc (o j)) Φ⟫ = 1
    · rw [car.adj, car.ac, b _ (by grind)]; /-> ⊢ ⟪Φ, (if o j = o j then Φ else 0) - (fc (o j)) 0⟫ = 1 -/ simpa using n
    --> i : ℕ;  hi : i ∈ insert j A  ⊢ (fc (o i)) ((fc (o j)) Φ) = 0
    · rcases mem_insert.1 hi with rfl | hi
      --> hj : i ∉ A;  s : insert i A ⊆ O;  hi : i ∈ insert i A  ⊢ (fc (o i)) ((fc (o i)) Φ) = 0
      · linear_combination (norm := module) (1 / 2 : ℝ) • car.cc (o i) (o i) Φ
      --> hi : i ∈ A
      · rw [car.cc, a i hi]; /-> ⊢ -(fc (o j)) 0 = 0 -/ simp
    --> p : Ob;  hp : ∀ i ∈ insert j A, p ≠ o i  ⊢ (fa p) ((fc (o j)) Φ) = 0
    · rw [car.ac, b p (by grind), if_neg (by grind)]; /-> ⊢ 0 - (fc (o j)) 0 = 0 -/ simp

set_option maxHeartbeats 1000000 in
theorem cid (t1 : ∀ i j a b, t j i a b = -t i j a b) (t2 : ∀ i j a b, t i j b a = -t i j a b)
    (g1 : ∀ p q r s, g q p s r = g p q r s) (g2 : ∀ p q r s, g r s p q = g p q r s) :
    ∃ Ψ ∈ Lev (OS O V) O.card, ⟪Ψ, Ψ⟫ = cN O V t ∧ ∑ p ∈ OS O V, ∑ q ∈ OS O V, h p q * ⟪fa p Ψ, fa q Ψ⟫ +
      (∑ p ∈ OS O V, ∑ q ∈ OS O V, ∑ r ∈ OS O V, ∑ s ∈ OS O V, g p q r s * ⟪fa q (fa p Ψ), fa s (fa r Ψ)⟫) / 2 = cE O V t h g := by
  obtain ⟨Φ, l, n, z1, z2⟩ := det_state O V
  --> Φ : FV;  l : Φ ∈ Lev (OS O V) #O;  n : ⟪Φ, Φ⟫ = 1;  z1 : ∀ i ∈ O, (fc (o i)) Φ = 0
  --> z2 : ∀ (p : Ob), (∀ i ∈ O, p ≠ o i) → (fa p) Φ = 0
  obtain ⟨α, β, C, z, eo, ev⟩ : ∃ α β : Ob → Module.End ℝ FV, Car α β ∧ (∀ p, α p Φ = 0) ∧ (∀ i ∈ O, fa (o i) = β (o i)) ∧ ∀ a, fa (v a) = α (v a) ∧ β (v a) = fc (v a) := by
    refine ⟨fun p => if p ∈ O.image o then fc p else fa p, fun p => if p ∈ O.image o then fa p else fc p, ⟨fun p u w => ?_, ?_, ?_, fun p q u => ?_⟩, fun p => ?_, by simp +contextual, by simp⟩
    --> p : Ob;  u w : FV
    --> ⊢ ⟪(if p ∈ image o O then fa p else fc p) u, w⟫ = ⟪u, (if p ∈ image o O then fc p else fa p) w⟫
    · split_ifs; /-> h✝ : p ∈ image o O  ⊢ ⟪(fa p) u, w⟫ = ⟪u, (fc p) w⟫ -/ exacts [(car.adj' ..).symm, car.adj ..]
    --> ⊢ ∀ (p q : Ob) (u : FV), (if p ∈ image o O then fc p else fa p) ((if q ∈ image o O then fc q else fa q) u) = -(if q ∈ image o O then fc q else fa q) ((if p ∈ image o O then fc p else fa p) u)
    iterate 2 intro p q u; split_ifs <;> first | exact car.cc .. | exact car.aa .. | (rw [car.ac, if_neg (by grind)]; simp)
    --> p q : Ob;  u : FV
    --> ⊢ (if p ∈ image o O then fc p else fa p) ((if q ∈ image o O then fa q else fc q) u) = (if p = q then u else 0) - (if q ∈ image o O then fa q else fc q) ((if p ∈ image o O then fc p else fa p) u)
    · by_cases a : p ∈ O.image o <;> by_cases b : q ∈ O.image o <;> simp only [a, b, if_true, if_false]
      --> a : p ∈ image o O;  b : q ∈ image o O
      --> ⊢ (fc p) ((fa q) u) = (if p = q then u else 0) - (fa q) ((fc p) u)
      · simp [car.ac, eq_comm]
      --> a : p ∈ image o O;  b : q ∉ image o O
      --> ⊢ (fc p) ((fc q) u) = (if p = q then u else 0) - (fc q) ((fc p) u)
      · rw [if_neg (by grind), car.cc, zero_sub]
      --> a : p ∉ image o O;  b : q ∈ image o O
      --> ⊢ (fa p) ((fa q) u) = (if p = q then u else 0) - (fa q) ((fa p) u)
      · rw [if_neg (by grind), car.aa, zero_sub]
      --> a : p ∉ image o O;  b : q ∉ image o O
      --> ⊢ (fa p) ((fc q) u) = (if p = q then u else 0) - (fc q) ((fa p) u)
      · exact car.ac ..
    --> p : Ob  ⊢ ((fun p => if p ∈ image o O then fc p else fa p) p) Φ = 0
    · beta_reduce; split_ifs with a
      --> a : p ∈ image o O  ⊢ (fc p) Φ = 0
      · obtain ⟨i, hi, rfl⟩ := mem_image.1 a; /-> i : ℕ;  hi : i ∈ O;  a : o i ∈ image o O  ⊢ (fc (o i)) Φ = 0 -/ exact z1 i hi
      --> a : p ∉ image o O  ⊢ (fa p) Φ = 0
      · exact z2 p (by grind)
  have Q := C.quasi (OS O V) (w := ww t) (by rintro (p | p) (q | q) (r | r) (s | s) <;> simp [ww, t1 p q, t2 _ _ p q])
    (by rintro (p | p) (q | q) (r | r) (s | s) <;> simp [ww, t1 q r, t2 _ _ q r]) (by rintro (p | p) (q | q) (r | r) (s | s) <;> simp [ww, t1 r s, t2 _ _ r s]) z n
  --> Q : Quasi (OS O V) α (ww t) (Φ + dbl (OS O V) β (ww t) Φ)
  refine ⟨Φ + dbl (OS O V) β (ww t) Φ, add_mem l ?_, ?_⟩
  --> ⊢ dbl (OS O V) β (ww t) Φ ∈ Lev (OS O V) #O
  · simp only [dbl, up, map_smul, map_sum]
    --> ⊢ (↑3 + 1)⁻¹ • ∑ x ∈ OS O V, (↑2 + 1)⁻¹ • ∑ x_1 ∈ OS O V, (↑1 + 1)⁻¹ • ∑ x_2 ∈ OS O V, (↑0 + 1)⁻¹ • ∑ x_3 ∈ OS O V, ww t x x_1 x_2 x_3 • (β x) ((β x_1) ((β x_2) ((β x_3) Φ))) ∈ Lev (OS O V) #O
    refine Submodule.smul_mem _ _ (sum_mem fun p hp => Submodule.smul_mem _ _ (sum_mem fun q hq => Submodule.smul_mem _ _ (sum_mem fun r hr => Submodule.smul_mem _ _ (sum_mem fun s hs => ?_))))
    --> p : Ob;  hp : p ∈ OS O V;  q : Ob;  hq : q ∈ OS O V;  r : Ob;  hr : r ∈ OS O V;  s : Ob
    --> hs : s ∈ OS O V  ⊢ ww t p q r s • (β p) ((β q) ((β r) ((β s) Φ))) ∈ Lev (OS O V) #O
    let L (k : ℤ) (u : FV) := u = 0 ∨ ∃ m : ℕ, m = O.card + k ∧ u ∈ Lev (OS O V) m
    have Lc {k u a} (ha : v a ∈ OS O V) (h : L (k - 1) u) : L k (β (v a) u) := by
      rcases h with rfl | ⟨m, e, h⟩; /-> h : Ob → Ob → ℝ  ⊢ L k ((β (v a)) 0) -/ exacts [.inl (map_zero _), .inr ⟨m + 1, by omega, (ev a).2 ▸ lev_c ha h⟩]
    have La {k u i} (hi : o i ∈ OS O V) (h : L (k + 1) u) : L k (β (o i) u) := by
      rw [← eo i (o_mem.1 hi)]
      --> ⊢ L k ((fa (o i)) u)
      rcases h with rfl | ⟨_ | m, e, h⟩; /-> h : Ob → Ob → ℝ  ⊢ L k ((fa (o i)) 0) -/ exacts [.inl (map_zero _), .inl (lev_zero h _), .inr ⟨m, by omega, lev_a h _⟩]
    have fin {u} (c : ℝ) (h : L 0 u) : c • u ∈ Lev (OS O V) O.card := by
      rcases h with rfl | ⟨m, e, h⟩; /-> h : Ob → Ob → ℝ  ⊢ c • 0 ∈ Lev (OS O V) #O -/ exacts [by simp, Submodule.smul_mem _ _ ((by omega : m = O.card) ▸ h)]
    cases p <;> cases q <;> cases r <;> cases s <;> simp only [ww, zero_smul, zero_mem] <;> apply fin <;>
      repeat first | apply Lc ‹_› | apply La ‹_› | exact .inr ⟨_, by simp, l⟩
  --> ⊢ ⟪Φ + dbl (OS O V) β (ww t) Φ, Φ + dbl (OS O V) β (ww t) Φ⟫ = cN O V t ∧ ∑ p ∈ OS O V, ∑ q ∈ OS O V, h p q * ⟪(fa p) (Φ + dbl (OS O V) β (ww t) Φ), (fa q) (Φ + dbl (OS O V) β (ww t) Φ)⟫ + (∑ p ∈ OS O V, ∑ q ∈ OS O V, ∑ r ∈ OS O V, ∑ s ∈ OS O V, g p q r s * ⟪(fa q) ((fa p) (Φ + dbl (OS O V) β (ww t) Φ)), (fa s) ((fa r) (Φ + dbl (OS O V) β (ww t) Φ))⟫) / 2 = cE O V t h g
  generalize Φ + dbl (OS O V) β (ww t) Φ = Ψ at Q
  --> Ψ : FV;  Q : Quasi (OS O V) α (ww t) Ψ
  --> ⊢ ⟪Ψ, Ψ⟫ = cN O V t ∧ ∑ p ∈ OS O V, ∑ q ∈ OS O V, h p q * ⟪(fa p) Ψ, (fa q) Ψ⟫ + (∑ p ∈ OS O V, ∑ q ∈ OS O V, ∑ r ∈ OS O V, ∑ s ∈ OS O V, g p q r s * ⟪(fa q) ((fa p) Ψ), (fa s) ((fa r) Ψ)⟫) / 2 = cE O V t h g
  obtain ⟨W, hW⟩ : ∃ W : Ob → Ob → Ob → Ob → ℝ, ∀ p q x y, ∑ r ∈ OS O V, ∑ s ∈ OS O V, ww t p q r s * ww t x y r s = W p q x y := ⟨_, fun _ _ _ _ => rfl⟩
  have r' (i a j b) : ∑ c ∈ V, ∑ k ∈ O, t i k a c * t j k b c = cR O V t i a j b := sum_comm
  have eW (i j k l) : W (o i) (o j) (o k) (o l) = cH V t i j k l ∧ W (v i) (v j) (v k) (v l) = cP O t i j k l ∧
      W (o i) (v j) (o k) (v l) = 2 * cR O V t i j k l ∧ W (v j) (o i) (v l) (o k) = 2 * cR O V t i j k l := by
    simp [← hW, sum_OS, ww, r', cH, cP, cR, two_mul]
  have sV (a b) : ∑ c ∈ V, cP O t a c b c = 2 * cV O V t a b := by rw [cV, mul_div_cancel₀ _ two_ne_zero]; unfold cP cR; /-> ⊢ ∑ c ∈ V, ∑ i ∈ O, ∑ j ∈ O, t i j a c * t i j b c = ∑ i ∈ O, ∑ k ∈ O, ∑ c ∈ V, t i k a c * t i k b c -/ ps [1, 2, 0] <;> rfl
  have sO (i j) : ∑ c ∈ V, cR O V t i c j c = 2 * cO O V t i j := by rw [cO, mul_div_cancel₀ _ two_ne_zero]; unfold cH cR; /-> ⊢ ∑ c ∈ V, ∑ k ∈ O, ∑ c_1 ∈ V, t i k c c_1 * t j k c c_1 = ∑ k ∈ O, ∑ a ∈ V, ∑ b ∈ V, t i k a b * t j k a b -/ ps [1, 0, 2] <;> rfl
  have wO (i j) : ∑ q ∈ OS O V, W (o i) q (o j) q = 6 * cO O V t i j := by simp only [sum_OS, eW, ← mul_sum, sO]; unfold cO; /-> ⊢ ∑ x ∈ O, cH V t i x j x + 2 * (2 * ((∑ k ∈ O, cH V t i k j k) / 2)) = 6 * ((∑ k ∈ O, cH V t i k j k) / 2) -/ ring
  have wV (i j) : ∑ q ∈ OS O V, W (v i) q (v j) q = 6 * cV O V t i j := by simp only [sum_OS, eW, ← mul_sum, sV]; unfold cV; /-> ⊢ 2 * ∑ i_1 ∈ O, cR O V t i_1 i i_1 j + 2 * ((∑ i_1 ∈ O, cR O V t i_1 i i_1 j) / 2) = 6 * ((∑ i_1 ∈ O, cR O V t i_1 i i_1 j) / 2) -/ ring
  obtain ⟨m0, m1, m2, y2, y3, y4⟩ := Q
  --> m0 : ⟪Ψ, Ψ⟫ = 1 + (∑ p ∈ OS O V, ∑ q ∈ OS O V, ∑ r ∈ OS O V, ∑ s ∈ OS O V, ww t p q r s * ww t p q r s) / 24
  --> m1 : ∀ p ∈ OS O V, ∀ x ∈ OS O V, ⟪(α p) Ψ, (α x) Ψ⟫ = (∑ q ∈ OS O V, ∑ r ∈ OS O V, ∑ s ∈ OS O V, ww t p q r s * ww t x q r s) / 6
  --> m2 : ∀ p ∈ OS O V, ∀ q ∈ OS O V, ∀ x ∈ OS O V, ∀ y ∈ OS O V, ⟪(α q) ((α p) Ψ), (α y) ((α x) Ψ)⟫ = (∑ r ∈ OS O V, ∑ s ∈ OS O V, ww t p q r s * ww t x y r s) / 2
  --> y2 : ∀ p ∈ OS O V, ∀ q ∈ OS O V, ⟪Ψ, (α q) ((α p) Ψ)⟫ = 0
  --> y3 : ∀ p ∈ OS O V, ∀ q ∈ OS O V, ∀ x ∈ OS O V, ∀ y ∈ OS O V, ⟪(α y) Ψ, (α x) ((α q) ((α p) Ψ))⟫ = 0
  --> y4 : ∀ p ∈ OS O V, ∀ q ∈ OS O V, ∀ x ∈ OS O V, ∀ y ∈ OS O V, ⟪Ψ, (α y) ((α x) ((α q) ((α p) Ψ)))⟫ = ww t p q x y
  simp only [hW] at m0 m1 m2
  --> m0 : ⟪Ψ, Ψ⟫ = 1 + (∑ x ∈ OS O V, ∑ x_1 ∈ OS O V, W x x_1 x x_1) / 24
  --> m1 : ∀ p ∈ OS O V, ∀ x ∈ OS O V, ⟪(α p) Ψ, (α x) Ψ⟫ = (∑ x_1 ∈ OS O V, W p x_1 x x_1) / 6
  --> m2 : ∀ p ∈ OS O V, ∀ q ∈ OS O V, ∀ x ∈ OS O V, ∀ y ∈ OS O V, ⟪(α q) ((α p) Ψ), (α y) ((α x) Ψ)⟫ = W p q x y / 2
  replace m0 : ⟪Ψ, Ψ⟫ = cN O V t := by
    have : ∑ a ∈ V, cV O V t a a = ∑ i ∈ O, cO O V t i i := by simp only [cV, ← sum_div]; rw [sum_comm]; /-> ⊢ (∑ y ∈ O, ∑ x ∈ V, cR O V t y x y x) / 2 = ∑ i ∈ O, cO O V t i i -/ simp [sO, ← mul_sum]
    rw [m0, sum_OS]; simp only [wO, wV, ← mul_sum, this, cN]; /-> ⊢ 1 + (6 * ∑ i ∈ O, cO O V t i i + 6 * ∑ i ∈ O, cO O V t i i) / 24 = 1 + (∑ i ∈ O, cO O V t i i) / 2 -/ ring
  refine ⟨m0, ?_⟩
  --> ⊢ ∑ p ∈ OS O V, ∑ q ∈ OS O V, h p q * ⟪(fa p) Ψ, (fa q) Ψ⟫ + (∑ p ∈ OS O V, ∑ q ∈ OS O V, ∑ r ∈ OS O V, ∑ s ∈ OS O V, g p q r s * ⟪(fa q) ((fa p) Ψ), (fa s) ((fa r) Ψ)⟫) / 2 = cE O V t h g
  have y2' := fun p a q b => (real_inner_comm ..).trans (y2 p a q b)
  --> y2' : ∀ p ∈ OS O V, ∀ q ∈ OS O V, ⟪(α q) ((α p) Ψ), Ψ⟫ = 0
  have y3' := fun p a q b r c s d => (real_inner_comm ..).trans (y3 p a q b r c s d)
  --> y3' : ∀ p ∈ OS O V, ∀ q ∈ OS O V, ∀ r ∈ OS O V, ∀ s ∈ OS O V, ⟪(α r) ((α q) ((α p) Ψ)), (α s) Ψ⟫ = 0
  have y4' := fun p a q b r c s d => (real_inner_comm ..).trans (y4 p a q b r c s d)
  --> y4' : ∀ p ∈ OS O V, ∀ q ∈ OS O V, ∀ r ∈ OS O V, ∀ s ∈ OS O V, ⟪(α s) ((α r) ((α q) ((α p) Ψ))), Ψ⟫ = ww t p q r s
  have il (p : Prop) [Decidable p] (a b : FV) : ⟪if p then a else 0, b⟫ = if p then ⟪a, b⟫ else 0 := by split_ifs <;> simp
  have ir (p : Prop) [Decidable p] (a b : FV) : ⟪b, if p then a else 0⟫ = if p then ⟪b, a⟫ else 0 := by split_ifs <;> simp

  simp only [sum_OS, sum_add_distrib]
  simp +contextual (maxSteps := 1000000) only [eo, fun a => (ev a).1, C.ac, reduceCtorEq, if_false, zero_sub, map_neg, map_sub, inner_neg_left, inner_neg_right, C.adj, C.adj', o.injEq,
    apply_ite (α _), map_zero, inner_sub_left, inner_sub_right, il, ir, m0, m1, m2, y2, y3, y4, y2', y3', y4', o_mem, v_mem, wO, wV, eW,
    mul_div_cancel_left₀ _ (by norm_num : (6 : ℝ) ≠ 0), ww, neg_neg, neg_zero, ite_self, sub_zero, mul_zero, sum_const_zero, add_zero, zero_add]
  have sH (i j k l) : cH V t l k j i = cH V t i j k l := by unfold cH; ps [0, 1]; rw [t1 k l, t1 i j]; /-> x✝² : x✝³ ∈ V;  x✝ : x✝¹ ∈ V  ⊢ -t k l x✝³ x✝¹ * -t i j x✝³ x✝¹ = t i j x✝³ x✝¹ * t k l x✝³ x✝¹ -/ ring
  have sy (i j) : cO O V t j i = cO O V t i j := by simp only [cO, cH, mul_comm]
  simp +contextual (maxSteps := 1000000) only [mul_div_cancel_left₀ _ (two_ne_zero' ℝ), mul_sub, mul_neg, mul_ite, mul_zero, sum_sub_distrib, sum_neg_distrib,
    sum_ite_irrel, sum_const_zero, sum_ite_eq, sum_ite_eq', if_true]
  simp only [← mul_div_assoc, ← sum_div, ← sum_mul _ _ (cN O V t)]
  have a1 : ∑ i ∈ O, ∑ j ∈ O, ∑ k ∈ O, g (o i) (o j) (o k) (o j) * cO O V t k i = ∑ i ∈ O, ∑ j ∈ O, ∑ k ∈ O, g (o k) (o i) (o k) (o j) * cO O V t i j := by
    ps [0, 2, 1]; /-> x✝⁵ : ℕ;  x✝⁴ : x✝⁵ ∈ O;  x✝³ : ℕ;  x✝² : x✝³ ∈ O;  x✝¹ : ℕ;  x✝ : x✝¹ ∈ O  ⊢ g (o x✝⁵) (o x✝¹) (o x✝³) (o x✝¹) * cO O V t x✝³ x✝⁵ = g (o x✝¹) (o x✝⁵) (o x✝¹) (o x✝³) * cO O V t x✝⁵ x✝³ -/ rw [sy, g1]
  have a2 : ∑ i ∈ O, ∑ j ∈ O, ∑ k ∈ O, g (o i) (o j) (o i) (o k) * cO O V t k j = ∑ i ∈ O, ∑ j ∈ O, ∑ k ∈ O, g (o k) (o i) (o k) (o j) * cO O V t i j := by
    ps [1, 2, 0]; /-> x✝⁵ : ℕ;  x✝⁴ : x✝⁵ ∈ O;  x✝³ : ℕ;  x✝² : x✝³ ∈ O;  x✝¹ : ℕ;  x✝ : x✝¹ ∈ O  ⊢ g (o x✝¹) (o x✝⁵) (o x✝¹) (o x✝³) * cO O V t x✝³ x✝⁵ = g (o x✝¹) (o x✝⁵) (o x✝¹) (o x✝³) * cO O V t x✝⁵ x✝³ -/ rw [sy]
  have a3 : ∑ i ∈ O, ∑ j ∈ O, ∑ k ∈ O, g (o i) (o j) (o j) (o k) * cO O V t k i = ∑ i ∈ O, ∑ j ∈ O, ∑ k ∈ O, g (o k) (o i) (o j) (o k) * cO O V t i j := by
    ps [0, 2, 1]; /-> x✝⁵ : ℕ;  x✝⁴ : x✝⁵ ∈ O;  x✝³ : ℕ;  x✝² : x✝³ ∈ O;  x✝¹ : ℕ;  x✝ : x✝¹ ∈ O  ⊢ g (o x✝⁵) (o x✝¹) (o x✝¹) (o x✝³) * cO O V t x✝³ x✝⁵ = g (o x✝¹) (o x✝⁵) (o x✝³) (o x✝¹) * cO O V t x✝⁵ x✝³ -/ rw [sy, g1]
  have a4 : ∑ i ∈ O, ∑ j ∈ O, ∑ k ∈ O, g (o i) (o j) (o k) (o i) * cO O V t k j = ∑ i ∈ O, ∑ j ∈ O, ∑ k ∈ O, g (o k) (o i) (o j) (o k) * cO O V t i j := by
    ps [1, 2, 0]; /-> x✝⁵ : ℕ;  x✝⁴ : x✝⁵ ∈ O;  x✝³ : ℕ;  x✝² : x✝³ ∈ O;  x✝¹ : ℕ;  x✝ : x✝¹ ∈ O  ⊢ g (o x✝¹) (o x✝⁵) (o x✝³) (o x✝¹) * cO O V t x✝³ x✝⁵ = g (o x✝¹) (o x✝⁵) (o x✝³) (o x✝¹) * cO O V t x✝⁵ x✝³ -/ rw [sy]
  have a5 : ∑ i ∈ O, ∑ j ∈ O, ∑ k ∈ O, ∑ l ∈ O, g (o i) (o j) (o k) (o l) * cH V t l k j i = ∑ i ∈ O, ∑ j ∈ O, ∑ k ∈ O, ∑ l ∈ O, g (o i) (o j) (o k) (o l) * cH V t i j k l := by
    ps [0, 1, 2, 3]; /-> x✝⁷ : ℕ;  x✝⁶ : x✝⁷ ∈ O;  x✝⁵ : ℕ;  x✝⁴ : x✝⁵ ∈ O;  x✝³ : ℕ;  x✝² : x✝³ ∈ O;  x✝¹ : ℕ;  x✝ : x✝¹ ∈ O  ⊢ g (o x✝⁷) (o x✝⁵) (o x✝³) (o x✝¹) * cH V t x✝¹ x✝³ x✝⁵ x✝⁷ = g (o x✝⁷) (o x✝⁵) (o x✝³) (o x✝¹) * cH V t x✝⁷ x✝⁵ x✝³ x✝¹ -/ rw [sH]
  have a6 : ∑ i ∈ O, ∑ j ∈ O, h (o i) (o j) * cO O V t j i = ∑ i ∈ O, ∑ j ∈ O, h (o i) (o j) * cO O V t i j := by ps [0, 1]; /-> x✝³ : ℕ;  x✝² : x✝³ ∈ O;  x✝¹ : ℕ;  x✝ : x✝¹ ∈ O  ⊢ h (o x✝³) (o x✝¹) * cO O V t x✝¹ x✝³ = h (o x✝³) (o x✝¹) * cO O V t x✝³ x✝¹ -/ rw [sy]
  have b1 : ∑ a ∈ V, ∑ b ∈ V, ∑ i ∈ O, ∑ j ∈ O, g (v a) (v b) (o i) (o j) * t j i a b = -∑ i ∈ O, ∑ j ∈ O, ∑ a ∈ V, ∑ b ∈ V, g (o i) (o j) (v a) (v b) * t i j a b := by
    simp only [← sum_neg_distrib]; ps [2, 3, 0, 1]; /-> x✝⁷ : ℕ;  x✝⁶ : x✝⁷ ∈ O;  x✝⁵ : ℕ;  x✝⁴ : x✝⁵ ∈ O;  x✝³ : ℕ;  x✝² : x✝³ ∈ V;  x✝¹ : ℕ;  x✝ : x✝¹ ∈ V  ⊢ g (v x✝³) (v x✝¹) (o x✝⁷) (o x✝⁵) * t x✝⁵ x✝⁷ x✝³ x✝¹ = -(g (o x✝⁷) (o x✝⁵) (v x✝³) (v x✝¹) * t x✝⁷ x✝⁵ x✝³ x✝¹) -/ rw [g2, t1, mul_neg]
  have b2 : ∑ i ∈ O, ∑ j ∈ O, ∑ a ∈ V, ∑ b ∈ V, g (o i) (o j) (v a) (v b) * t j i a b = -∑ i ∈ O, ∑ j ∈ O, ∑ a ∈ V, ∑ b ∈ V, g (o i) (o j) (v a) (v b) * t i j a b := by
    simp only [← sum_neg_distrib]; ps [0, 1, 2, 3]; /-> x✝⁷ : ℕ;  x✝⁶ : x✝⁷ ∈ O;  x✝⁵ : ℕ;  x✝⁴ : x✝⁵ ∈ O;  x✝³ : ℕ;  x✝² : x✝³ ∈ V;  x✝¹ : ℕ;  x✝ : x✝¹ ∈ V  ⊢ g (o x✝⁷) (o x✝⁵) (v x✝³) (v x✝¹) * t x✝⁵ x✝⁷ x✝³ x✝¹ = -(g (o x✝⁷) (o x✝⁵) (v x✝³) (v x✝¹) * t x✝⁷ x✝⁵ x✝³ x✝¹) -/ rw [t1, mul_neg]
  have c1 : ∑ a ∈ V, ∑ i ∈ O, ∑ b ∈ V, g (v a) (o i) (v b) (o i) * cV O V t a b = ∑ a ∈ V, ∑ b ∈ V, ∑ i ∈ O, g (o i) (v a) (o i) (v b) * cV O V t a b := by
    ps [0, 2, 1]; /-> x✝⁵ : ℕ;  x✝⁴ : x✝⁵ ∈ V;  x✝³ : ℕ;  x✝² : x✝³ ∈ V;  x✝¹ : ℕ;  x✝ : x✝¹ ∈ O  ⊢ g (v x✝⁵) (o x✝¹) (v x✝³) (o x✝¹) * cV O V t x✝⁵ x✝³ = g (o x✝¹) (v x✝⁵) (o x✝¹) (v x✝³) * cV O V t x✝⁵ x✝³ -/ rw [g1]
  have c2 : ∑ i ∈ O, ∑ a ∈ V, ∑ b ∈ V, g (o i) (v a) (o i) (v b) * cV O V t a b = ∑ a ∈ V, ∑ b ∈ V, ∑ i ∈ O, g (o i) (v a) (o i) (v b) * cV O V t a b := by
    ps [1, 2, 0] <;> rfl
  have c3 : ∑ a ∈ V, ∑ i ∈ O, ∑ b ∈ V, g (v a) (o i) (o i) (v b) * cV O V t a b = ∑ a ∈ V, ∑ b ∈ V, ∑ i ∈ O, g (o i) (v a) (v b) (o i) * cV O V t a b := by
    ps [0, 2, 1]; /-> x✝⁵ : ℕ;  x✝⁴ : x✝⁵ ∈ V;  x✝³ : ℕ;  x✝² : x✝³ ∈ V;  x✝¹ : ℕ;  x✝ : x✝¹ ∈ O  ⊢ g (v x✝⁵) (o x✝¹) (o x✝¹) (v x✝³) * cV O V t x✝⁵ x✝³ = g (o x✝¹) (v x✝⁵) (v x✝³) (o x✝¹) * cV O V t x✝⁵ x✝³ -/ rw [g1]
  have c4 : ∑ i ∈ O, ∑ a ∈ V, ∑ b ∈ V, g (o i) (v a) (v b) (o i) * cV O V t a b = ∑ a ∈ V, ∑ b ∈ V, ∑ i ∈ O, g (o i) (v a) (v b) (o i) * cV O V t a b := by
    ps [1, 2, 0] <;> rfl
  have d1 : ∑ a ∈ V, ∑ i ∈ O, ∑ b ∈ V, ∑ j ∈ O, g (v a) (o i) (v b) (o j) * cR O V t j a i b = ∑ i ∈ O, ∑ a ∈ V, ∑ j ∈ O, ∑ b ∈ V, g (o i) (v a) (o j) (v b) * cR O V t j a i b := by
    ps [1, 0, 3, 2]; /-> x✝⁷ : ℕ;  x✝⁶ : x✝⁷ ∈ O;  x✝⁵ : ℕ;  x✝⁴ : x✝⁵ ∈ V;  x✝³ : ℕ;  x✝² : x✝³ ∈ O;  x✝¹ : ℕ;  x✝ : x✝¹ ∈ V  ⊢ g (v x✝⁵) (o x✝⁷) (v x✝¹) (o x✝³) * cR O V t x✝³ x✝⁵ x✝⁷ x✝¹ = g (o x✝⁷) (v x✝⁵) (o x✝³) (v x✝¹) * cR O V t x✝³ x✝⁵ x✝⁷ x✝¹ -/ rw [g1]
  have d2 : ∑ a ∈ V, ∑ i ∈ O, ∑ j ∈ O, ∑ b ∈ V, g (v a) (o i) (o j) (v b) * cR O V t j a i b = ∑ i ∈ O, ∑ a ∈ V, ∑ b ∈ V, ∑ j ∈ O, g (o i) (v a) (v b) (o j) * cR O V t j a i b := by
    ps [1, 0, 3, 2]; /-> x✝⁷ : ℕ;  x✝⁶ : x✝⁷ ∈ O;  x✝⁵ : ℕ;  x✝⁴ : x✝⁵ ∈ V;  x✝³ : ℕ;  x✝² : x✝³ ∈ V;  x✝¹ : ℕ;  x✝ : x✝¹ ∈ O  ⊢ g (v x✝⁵) (o x✝⁷) (o x✝¹) (v x✝³) * cR O V t x✝¹ x✝⁵ x✝⁷ x✝³ = g (o x✝⁷) (v x✝⁵) (v x✝³) (o x✝¹) * cR O V t x✝¹ x✝⁵ x✝⁷ x✝³ -/ rw [g1]
  rw [cE]; simp only [add_mul, sub_mul, sum_add_distrib, sum_sub_distrib, sum_mul _ _ (cV ..), sum_mul _ _ (cO ..)]; linarith
end NS
end
end

-- Module Wav
section
noncomputable section
set_option autoImplicit false
set_option maxHeartbeats 400000
namespace NS
open QM Finset ComplexConjugate Numerics
open scoped RealInnerProductSpace
theorem Tm.prod {Y Z : Type*} [MeasureSpace Y] [MeasureSpace Z] {f : Y → ℂ} {g : Z → ℂ} (hf : Tm f) (hg : Tm g) : Tm fun p : Y × Z => f p.1 * g p.2 :=
  ⟨(hf.1.comp measurable_fst).mul (hg.1.comp measurable_snd), hf.2.mul_prod hg.2⟩
theorem Tm.comp {X Y : Type*} [MeasureSpace X] [MeasureSpace Y] {f : Y → ℂ} (hf : Tm f) {e : X → Y} (he : MeasurePreserving e) : Tm fun x => f (e x) :=
  ⟨hf.1.comp he.measurable, he.integrable_comp_of_integrable hf.2⟩
theorem int_comp {X Y E : Type*} [MeasureSpace X] [MeasureSpace Y] [NormedAddCommGroup E] [NormedSpace ℝ E] {f : Y → E} (hf : Integrable f) {e : X → Y}
    (he : MeasurePreserving e) : ∫ x, f (e x) = ∫ y, f y := by rw [← integral_map he.aemeasurable (he.map_eq.symm ▸ hf.1), he.map_eq]
theorem mq_re {X : Type*} [MeasureSpace X] {V : X → ℝ} (hV : Bd V) (a b : H X) : mq V a b = (∫ x, conj (a.f x) * (V x * b.f x)).re := by
  simp only [mq_eq hV, inner_re, f_ml hV.ofReal]

section
variable {X Y Z ι : Type*} [MeasureSpace X] [MeasureSpace Y] [MeasureSpace Z] [SFinite (volume : Measure Y)] [SFinite (volume : Measure Z)]
  {e : X → Y × Z} (he : MeasurePreserving e) (S : Finset ι) {A B : ι → Z → ℂ}
include he
theorem int_split {f g : ι → Y → ℂ} (hf : ∀ p, Tm (f p)) (hg : ∀ p, Tm (g p)) (hA : ∀ p, Tm (A p)) (hB : ∀ p, Tm (B p)) :
    ∫ x, conj (∑ p ∈ S, f p (e x).1 * A p (e x).2) * ∑ p ∈ S, g p (e x).1 * B p (e x).2 =
      ∑ p ∈ S, ∑ q ∈ S, (∫ y, conj (f p y) * g q y) * ∫ z, conj (A p z) * B q z := by
  have t (p q) := ((hf p).cj.mul (hg q).1).prod ((hA p).cj.mul (hB q).1)
  --> t : ∀ (p q : ι), Tm fun p_1 => (starRingEnd ℂ) (f p p_1.1) * g q p_1.1 * ((starRingEnd ℂ) (A p p_1.2) * B q p_1.2)
  have := int_comp (Tm.sum S fun p => .sum S (t p)).2 he
  --> this : ∫ (x : X), ∑ i ∈ S, ∑ i_1 ∈ S, (starRingEnd ℂ) (f i (e x).1) * g i_1 (e x).1 * ((starRingEnd ℂ) (A i (e x).2) * B i_1 (e x).2) = ∫ (y : Y × Z), ∑ i ∈ S, ∑ i_1 ∈ S, (starRingEnd ℂ) (f i y.1) * g i_1 y.1 * ((starRingEnd ℂ) (A i y.2) * B i_1 y.2)
  rw [integral_finsetSum _ fun p _ => (Tm.sum S (t p)).2] at this
  --> this : … = ∑ i ∈ S, ∫ (a : Y × Z), ∑ i_1 ∈ S, (starRingEnd ℂ) (f i a.1) * g i_1 a.1 * ((starRingEnd ℂ) (A i a.2) * B i_1 a.2)
  refine Eq.trans ?_ (this.trans ?_)
  --> ⊢ … = ∫ (x : X), ∑ i ∈ S, ∑ i_1 ∈ S, (starRingEnd ℂ) (f i (e x).1) * g i_1 (e x).1 * ((starRingEnd ℂ) (A i (e x).2) * B i_1 (e x).2)
  · congr 1; ext x; rw [map_sum, sum_mul_sum]; ps [0, 1]; rw [map_mul]; /-> x : X;  x✝³ : ι;  x✝² : x✝³ ∈ S;  x✝¹ : ι;  x✝ : x✝¹ ∈ S  ⊢ (starRingEnd ℂ) (f x✝³ (e x).1) * (starRingEnd ℂ) (A x✝³ (e x).2) * (g x✝¹ (e x).1 * B x✝¹ (e x).2) = (starRingEnd ℂ) (f x✝³ (e x).1) * g x✝¹ (e x).1 * ((starRingEnd ℂ) (A x✝³ (e x).2) * B x✝¹ (e x).2) -/ ring
  --> ⊢ ∑ i ∈ S, ∫ (a : Y × Z), ∑ i_1 ∈ S, (starRingEnd ℂ) (f i a.1) * g i_1 a.1 * ((starRingEnd ℂ) (A i a.2) * B i_1 a.2) = …
  · sc p hp; rw [integral_finsetSum _ fun q _ => (t p q).2]; sc q hq; /-> p : ι;  hp : p ∈ S;  q : ι;  hq : q ∈ S  ⊢ ∫ (a : Y × Z), (starRingEnd ℂ) (f p a.1) * g q a.1 * ((starRingEnd ℂ) (A p a.2) * B q a.2) = … -/ exact integral_prod_mul (fun y => conj (f p y) * g q y) fun z => conj (A p z) * B q z
theorem ev_split' (f : ι → H Y) (hA : ∀ p, Tm (A p)) {G : ι → ι → ℝ} (hG : ∀ p q, ∫ z, conj (A p z) * A q z = G p q) {V : Y → ℝ} (hV : Bd V) :
    ∫ x, V (e x).1 * ‖∑ p ∈ S, (f p).f (e x).1 * A p (e x).2‖ ^ 2 = ∑ p ∈ S, ∑ q ∈ S, mq V (f p) (f q) * G p q := by
  have t := (Tm.sum S fun p => (f p).tm.prod (hA p)).comp he
  --> t : Tm fun x => ∑ i ∈ S, (f i).f (e x).1 * A i (e x).2
  have a := mq_re (hV.comp he.measurable.fst) (.mk _ t) (.mk _ t)
  --> a : mq (fun y => V (e y).1) (H.mk (fun x => ∑ i ∈ S, (f i).f (e x).1 * A i (e x).2) t) (H.mk (fun x => ∑ i ∈ S, (f i).f (e x).1 * A i (e x).2) t) = (∫ (x : X), (starRingEnd ℂ) ((H.mk (fun x => ∑ i ∈ S, (f i).f (e x).1 * A i (e x).2) t).f x) * (↑(V (e x).1) * (H.mk (fun x => ∑ i ∈ S, (f i).f (e x).1 * A i (e x).2) t).f x)).re
  have b := congrArg Complex.re (int_split he S (fun p => (f p).tm) (fun p => hV.ofReal.tm (f p).tm) hA hA)
  --> b : (∫ (x : X), (starRingEnd ℂ) (∑ p ∈ S, (f p).f (e x).1 * A p (e x).2) * ∑ p ∈ S, ↑(V (e x).1) * (f p).f (e x).1 * A p (e x).2).re = (∑ p ∈ S, ∑ q ∈ S, (∫ (y : Y), (starRingEnd ℂ) ((f p).f y) * (↑(V y) * (f q).f y)) * ∫ (z : Z), (starRingEnd ℂ) (A p z) * A q z).re
  simp only [hG, Complex.re_sum, Complex.re_mul_ofReal, ← mq_re hV] at b
  --> b : … = ∑ x ∈ S, ∑ x_1 ∈ S, mq V (f x) (f x_1) * G x x_1
  rw [← b]; /-> ⊢ … = (∫ (x : X), (starRingEnd ℂ) (∑ p ∈ S, (f p).f (e x).1 * A p (e x).2) * ∑ p ∈ S, ↑(V (e x).1) * (f p).f (e x).1 * A p (e x).2).re -/ simpa only [mq, f_mk, real_inner_self_eq_norm_sq, mul_assoc, ← mul_sum] using a
end

def tp : H Space →ₗ[ℝ] H Space →ₗ[ℝ] H (Space × Space) := .mk₂ ℝ (fun a b => .mk _ (a.tm.prod b.tm))
  (by intros; ext; simp [add_mul]) (by intros; ext; simp [mul_assoc]) (by intros; ext; simp [mul_add]) (by intros; ext; /-> c✝ : ℝ;  m✝ n✝ : H Space;  x✝ : Space × Space  ⊢ (H.mk (fun p => m✝.f p.1 * (c✝ • n✝).f p.2) ⋯).f x✝ = (c✝ • H.mk (fun p => m✝.f p.1 * n✝.f p.2) ⋯).f x✝ -/ simp [mul_left_comm])
theorem f_tp (a b y) : (tp a b).f y = a.f y.1 * b.f y.2 := rfl
def d1 (f : Space → ℂ) (k : Fin 3) (y : Space) : ℂ := fderiv ℝ f y (unit k) + Complex.I * (Av y k : ℝ) * f y
def Vn (y : Space) : ℝ := ∑ n ∈ range 10, GL' (‖y - nuc n‖ ^ 2)
def Ve (y : Space × Space) : ℝ := GU (‖y.1 - y.2‖ ^ 2)
theorem bd_Vn : Bd Vn := .sum _ fun _ => bd_GL (by fun_prop) fun _ => sq_nonneg _
theorem bd_Ve : Bd Ve := bd_GU (by fun_prop) fun _ => sq_nonneg _
def gg (a b c d : H Space) : ℝ := mq Ve (tp a b) (tp c d)
theorem gg_swap (a b c d) : gg b a d c = gg a b c d := by
  refine (integral_prod_swap _).symm.trans (integral_congr_ae (.of_forall fun y => ?_))
  --> y : Space × Space
  --> ⊢ (fun z => Ve z.swap * ⟪((tp b) a).f z.swap, ((tp d) c).f z.swap⟫) y = (fun x => Ve x * ⟪((tp a) b).f x, ((tp c) d).f x⟫) y
  simp only [Ve, f_tp, Prod.fst_swap, Prod.snd_swap, norm_sub_rev y.2, mul_comm]

variable (S : Finset Ob) (φ : Ob → H Space)
def wave (n : ℕ) (u : FV) (X : Config n) : ℂ := ∑ z ∈ Fintype.piFinset fun _ => S, u.part n z * ∏ i, (φ (z i)).f (X i)
theorem wave_succ (n u X) : wave S φ (n + 1) u X = ∑ p ∈ S, (φ p).f (X 0) * wave S φ n (fa p u) (Fin.tail X) := by
  simp only [wave, mul_sum]; rw [← sum_product']; symm
  --> ⊢ ∑ x ∈ S ×ˢ Fintype.piFinset fun x => S, (φ x.1).f (X 0) * (↑(FockSpace.Vec.part ((fa x.1) u) n x.2) * ∏ i, (φ (x.2 i)).f (Fin.tail X i)) = ∑ z ∈ Fintype.piFinset fun x => S, ↑(FockSpace.Vec.part u (n + 1) z) * ∏ i, (φ (z i)).f (X i)
  refine sum_equiv (Fin.consEquiv fun _ => Ob) (by simp [Fin.forall_fin_succ]) fun p _ => ?_
  --> p : Ob × (Fin n → Ob);  x✝ : p ∈ S ×ˢ Fintype.piFinset fun x => S
  --> ⊢ (φ p.1).f (X 0) * (↑(FockSpace.Vec.part ((fa p.1) u) n p.2) * ∏ i, (φ (p.2 i)).f (Fin.tail X i)) = ↑(FockSpace.Vec.part u (n + 1) ((Fin.consEquiv fun x => Ob) p)) * ∏ i, (φ ((Fin.consEquiv fun x => Ob) p i)).f (X i)
  simp [Fin.prod_univ_succ, part_fa, Fin.consEquiv, Fin.tail]; /-> ⊢ (φ p.1).f (X 0) * (↑(FockSpace.Vec.part u (n + 1) (Fin.cons p.1 p.2)) * ∏ i, (φ (p.2 i)).f (X i.succ)) = ↑(FockSpace.Vec.part u (n + 1) (Fin.cons p.1 p.2)) * ((φ p.1).f (X 0) * ∏ i, (φ (p.2 i)).f (X i.succ)) -/ ring
theorem wave_zero (u X) : wave S φ 0 u X = u.part 0 default := by simp [wave]
theorem mp_tail (n) : MeasurePreserving fun X : Config (n + 1) => (X 0, Fin.tail X) := volume_preserving_piFinSuccAbove (fun _ => Space) 0
theorem tm_wave (n u) : Tm (wave S φ n u) := by
  induction n generalizing u with
  --> ⊢ Tm (wave S φ 0 u)
  | zero => rw [funext (wave_zero S φ u)]; /-> ⊢ Tm fun x => ↑(FockSpace.Vec.part u 0 default) -/ exact ⟨.const _, by rw [volume_pi, Measure.pi_of_empty]; /-> ⊢ Integrable (fun x => ↑(FockSpace.Vec.part u 0 default)) (Measure.dirac fun a => isEmptyElim a) -/ simp⟩
  --> ih : ∀ (u : FV), Tm (wave S φ n u)  ⊢ Tm (wave S φ (n + 1) u)
  | succ n ih => rw [funext (wave_succ S φ n u)]; /-> ⊢ Tm fun x => ∑ p ∈ S, (φ p).f (x 0) * wave S φ n ((fa p) u) (Fin.tail x) -/ exact .sum _ fun p => ((φ p).tm.prod (ih _)).comp (mp_tail n)
variable {S φ}
theorem int_wave (on : ∀ p ∈ S, ∀ q ∈ S, ∫ y, conj ((φ p).f y) * (φ q).f y = if p = q then 1 else 0) {n u v} (hu : u ∈ Lev S n) (hv : v ∈ Lev S n) :
    ∫ X, conj (wave S φ n u X) * wave S φ n v X = (fac n * ⟪u, v⟫ : ℝ) := by
  induction n generalizing u v with
  | zero =>
    --> hu : u ∈ Lev S 0;  hv : v ∈ Lev S 0
    --> ⊢ ∫ (X : Config 0), (starRingEnd ℂ) (wave S φ 0 u X) * wave S φ 0 v X = ↑(fac 0 * ⟪u, v⟫)
    obtain ⟨a, rfl⟩ := Submodule.mem_span_singleton.1 hu; obtain ⟨b, rfl⟩ := Submodule.mem_span_singleton.1 hv
    --> a : ℝ;  hu : a • vac ∈ Lev S 0;  b : ℝ;  hv : b • vac ∈ Lev S 0
    --> ⊢ ∫ (X : Config 0), (starRingEnd ℂ) (wave S φ 0 (a • vac) X) * wave S φ 0 (b • vac) X = ↑(fac 0 * ⟪a • vac, b • vac⟫)
    rw [inner_mm, vac_norm]; /-> ⊢ ∫ (X : Config 0), (starRingEnd ℂ) (wave S φ 0 (a • vac) X) * wave S φ 0 (b • vac) X = ↑(fac 0 * (a * b * 1)) -/ simp [wave_zero, vac, volume_pi, Measure.real, fac]
  | succ n ih =>
    --> ih : ∀ {u v : FV}, u ∈ Lev S n → v ∈ Lev S n → ∫ (X : Config n), (starRingEnd ℂ) (wave S φ n u X) * wave S φ n v X = ↑(fac n * ⟪u, v⟫)
    --> hu : u ∈ Lev S (n + 1);  hv : v ∈ Lev S (n + 1)
    --> ⊢ ∫ (X : Config (n + 1)), (starRingEnd ℂ) (wave S φ (n + 1) u X) * wave S φ (n + 1) v X = ↑(fac (n + 1) * ⟪u, v⟫)
    simp only [wave_succ]
    --> ⊢ ∫ (X : Config (n + 1)), (starRingEnd ℂ) (∑ p ∈ S, (φ p).f (X 0) * wave S φ n ((fa p) u) (Fin.tail X)) * ∑ p ∈ S, (φ p).f (X 0) * wave S φ n ((fa p) v) (Fin.tail X) = ↑(fac (n + 1) * ⟪u, v⟫)
    refine (int_split (mp_tail n) S (fun p => (φ p).tm) (fun p => (φ p).tm) (fun p => tm_wave S φ n (fa p u)) fun p => tm_wave S φ n (fa p v)).trans ?_
    --> ⊢ ∑ p ∈ S, ∑ q ∈ S, (∫ (y : Space), (starRingEnd ℂ) ((φ p).f y) * (φ q).f y) * ∫ (z : Fin n → Space), (starRingEnd ℂ) (wave S φ n ((fa p) u) z) * wave S φ n ((fa q) v) z = ↑(fac (n + 1) * ⟪u, v⟫)
    simp +contextual only [on, ite_mul, zero_mul, one_mul, sum_ite_eq, if_true, ih (lev_a hu _) (lev_a hv _), ← car.adj]
    --> ⊢ ∑ x ∈ S, ↑(fac n * ⟪(fc x) ((fa x) u), v⟫) = ↑(fac (n + 1) * ⟪u, v⟫)
    rw [← Complex.ofReal_sum, ← mul_sum, ← sum_inner, lev_num hu, real_inner_smul_left]; simp only [fac, Nat.factorial_succ]; push_cast; /-> ⊢ ↑n.factorial * ((↑n + 1) * ↑⟪u, v⟫) = (↑n + 1) * ↑n.factorial * ↑⟪u, v⟫ -/ ring

theorem cid_upper {D : Fin 3 → Ob → H Space} (sm : ∀ p, ContDiff ℝ (⊤ : ℕ∞) (φ p).f) (hD : ∀ k p y, d1 (φ p).f k y = (D k p).f y)
    (on : ∀ p ∈ S, ∀ q ∈ S, ∫ y, conj ((φ p).f y) * (φ q).f y = if p = q then 1 else 0) (hG : Pot.Facts) {Ψ} (hΨ : Ψ ∈ Lev S 40) (pos : 0 < ⟪Ψ, Ψ⟫) {U : ℝ}
    (l : ∑ p ∈ S, ∑ q ∈ S, (1.0000001 * (∑ k, ⟪D k p, D k q⟫ / 2) - 4 * mq Vn (φ p) (φ q)) * ⟪fa p Ψ, fa q Ψ⟫ +
      (∑ p ∈ S, ∑ q ∈ S, ∑ r ∈ S, ∑ s ∈ S, gg (φ p) (φ q) (φ r) (φ s) * ⟪fa q (fa p Ψ), fa s (fa r Ψ)⟫) / 2 < (U - (eNuc + 0.002)) * ⟪Ψ, Ψ⟫) :
    ∃ E ∈ ES, E < U := by
  obtain ⟨ψ, e⟩ : ∃ ψ, ψ = wave S φ 40 Ψ := ⟨_, rfl⟩
  have t : Tm ψ := e ▸ tm_wave S φ _ _
  have s : ContDiff ℝ (⊤ : ℕ∞) ψ := e ▸ .sum fun z _ => contDiff_const.mul (contDiff_prod fun i _ => (sm _).comp (contDiff_apply ℝ _ i))
  have pm (σ : Equiv.Perm (Fin 40)) (X) : ψ (X ∘ σ) = FockSpace.parity σ * ψ X := by
    simp only [e, wave, mul_sum]; symm
    --> ⊢ ∑ i ∈ Fintype.piFinset fun x => S, ↑(FockSpace.parity σ) * (↑(FockSpace.Vec.part Ψ 40 i) * ∏ i_1, (φ (i i_1)).f (X i_1)) = ∑ z ∈ Fintype.piFinset fun x => S, ↑(FockSpace.Vec.part Ψ 40 z) * ∏ i, (φ (z i)).f ((X ∘ ⇑σ) i)
    refine sum_equiv (σ.symm.arrowCongr (.refl _)) (fun z => by simpa using σ.forall_congr_right.symm) fun z _ => ?_
    --> z : Fin 40 → Ob;  x✝ : z ∈ Fintype.piFinset fun x => S
    --> ⊢ ↑(FockSpace.parity σ) * (↑(FockSpace.Vec.part Ψ 40 z) * ∏ i, (φ (z i)).f (X i)) = ↑(FockSpace.Vec.part Ψ 40 (((Equiv.symm σ).arrowCongr (Equiv.refl Ob)) z)) * ∏ i, (φ (((Equiv.symm σ).arrowCongr (Equiv.refl Ob)) z i)).f ((X ∘ ⇑σ) i)
    change _ = (Ψ.part 40 (z ∘ σ) : ℂ) * ∏ i, (φ (z (σ i))).f (X (σ i))
    --> ⊢ … = ↑(FockSpace.Vec.part Ψ 40 (z ∘ ⇑σ)) * ∏ i, (φ (z (σ i))).f (X (σ i))
    rw [Ψ.anti, Equiv.prod_comp σ fun i => (φ (z i)).f (X i), Complex.ofReal_mul, mul_assoc]
  have n1 (σ : Equiv.Perm (Fin 40)) (z : ℂ) : ‖FockSpace.parity σ * z‖ ^ 2 = ‖z‖ ^ 2 := by
    rw [norm_mul, mul_pow, Complex.norm_real, Real.norm_eq_abs, sq_abs, sq, FockSpace.parity_sq, one_mul]
  have ln (i k X) : HasDerivAt (fun r : ℝ => ψ (X + r • unitOf i k)) (fderiv ℝ ψ X (unitOf i k)) 0 := (s.differentiable (by simp) X).hasFDerivAt.hasLineDerivAt _
  have D0 (k) : Dk ψ 0 k = fun X => ∑ p ∈ S, (D k p).f (X 0) * wave S φ 39 (fa p Ψ) (Fin.tail X) := by
    ext X
    --> X : Config 40  ⊢ Dk ψ 0 k X = ∑ p ∈ S, (D k p).f (X 0) * wave S φ 39 ((fa p) Ψ) (Fin.tail X)
    have : HasDerivAt (fun r : ℝ => ψ (X + r • unitOf 0 k)) (∑ p ∈ S, fderiv ℝ (φ p).f (X 0) (unit k) * wave S φ 39 (fa p Ψ) (Fin.tail X)) 0 := by
      have a (r : ℝ) : Fin.tail (X + r • unitOf 0 k) = Fin.tail X := by funext i; /-> i : Fin 39  ⊢ Fin.tail (X + r • unitOf 0 k) i = Fin.tail X i -/ simp [Fin.tail, unitOf]
      simp only [e, wave_succ S φ 39, a]
      --> ⊢ HasDerivAt (fun r => ∑ x ∈ S, (φ x).f ((X + r • unitOf 0 k) 0) * wave S φ 39 ((fa x) Ψ) (Fin.tail X)) … 0
      exact .fun_sum fun p _ => HasDerivAt.mul_const (((sm p).differentiable (by simp) (X 0)).hasFDerivAt.hasLineDerivAt (unit k)) _
    rw [Dk, (ln 0 k X).unique this, e, wave_succ, mul_sum, ← sum_add_distrib]; sc p hp; rw [← hD, d1]; /-> p : Ob;  hp : p ∈ S  ⊢ (fderiv ℝ (φ p).f (X 0)) (unit k) * wave S φ 39 ((fa p) Ψ) (Fin.tail X) + Complex.I * ↑((Av (X 0)).ofLp k) * ((φ p).f (X 0) * wave S φ 39 ((fa p) Ψ) (Fin.tail X)) = ((fderiv ℝ (φ p).f (X 0)) (unit k) + Complex.I * ↑((Av (X 0)).ofLp k) * (φ p).f (X 0)) * wave S φ 39 ((fa p) Ψ) (Fin.tail X) -/ ring
  have Di (i k) : Dk ψ i k = fun X => FockSpace.parity (Equiv.swap 0 i) * Dk ψ 0 k (X ∘ Equiv.swap 0 i) := by
    ext X
    --> X : Config 40  ⊢ Dk ψ i k X = ↑(FockSpace.parity (Equiv.swap 0 i)) * Dk ψ 0 k (X ∘ ⇑(Equiv.swap 0 i))
    have a (r : ℝ) : X ∘ Equiv.swap 0 i + r • unitOf 0 k = (X + r • unitOf i k) ∘ Equiv.swap 0 i := by
      funext j; /-> j : Fin 40  ⊢ (X ∘ ⇑(Equiv.swap 0 i) + r • unitOf 0 k) j = ((X + r • unitOf i k) ∘ ⇑(Equiv.swap 0 i)) j -/ simp [unitOf, Pi.single_apply, Equiv.swap_apply_eq_iff]
    have b := ln 0 k (X ∘ Equiv.swap 0 i)
    --> b : HasDerivAt (fun r => ψ (X ∘ ⇑(Equiv.swap 0 i) + r • unitOf 0 k)) ((fderiv ℝ ψ (X ∘ ⇑(Equiv.swap 0 i))) (unitOf 0 k)) 0
    simp only [a, pm] at b
    --> b : HasDerivAt (fun r => ↑(FockSpace.parity (Equiv.swap 0 i)) * ψ (X + r • unitOf i k)) … 0
    have := congrArg Complex.ofReal (FockSpace.parity_sq (Equiv.swap 0 i)); push_cast at this
    --> this : ↑(FockSpace.parity (Equiv.swap 0 i)) * ↑(FockSpace.parity (Equiv.swap 0 i)) = 1
    rw [Dk, Dk, b.unique ((ln i k X).const_mul _), pm, Function.comp_apply, Equiv.swap_apply_left]
    --> ⊢ (fderiv ℝ ψ X) (unitOf i k) + Complex.I * ↑((Av (X i)).ofLp k) * ψ X = … * (↑(FockSpace.parity (Equiv.swap 0 i)) * (fderiv ℝ ψ X) (unitOf i k) + Complex.I * ↑((Av (X i)).ofLp k) * (↑(FockSpace.parity (Equiv.swap 0 i)) * ψ X))
    linear_combination -(fderiv ℝ ψ X (unitOf i k) + Complex.I * (Av (X i) k : ℝ) * ψ X) * this
  have t0 (k) : Tm (Dk ψ 0 k) := D0 k ▸ .sum _ fun p => ((D k p).tm.prod (tm_wave S φ _ _)).comp (mp_tail 39)
  have tD (i k) : Tm (Dk ψ i k) := Di i k ▸ ((t0 k).comp (FockSpace.preserving_perm _)).cmul _
  have nr : ∫ X, ‖ψ X‖ ^ 2 = fac 40 * ⟪Ψ, Ψ⟫ := by
    have := int_wave on hΨ hΨ
    --> this : ∫ (X : Config 40), (starRingEnd ℂ) (wave S φ 40 Ψ X) * wave S φ 40 Ψ X = ↑(fac 40 * ⟪Ψ, Ψ⟫)
    simpa only [← e, Complex.conj_mul', ← Complex.ofReal_pow, integral_complex_ofReal, Complex.ofReal_inj] using this
  refine upper hG s (fun i j n X => by simp [pm, FockSpace.parity_swap, n]) t tD (nr ▸ mul_pos (fac_pos _) pos) ?_
  --> ⊢ (1.0000001 * ∫ (X : Config 40), kin ψ X) + ev ψ Vu < U * ∫ (X : Config 40), ‖ψ X‖ ^ 2
  have one (f) {V} := ev_split' (V := V) (mp_tail 39) S f (fun p => tm_wave S φ 39 (fa p Ψ)) fun p q => int_wave on (lev_a hΨ p) (lev_a hΨ q)
  --> one : ∀ (f : Ob → H Space) {V : Space → ℝ}, Bd V → ∫ (x : Config (39 + 1)), V (x 0, Fin.tail x).1 * ‖∑ p ∈ S, (f p).f (x 0, Fin.tail x).1 * wave S φ 39 ((fa p) Ψ) (x 0, Fin.tail x).2‖ ^ 2 = ∑ p ∈ S, ∑ q ∈ S, mq V (f p) (f q) * (fac 39 * ⟪(fa p) Ψ, (fa q) Ψ⟫)
  have ek (i k) : ∫ X, ‖Dk ψ i k X‖ ^ 2 = ∑ p ∈ S, ∑ q ∈ S, ⟪D k p, D k q⟫ * (fac 39 * ⟪fa p Ψ, fa q Ψ⟫) := by
    rw [Di]; simp only [n1]; rw [int_comp (t0 k).sq (FockSpace.preserving_perm _), D0]
    --> ⊢ ∫ (y : Config 40), ‖(fun X => ∑ p ∈ S, (D k p).f (X 0) * wave S φ 39 ((fa p) Ψ) (Fin.tail X)) y‖ ^ 2 = …
    simpa only [mq_const, one_mul] using one (D k) (.const 1)
  have en (i) : ∑ n ∈ range 10, ev ψ (fun X => GL' (‖X i - nuc n‖ ^ 2)) = ∑ p ∈ S, ∑ q ∈ S, mq Vn (φ p) (φ q) * (fac 39 * ⟪fa p Ψ, fa q Ψ⟫) := by
    rw [← one φ bd_Vn]; simp only [← wave_succ, ← e, ev]
    --> ⊢ ∑ n ∈ range 10, ∫ (X : Config 40), GL' (‖X i - nuc n‖ ^ 2) * ‖ψ X‖ ^ 2 = ∫ (x : Config (39 + 1)), Vn (x 0) * ‖ψ x‖ ^ 2
    rw [← integral_finsetSum _ fun n _ => (bd_len i n).int t.sq, ← int_comp ((bd_Vn.comp (measurable_pi_apply 0)).int t.sq) (FockSpace.preserving_perm (Equiv.swap 0 i))]
    --> ⊢ ∫ (a : Config 40), ∑ i_1 ∈ range 10, GL' (‖a i - nuc i_1‖ ^ 2) * ‖ψ a‖ ^ 2 ∂volume = ∫ (x : Fin 40 → Space), Vn ((x ∘ ⇑(Equiv.swap 0 i)) 0) * ‖ψ (x ∘ ⇑(Equiv.swap 0 i))‖ ^ 2
    simp only [pm, n1, Function.comp_apply, Equiv.swap_apply_left, Vn, sum_mul]
  have ee (i j) (n : j ∈ univ.erase i) : ev ψ (fun X => GU (‖X i - X j‖ ^ 2)) =
      ∑ p ∈ S, ∑ q ∈ S, ∑ r ∈ S, ∑ s ∈ S, gg (φ p) (φ q) (φ r) (φ s) * (fac 38 * ⟪fa q (fa p Ψ), fa s (fa r Ψ)⟫) := by
    obtain ⟨σ, a, b⟩ : ∃ σ : Equiv.Perm (Fin 40), σ 0 = i ∧ σ 1 = j := ⟨Equiv.swap 0 i * Equiv.swap 1 (Equiv.swap 0 i j), by
      --> ⊢ (Equiv.swap 0 i * Equiv.swap 1 ((Equiv.swap 0 i) j)) 0 = i
      rw [Equiv.Perm.mul_apply, Equiv.swap_apply_of_ne_of_ne (x := 0) (by decide) (by simpa [eq_comm (a := (0 : Fin 40)), Equiv.swap_apply_eq_iff] using n)]; simp, by simp⟩
    have mp : MeasurePreserving fun X : Config 40 => ((X 0, X 1), Fin.tail (Fin.tail X)) :=
      (volume_preserving_prodAssoc.symm _).comp (((MeasurePreserving.id volume).prod (mp_tail 38)).comp (mp_tail 39))
    have two := ev_split' mp (S ×ˢ S) (fun p => tp (φ p.1) (φ p.2)) (fun p => tm_wave S φ 38 (fa p.2 (fa p.1 Ψ)))
      (fun p q => int_wave on (lev_a (lev_a hΨ _) _) (lev_a (lev_a hΨ _) _)) bd_Ve
    --> two : ∫ (x : Config 40), Ve ((x 0, x 1), Fin.tail (Fin.tail x)).1 * ‖∑ p ∈ S ×ˢ S, ((tp (φ p.1)) (φ p.2)).f ((x 0, x 1), Fin.tail (Fin.tail x)).1 * wave S φ 38 ((fa p.2) ((fa p.1) Ψ)) ((x 0, x 1), Fin.tail (Fin.tail x)).2‖ ^ 2 = ∑ p ∈ S ×ˢ S, ∑ q ∈ S ×ˢ S, mq Ve ((tp (φ p.1)) (φ p.2)) ((tp (φ q.1)) (φ q.2)) * (fac 38 * ⟪(fa p.2) ((fa p.1) Ψ), (fa q.2) ((fa q.1) Ψ)⟫)
    have := int_comp ((bd_uee 0 1).int t.sq) (FockSpace.preserving_perm σ)
    --> this : ∫ (x : Fin 40 → Space), GU (‖(x ∘ ⇑σ) 0 - (x ∘ ⇑σ) 1‖ ^ 2) * ‖ψ (x ∘ ⇑σ)‖ ^ 2 = ∫ (y : Config 40), GU (‖y 0 - y 1‖ ^ 2) * ‖ψ y‖ ^ 2
    simp only [pm, n1, Function.comp_apply, a, b] at this
    --> this : ∫ (x : Fin 40 → Space), GU (‖x i - x j‖ ^ 2) * ‖ψ x‖ ^ 2 = ∫ (y : Config 40), GU (‖y 0 - y 1‖ ^ 2) * ‖ψ y‖ ^ 2
    simp only [sum_product] at two
    --> two : ∫ (x : Config 40), Ve (x 0, x 1) * ‖∑ x_1 ∈ S, ∑ x_2 ∈ S, ((tp (φ x_1)) (φ x_2)).f (x 0, x 1) * wave S φ 38 ((fa x_2) ((fa x_1) Ψ)) (Fin.tail (Fin.tail x))‖ ^ 2 = ∑ x ∈ S, ∑ x_1 ∈ S, ∑ x_2 ∈ S, ∑ x_3 ∈ S, mq Ve ((tp (φ x)) (φ x_1)) ((tp (φ x_2)) (φ x_3)) * (fac 38 * ⟪(fa x_1) ((fa x) Ψ), (fa x_3) ((fa x_2) Ψ)⟫)
    refine this.trans (Eq.trans ?_ two)
    --> ⊢ ∫ (y : Config 40), GU (‖y 0 - y 1‖ ^ 2) * ‖ψ y‖ ^ 2 = ∫ (x : Config 40), Ve (x 0, x 1) * ‖∑ x_1 ∈ S, ∑ x_2 ∈ S, ((tp (φ x_1)) (φ x_2)).f (x 0, x 1) * wave S φ 38 ((fa x_2) ((fa x_1) Ψ)) (Fin.tail (Fin.tail x))‖ ^ 2
    simp only [e, wave_succ S φ 39, wave_succ S φ 38, f_tp, mul_sum, mul_assoc]; /-> ⊢ ∫ (y : Config 40), GU (‖y 0 - y 1‖ ^ 2) * ‖∑ x ∈ S, ∑ i ∈ S, (φ x).f (y 0) * ((φ i).f (Fin.tail y 0) * wave S φ 38 ((fa i) ((fa x) Ψ)) (Fin.tail (Fin.tail y)))‖ ^ 2 = ∫ (x : Config 40), Ve (x 0, x 1) * ‖∑ x_1 ∈ S, ∑ x_2 ∈ S, (φ x_1).f (x 0) * ((φ x_2).f (x 1) * …)‖ ^ 2 -/ rfl
  unfold Vu kin
  --> ⊢ ((1.0000001 * ∫ (X : Config 40), ∑ i, ∑ k, ‖Dk ψ i k X‖ ^ 2 / 2) + ev ψ fun X => (pairs fun i j => GU (‖X i - X j‖ ^ 2)) / 2 - 4 * ∑ i, ∑ n ∈ range 10, GL' (‖X i - nuc n‖ ^ 2) + (eNuc + 2e-3)) < U * ∫ (X : Config 40), ‖ψ X‖ ^ 2
  rw [ev_split t (fun i j => (bd_uee i j).int t.sq) fun i n => (bd_len i n).int t.sq,
    integral_finsetSum _ fun i _ => integrable_finsetSum _ fun k _ => (tD i k).sq.div_const _, nr, pairs, sum_congr rfl fun i _ => sum_congr rfl (ee i)]
  --> ⊢ (1.0000001 * ∑ i, ∫ (a : Config 40), ∑ i_1, ‖Dk ψ i i_1 a‖ ^ 2 / 2) + (((∑ i, ∑ x ∈ univ.erase i, ∑ p ∈ S, ∑ q ∈ S, ∑ r ∈ S, ∑ s ∈ S, gg (φ p) (φ q) (φ r) (φ s) * (fac 38 * ⟪(fa q) ((fa p) Ψ), (fa s) ((fa r) Ψ)⟫)) / 2 - 4 * ∑ i, ∑ n ∈ range 10, ev ψ fun X => GL' (‖X i - nuc n‖ ^ 2)) + (eNuc + 2e-3) * (fac 40 * ⟪Ψ, Ψ⟫)) < U * (fac 40 * ⟪Ψ, Ψ⟫)
  have ei (i) : ∫ X, ∑ k, ‖Dk ψ i k X‖ ^ 2 / 2 = ∑ k, ∫ X, ‖Dk ψ i k X‖ ^ 2 / 2 := integral_finsetSum _ fun k _ => (tD i k).sq.div_const 2
  simp only [ei]
  --> ⊢ (1.0000001 * ∑ x, ∑ k, ∫ (X : Config 40), ‖Dk ψ x k X‖ ^ 2 / 2) + … < U * (fac 40 * ⟪Ψ, Ψ⟫)
  simp only [integral_div, ek, en, sum_const, card_erase_of_mem (mem_univ _), card_univ, Fintype.card_fin,
    mul_left_comm _ (fac _), ← mul_sum, nsmul_eq_mul, Fin.sum_univ_three]
  rw [show ∑ p ∈ S, ∑ q ∈ S, (1.0000001 * (∑ k, ⟪D k p, D k q⟫ / 2) - 4 * mq Vn (φ p) (φ q)) * ⟪fa p Ψ, fa q Ψ⟫ =
      1.0000001 / 2 * ∑ k, ∑ p ∈ S, ∑ q ∈ S, ⟪D k p, D k q⟫ * ⟪fa p Ψ, fa q Ψ⟫ - 4 * ∑ p ∈ S, ∑ q ∈ S, mq Vn (φ p) (φ q) * ⟪fa p Ψ, fa q Ψ⟫ by
    simp only [Fin.sum_univ_three, ← sum_add_distrib, mul_sum, ← sum_sub_distrib]; ps [0, 1]; ring, Fin.sum_univ_three] at l
  --> l : 1.0000001 / 2 * (∑ p ∈ S, ∑ q ∈ S, ⟪D 0 p, D 0 q⟫ * ⟪(fa p) Ψ, (fa q) Ψ⟫ + ∑ p ∈ S, ∑ q ∈ S, ⟪D 1 p, D 1 q⟫ * ⟪(fa p) Ψ, (fa q) Ψ⟫ + ∑ p ∈ S, ∑ q ∈ S, ⟪D 2 p, D 2 q⟫ * ⟪(fa p) Ψ, (fa q) Ψ⟫) - 4 * ∑ p ∈ S, ∑ q ∈ S, mq Vn (φ p) (φ q) * ⟪(fa p) Ψ, (fa q) Ψ⟫ + … < (U - (eNuc + 2e-3)) * ⟪Ψ, Ψ⟫
  --> ⊢ (long)
  have f1 : fac 39 = 39 * fac 38 := by simp only [fac, Nat.factorial_succ 38]; push_cast; /-> ⊢ 39 * ↑(Nat.factorial 38) = 39 * ↑(Nat.factorial 38) -/ rfl
  have f2 : fac 40 = 40 * fac 39 := by simp only [fac, Nat.factorial_succ 39]; push_cast; /-> ⊢ 40 * ↑(Nat.factorial 39) = 40 * ↑(Nat.factorial 39) -/ rfl
  have l := mul_lt_mul_of_pos_left l (fac_pos 40)
  --> l : fac 40 * (… + …) < fac 40 * ((U - (eNuc + 2e-3)) * ⟪Ψ, Ψ⟫)  ⊢ (long)
  rw [f2, f1] at l ⊢; push_cast; /-> l : 40 * (39 * fac 38) * … < 40 * (39 * fac 38) * ((U - (eNuc + 2e-3)) * ⟪Ψ, Ψ⟫)  ⊢ (long) -/ linear_combination l
end NS
end
end

-- Module Gau
section
noncomputable section
set_option autoImplicit false
set_option maxHeartbeats 400000
namespace NS
open QM Finset ComplexConjugate Numerics
open scoped RealInnerProductSpace
open Complex (normSq)
theorem bz_pos : 0 < bz := by unfold bz; /-> ⊢ 0 < |bzD| + 1e-3 -/ positivity
theorem bx_pos (m r) : 0 < bx m r := by unfold bx; /-> ⊢ 0 < if r = 0 then 1 / 2 else |bxD m r| + 1e-3 -/ split_ifs <;> positivity
theorem uA_nonneg (g) : 0 ≤ uA g := by unfold uA; split_ifs; /-> h✝ : g < 103  ⊢ 0 ≤ ga g -/ exacts [(ga_pos g).le, le_rfl]
theorem dl2_nonneg : 0 ≤ dl2 := by unfold dl2; /-> ⊢ 0 ≤ 49 / 90000 -/ positivity

theorem haar : ∃ c : ℝ, ∀ (A : ℂ → ℂ) (B : ℝ → ℝ), (Tm A → Tm B → Tm fun y => A (zeta y) * B (tco y)) ∧
    ∫ y, c * c * (A (zeta y) * B (tco y)) = (∫ z, A z) * (∫ t, B t : ℝ) := by
  let L : Space ≃L[ℝ] ℂ × ℝ := .equivOfInverse (zeta.prod tco) (emC.coprod emR)
    (fun y => by ext k; fin_cases k <;> simp [emR, emC, unit, kap_ne, tco_eq]; ring) fun p => by simp
  have : (volume : Measure (ℂ × ℝ)).IsAddHaarMeasure := Measure.prod.instIsAddHaarMeasure _ _
  have e := Measure.isAddLeftInvariant_eq_smul (volume.map L) volume
  --> e : Measure.map (⇑L) volume = (Measure.map (⇑L) volume).addHaarScalarFactor volume • volume
  have p := Measure.addHaarScalarFactor_pos_of_isAddHaarMeasure (volume.map L) volume
  --> p : 0 < (Measure.map (⇑L) volume).addHaarScalarFactor volume
  generalize Measure.addHaarScalarFactor (volume.map L) volume = C at e p
  --> C : NNReal;  e : Measure.map (⇑L) volume = C • volume;  p : 0 < C
  refine ⟨√(C : ℝ)⁻¹, fun A B => ⟨fun a b => ⟨(a.prod b.ofReal).1.comp L.continuous.measurable, ?_⟩, ?_⟩⟩
  --> A : ℂ → ℂ;  B : ℝ → ℝ;  a : Tm A;  b : Tm B  ⊢ Integrable (fun y => A (zeta y) * ↑(B (tco y))) volume
  · exact Integrable.comp_measurable (g := fun p : ℂ × ℝ => A p.1 * B p.2) (e ▸ (a.prod b.ofReal).2.smul_measure_nnreal) L.continuous.measurable
  --> A : ℂ → ℂ;  B : ℝ → ℝ
  --> ⊢ ∫ (y : Space), ↑√(↑C)⁻¹ * ↑√(↑C)⁻¹ * (A (zeta y) * ↑(B (tco y))) = (∫ (z : ℂ), A z) * ↑(∫ (t : ℝ), B t)
  have k := L.toHomeomorph.measurableEmbedding.integral_map (μ := volume) fun p : ℂ × ℝ => A p.1 * B p.2
  --> k : ∫ (y : ℂ × ℝ), A y.1 * ↑(B y.2) ∂Measure.map (⇑L.toHomeomorph) volume = ∫ (x : Space), A (L.toHomeomorph x).1 * ↑(B (L.toHomeomorph x).2)
  rw [ContinuousLinearEquiv.coe_toHomeomorph, e, integral_smul_nnreal_measure, Measure.volume_eq_prod, integral_prod_mul A fun t => (B t : ℂ), integral_complex_ofReal] at k
  --> k : C • ((∫ (x : ℂ), A x ∂volume) * ↑(∫ (x : ℝ), B x ∂volume)) = ∫ (x : Space), A (L x).1 * ↑(B (L x).2)
  rw [integral_const_mul]; erw [← k]; rw [← Complex.ofReal_mul, Real.mul_self_sqrt (by positivity)]; /-> ⊢ ↑(↑C)⁻¹ * C • ((∫ (x : ℂ), A x ∂volume) * ↑(∫ (x : ℝ), B x ∂volume)) = (∫ (z : ℂ), A z) * ↑(∫ (t : ℝ), B t) -/ simp [NNReal.smul_def, p.ne']
def hC : ℝ := haar.choose
def sep {A : ℂ → ℂ} {B : ℝ → ℝ} (a : Tm A) (b : Tm B) : H Space := hC • .mk _ ((haar.choose_spec A B).1 a b)
theorem f_sep {A B} (a : Tm A) (b : Tm B) (y) : (sep a b).f y = hC * (A (zeta y) * B (tco y)) := by simp [sep]
theorem int_sep (A : ℂ → ℂ) (B : ℝ → ℝ) {f : Space → ℂ} (h : ∀ y, f y = hC * hC * (A (zeta y) * B (tco y))) : ∫ y, f y = (∫ z, A z) * (∫ t, B t : ℝ) := by
  simp only [h]; /-> ⊢ ∫ (y : Space), ↑hC * ↑hC * (A (zeta y) * ↑(B (tco y))) = (∫ (z : ℂ), A z) * ↑(∫ (t : ℝ), B t) -/ exact (haar.choose_spec A B).2
theorem sep_sep {A B A' B'} (a : Tm A) (b : Tm B) (a' : Tm A') (b' : Tm B') :
    ∫ y, conj ((sep a b).f y) * (sep a' b').f y = (∫ z, conj (A z) * A' z) * (∫ t, B t * B' t : ℝ) :=
  int_sep _ _ fun y => by simp [f_sep]; /-> ⊢ ↑hC * ((starRingEnd ℂ) (A (zeta y)) * ↑(B (tco y))) * (↑hC * (A' (zeta y) * ↑(B' (tco y)))) = ↑hC * ↑hC * ((starRingEnd ℂ) (A (zeta y)) * A' (zeta y) * (↑(B (tco y)) * ↑(B' (tco y)))) -/ ring

def ez (i : ℕ) (t : ℝ) : ℝ := Real.exp (-bz * (t - cen i) ^ 2)
theorem tm_g1 {b : ℝ} (hb : 0 < b) (n : ℕ) (c : ℝ) : Tm fun t => (t - c) ^ n * Real.exp (-b * (t - c) ^ 2) :=
  ⟨by have := ((tm_fm n 0 hb).1.comp (e := fun t : ℝ => ((t - c : ℝ) : ℂ)) (by fun_prop)).re
      --> this : Bd fun x => (fm n 0 b ↑(x - c)).re  ⊢ Bd fun t => (t - c) ^ n * Real.exp (-b * (t - c) ^ 2)
      simp only [fm, pow_zero, mul_one, ← Complex.ofReal_pow, ← Complex.ofReal_mul, Complex.ofReal_re, Complex.normSq_ofReal] at this
      --> this : Bd fun x => (x - c) ^ n * Real.exp (-b * ((x - c) * (x - c)))
      simpa only [sq] using this,
    by simpa using (integrable_rpow_mul_exp_neg_mul_sq hb (s := n) (by linarith [n.cast_nonneg (α := ℝ)])).comp_sub_right c⟩
theorem tm_ez (i) : Tm (ez i) := by unfold ez; /-> ⊢ Tm fun t => Real.exp (-bz * (t - cen i) ^ 2) -/ simpa using tm_g1 bz_pos 0 (cen i)
theorem tm_ez' (i) : Tm fun t => -2 * bz * ((t - cen i) * ez i t) := by simpa only [pow_one, ez] using (tm_g1 bz_pos 1 (cen i)).cmul _
theorem ez_mul (i j t) : ez i t * ez j t = Sz i j * Real.exp (-(2 * bz) * (t - (cen i + cen j) / 2) ^ 2) := by
  simp only [ez, Sz, ← Real.exp_add]; congr 1; /-> ⊢ -bz * (t - cen i) ^ 2 + -bz * (t - cen j) ^ 2 = -(bz / 2) * (cen i - cen j) ^ 2 + -(2 * bz) * (t - (cen i + cen j) / 2) ^ 2 -/ ring
theorem int_g2 {A B : ℝ} (hA : 0 < A) (hB : 0 ≤ B) (x y : ℝ) : ∫ t, Real.exp (-A * (t - x) ^ 2) * Real.exp (-B * (t - y) ^ 2) = g2 A B (x - y) := by
  rw [g2, ← integral_gaussian, ← integral_mul_const, ← integral_add_right_eq_self _ ((A * x + B * y) / (A + B))]
  --> ⊢ ∫ (x_1 : ℝ), Real.exp (-A * (x_1 + (A * x + B * y) / (A + B) - x) ^ 2) * Real.exp (-B * (x_1 + (A * x + B * y) / (A + B) - y) ^ 2) ∂volume = ∫ (a : ℝ), Real.exp (-(A + B) * a ^ 2) * Real.exp (-(A * B / (A + B)) * (x - y) ^ 2)
  congr 1; ext t; simp only [← Real.exp_add]; congr 1; field_simp; /-> t : ℝ  ⊢ -(A * (t * (A + B) + (A * x + B * y) - x * (A + B)) ^ 2) + -(B * (t * (A + B) + (A * x + B * y) - y * (A + B)) ^ 2) = (A + B) * (-(t ^ 2 * (A + B) ^ 2) + -(A * B * (x - y) ^ 2)) -/ ring
theorem int_ez {B : ℝ} (hB : 0 ≤ B) (i j y) : ∫ t, ez i t * ez j t * Real.exp (-B * (t - y) ^ 2) = Sz i j * g2 (2 * bz) B ((cen i + cen j) / 2 - y) := by
  simp only [ez_mul, mul_assoc (Sz _ _), integral_const_mul, int_g2 (mul_pos two_pos bz_pos) hB]
theorem int_ez0 (i j) : ∫ t, ez i t * ez j t = Sz i j * √(Real.pi / (2 * bz)) := by simpa [g2] using int_ez le_rfl i j 0
theorem int_ez' (i j) : ∫ t, -2 * bz * ((t - cen i) * ez i t) * (-2 * bz * ((t - cen j) * ez j t)) =
    bz * (1 - bz * (cen i - cen j) ^ 2) * (Sz i j * √(Real.pi / (2 * bz))) := by
  have a := (tm_ez' i).mul (tm_ez' j).1; have b := ((tm_ez i).mul (tm_ez j).1).cmul (bz * (1 - bz * (cen i - cen j) ^ 2))
  --> a : Tm fun x => -2 * bz * ((x - cen i) * ez i x) * (-2 * bz * ((x - cen j) * ez j x))
  --> b : Tm fun x => bz * (1 - bz * (cen i - cen j) ^ 2) * (ez i x * ez j x)
  rw [← int_ez0, ← integral_const_mul, ← sub_eq_zero, ← integral_sub a.2 b.2]
  --> ⊢ ∫ (a : ℝ), -2 * bz * ((a - cen i) * ez i a) * (-2 * bz * ((a - cen j) * ez j a)) - bz * (1 - bz * (cen i - cen j) ^ 2) * (ez i a * ez j a) = 0
  refine integral_eq_zero_of_hasDerivAt_of_integrable (fun t => ?_) (a.sub b).2 ((tm_g1 (mul_pos two_pos bz_pos) 1 ((cen i + cen j) / 2)).cmul (-bz * Sz i j)).2
  --> t : ℝ
  --> ⊢ HasDerivAt (fun x => -bz * Sz i j * ((x - (cen i + cen j) / 2) ^ 1 * Real.exp (-(2 * bz) * (x - (cen i + cen j) / 2) ^ 2))) (-2 * bz * ((t - cen i) * ez i t) * (-2 * bz * ((t - cen j) * ez j t)) - bz * (1 - bz * (cen i - cen j) ^ 2) * (ez i t * ez j t)) t
  have d := (hasDerivAt_id' t).sub_const ((cen i + cen j) / 2)
  --> d : HasDerivAt (fun x => x - (cen i + cen j) / 2) 1 t
  refine (((d.fun_pow 1).fun_mul ((d.fun_pow 2).const_mul _).exp).const_mul _).congr_deriv ?_
  --> ⊢ -bz * Sz i j * (↑1 * (t - (cen i + cen j) / 2) ^ (1 - 1) * 1 * Real.exp (-(2 * bz) * (t - (cen i + cen j) / 2) ^ 2) + (t - (cen i + cen j) / 2) ^ 1 * (Real.exp (-(2 * bz) * (t - (cen i + cen j) / 2) ^ 2) * (-(2 * bz) * (↑2 * (t - (cen i + cen j) / 2) ^ (2 - 1) * 1)))) = … - …
  simp only [Nat.reduceSub]; push_cast
  --> ⊢ -bz * Sz i j * (1 * (t - (cen i + cen j) / 2) ^ 0 * 1 * … + (t - (cen i + cen j) / 2) ^ 1 * (… * (-(2 * bz) * (2 * (t - (cen i + cen j) / 2) ^ 1 * 1)))) = …
  linear_combination (bz * (1 - bz * (cen i - cen j) ^ 2) - 4 * bz ^ 2 * (t - cen i) * (t - cen j)) * ez_mul i j t

def prm (m : ℕ) (p : ℕ × ℕ) : H Space := sep (tm_fm m 0 (bx_pos m p.1)) (tm_ez p.2)
def prA (m : ℕ) (p : ℕ × ℕ) : H Space := (1 / 2 - bx m p.1) • sep (tm_fm (m + 1) 0 (bx_pos m p.1)) (tm_ez p.2)
def prB (m : ℕ) (p : ℕ × ℕ) : H Space := (1 / 2 + bx m p.1) • sep (tm_fm m 1 (bx_pos m p.1)) (tm_ez p.2) - (m : ℝ) • sep (tm_fm (m - 1) 0 (bx_pos m p.1)) (tm_ez p.2)
def prD (k : Fin 3) (m : ℕ) (p : ℕ × ℕ) : H Space :=
  ![kap • (prA m p - prB m p), kap • ml (fun _ => Complex.I) (prA m p + prB m p), (300 / 7 : ℝ) • sep (tm_fm m 0 (bx_pos m p.1)) (tm_ez' p.2)] k
theorem prm_smooth (m p) : ContDiff ℝ (⊤ : ℕ∞) (prm m p).f := by
  rw [prm, funext (f_sep _ _)]; simp only [fm, ez, pow_zero, ← Complex.sq_norm]
  --> ⊢ ContDiff ℝ ↑⊤ fun x => ↑hC * (zeta x ^ m * 1 * ↑(Real.exp (-bx m p.1 * ‖zeta x‖ ^ 2)) * ↑(Real.exp (-bz * (tco x - cen p.2) ^ 2)))
  exact contDiff_const.mul ((((zeta.contDiff.pow _).mul contDiff_const).mul (Complex.ofRealCLM.contDiff.comp (contDiff_const.mul (zeta.contDiff.norm_sq ℝ)).exp)).mul
    (Complex.ofRealCLM.contDiff.comp (f := fun x => Real.exp (-bz * (tco x - cen p.2) ^ 2)) (by fun_prop)))
theorem prm_d1 (k m p y) : d1 (prm m p).f k y = (prD k m p).f y := by
  have a : HasDerivAt _ _ _ := ((prm_smooth m p).differentiable (by simp) y).hasFDerivAt.hasLineDerivAt (unit k)
  --> a : HasDerivAt (fun t => (prm m p).f (y + t • unit k)) ((fderiv ℝ (prm m p).f y) (unit k)) 0
  have b := ((((d_line (zeta y) (zeta (unit k))).fun_pow m).fun_mul (d_rad (zeta y) (zeta (unit k)) ((hasDerivAt_id' _).const_mul (-bx m p.1)).exp)).fun_mul
    ((((((hasDerivAt_id' (0 : ℝ)).mul_const (tco (unit k))).const_add (tco y)).sub_const (cen p.2)).fun_pow 2).const_mul (-bz)).exp.ofReal_comp).const_mul (hC : ℂ)
  rw [d1, a.unique (by simpa only [prm, f_sep, fm, ez, map_add zeta, map_add tco, map_smul, Complex.real_smul, smul_eq_mul, pow_zero, mul_one] using b)]
  have e : zeta (unit k) = ![(kap : ℂ), -kap * Complex.I, 0] k ∧ tco (unit k) = ![0, 0, 300 / 7] k := by
    fin_cases k <;> simp [Complex.ext_iff, unit, tco_eq]
  have f : Complex.I * (Av y k : ℝ) = (conj (zeta (unit k)) * zeta y - zeta (unit k) * conj (zeta y)) / 2 := by
    have := kap_sq
    --> this : kap ^ 2 = 750
    fin_cases k <;> simp [Complex.ext_iff, unit, Av] <;> grind
  rw [f, e.1, e.2]
  fin_cases k <;> simp [prD, prA, prB, prm, f_sep, f_ml (Bd.const Complex.I), fm, ez] <;> ring

theorem int_ff (p q p' q') {a b : ℝ} (ha : 0 < a) (hb : 0 < b) :
    ∫ z, conj (fm p q a z) * fm p' q' b z = (if p + q' = q + p' then mI (p + q') (a + b) else 0 : ℝ) := by
  simp only [conj_fm, fm_mul, int_fm _ _ (add_pos ha hb), eq_comm (a := q + p')]; /-> ⊢ ↑(if p + q' = q + p' then Real.pi * (fac (q + p') / (a + b) ^ (q + p' + 1)) else 0) = … -/ split_ifs with h <;> simp only [h, mI]
theorem prm_S (m n p q) : ∫ y, conj ((prm m p).f y) * (prm n q).f y = (if m = n then Spf m p.1 q.1 p.2 q.2 else 0 : ℝ) := by
  simp only [prm, sep_sep, int_ff _ _ _ _ (bx_pos ..) (bx_pos ..), int_ez0, add_zero, zero_add, ← Complex.ofReal_mul]
  --> ⊢ ↑((if m = n then mI m (bx m p.1 + bx n q.1) else 0) * (Sz p.2 q.2 * √(Real.pi / (2 * bz)))) = …
  split_ifs with h <;> simp only [h, Spf, zero_mul]
theorem prm_K (m p q) : ∑ k, ⟪prD k m p, prD k m q⟫ / 2 = Kpf m p.1 q.1 p.2 q.2 := by
  have e (a b : H Space) : ⟪ml (fun _ => Complex.I) a, ml (fun _ => Complex.I) b⟫ = ⟪a, b⟫ := by
    simp only [inner_eq, f_ml (Bd.const Complex.I), cinner]; congr 1; ext; /-> x✝ : Space  ⊢ ((starRingEnd ℂ) (Complex.I * a.f x✝) * (Complex.I * b.f x✝)).re = ((starRingEnd ℂ) (a.f x✝) * b.f x✝).re -/ simp
  --> e : ∀ (a b : H Space), ⟪(ml fun x => Complex.I) a, (ml fun x => Complex.I) b⟫ = ⟪a, b⟫
  have s {A B A' B'} (a : Tm A) (b : Tm B) (a' : Tm A') (b' : Tm B') := (inner_re _ _).trans (congrArg Complex.re (sep_sep a b a' b'))
  --> s : ∀ {A : ℂ → ℂ} {B : ℝ → ℝ} {A' : ℂ → ℂ} {B' : ℝ → ℝ} (a : Tm A) (b : Tm B) (a' : Tm A') (b' : Tm B'), ⟪sep a b, sep a' b'⟫ = ((∫ (z : ℂ), (starRingEnd ℂ) (A z) * A' z) * ↑(∫ (t : ℝ), B t * B' t)).re
  have := add_pos (bx_pos m p.1) (bx_pos m q.1)
  --> this : 0 < bx m p.1 + bx m q.1
  simp only [Fin.sum_univ_three, prD, Matrix.cons_val, inner_mm, e, ← sq kap, kap_sq]
  --> ⊢ 750 * ⟪prA m p - prB m p, prA m q - prB m q⟫ / 2 + 750 * ⟪prA m p + prB m p, prA m q + prB m q⟫ / 2 + 300 / 7 * (300 / 7) * ⟪sep ⋯ ⋯, sep ⋯ ⋯⟫ / 2 = Kpf m p.1 q.1 p.2 q.2
  simp only [prA, prB, inner_add_left, inner_add_right, inner_sub_left, inner_sub_right, inner_mm, s, int_ff _ _ _ _ (bx_pos ..) (bx_pos ..), int_ez0, int_ez',
    ← Complex.ofReal_mul, Complex.ofReal_re, Kpf, Spf, add_zero, zero_add, add_comm 1 m, if_true]
  generalize bx m p.1 = a at *; generalize bx m q.1 = b at *
  --> a b : ℝ;  this : 0 < a + b  ⊢ (long)
  cases m <;> simp only [mI, fac, Nat.factorial_succ, Nat.add_sub_cancel, pow_succ (a + b), Nat.add_comm 1, if_true] <;> push_cast <;> field_simp <;> ring

theorem exp_r2 (a z t) : (Real.exp (-a * r2 z t) : ℂ) = fm 0 0 (a / 750) z * (Real.exp (-(a * dl2) * t ^ 2) : ℝ) := by
  simp only [fm, pow_zero, one_mul, ← Complex.ofReal_mul, ← Real.exp_add, r2]; congr 2; /-> ⊢ -a * (normSq z / 750 + dl2 * t ^ 2) = -(a / 750) * normSq z + -(a * dl2) * t ^ 2 -/ ring
theorem bd_exp0 {X : Type*} [MeasurableSpace X] {f : X → Space} (h : Measurable f) {a : ℝ} (ha : 0 ≤ a) : Bd fun x => Real.exp (-a * ‖f x‖ ^ 2) :=
  ⟨Measurable.stronglyMeasurable (by fun_prop), 1, fun x => by simpa using mul_nonneg ha (sq_nonneg ‖f x‖)⟩
theorem prm_N (m p q) : mq Vn (prm m p) (prm m q) = Npf m p.1 q.1 p.2 q.2 := by
  have b (g n) : Bd fun y : Space => Real.exp (-ga g * ‖y - nuc n‖ ^ 2) := bd_exp0 (by fun_prop) (ga_pos g).le
  have e (g n) : mq (fun y : Space => Real.exp (-ga g * ‖y - nuc n‖ ^ 2)) (prm m p) (prm m q) =
      mI m (bx m p.1 + (ga g / 750 + bx m q.1)) * (Sz p.2 q.2 * g2 (2 * bz) (ga g * dl2) ((cen p.2 + cen q.2) / 2 - (12 * n - 54))) := by
    have := ga_pos g; have := bx_pos m q.1
    --> this✝ : 0 < ga g;  this : 0 < bx m q.1
    rw [mq_re (b g n), int_sep (fun z => conj (fm m 0 (bx m p.1) z) * fm (0 + m) (0 + 0) (ga g / 750 + bx m q.1) z)
      (fun t => ez p.2 t * ez q.2 t * Real.exp (-(ga g * dl2) * (t - (12 * n - 54)) ^ 2)) fun y => by
        --> y : Space
        --> ⊢ (starRingEnd ℂ) ((prm m p).f y) * (↑(Real.exp (-ga g * ‖y - nuc n‖ ^ 2)) * (prm m q).f y) = ↑hC * ↑hC * ((starRingEnd ℂ) (fm m 0 (bx m p.1) (zeta y)) * fm (0 + m) (0 + 0) (ga g / 750 + bx m q.1) (zeta y) * ↑(ez p.2 (tco y) * ez q.2 (tco y) * Real.exp (-(ga g * dl2) * (tco y - (12 * ↑n - 54)) ^ 2)))
        simp only [nuc_r2, exp_r2, prm, f_sep, ← fm_mul, map_mul, Complex.conj_ofReal, Complex.ofReal_mul]; /-> ⊢ ↑hC * (… * ↑(ez p.2 (tco y))) * (fm 0 0 (ga g / 750) (zeta y) * ↑(Real.exp …) * (↑hC * (fm m 0 (bx m q.1) (zeta y) * ↑(ez q.2 (tco y))))) = ↑hC * ↑hC * ((starRingEnd ℂ) (fm m 0 (bx m p.1) (zeta y)) * (fm 0 0 (ga g / 750) (zeta y) * fm m 0 (bx m q.1) (zeta y)) * (↑(ez p.2 (tco y)) * ↑(ez q.2 (tco y)) * ↑(Real.exp (-(ga g * dl2) * (tco y - (12 * ↑n - 54)) ^ 2)))) -/ ring,
      int_ff _ _ _ _ (bx_pos ..) (by positivity), int_ez (mul_nonneg (ga_pos g).le dl2_nonneg), ← Complex.ofReal_mul, Complex.ofReal_re]; /-> ⊢ (if m + (0 + 0) = 0 + (0 + m) then mI (m + (0 + 0)) … else 0) * … = mI m (bx m p.1 + (ga g / 750 + bx m q.1)) * (Sz p.2 q.2 * g2 (2 * bz) (ga g * dl2) ((cen p.2 + cen q.2) / 2 - (12 * ↑n - 54))) -/ simp
  unfold Vn GL'
  --> ⊢ mq (fun y => ∑ n ∈ range 10, (∑ g ∈ range 59, gc g * Real.exp (-ga g * ‖y - nuc n‖ ^ 2) - 1e-7)) (prm m p) (prm m q) = Npf m p.1 q.1 p.2 q.2
  have c (n) := Bd.sum (range 59) fun g => (Bd.const (gc g)).mul (b g n)
  --> c : ∀ (n : ℕ), Bd fun x => ∑ i ∈ range 59, gc i * Real.exp (-ga i * ‖x - nuc n‖ ^ 2)
  rw [mq_sum _ fun n => (c n).sub (.const _)]
  --> ⊢ ∑ i ∈ range 10, mq (fun x => ∑ i_1 ∈ range 59, gc i_1 * Real.exp (-ga i_1 * ‖x - nuc i‖ ^ 2) - 1e-7) (prm m p) (prm m q) = Npf m p.1 q.1 p.2 q.2
  simp only [mq_sub (c _) (.const _), mq_sum _ fun g => (Bd.const (gc g)).mul (b g _), mq_cmul, e, mq_const, inner_re, prm_S, Complex.ofReal_re, if_true, sum_sub_distrib, Npf]
  --> ⊢ ∑ x ∈ range 10, ∑ x_1 ∈ range 59, gc x_1 * (mI m (bx m p.1 + (ga x_1 / 750 + bx m q.1)) * (Sz p.2 q.2 * g2 (2 * bz) (ga x_1 * dl2) ((cen p.2 + cen q.2) / 2 - (12 * ↑x - 54)))) - ∑ x ∈ range 10, 1e-7 * Spf m p.1 q.1 p.2 q.2 = Sz p.2 q.2 * ∑ g ∈ range 59, Nt m p.1 q.1 g * Nz g p.2 q.2 - 1e-6 * Spf m p.1 q.1 p.2 q.2
  congr 1
  --> ⊢ ∑ x ∈ range 10, ∑ x_1 ∈ range 59, gc x_1 * (mI m (bx m p.1 + (ga x_1 / 750 + bx m q.1)) * (Sz p.2 q.2 * g2 (2 * bz) (ga x_1 * dl2) ((cen p.2 + cen q.2) / 2 - (12 * ↑x - 54)))) = Sz p.2 q.2 * ∑ g ∈ range 59, Nt m p.1 q.1 g * Nz g p.2 q.2
  · simp only [Nz, Nt, mul_sum]; /-> ⊢ … = ∑ x ∈ range 59, ∑ i ∈ range 10, Sz p.2 q.2 * (gc x * mI m (bx m p.1 + (ga x / 750 + bx m q.1)) * g2 (2 * bz) (ga x * dl2) ((cen p.2 + cen q.2) / 2 - (12 * ↑i - 54))) -/ ps [1, 0] <;> ring
  --> ⊢ ∑ x ∈ range 10, 1e-7 * Spf m p.1 q.1 p.2 q.2 = 1e-6 * Spf m p.1 q.1 p.2 q.2
  · simp; /-> ⊢ 10 * (1e-7 * Spf m p.1 q.1 p.2 q.2) = 1e-6 * Spf m p.1 q.1 p.2 q.2 -/ ring

theorem conv_fm (p q : ℕ) {t a : ℝ} (ht : 0 < t) (ha : 0 ≤ a) (z : ℂ) : ∫ w, fm p q t w * fm 0 0 a (z - w) =
    ∑ k ∈ range (min q p + 1), (p.choose k * q.choose k * (a / (t + a)) ^ (p - k + (q - k)) * mI k (t + a) : ℝ) * fm (p - k) (q - k) (t * a / (t + a)) z := by
  have h : 0 < t + a := by positivity
  rw [← integral_add_right_eq_self _ ((a / (t + a) : ℝ) * z)]
  --> ⊢ ∫ (x : ℂ), fm p q t (x + ↑(a / (t + a)) * z) * fm 0 0 a (z - (x + ↑(a / (t + a)) * z)) ∂volume = …
  have e (w) : fm p q t (w + (a / (t + a) : ℝ) * z) * fm 0 0 a (z - (w + (a / (t + a) : ℝ) * z)) = ∑ k ∈ range (p + 1) ×ˢ range (q + 1),
      (p.choose k.1 * q.choose k.2 * (a / (t + a)) ^ (p - k.1 + (q - k.2)) : ℝ) * fm (p - k.1) (q - k.2) (t * a / (t + a)) z * fm k.1 k.2 (t + a) w := by
    have : Real.exp (-t * normSq (w + (a / (t + a) : ℝ) * z)) * Real.exp (-a * normSq (z - (w + (a / (t + a) : ℝ) * z))) =
        Real.exp (-(t * a / (t + a)) * normSq z) * Real.exp (-(t + a) * normSq w) := by
      simp only [← Real.exp_add, Complex.normSq_apply, Complex.sub_re, Complex.sub_im, Complex.add_re, Complex.add_im, Complex.re_ofReal_mul, Complex.im_ofReal_mul]
      --> ⊢ Real.exp (-t * ((w.re + a / (t + a) * z.re) * (w.re + a / (t + a) * z.re) + (w.im + a / (t + a) * z.im) * (w.im + a / (t + a) * z.im)) + -a * ((z.re - (w.re + a / (t + a) * z.re)) * (z.re - (w.re + a / (t + a) * z.re)) + (z.im - (w.im + a / (t + a) * z.im)) * (z.im - (w.im + a / (t + a) * z.im)))) = Real.exp (-(t * a / (t + a)) * (z.re * z.re + z.im * z.im) + -(t + a) * (w.re * w.re + w.im * w.im))
      congr 1; field_simp; /-> ⊢ -(t * ((w.re * (t + a) + a * z.re) ^ 2 + ((t + a) * w.im + a * z.im) ^ 2)) + -(a * (((t + a) * z.re - (w.re * (t + a) + a * z.re)) ^ 2 + ((t + a) * z.im - ((t + a) * w.im + a * z.im)) ^ 2)) = (t + a) * (-(t * a * (z.re ^ 2 + z.im ^ 2)) + -((t + a) ^ 2 * (w.re ^ 2 + w.im ^ 2))) -/ ring
    simp only [fm, pow_zero, one_mul]; rw [mul_assoc, ← Complex.ofReal_mul, this, map_add, add_pow, add_pow, sum_mul_sum, ← sum_product', sum_mul]
    sc k hk; simp only [map_mul, Complex.conj_ofReal, Complex.ofReal_mul, Complex.ofReal_pow, Complex.ofReal_natCast]; /-> k : ℕ × ℕ;  hk : k ∈ range (p + 1) ×ˢ range (q + 1)  ⊢ (long) -/ ring
  simp only [e]; rw [integral_finsetSum _ fun k _ => ((tm_fm _ _ h).cmul _).2, sum_product, ← sum_lt (len := min q p + 1) (n := p + 1) (by omega)]; sc k hk
  --> k : ℕ;  hk : k ∈ range (p + 1)
  --> ⊢ ∑ y ∈ range (q + 1), ∫ (a_1 : ℂ), ↑(↑(p.choose (k, y).1) * ↑(q.choose (k, y).2) * (a / (t + a)) ^ (p - (k, y).1 + (q - (k, y).2))) * fm (p - (k, y).1) (q - (k, y).2) (t * a / (t + a)) z * fm (k, y).1 (k, y).2 (t + a) a_1 = if k < min q p + 1 then … else 0
  simp only [integral_const_mul, int_fm _ _ h, apply_ite Complex.ofReal, Complex.ofReal_zero, mul_ite, mul_zero, sum_ite_eq]
  --> ⊢ (if k ∈ range (q + 1) then ↑(↑(p.choose k) * ↑(q.choose k) * (a / (t + a)) ^ (p - k + (q - k))) * … * ↑(Real.pi * (fac k / (t + a) ^ (k + 1))) else 0) = if k < min q p + 1 then ↑(↑(p.choose k) * ↑(q.choose k) * (a / (t + a)) ^ (p - k + (q - k)) * mI k (t + a)) * fm (p - k) (q - k) (t * a / (t + a)) z else 0
  exact if_congr (by grind) (by simp only [mI, Complex.ofReal_mul]; ring) rfl

theorem int_tv {m1 m2 m3 m4 : ℕ} (h : m1 + m2 = m3 + m4) {s t a : ℝ} (hs : 0 < s) (ht : 0 < t) (ha : 0 ≤ a) :
    ∫ z, fm m3 m1 s z * ∫ w, fm m4 m2 t w * fm 0 0 a (z - w) = tvI m2 m3 m4 s t a := by
  have p : 0 < s + t * a / (t + a) := by positivity
  simp only [conv_fm _ _ ht ha, mul_sum, mul_left_comm (fm ..), fm_mul]
  --> ⊢ ∫ (z : ℂ), ∑ x ∈ range (min m2 m4 + 1), ↑(↑(m4.choose x) * ↑(m2.choose x) * (a / (t + a)) ^ (m4 - x + (m2 - x)) * mI x (t + a)) * fm (m3 + (m4 - x)) (m1 + (m2 - x)) (s + t * a / (t + a)) z = ↑(tvI m2 m3 m4 s t a)
  rw [integral_finsetSum _ fun k _ => ((tm_fm _ _ p).cmul _).2, tvI, Complex.ofReal_sum]; sc k hk
  --> k : ℕ;  hk : k ∈ range (min m2 m4 + 1)
  --> ⊢ ∫ (a_1 : ℂ), ↑(↑(m4.choose k) * ↑(m2.choose k) * (a / (t + a)) ^ (m4 - k + (m2 - k)) * mI k (t + a)) * fm (m3 + (m4 - k)) (m1 + (m2 - k)) (s + t * a / (t + a)) a_1 = ↑(↑(m4.choose k) * ↑(m2.choose k) * (a / (t + a)) ^ (m4 - k + (m2 - k)) * mI k (t + a) * mI (m3 + (m4 - k)) (s + t * a / (t + a)))
  rw [integral_const_mul, int_fm _ _ p, if_pos (by grind), ← Complex.ofReal_mul]; /-> ⊢ ↑(… * (Real.pi * (fac (m3 + (m4 - k)) / (s + t * a / (t + a)) ^ (m3 + (m4 - k) + 1)))) = ↑(↑(m4.choose k) * ↑(m2.choose k) * (a / (t + a)) ^ (m4 - k + (m2 - k)) * mI k (t + a) * …) -/ rfl

theorem tv_lll {m1 m2 m3 m4 : ℕ} (h : m1 + m2 = m3 + m4) {a : ℝ} (ha : 0 ≤ a) :
    tvI m2 m3 m4 (1 / 2 + 1 / 2) (1 / 2 + 1 / 2) a = ∑ l ∈ range (m1 + m2 + 1), Kc m1 m2 l * Kc m3 m4 l / (1 + 2 * a) ^ (l + 1) := by
  have b {a : ℝ} (ha : 0 ≤ a) : Bd (fm 0 0 a) := ⟨Continuous.stronglyMeasurable (by unfold fm; fun_prop), 1, fun z => by
    --> ha✝ : 0 ≤ a✝;  z : ℂ  ⊢ ‖fm 0 0 a z‖ ≤ 1
    simpa [fm, -Complex.ofReal_exp] using mul_nonneg ha (Complex.normSq_nonneg z)⟩
  have one : (0 : ℝ) < 1 / 2 + 1 / 2 := by norm_num
  have e (m z) : fm m 0 (1 / 2) z = (√(fac m) * √Real.pi : ℝ) * ph (0, m) z := by
    have := fac_pos m
    --> this : 0 < fac m
    rw [ph, ← mul_assoc, ← Complex.ofReal_mul, show √(fac m) * √Real.pi * nm 0 m = 1 by simp [nm, show fac 0 = 1 by simp [fac]]; field_simp]; /-> ⊢ fm m 0 (1 / 2) z = ↑1 * (Hg z ((starRingEnd ℂ) z) (0, m).1 (0, m).2 * gs z) -/ simp [fm, Hg, gs]
  have r (m n) (Z r : ℂ) : fm m 0 (1 / 2) (hh * (Z + r)) * fm n 0 (1 / 2) (hh * (Z - r)) = ∑ l ∈ range (m + n + 1), Kc m n l * ph (0, m + n - l) Z * ph (0, l) r := by
    rw [e, e, mul_mul_mul_comm, ph_rot, sum_range_one, mul_sum]; sc l hl; simp only [Kc, show Ku 0 0 0 = 1 by rw [Ku, Kr]; simp [fac]]; push_cast; /-> l : ℕ;  hl : l ∈ range (m + n + 1)  ⊢ ↑√(fac m) * ↑√Real.pi * (↑√(fac n) * ↑√Real.pi) * (1 * ↑(Ku m n l) * (ph (0, m + n - l) Z * ph (0, l) r)) = ↑(Ku m n l) * (↑√(fac m) * ↑√Real.pi * (↑√(fac n) * ↑√Real.pi)) * ph (0, m + n - l) Z * ph (0, l) r -/ ring
  apply Complex.ofReal_injective
  --> ⊢ ↑(tvI m2 m3 m4 (1 / 2 + 1 / 2) (1 / 2 + 1 / 2) a) = ↑(∑ l ∈ range (m1 + m2 + 1), …)
  rw [← int_tv h one one ha]; simp only [← integral_const_mul, ← mul_assoc]
  --> ⊢ ∫ (z : ℂ) (a_1 : ℂ), fm m3 m1 (1 / 2 + 1 / 2) z * fm m4 m2 (1 / 2 + 1 / 2) a_1 * fm 0 0 a (z - a_1) = …
  refine (integral_prod _ (((b ha).comp (measurable_fst.sub measurable_snd)).int' ((tm_fm m3 m1 one).prod (tm_fm m4 m2 one)).2)).symm.trans ?_
  --> ⊢ ∫ (z : ℂ × ℂ), fm m3 m1 (1 / 2 + 1 / 2) z.1 * fm m4 m2 (1 / 2 + 1 / 2) z.2 * fm 0 0 a ((Prod.fst - Prod.snd) z) ∂volume.prod volume = …
  rw [← Measure.volume_eq_prod, ← int_rot]
  --> ⊢ ∫ (p : ℂ × ℂ), fm m3 m1 (1 / 2 + 1 / 2) (↑hh * (p.1 + p.2), ↑hh * (p.1 - p.2)).1 * fm m4 m2 (1 / 2 + 1 / 2) (↑hh * (p.1 + p.2), ↑hh * (p.1 - p.2)).2 * fm 0 0 a ((Prod.fst - Prod.snd) (↑hh * (p.1 + p.2), ↑hh * (p.1 - p.2))) = …
  refine Eq.trans ?_ ((int_split (.id volume) (range (m1 + m2 + 1)) (fun l => (tm_ph (0, m1 + m2 - l)).cmul (Kc m1 m2 l)) (fun l => (tm_ph (0, m1 + m2 - l)).cmul (Kc m3 m4 l))
    (fun l => tm_ph (0, l)) fun l => (b (a := 2 * a) (by positivity)).tm (tm_ph (0, l))).trans ?_)
  --> ⊢ … = ∫ (x : ℂ × ℂ), (starRingEnd ℂ) (∑ p ∈ range (m1 + m2 + 1), ↑(Kc m1 m2 p) * ph (0, m1 + m2 - p) (id x).1 * ph (0, p) (id x).2) * ∑ p ∈ range (m1 + m2 + 1), ↑(Kc m3 m4 p) * ph (0, m1 + m2 - p) (id x).1 * (fm 0 0 (2 * a) (id x).2 * ph (0, p) (id x).2)
  · congr 1; ext p; simp only [id, mul_left_comm _ (fm 0 0 (2 * a) _), ← mul_sum]; rw [← r, h, ← r, map_mul, conj_fm, conj_fm]
    --> p : ℂ × ℂ
    --> ⊢ fm m3 m1 (1 / 2 + 1 / 2) (↑hh * (p.1 + p.2)) * fm m4 m2 (1 / 2 + 1 / 2) (↑hh * (p.1 - p.2)) * … = fm 0 0 (2 * a) p.2 * (fm 0 m1 (1 / 2) (↑hh * (p.1 + p.2)) * fm 0 m2 (1 / 2) (↑hh * (p.1 - p.2)) * (fm m3 0 (1 / 2) (↑hh * (p.1 + p.2)) * fm m4 0 (1 / 2) (↑hh * (p.1 - p.2))))
    have k (m n z) : fm m n (1 / 2 + 1 / 2) z = fm 0 n (1 / 2) z * fm m 0 (1 / 2) z := by rw [fm_mul]; /-> ⊢ fm m n (1 / 2 + 1 / 2) z = fm (0 + m) (n + 0) (1 / 2 + 1 / 2) z -/ simp
    have : fm 0 0 a (hh * (p.1 + p.2) - hh * (p.1 - p.2)) = fm 0 0 (2 * a) p.2 := by
      simp only [fm, pow_zero, ← mul_sub, add_sub_sub_cancel, ← two_mul, map_mul, Complex.normSq_ofReal, hh_sq, Complex.normSq_ofNat]; congr 3; /-> ⊢ -a * (1 / 2 * (2 * 2 * normSq p.2)) = -(2 * a) * normSq p.2 -/ ring
    simp only [k, Pi.sub_apply, this]; /-> ⊢ fm 0 m1 (1 / 2) (↑hh * (p.1 + p.2)) * fm m3 0 (1 / 2) (↑hh * (p.1 + p.2)) * (fm 0 m2 (1 / 2) (↑hh * (p.1 - p.2)) * fm m4 0 (1 / 2) (↑hh * (p.1 - p.2))) * fm 0 0 (2 * a) p.2 = … -/ ring
  --> ⊢ ∑ p ∈ range (m1 + m2 + 1), ∑ q ∈ range (m1 + m2 + 1), (∫ (y : ℂ), (starRingEnd ℂ) (↑(Kc m1 m2 p) * ph (0, m1 + m2 - p) y) * (↑(Kc m3 m4 q) * ph (0, m1 + m2 - q) y)) * ∫ (z : ℂ), (starRingEnd ℂ) (ph (0, p) z) * (fm 0 0 (2 * a) z * ph (0, q) z) = …
  rw [Complex.ofReal_sum]; sc l hl
  --> l : ℕ;  hl : l ∈ range (m1 + m2 + 1)
  --> ⊢ ∑ q ∈ range (m1 + m2 + 1), (∫ (y : ℂ), (starRingEnd ℂ) (↑(Kc m1 m2 l) * ph (0, m1 + m2 - l) y) * …) * ∫ (z : ℂ), (starRingEnd ℂ) (ph (0, l) z) * (fm 0 0 (2 * a) z * ph (0, q) z) = ↑(Kc m1 m2 l * Kc m3 m4 l / (1 + 2 * a) ^ (l + 1))
  simp only [map_mul, Complex.conj_ofReal, mul_mul_mul_comm (Kc m1 m2 _ : ℂ), integral_const_mul, ← co.eq_1 (ph _), ortho, int_me _ _ _ _ (show 0 ≤ 2 * a by positivity), ← Complex.ofReal_mul, ← Complex.ofReal_sum]
  --> ⊢ ↑(∑ i ∈ range (m1 + m2 + 1), (Kc m1 m2 l * Kc m3 m4 i * if (0, m1 + m2 - l) = (0, m1 + m2 - i) then 1 else 0) * if i + 0 + 0 = l + 0 + 0 then me 0 l 0 i 0 (2 * a) else 0) = …
  congr 1; have := fac_pos l
  --> this : 0 < fac l  ⊢ … = Kc m1 m2 l * Kc m3 m4 l / (1 + 2 * a) ^ (l + 1)
  rw [sum_eq_single_of_mem l hl fun x _ hx => by simp [hx]]
  --> ⊢ ((Kc m1 m2 l * Kc m3 m4 l * if (0, m1 + m2 - l) = (0, m1 + m2 - l) then 1 else 0) * if l + 0 + 0 = l + 0 + 0 then me 0 l 0 l 0 (2 * a) else 0) = …
  simp [me, hc, show fac 0 = 1 by simp [fac]]; field_simp; /-> ⊢ Kc m1 m2 l * Kc m3 m4 l * fac l = Kc m1 m2 l * Kc m3 m4 l * √(fac l) ^ 2 -/ rw [Real.sq_sqrt this.le]

theorem dct' {d : ℤ} (hd : d.natAbs < 450) : ∑ k ∈ range 225, Real.cos (thk k * d) = if d = 0 then (225 : ℝ) else 0 := by
  split_ifs with h0
  --> h0 : d = 0  ⊢ ∑ k ∈ range 225, Real.cos (thk k * ↑d) = 225
  · simp [h0]
  --> h0 : ¬d = 0  ⊢ ∑ k ∈ range 225, Real.cos (thk k * ↑d) = 0
  have s : Real.sin (Real.pi * d / 450) ≠ 0 := by
    rw [Ne, Real.sin_eq_zero_iff]; rintro ⟨m, hm⟩
    --> m : ℤ;  hm : ↑m * Real.pi = Real.pi * ↑d / 450  ⊢ False
    have : d = 450 * m := by rify; field_simp at hm; /-> hm : ↑m * 450 = ↑d  ⊢ ↑d = 450 * ↑m -/ linarith
    omega
  apply mul_left_cancel₀ (mul_ne_zero two_ne_zero s)
  --> ⊢ 2 * Real.sin (Real.pi * ↑d / 450) * … = 2 * Real.sin (Real.pi * ↑d / 450) * 0
  rw [mul_sum]
  --> ⊢ ∑ i ∈ range 225, 2 * Real.sin (Real.pi * ↑d / 450) * Real.cos (thk i * ↑d) = …
  trans ∑ k ∈ range 225, (Real.sin (2 * (k + 1 : ℕ) * (Real.pi * d / 450)) - Real.sin (2 * k * (Real.pi * d / 450)))
  --> ⊢ … = ∑ k ∈ range 225, (Real.sin (2 * ↑(k + 1) * (Real.pi * ↑d / 450)) - Real.sin (2 * ↑k * (Real.pi * ↑d / 450)))
  · sc k hk; rw [Real.sin_sub_sin, thk]; push_cast; /-> k : ℕ;  hk : k ∈ range 225  ⊢ 2 * Real.sin (Real.pi * ↑d / 450) * Real.cos (Real.pi * (↑k + 1 / 2) / 225 * ↑d) = 2 * Real.sin ((2 * (↑k + 1) * (Real.pi * ↑d / 450) - 2 * ↑k * (Real.pi * ↑d / 450)) / 2) * Real.cos ((2 * (↑k + 1) * (Real.pi * ↑d / 450) + 2 * ↑k * (Real.pi * ↑d / 450)) / 2) -/ ring_nf
  --> ⊢ ∑ k ∈ range 225, (Real.sin (2 * ↑(k + 1) * (Real.pi * ↑d / 450)) - Real.sin (2 * ↑k * (Real.pi * ↑d / 450))) = …
  rw [sum_range_sub fun k => Real.sin (2 * k * (Real.pi * d / 450)), show 2 * (225 : ℕ) * (Real.pi * d / 450) = d * Real.pi by push_cast; /-> ⊢ 2 * 225 * (Real.pi * ↑d / 450) = ↑d * Real.pi -/ ring]
  --> ⊢ Real.sin (↑d * Real.pi) - Real.sin (2 * ↑0 * (Real.pi * ↑d / 450)) = 2 * Real.sin (Real.pi * ↑d / 450) * 0
  simp

theorem wz_eq (g) {i j k l : ℕ} (hi : i < 113) (hj : j < 113) (hk : k < 113) (hl : l < 113) :
    uW g * (Sz i k * Sz j l * wz g (ad (i + k) (j + l))) = ∑ x ∈ range 225, wzh x g * ∑ p ∈ range 2, Tz p x i k * Tz p x j l := by
  have e (x) : ∑ p ∈ range 2, Tz p x i k * Tz p x j l = Sz i k * Sz j l * Real.cos (thk x * ad (i + k) (j + l)) := by
    have : Real.cos (thk x * ad (i + k) (j + l)) = Real.cos (thk x * (i + k - 112) - thk x * (j + l - 112)) := by
      rcases le_total (i + k) (j + l) with h | h
      --> h : i + k ≤ j + l
      · rw [← Real.cos_neg]; congr 1; simp [ad, h]; /-> ⊢ -(thk x * (↑j + ↑l - (↑i + ↑k))) = thk x * (↑i + ↑k - 112) - thk x * (↑j + ↑l - 112) -/ ring
      --> h : j + l ≤ i + k
      · congr 1; simp [ad, h]; /-> ⊢ thk x * (↑i + ↑k - (↑j + ↑l)) = thk x * (↑i + ↑k - 112) - thk x * (↑j + ↑l - 112) -/ ring
    simp only [this, Real.cos_sub, sum2, Tz, if_true, one_ne_zero, if_false]; /-> ⊢ Sz i k * Real.cos (thk x * (↑i + ↑k - 112)) * (Sz j l * Real.cos (thk x * (↑j + ↑l - 112))) + Sz i k * Real.sin (thk x * (↑i + ↑k - 112)) * (Sz j l * Real.sin (thk x * (↑j + ↑l - 112))) = Sz i k * Sz j l * (Real.cos (thk x * (↑i + ↑k - 112)) * Real.cos (thk x * (↑j + ↑l - 112)) + Real.sin (thk x * (↑i + ↑k - 112)) * Real.sin (thk x * (↑j + ↑l - 112))) -/ ring
  have hd : ad (i + k) (j + l) < 225 := by unfold ad; /-> ⊢ i + k - (j + l) + (j + l - (i + k)) < 225 -/ omega
  simp only [e]; generalize ad (i + k) (j + l) = d at *
  --> d : ℕ
  --> e : ∀ (x : ℕ), ∑ p ∈ range 2, Tz p x i k * Tz p x j l = Sz i k * Sz j l * Real.cos (thk x * ↑d)
  --> hd : d < 225
  --> ⊢ uW g * (Sz i k * Sz j l * wz g d) = ∑ x ∈ range 225, wzh x g * (Sz i k * Sz j l * Real.cos (thk x * ↑d))
  simp only [wzh, mul_sum, sum_div, sum_mul]; rw [sum_comm]
  --> ⊢ uW g * (Sz i k * Sz j l * wz g d) = ∑ y ∈ range 225, ∑ x ∈ range 225, uW g * (2 * nuw y * wz g y * Real.cos (thk x * ↑y)) / 225 * …
  trans ∑ c ∈ range 225, if c = d then uW g * (Sz i k * Sz j l * wz g c) else 0; /-> ⊢ uW g * (Sz i k * Sz j l * wz g d) = ∑ c ∈ range 225, if c = d then uW g * (Sz i k * Sz j l * wz g c) else 0 -/ · simp [hd]
  --> ⊢ (∑ c ∈ range 225, if c = d then uW g * (Sz i k * Sz j l * wz g c) else 0) = …
  sc c hc; rw [mem_range] at hc
  --> c : ℕ;  hc : c < 225
  --> ⊢ (if c = d then uW g * (Sz i k * Sz j l * wz g c) else 0) = ∑ x ∈ range 225, uW g * (2 * nuw c * wz g c * Real.cos (thk x * ↑c)) / 225 * …
  trans uW g * (Sz i k * Sz j l * wz g c) * nuw c / 225 * (∑ x ∈ range 225, Real.cos (thk x * (c - d : ℤ)) + ∑ x ∈ range 225, Real.cos (thk x * (c + d : ℤ)))
  --> ⊢ … = uW g * (Sz i k * Sz j l * wz g c) * nuw c / 225 * (∑ x ∈ range 225, Real.cos (thk x * ↑(↑c - ↑d)) + ∑ x ∈ range 225, Real.cos (thk x * ↑(↑c + ↑d)))
  · rw [dct' (by omega), dct' (by omega), nuw]; /-> ⊢ … = (uW g * (Sz i k * Sz j l * wz g c) * if c = 0 then 1 / 2 else 1) / 225 * ((if ↑c - ↑d = 0 then 225 else 0) + if ↑c + ↑d = 0 then 225 else 0) -/ split_ifs <;> first | omega | ring
  --> ⊢ uW g * (Sz i k * Sz j l * wz g c) * nuw c / 225 * (∑ x ∈ range 225, Real.cos (thk x * ↑(↑c - ↑d)) + ∑ x ∈ range 225, Real.cos (thk x * ↑(↑c + ↑d))) = …
  rw [← sum_add_distrib, mul_sum]; sc x hx; push_cast; simp only [mul_add (thk _), mul_sub, Real.cos_add, Real.cos_sub]; /-> x : ℕ;  hx : x ∈ range 225  ⊢ … * (Real.cos (thk x * ↑c) * Real.cos (thk x * ↑d) + Real.sin (thk x * ↑c) * Real.sin (thk x * ↑d) + (Real.cos (thk x * ↑c) * Real.cos (thk x * ↑d) - Real.sin (thk x * ↑c) * Real.sin (thk x * ↑d))) = … -/ ring

def VKs (m1 m2 m3 m4 r1 r2 r3 r4 k : ℕ) : ℝ := ∑ g ∈ range 104, wzh k g * tvI m2 m3 m4 (bx m1 r1 + bx m3 r3) (bx m2 r2 + bx m4 r4) (uA g / 750)
theorem prm_g {m1 m2 m3 m4 : ℕ} (h : m1 + m2 = m3 + m4) (r1 r2 r3 r4) {i j k l : ℕ} (hi : i ∈ range 113) (hj : j ∈ range 113) (hk : k ∈ range 113) (hl : l ∈ range 113) :
    gg (prm m1 (r1, i)) (prm m2 (r2, j)) (prm m3 (r3, k)) (prm m4 (r4, l)) = ∑ x ∈ range 225, VKs m1 m2 m3 m4 r1 r2 r3 r4 x * ∑ p ∈ range 2, Tz p x i k * Tz p x j l := by
  rw [mem_range] at hi hj hk hl
  --> hi : i < 113;  hj : j < 113;  hk : k < 113;  hl : l < 113
  have b (g) : Bd fun y : Space × Space => Real.exp (-uA g * ‖y.1 - y.2‖ ^ 2) := bd_exp0 (by fun_prop) (uA_nonneg g)
  have e : Ve = fun y => ∑ g ∈ range 104, uW g * Real.exp (-uA g * ‖y.1 - y.2‖ ^ 2) := by
    ext y; rw [sum_range_succ _ 103]; refine congrArg₂ _ ?_ (by simp [uW, uA]); sc g hg; /-> y : Space × Space;  g : ℕ;  hg : g ∈ range 103  ⊢ gn g * Real.exp (-ga g * ‖y.1 - y.2‖ ^ 2) = uW g * Real.exp (-uA g * ‖y.1 - y.2‖ ^ 2) -/ simp only [uW, uA, mem_range.1 hg, if_true]
  rw [gg, e, mq_sum _ fun g => (Bd.const _).mul (b g)]; simp only [VKs, sum_mul]; symm; ps [1]; rename_i g _
  --> g : ℕ;  x✝ : g ∈ range 104
  --> ⊢ ∑ x ∈ range 225, wzh x g * tvI m2 m3 m4 (bx m1 r1 + bx m3 r3) (bx m2 r2 + bx m4 r4) (uA g / 750) * … = mq (fun x => uW g * Real.exp (-uA g * ‖x.1 - x.2‖ ^ 2)) ((tp (prm m1 (r1, i))) (prm m2 (r2, j))) ((tp (prm m3 (r3, k))) (prm m4 (r4, l)))
  simp only [mul_right_comm (wzh _ _) (tvI ..), ← sum_mul, ← wz_eq g hi hj hk hl, mq_cmul]; rw [mul_assoc]; congr 1
  --> ⊢ Sz i k * Sz j l * wz g (ad (i + k) (j + l)) * … = mq (fun x => Real.exp (-uA g * ‖x.1 - x.2‖ ^ 2)) … …
  have a0 := uA_nonneg g; have := bz_pos; have a1 := mul_nonneg a0 dl2_nonneg
  --> a0 : 0 ≤ uA g;  this : 0 < bz;  a1 : 0 ≤ uA g * dl2
  have ff (m n a b z) : fm n m (a + b) z = conj (fm m 0 a z) * fm n 0 b z := by rw [conj_fm, fm_mul]; /-> ⊢ fm n m (a + b) z = fm (0 + n) (m + 0) (a + b) z -/ simp
  rw [mq_re (b g), Measure.volume_eq_prod, integral_prod _ ((H.tm _).cj.mul ((b g).ofReal.mul (H.tm _).1)).2,
    int_sep (fun z => fm m3 m1 (bx m1 r1 + bx m3 r3) z * ∫ w, fm m4 m2 (bx m2 r2 + bx m4 r4) w * fm 0 0 (uA g / 750) (z - w))
      (fun t => ez i t * ez k t * ∫ t', ez j t' * ez l t' * Real.exp (-(uA g * dl2) * (t' - t) ^ 2)) fun y => ?_,
    int_tv h (add_pos (bx_pos ..) (bx_pos ..)) (add_pos (bx_pos ..) (bx_pos ..)) (by positivity), ← Complex.ofReal_mul, Complex.ofReal_re]
  --> ⊢ … = tvI m2 m3 m4 (bx m1 r1 + bx m3 r3) (bx m2 r2 + bx m4 r4) (uA g / 750) * ∫ (t : ℝ), ez i t * ez k t * ∫ (t' : ℝ), ez j t' * ez l t' * Real.exp (-(uA g * dl2) * (t' - t) ^ 2)
  · simp only [int_ez a1, g2.eq_1 _ (uA g * dl2), mul_left_comm (ez i _ * _), integral_const_mul, sub_sq_comm ((cen j + cen l) / 2)]
    --> ⊢ … = … * (Sz j l * (√(Real.pi / (2 * bz + uA g * dl2)) * ∫ (a : ℝ), ez i a * ez k a * Real.exp (-(2 * bz * (uA g * dl2) / (2 * bz + uA g * dl2)) * (a - (cen j + cen l) / 2) ^ 2)))
    rw [int_ez (by positivity), wz, g2, g2, show (hzD * ad (i + k) (j + l) / 2) ^ 2 = ((cen i + cen k) / 2 - (cen j + cen l) / 2) ^ 2 by
      rcases le_total (i + k) (j + l) with h | h <;> simp [ad, h, cen] <;> ring]; ring
  --> y : Space
  --> ⊢ ∫ (y_1 : Space), (starRingEnd ℂ) (….f (y, y_1)) * (↑(Real.exp (-uA g * ‖(y, y_1).1 - (y, y_1).2‖ ^ 2)) * ….f (y, y_1)) = ↑hC * ↑hC * ((fm m3 m1 (bx m1 r1 + bx m3 r3) (zeta y) * ∫ (w : ℂ), fm m4 m2 (bx m2 r2 + bx m4 r4) w * fm 0 0 (uA g / 750) (zeta y - w)) * ↑(ez i (tco y) * ez k (tco y) * ∫ (t' : ℝ), ez j t' * ez l t' * Real.exp (-(uA g * dl2) * (t' - tco y) ^ 2)))
  rw [Complex.ofReal_mul, mul_mul_mul_comm (fm ..), ← int_sep _ _ fun _ => rfl, ← integral_const_mul, ← integral_const_mul]; congr 1; ext y'
  --> y' : Space
  --> ⊢ (starRingEnd ℂ) (… (y, y')) * (↑(Real.exp (-uA g * ‖(y, y').1 - (y, y').2‖ ^ 2)) * … (y, y')) = ↑hC * ↑hC * (… * ↑(ez i (tco y) * ez k (tco y)) * (↑hC * ↑hC * (fm m4 m2 (bx m2 r2 + bx m4 r4) (zeta y') * fm 0 0 (uA g / 750) (zeta y - zeta y') * ↑(ez j (tco y') * ez l (tco y') * Real.exp (-(uA g * dl2) * (tco y' - tco y) ^ 2)))))
  simp only [f_tp, prm, f_sep, norm_r2, exp_r2, map_sub, ff, map_mul, Complex.conj_ofReal, Complex.ofReal_mul, sub_sq_comm (tco y)]; ring

def orb (P : ℕ → ℕ × ℕ → H Space) (m R : ℕ) (C : ℕ → ℕ → ℝ) : H Space := ∑ p ∈ range R ×ˢ range 113, C p.1 p.2 • P m p
def den (p k : ℕ) (f g : ℕ → ℝ) : ℝ := ∑ j ∈ range 113, (∑ i ∈ range 113, f i * Tz p k j i) * g j
def Par (c : ℕ) (f : ℕ → ℝ) : Prop := ∀ i < 113, f (112 - i) = sg (c % 2) * f i
theorem Sz_symm (i j) : Sz i j = Sz j i := by rw [Sz, Sz, sub_sq_comm]
theorem Tz_symm (p k i j) : Tz p k i j = Tz p k j i := by rw [Tz, Tz, Sz_symm, add_comm]
theorem den_symm (p k f g) : den p k f g = den p k g f := by simp only [den, sum_mul]; ps [1, 0]; rw [Tz_symm]; /-> x✝² : x✝³ ∈ range 113;  x✝ : x✝¹ ∈ range 113  ⊢ f x✝³ * Tz p k x✝³ x✝¹ * g x✝¹ = g x✝¹ * Tz p k x✝³ x✝¹ * f x✝³ -/ ring
theorem Sz_refl {i j} (hi : i ≤ 112) (hj : j ≤ 112) : Sz (112 - i) (112 - j) = Sz i j := by simp only [Sz, cen, Nat.cast_sub hi, Nat.cast_sub hj]; /-> ⊢ Real.exp (-(bz / 2) * (hzD * (↑112 - ↑i - 56) - hzD * (↑112 - ↑j - 56)) ^ 2) = Real.exp (-(bz / 2) * (hzD * (↑i - 56) - hzD * (↑j - 56)) ^ 2) -/ ring_nf
theorem par_zero {c d e : ℕ} {f g} (hf : Par c f) (hg : Par d g) (h : (c + d + e) % 2 = 1) {M : ℕ → ℕ → ℝ} (hM : ∀ i ≤ 112, ∀ j ≤ 112, M (112 - i) (112 - j) = sg (e % 2) * M i j) :
    ∑ i ∈ range 113, ∑ j ∈ range 113, f i * g j * M i j = 0 := by
  have s : sg (c % 2) * sg (d % 2) * sg (e % 2) = -1 := by simp only [sg, ← pow_add]; /-> ⊢ (-1) ^ (c % 2 + d % 2 + e % 2) = -1 -/ exact Odd.neg_one_pow (Nat.odd_iff.2 (by omega))
  rw [← self_eq_neg, ← sum_neg_distrib, ← sum_range_reflect]; sc i hi; rw [← sum_neg_distrib, ← sum_range_reflect]; sc j hj
  --> i : ℕ;  hi : i ∈ range 113;  j : ℕ;  hj : j ∈ range 113
  --> ⊢ f (113 - 1 - i) * g (113 - 1 - j) * M (113 - 1 - i) (113 - 1 - j) = -(f i * g j * M i j)
  rw [mem_range] at hi hj; simp only [Nat.reduceSub]; rw [hf i hi, hg j hj, hM i (by omega) j (by omega)]; /-> hi : i < 113;  hj : j < 113  ⊢ sg (c % 2) * f i * (sg (d % 2) * g j) * (sg (e % 2) * M i j) = -(f i * g j * M i j) -/ linear_combination f i * g j * M i j * s
theorem den_zero {c d p : ℕ} {f g} (hf : Par c f) (hg : Par d g) (hp : p < 2) (h : p ≠ (c + d) % 2) (k) : den p k f g = 0 := by
  rw [← par_zero hf hg (e := p) (by omega) (M := Tz p k) fun i hi j hj => by
    --> i : ℕ;  hi : i ≤ 112;  j : ℕ;  hj : j ≤ 112  ⊢ Tz p k (112 - i) (112 - j) = sg (p % 2) * Tz p k i j
    rw [Tz, Tz, Sz_refl hi hj, show ((112 - i : ℕ) : ℝ) + (112 - j : ℕ) - 112 = -(i + j - 112) by push_cast [hi, hj]; ring, mul_neg, Real.cos_neg, Real.sin_neg]
    --> ⊢ (Sz i j * if p = 0 then Real.cos (thk k * (↑i + ↑j - 112)) else -Real.sin (thk k * (↑i + ↑j - 112))) = sg (p % 2) * (Sz i j * if p = 0 then Real.cos (thk k * (↑i + ↑j - 112)) else Real.sin (thk k * (↑i + ↑j - 112)))
    interval_cases p <;> simp]
  --> ⊢ den p k f g = ∑ i ∈ range 113, ∑ j ∈ range 113, f i * g j * Tz p k i j
  simp only [den, sum_mul]; ps [1, 0]; rw [Tz_symm]; /-> x✝² : x✝³ ∈ range 113;  x✝ : x✝¹ ∈ range 113  ⊢ f x✝³ * Tz p k x✝³ x✝¹ * g x✝¹ = f x✝³ * g x✝¹ * Tz p k x✝³ x✝¹ -/ ring

def sw {ι : Type*} (S : Finset ι) (f : ι → ℝ) : ℝ := S.sum f
theorem sw_eq {ι : Type*} (S : Finset ι) (f : ι → ℝ) : S.sum f = sw S f := rfl
theorem mul_sw {ι : Type*} (S : Finset ι) (f : ι → ℝ) (c) : c * sw S f = sw S fun i => c * f i := mul_sum ..
theorem sw_mul {ι : Type*} (S : Finset ι) (f : ι → ℝ) (c) : sw S f * c = sw S fun i => f i * c := sum_mul ..
theorem sw_sw {ι κ : Type*} (S : Finset ι) (T : Finset κ) (f g) : sw S f * sw T g = sw S fun i => f i * sw T g := sum_mul ..
/-- Pulls all sums out of products, from left to right. -/
macro "flat" : tactic => `(tactic| (dsimp only [sw_eq]; simp only [mul_sw, sw_mul, ↓sw_sw]; unfold sw))

theorem orb_g {c1 c2 c3 c4 R1 R2 R3 R4 : ℕ} {C1 C2 C3 C4} (h : c1 / 2 + c2 / 2 = c3 / 2 + c4 / 2) (hp : (c1 + c3) % 2 = (c2 + c4) % 2)
    (p1 : ∀ r < R1, Par c1 (C1 r)) (p3 : ∀ r < R3, Par c3 (C3 r)) :
    gg (orb prm (c1 / 2) R1 C1) (orb prm (c2 / 2) R2 C2) (orb prm (c3 / 2) R3 C3) (orb prm (c4 / 2) R4 C4) =
    ∑ r1 ∈ range R1, ∑ r2 ∈ range R2, ∑ r3 ∈ range R3, ∑ r4 ∈ range R4, ∑ k ∈ range 225,
      VKs (c1 / 2) (c2 / 2) (c3 / 2) (c4 / 2) r1 r2 r3 r4 k * den ((c1 + c3) % 2) k (C1 r1) (C3 r3) * den ((c2 + c4) % 2) k (C2 r2) (C4 r4) := by
  have l1 (m R C b c d) : gg (orb prm m R C) b c d = ∑ r ∈ range R, ∑ i ∈ range 113, C r i * gg (prm m (r, i)) b c d := by
    simp only [gg, mq_eq bd_Ve, orb, sum_product, map_sum, map_smul, LinearMap.sum_apply, LinearMap.smul_apply, sum_inner, real_inner_smul_left]
  have l2 (m R C b c d) : gg b (orb prm m R C) c d = ∑ r ∈ range R, ∑ i ∈ range 113, C r i * gg b (prm m (r, i)) c d := by simp only [gg_swap _ b, l1]
  have l3 (m R C b c d) : gg c d (orb prm m R C) b = ∑ r ∈ range R, ∑ i ∈ range 113, C r i * gg c d (prm m (r, i)) b := by
    simp only [show ∀ a, gg c d a b = gg a b c d from fun _ => mq_comm .., l1]
  have l4 (m R C b c d) : gg c d b (orb prm m R C) = ∑ r ∈ range R, ∑ i ∈ range 113, C r i * gg c d b (prm m (r, i)) := by simp only [gg_swap d c, l3]
  simp only [l1]; simp only [l2]; simp only [l3]; simp only [l4]; flat; ps [0, 2, 4, 6]; rename_i r1 h1 r2 _ r3 h3 r4 _
  --> r1 : ℕ;  h1 : r1 ∈ range R1;  r2 : ℕ;  x✝¹ : r2 ∈ range R2;  r3 : ℕ;  h3 : r3 ∈ range R3;  r4 : ℕ
  --> x✝ : r4 ∈ range R4
  --> ⊢ ∑ x ∈ range 113, ∑ x_1 ∈ range 113, ∑ x_2 ∈ range 113, ∑ i ∈ range 113, C1 r1 x * (C2 r2 x_1 * (C3 r3 x_2 * (C4 r4 i * gg (prm (c1 / 2) (r1, x)) (prm (c2 / 2) (r2, x_1)) (prm (c3 / 2) (r3, x_2)) (prm (c4 / 2) (r4, i))))) = …
  trans ∑ k ∈ range 225, ∑ p ∈ range 2, VKs (c1 / 2) (c2 / 2) (c3 / 2) (c4 / 2) r1 r2 r3 r4 k * (den p k (C1 r1) (C3 r3) * den p k (C2 r2) (C4 r4))
  --> ⊢ … = ∑ k ∈ range 225, ∑ p ∈ range 2, … * (den p k (C1 r1) (C3 r3) * den p k (C2 r2) (C4 r4))
  · simp +contextual only [prm_g h]; simp only [den, sum_mul]; dsimp only [sw_eq]; simp only [mul_sw]; unfold sw; ps [4, 5, 2, 0, 3, 1]
    --> x✝¹⁰ : x✝¹¹ ∈ range 225;  x✝⁸ : x✝⁹ ∈ range 2;  x✝⁶ : x✝⁷ ∈ range 113;  x✝⁴ : x✝⁵ ∈ range 113
    --> x✝² : x✝³ ∈ range 113;  x✝ : x✝¹ ∈ range 113
    --> ⊢ C1 r1 x✝⁵ * (C2 r2 x✝¹ * (C3 r3 x✝⁷ * (C4 r4 x✝³ * (VKs (c1 / 2) (c2 / 2) (c3 / 2) (c4 / 2) r1 r2 r3 r4 x✝¹¹ * (Tz x✝⁹ x✝¹¹ x✝⁵ x✝⁷ * Tz x✝⁹ x✝¹¹ x✝¹ x✝³))))) = VKs (c1 / 2) (c2 / 2) (c3 / 2) (c4 / 2) r1 r2 r3 r4 x✝¹¹ * (C1 r1 x✝⁵ * Tz x✝⁹ x✝¹¹ x✝⁷ x✝⁵ * C3 r3 x✝⁷ * (C2 r2 x✝¹ * Tz x✝⁹ x✝¹¹ x✝³ x✝¹ * C4 r4 x✝³))
    rename_i k _ i _ l _ j _; rw [Tz_symm _ _ k, Tz_symm _ _ l]; ring
  --> ⊢ ∑ k ∈ range 225, ∑ p ∈ range 2, … * (den p k (C1 r1) (C3 r3) * den p k (C2 r2) (C4 r4)) = ∑ k ∈ range 225, VKs (c1 / 2) (c2 / 2) (c3 / 2) (c4 / 2) r1 r2 r3 r4 k * … * …
  sc k hk
  --> k : ℕ;  hk : k ∈ range 225
  --> ⊢ ∑ p ∈ range 2, VKs (c1 / 2) (c2 / 2) (c3 / 2) (c4 / 2) r1 r2 r3 r4 k * (den p k (C1 r1) (C3 r3) * den p k (C2 r2) (C4 r4)) = VKs (c1 / 2) (c2 / 2) (c3 / 2) (c4 / 2) r1 r2 r3 r4 k * den ((c1 + c3) % 2) k (C1 r1) (C3 r3) * den ((c2 + c4) % 2) k (C2 r2) (C4 r4)
  rw [sum_eq_single_of_mem ((c1 + c3) % 2) (mem_range.2 (by omega)) fun p h n => by
    --> p : ℕ;  h : p ∈ range 2;  n : p ≠ (c1 + c3) % 2
    --> ⊢ VKs (c1 / 2) (c2 / 2) (c3 / 2) (c4 / 2) r1 r2 r3 r4 k * (den p k (C1 r1) (C3 r3) * den p k (C2 r2) (C4 r4)) = 0
    rw [den_zero (p1 _ (mem_range.1 h1)) (p3 _ (mem_range.1 h3)) (mem_range.1 h) n]; simp, ← hp, mul_assoc]
end NS
end
end

-- Module Orb
def Orb.Facts : Prop :=
  (∀ «c» : ℕ, «c» < (100 : ℕ) → ((((Numerics.«vlo» «c») + (Numerics.«nvc» «c»)) ≤ Numerics.«nU») ∧ (∀ «a» : ℕ, «a» < Numerics.«nU» → ((((Numerics.«cV0» «a») = «c») ∧ (((Numerics.«vlo» «c») ≤ «a») ∧ («a» < ((Numerics.«vlo» «c») + (Numerics.«nvc» «c»))))) ∨ (((Numerics.«cV0» … (the rest restates the numerics in Lean)
section
noncomputable section
set_option autoImplicit false
set_option maxHeartbeats 400000
namespace NS
open QM Finset ComplexConjugate Numerics
open scoped RealInnerProductSpace
open Ob
def rawO (P : ℕ → ℕ × ℕ → H Space) (c j : ℕ) := orb P (c / 2) (nr (c / 2)) (Craw c j)
def onO (P : ℕ → ℕ × ℕ → H Space) (c j : ℕ) := ∑ l ∈ range (ntc c), GO c j l • rawO P c l
theorem onO_eq (P c j) : onO P c j = orb P (c / 2) (nr (c / 2)) fun r k => ∑ l ∈ range (ntc c), GO c j l * Craw c l r k := by
  simp only [onO, rawO, orb, smul_sum, sum_smul, smul_smul]; /-> ⊢ ∑ l ∈ range (ntc c), ∑ x ∈ range (nr (c / 2)) ×ˢ range 113, (GO c j l * Craw c l x.1 x.2) • P (c / 2) x = ∑ x ∈ range (nr (c / 2)) ×ˢ range 113, ∑ i ∈ range (ntc c), (GO c j i * Craw c i x.1 x.2) • P (c / 2) x -/ exact sum_comm
def cl : Ob → ℕ | o i => cO0 i | v a => cV0 a
def jl : Ob → ℕ | o i => jO0 i | v a => jV0 a
def φU (p : Ob) := onO prm (cl p) (jl p)
def DU (k : Fin 3) (p : Ob) := onO (prD k) (cl p) (jl p)
def hh1 (p q : Ob) := 1.0000001 * (∑ k, ⟪DU k p, DU k q⟫ / 2) - 4 * mq Vn (φU p) (φU q)
def gU (p q r s : Ob) := gg (φU p) (φU q) (φU r) (φU s)

theorem f_orb (P m R C) : (orb P m R C).f = fun y => ∑ p ∈ range R ×ˢ range 113, C p.1 p.2 * (P m p).f y := by ext; /-> x✝ : Space  ⊢ (orb P m R C).f x✝ = ∑ p ∈ range R ×ˢ range 113, ↑(C p.1 p.2) * (P m p).f x✝ -/ simp only [orb, f_sum, f_smul]
theorem φU_smooth (p) : ContDiff ℝ (⊤ : ℕ∞) (φU p).f := by rw [φU, onO_eq, f_orb]; /-> ⊢ ContDiff ℝ ↑⊤ fun y => ∑ p_1 ∈ range (nr (cl p / 2)) ×ˢ range 113, ↑(∑ l ∈ range (ntc (cl p)), GO (cl p) (jl p) l * Craw (cl p) l p_1.1 p_1.2) * (prm (cl p / 2) p_1).f y -/ exact .sum fun _ _ => contDiff_const.mul (prm_smooth ..)
theorem φU_d1 (k p y) : d1 (φU p).f k y = (DU k p).f y := by
  rw [φU, DU, onO_eq, onO_eq, f_orb, f_orb, d1,
    (HasFDerivAt.fun_sum fun q _ => ((prm_smooth _ q).differentiable (by simp) y).hasFDerivAt.const_mul _).fderiv, ContinuousLinearMap.sum_apply, mul_sum, ← sum_add_distrib]
  sc q hq; rw [← prm_d1, d1, ContinuousLinearMap.smul_apply, smul_eq_mul]; /-> q : ℕ × ℕ;  hq : q ∈ range (nr (cl p / 2)) ×ˢ range 113  ⊢ (long) -/ ring

theorem orb_S (m n R T C D) : ∫ y, conj ((orb prm m R C).f y) * (orb prm n T D).f y =
    (if m = n then ∑ r ∈ range R, ∑ i ∈ range 113, ∑ s ∈ range T, ∑ j ∈ range 113, C r i * D s j * Spf m r s i j else 0 : ℝ) := by
  simp only [f_orb, map_sum, sum_mul_sum, map_mul, Complex.conj_ofReal, mul_mul_mul_comm (C _ _ : ℂ)]
  --> ⊢ ∫ (y : Space), ∑ x ∈ range R ×ˢ range 113, ∑ x_1 ∈ range T ×ˢ range 113, ↑(C x.1 x.2) * ↑(D x_1.1 x_1.2) * ((starRingEnd ℂ) ((prm m x).f y) * (prm n x_1).f y) = …
  rw [integral_finsetSum _ fun p _ => (Tm.sum _ fun q => ((H.tm _).cj.mul (H.tm _).1).cmul _).2,
    sum_congr rfl fun p _ => integral_finsetSum _ fun q _ => (((H.tm _).cj.mul (H.tm _).1).cmul _).2]
  --> ⊢ ∑ p ∈ range R ×ˢ range 113, ∑ i ∈ range T ×ˢ range 113, ∫ (a : Space), ↑(C p.1 p.2) * ↑(D i.1 i.2) * ((starRingEnd ℂ) ((prm m p).f a) * (prm n i).f a) = …
  simp only [integral_const_mul, prm_S, ← Complex.ofReal_mul, ← Complex.ofReal_sum, sum_product, mul_ite, mul_zero, sum_ite_irrel, sum_const_zero]

theorem OM_eq (e c j l) : OM e c j l = ∑ p ∈ range (nr (c / 2)) ×ˢ range 113, ∑ q ∈ range (nr (c / 2)) ×ˢ range 113, Craw c j p.1 p.2 * Craw c l q.1 q.2 *
    (if e = 0 then Spf (c / 2) p.1 q.1 p.2 q.2 else 1.0000001 * Kpf (c / 2) p.1 q.1 p.2 q.2 - 4 * Npf (c / 2) p.1 q.1 p.2 q.2) := by
  simp only [OM, OC, sum_product, mul_sum]; sc r hr; sc i hi; sc s hs; sc k hk; rw [OB, if_pos ⟨mem_range.1 hr, mem_range.1 hs⟩]; /-> r : ℕ;  hr : r ∈ range (nr (c / 2));  i : ℕ;  hi : i ∈ range 113;  s : ℕ;  hs : s ∈ range (nr (c / 2));  k : ℕ;  hk : k ∈ range 113  ⊢ Craw c j r i * ((if e = 0 then Spf (c / 2) r s i k else 1.0000001 * Kpf (c / 2) r s i k - 4 * Npf (c / 2) r s i k) * Craw c l s k) = Craw c j r i * Craw c l s k * if e = 0 then Spf (c / 2) r s i k else 1.0000001 * Kpf (c / 2) r s i k - 4 * Npf (c / 2) r s i k -/ ring
theorem raw_S (c j l) : ⟪rawO prm c j, rawO prm c l⟫ = OM 0 c j l := by
  simp only [rawO, inner_re, orb_S, Complex.ofReal_re, OM_eq, if_true, sum_product]
theorem hh1_eq {p q} (h : cl q = cl p) : hh1 p q = hU (cl p) (jl p) (jl q) := by
  have lin {ι : Type} (S : Finset ι) (a b : ι → ℝ) (x : ι → H Space) (d : Fin 3 → ι → H Space) :
      1.0000001 * (∑ k, ⟪∑ i ∈ S, a i • d k i, ∑ i ∈ S, b i • d k i⟫ / 2) - 4 * mq Vn (∑ i ∈ S, a i • x i) (∑ i ∈ S, b i • x i) =
      ∑ i ∈ S, ∑ j ∈ S, a i * b j * (1.0000001 * (∑ k, ⟪d k i, d k j⟫ / 2) - 4 * mq Vn (x i) (x j)) := by
    simp only [mq_eq bd_Vn, map_sum, map_smul, inner_ss, inner_mm, Fin.sum_univ_three, sum_div, ← sum_add_distrib, mul_sum, ← sum_sub_distrib]; /-> ⊢ ∑ x_1 ∈ S, ∑ x_2 ∈ S, (1.0000001 * (a x_1 * b x_2 * ⟪d 0 x_1, d 0 x_2⟫ / 2 + a x_1 * b x_2 * ⟪d 1 x_1, d 1 x_2⟫ / 2 + a x_1 * b x_2 * ⟪d 2 x_1, d 2 x_2⟫ / 2) - 4 * (a x_1 * b x_2 * ⟪x x_1, (ml fun x => ↑(Vn x)) (x x_2)⟫)) = ∑ x_1 ∈ S, ∑ x_2 ∈ S, a x_1 * b x_2 * (1.0000001 * (⟪d 0 x_1, d 0 x_2⟫ / 2 + ⟪d 1 x_1, d 1 x_2⟫ / 2 + ⟪d 2 x_1, d 2 x_2⟫ / 2) - 4 * ⟪x x_1, (ml fun x => ↑(Vn x)) (x x_2)⟫) -/ ps [0, 1] <;> ring
  simp only [hh1, DU, φU, h, onO]; rw [lin]; sc l hl; sc u hu; congr 1
  --> l : ℕ;  hl : l ∈ range (ntc (cl p));  u : ℕ;  hu : u ∈ range (ntc (cl p))
  --> ⊢ 1.0000001 * ∑ k, ⟪rawO (prD k) (cl p) l, rawO (prD k) (cl p) u⟫ / 2 - 4 * mq Vn (rawO prm (cl p) l) (rawO prm (cl p) u) = OM 1 (cl p) l u
  simp only [rawO, orb]; rw [lin, OM_eq]; simp only [prm_K, prm_N, one_ne_zero, if_false]

theorem gs_on (h : Orb.Facts) {c j k} (hc : c < 36) (hj : j < ntc c) (hk : k < ntc c) : ⟪onO prm c j, onO prm c k⟫ = if j = k then 1 else 0 := by
  have pos := (h.2.2.2.2.1 c hc).1
  --> pos : ∀ j < ntc c, 0 < GN c j
  obtain ⟨w, hw⟩ : ∃ w : ℕ → H Space, ∀ j, w j = ∑ l ∈ range (ntc c), GS c j l • rawO prm c l := ⟨_, fun _ => rfl⟩
  have n (j) : ⟪w j, w j⟫ = GN c j := by simp only [hw, inner_ss, inner_mm, raw_S, GN]
  have r (j) (hj : j < ntc c) : w j = rawO prm c j - ∑ i ∈ range j, (⟪w i, rawO prm c j⟫ / GN c i) • w i := by
    rw [hw, sum_congr rfl fun l _ => by rw [GS, if_pos hj]]
    --> ⊢ ∑ l ∈ range (ntc c), ((if j = l then 1 else 0) - ∑ i ∈ range j, ((∑ l ∈ range (ntc c), GS c i l * OM 0 c l j) / ∑ l ∈ range (ntc c), ∑ u ∈ range (ntc c), GS c i l * GS c i u * OM 0 c l u) * GS c i l) • rawO prm c l = …
    simp only [sub_smul, sum_sub_distrib, ite_smul, zero_smul, one_smul, sum_ite_eq, mem_range, hj, if_true, sum_smul, hw, sum_inner, real_inner_smul_left, raw_S, smul_sum, smul_smul, GN]
    --> ⊢ rawO prm c j - ∑ x ∈ range (ntc c), ∑ i ∈ range j, (… * GS c i x) • rawO prm c x = rawO prm c j - ∑ x ∈ range j, ∑ x_1 ∈ range (ntc c), (((∑ x_2 ∈ range (ntc c), GS c x x_2 * OM 0 c x_2 j) / ∑ l ∈ range (ntc c), ∑ u ∈ range (ntc c), GS c x l * GS c x u * OM 0 c l u) * GS c x x_1) • rawO prm c x_1
    rw [sum_comm]
  have o (j) : j < ntc c → ∀ k < j, ⟪w k, w j⟫ = 0 := by
    induction j using Nat.strong_induction_on with | _ j ih
    --> ih : ∀ m < j, m < ntc c → ∀ k < m, ⟪w k, w m⟫ = 0
    intro hj k hk
    --> hk✝ : k✝ < ntc c;  hj : j < ntc c;  hk : k < j
    rw [r j hj, inner_sub_right, inner_sum, sum_eq_single_of_mem k (mem_range.2 hk) fun i hi ne => ?_, real_inner_smul_right, n, div_mul_cancel₀ _ (pos k (by omega)).ne', sub_self]
    --> i : ℕ;  hi : i ∈ range j;  ne : i ≠ k  ⊢ ⟪w k, (⟪w i, rawO prm c j⟫ / GN c i) • w i⟫ = 0
    rw [mem_range] at hi; rw [real_inner_smul_right]; apply mul_eq_zero_of_right
    --> hi : i < j  ⊢ ⟪w k, w i⟫ = 0
    rcases ne.lt_or_gt with l | l; /-> l : i < k -/ exacts [(real_inner_comm ..).trans (ih k hk (by omega) i l), ih i hi (by omega) k l]
  have e (j) : onO prm c j = (1 / √(GN c j)) • w j := by simp only [hw, onO, GO, smul_sum, smul_smul]
  rw [e, e, inner_mm]; rcases lt_trichotomy j k with l | rfl | l
  --> l : j < k  ⊢ 1 / √(GN c j) * (1 / √(GN c k)) * ⟪w j, w k⟫ = if j = k then 1 else 0
  · simp [o k hk j l, l.ne]
  --> hk : j < ntc c  ⊢ 1 / √(GN c j) * (1 / √(GN c j)) * ⟪w j, w j⟫ = if j = j then 1 else 0
  · rw [n, div_mul_div_comm, Real.mul_self_sqrt (pos j hj).le]; /-> ⊢ 1 * 1 / GN c j * GN c j = if j = j then 1 else 0 -/ simp [(pos j hj).ne']
  --> l : k < j  ⊢ 1 / √(GN c j) * (1 / √(GN c k)) * ⟪w j, w k⟫ = if j = k then 1 else 0
  · rw [real_inner_comm]; /-> ⊢ 1 / √(GN c j) * (1 / √(GN c k)) * ⟪w k, w j⟫ = if j = k then 1 else 0 -/ simp [o j hj k l, l.ne']

theorem v_spec (h : Orb.Facts) {a} (ha : a < nU) : cV0 a < 36 ∧ vlo (cV0 a) + jV0 a = a ∧ jV0 a < nvc (cV0 a) := by
  have l := h.2.1.1 a ha; have := (h.1 (cV0 a) (by omega)).2 a ha; unfold jV0; /-> l : cV0 a < 36;  this : cV0 a = cV0 a ∧ vlo (cV0 a) ≤ a ∧ a < vlo (cV0 a) + nvc (cV0 a) ∨ cV0 a ≠ cV0 a ∧ (a < vlo (cV0 a) ∨ vlo (cV0 a) + nvc (cV0 a) ≤ a)  ⊢ cV0 a < 36 ∧ vlo (cV0 a) + (a - vlo (cV0 a)) = a ∧ a - vlo (cV0 a) < nvc (cV0 a) -/ omega
theorem v_mem' (h : Orb.Facts) {c j} (hc : c < 100) (hj : j < nvc c) : vlo c + j < nU ∧ cV0 (vlo c + j) = c ∧ jV0 (vlo c + j) = j := by
  obtain ⟨a, b⟩ := h.1 c hc; have b := b (vlo c + j) (by omega)
  --> a : vlo c + nvc c ≤ nU
  --> b✝ : ∀ a < nU, cV0 a = c ∧ vlo c ≤ a ∧ a < vlo c + nvc c ∨ cV0 a ≠ c ∧ (a < vlo c ∨ vlo c + nvc c ≤ a)
  --> b : cV0 (vlo c + j) = c ∧ vlo c ≤ vlo c + j ∧ vlo c + j < vlo c + nvc c ∨ cV0 (vlo c + j) ≠ c ∧ (vlo c + j < vlo c ∨ vlo c + nvc c ≤ vlo c + j)
  have e : cV0 (vlo c + j) = c := by omega
  rw [jV0, e]; /-> ⊢ vlo c + j < nU ∧ c = c ∧ vlo c + j - vlo c = j -/ omega
theorem v_win (h : Orb.Facts) {c} (hc : c < 100) (f : ℕ → ℝ) (z : ∀ a < nU, cV0 a ≠ c → f a = 0) : ∑ a ∈ range nU, f a = ∑ j ∈ range (nvc c), f (vlo c + j) :=
  (sum_window (h.1 c hc).1 fun a ha k => z a ha (by have := (h.1 c hc).2 a ha; omega)).symm
theorem par_on (h : Orb.Facts) {c r} (hc : c < 36) (hr : r < nr (c / 2)) (j) : Par c fun k => ∑ l ∈ range (ntc c), GO c j l * Craw c l r k := fun k hk => by
  --> ⊢ (fun k => ∑ l ∈ range (ntc c), GO c j l * Craw c l r k) (112 - k) = sg (c % 2) * (fun k => ∑ l ∈ range (ntc c), GO c j l * Craw c l r k) k
  rw [mul_sum]; sc l hl; /-> l : ℕ;  hl : l ∈ range (ntc c)  ⊢ GO c j l * Craw c l r (112 - k) = sg (c % 2) * (GO c j l * Craw c l r k) -/ rw [h.2.2.2.1 c hc l (mem_range.1 hl) r hr k hk, mul_left_comm]

theorem φU_on (h : Orb.Facts) : ∀ p ∈ OS (range 40) (range nU), ∀ q ∈ OS (range 40) (range nU), ∫ y, conj ((φU p).f y) * (φU q).f y = if p = q then 1 else 0 := by
  have b (p) (hp : p ∈ OS (range 40) (range nU)) : cl p < 36 ∧ jl p < ntc (cl p) := by
    rcases p with i | a <;> simp only [o_mem, v_mem, mem_range, cl, jl] at hp ⊢
    --> i : ℕ;  hp : i < 40  ⊢ cO0 i < 36 ∧ jO0 i < ntc (cO0 i)
    · have := h.2.2.1 i hp; /-> this : cO0 i < 24 ∧ nvc (cO0 i) ≤ jO0 i ∧ jO0 i < ntc (cO0 i) ∧ ∀ j < 40, i = j ∨ cO0 i ≠ cO0 j ∨ jO0 i ≠ jO0 j -/ omega
    --> a : ℕ;  hp : a < nU  ⊢ cV0 a < 36 ∧ jV0 a < ntc (cV0 a)
    · have k := v_spec h hp; have := h.2.1.2 _ k.1; /-> k : cV0 a < 36 ∧ vlo (cV0 a) + jV0 a = a ∧ jV0 a < nvc (cV0 a);  this : nvc (cV0 a) ≤ ntc (cV0 a) -/ omega
  intro p hp q hq
  --> p : Ob;  hp : p ∈ OS (range 40) (range nU);  q : Ob;  hq : q ∈ OS (range 40) (range nU)
  have inj (e : cl p = cl q) (f : jl p = jl q) : p = q := by
    rcases p with i | i <;> rcases q with j | j <;> simp only [o_mem, v_mem, mem_range, cl, jl] at hp hq e f
    --> i j : ℕ;  e : cO0 i = cO0 j;  f : jO0 i = jO0 j;  hp : i < 40;  hq : j < 40  ⊢ o i = o j
    · have := (h.2.2.1 i hp).2.2.2 j hq; /-> this : i = j ∨ cO0 i ≠ cO0 j ∨ jO0 i ≠ jO0 j -/ grind
    --> i j : ℕ;  e : cO0 i = cV0 j;  f : jO0 i = jV0 j;  hp : i < 40;  hq : j < nU  ⊢ o i = v j
    · have := (h.2.2.1 i hp).2.1; have := v_spec h hq; /-> this✝ : nvc (cO0 i) ≤ jO0 i;  this : cV0 j < 36 ∧ vlo (cV0 j) + jV0 j = j ∧ jV0 j < nvc (cV0 j) -/ grind
    --> i j : ℕ;  e : cV0 i = cO0 j;  f : jV0 i = jO0 j;  hp : i < nU;  hq : j < 40  ⊢ v i = o j
    · have := (h.2.2.1 j hq).2.1; have := v_spec h hp; /-> this✝ : nvc (cO0 j) ≤ jO0 j;  this : cV0 i < 36 ∧ vlo (cV0 i) + jV0 i = i ∧ jV0 i < nvc (cV0 i) -/ grind
    --> i j : ℕ;  e : cV0 i = cV0 j;  f : jV0 i = jV0 j;  hp : i < nU;  hq : j < nU  ⊢ v i = v j
    · have := v_spec h hp; have := v_spec h hq; /-> this✝ : cV0 i < 36 ∧ vlo (cV0 i) + jV0 i = i ∧ jV0 i < nvc (cV0 i);  this : cV0 j < 36 ∧ vlo (cV0 j) + jV0 j = j ∧ jV0 j < nvc (cV0 j) -/ grind
  by_cases e : cl p = cl q
  --> e : cl p = cl q
  · have := gs_on h (b q hq).1 (e ▸ (b p hp).2) (b q hq).2
    --> this : ⟪onO prm (cl q) (jl p), onO prm (cl q) (jl q)⟫ = if jl p = jl q then 1 else 0
    rw [inner_re, onO_eq, onO_eq, orb_S, Complex.ofReal_re] at this
    --> this : (if cl q / 2 = cl q / 2 then ∑ r ∈ range (nr (cl q / 2)), ∑ i ∈ range 113, ∑ s ∈ range (nr (cl q / 2)), ∑ j ∈ range 113, ((∑ l ∈ range (ntc (cl q)), GO (cl q) (jl p) l * Craw (cl q) l r i) * ∑ l ∈ range (ntc (cl q)), GO (cl q) (jl q) l * Craw (cl q) l s j) * Spf (cl q / 2) r s i j else 0) = if jl p = jl q then 1 else 0
    rw [φU, φU, e, onO_eq, onO_eq, orb_S, this]; /-> ⊢ ↑(if jl p = jl q then 1 else 0) = if p = q then 1 else 0 -/ split_ifs <;> first | simp; done | grind
  --> e : ¬cl p = cl q
  rw [φU, φU, onO_eq, onO_eq, orb_S, if_neg (show p ≠ q by grind), Complex.ofReal_eq_zero, ite_eq_right_iff]
  --> ⊢ cl p / 2 = cl q / 2 → ∑ r ∈ range (nr (cl p / 2)), ∑ i ∈ range 113, ∑ s ∈ range (nr (cl q / 2)), ∑ j ∈ range 113, ((∑ l ∈ range (ntc (cl p)), GO (cl p) (jl p) l * Craw (cl p) l r i) * ∑ l ∈ range (ntc (cl q)), GO (cl q) (jl q) l * Craw (cl q) l s j) * Spf (cl p / 2) r s i j = 0
  refine fun k => sum_eq_zero fun r hr => sum_comm.trans (sum_eq_zero fun s hs => ?_)
  --> k : cl p / 2 = cl q / 2;  r : ℕ;  hr : r ∈ range (nr (cl p / 2));  s : ℕ
  --> hs : s ∈ range (nr (cl q / 2))
  --> ⊢ ∑ x ∈ range 113, ∑ j ∈ range 113, ((∑ l ∈ range (ntc (cl p)), GO (cl p) (jl p) l * Craw (cl p) l r x) * …) * Spf (cl p / 2) r s x j = 0
  exact par_zero (e := 0) (par_on h (b p hp).1 (mem_range.1 hr) _) (par_on h (b q hq).1 (mem_range.1 hs) _) (by omega) fun i hi j hj => by simp [Spf, Sz_refl hi hj]

def Cv' (a k : ℕ) : ℝ := ∑ x ∈ range nA, Uv a x * chz x k
theorem φU_o (i) : φU (o i) = orb prm (cO0 i / 2) (nr (cO0 i / 2)) (Co i) := onO_eq ..
theorem par_o (h : Orb.Facts) {i} (hi : i < 40) : ∀ r < nr (cO0 i / 2), Par (cO0 i) (Co i r) := fun _ hr => par_on h (by have := h.2.2.1 i hi; omega) hr _
theorem φU_v (h : Orb.Facts) {a} (ha : a < nU) : φU (v a) = orb prm (cV0 a / 2) 1 (fun _ => Cv' a) ∧ Par (cV0 a) (Cv' a) := by
  obtain ⟨c, -, j⟩ := v_spec h ha
  --> c : cV0 a < 36;  j : jV0 a < nvc (cV0 a)
  have e (r k) : ∑ l ∈ range (ntc (cV0 a)), GO (cV0 a) (jV0 a) l * Craw (cV0 a) l r k = if r = 0 then Cv' a k else 0 := by
    rw [← sum_below (h.2.1.2 _ c) fun l hl n => mul_eq_zero_of_left (((h.2.2.2.2.1 _ c).2 _ j l hl).resolve_left (by omega)) _,
      sum_congr rfl fun l hl => by rw [Craw, if_pos (mem_range.1 hl)]]
    --> ⊢ (∑ l ∈ range (nvc (cV0 a)), GO (cV0 a) (jV0 a) l * if r = 0 then ∑ x ∈ range nA, VD (cV0 a) l x * chz x k else 0) = if r = 0 then Cv' a k else 0
    split_ifs; swap; /-> h✝ : ¬r = 0  ⊢ ∑ x ∈ range (nvc (cV0 a)), GO (cV0 a) (jV0 a) x * 0 = 0 -/ · simp
    --> h✝ : r = 0
    --> ⊢ ∑ x ∈ range (nvc (cV0 a)), GO (cV0 a) (jV0 a) x * ∑ x_1 ∈ range nA, VD (cV0 a) x x_1 * chz x_1 k = Cv' a k
    simp only [Cv', Uv, mul_sum, sum_mul]; /-> ⊢ ∑ x ∈ range (nvc (cV0 a)), ∑ i ∈ range nA, GO (cV0 a) (jV0 a) x * (VD (cV0 a) x i * chz i k) = ∑ x ∈ range nA, ∑ i ∈ range (nvc (cV0 a)), GO (cV0 a) (jV0 a) i * VD (cV0 a) i x * chz x k -/ ps [1, 0] <;> ring
  refine ⟨?_, by simpa only [e, if_true] using par_on h c (Nat.succ_pos _) (jV0 a)⟩
  --> ⊢ φU (v a) = orb prm (cV0 a / 2) 1 fun x => Cv' a
  simp only [φU, onO_eq, cl, jl, e, orb, sum_product, ite_smul, zero_smul, sum_ite_irrel, sum_const_zero, sum_ite_eq', mem_range, nr, Nat.succ_pos, if_true, sum_range_one]
theorem den_v (p k f a) : den p k f (Cv' a) = ∑ x ∈ range nA, Uv a x * den p k f (chz x) := by
  simp only [den, Cv', mul_sum]; /-> ⊢ ∑ j ∈ range 113, ∑ i ∈ range nA, (∑ i ∈ range 113, f i * Tz p k j i) * (Uv a i * chz i j) = ∑ x ∈ range nA, ∑ i ∈ range 113, Uv a x * ((∑ i_1 ∈ range 113, f i_1 * Tz p k i i_1) * chz x i) -/ ps [1, 0] <;> ring
end NS
end
end

-- Module Up
def Up.Facts : Prop :=
  (∀ «i» : ℕ, «i» < (40 : ℕ) → (∀ «j» : ℕ, «j» < (40 : ℕ) → (∀ «a» : ℕ, «a» < Numerics.«nU» → (∀ «b» : ℕ, «b» < (Numerics.«nvc» (Numerics.«sb» «i» «j» «a»)) → ((((Numerics.«tN» «j» «i» «a» «b») + (Numerics.«tN» «i» «j» «a» «b»)) = (65536 : ℕ)) ∧ (((Numerics.«tN» «i» «j» … (the rest restates the numerics in Lean)
section
noncomputable section
set_option autoImplicit false
set_option maxHeartbeats 400000
namespace NS
open QM Finset ComplexConjugate Numerics
open scoped RealInnerProductSpace
open Ob
theorem sec_lt (M m p) : sec M m p < 100 := by unfold sec; /-> ⊢ (if m ≤ M then min 99 (2 * (M - m) + p % 2) else 99) < 100 -/ split_ifs <;> omega
theorem sec_iff {c} (h : c < 36) (M m p) : c = sec M m p ↔ m + c / 2 = M ∧ c % 2 = p % 2 := by unfold sec; /-> ⊢ (c = if m ≤ M then min 99 (2 * (M - m) + p % 2) else 99) ↔ m + c / 2 = M ∧ c % 2 = p % 2 -/ split_ifs <;> omega
def Sel (i j a b : ℕ) : Prop := i < 40 ∧ j < 40 ∧ a < nU ∧ b < nU ∧ cV0 a / 2 + cV0 b / 2 = cO0 i / 2 + cO0 j / 2 ∧ cV0 b % 2 = (cO0 i + cO0 j + cV0 a) % 2
open Classical in
def tt (i j a b : ℕ) : ℝ := if Sel i j a b then tV (tN i j a (jV0 b)) else 0
theorem tt_sel {i j a b} (h : tt i j a b ≠ 0) : Sel i j a b := by by_contra k; /-> k : ¬Sel i j a b  ⊢ False -/ exact h (if_neg k)
theorem tt_ext {i j a b} {x y : ℝ} (h : Sel i j a b → x = y) : x * tt i j a b = y * tt i j a b := by
  by_cases k : tt i j a b = 0; /-> k : tt i j a b = 0 -/ exacts [by simp [k], by rw [h (tt_sel k)]]
theorem tt_zero {i j a b k l c d} (h : Sel i j a b → Sel k l c d → False) : tt i j a b * tt k l c d = 0 := by
  by_contra n; /-> n : ¬tt i j a b * tt k l c d = 0  ⊢ False -/ exact h (tt_sel (left_ne_zero_of_mul n)) (tt_sel (right_ne_zero_of_mul n))
theorem sum_tri {S : Finset ℕ} {f : ℕ → ℕ → ℝ} (h : ∀ i ∈ S, ∀ j ∈ S, f j i = f i j) :
    ∑ i ∈ S, ∑ j ∈ S, f i j = ∑ i ∈ S, ∑ j ∈ S, if i < j then 0 else (if i = j then 1 else 2) * f i j := by
  apply mul_left_cancel₀ (two_ne_zero' ℝ); symm; rw [two_mul]; nth_rw 2 [sum_comm]
  --> ⊢ ((∑ i ∈ S, …) + ∑ y ∈ S, ∑ x ∈ S, if x < y then 0 else (if x = y then 1 else 2) * f x y) = 2 * ∑ i ∈ S, ∑ j ∈ S, f i j
  simp only [← sum_add_distrib, mul_sum]; sc i a; sc j b; rw [h i a j b]; /-> i : ℕ;  a : i ∈ S;  j : ℕ;  b : j ∈ S  ⊢ ((if i < j then 0 else (if i = j then 1 else 2) * f i j) + if j < i then 0 else (if j = i then 1 else 2) * f i j) = 2 * f i j -/ split_ifs <;> first | omega | ring

section
variable (h : Orb.Facts) (u : Up.Facts)
include h
theorem tt_win {i j a} (hi : i < 40) (hj : j < 40) (ha : a < nU) (f : ℕ → ℝ) :
    ∑ b ∈ range nU, tt i j a b * f b = ∑ b ∈ range (nvc (sb i j a)), tV (tN i j a b) * f (vlo (sb i j a) + b) := by
  rw [v_win h (c := sb i j a) (sec_lt ..) (fun b => tt i j a b * f b) fun b hb n => mul_eq_zero_of_left (if_neg fun k => n ((sec_iff (v_spec h hb).1 ..).2 k.2.2.2.2)) _]
  --> ⊢ ∑ j_1 ∈ range (nvc (sb i j a)), tt i j a (vlo (sb i j a) + j_1) * f (vlo (sb i j a) + j_1) = …
  sc b hb; obtain ⟨x, y, z⟩ := v_mem' h (c := sb i j a) (sec_lt ..) (mem_range.1 hb)
  --> b : ℕ;  hb : b ∈ range (nvc (sb i j a));  x : vlo (sb i j a) + b < nU
  --> y : cV0 (vlo (sb i j a) + b) = sb i j a;  z : jV0 (vlo (sb i j a) + b) = b
  --> ⊢ tt i j a (vlo (sb i j a) + b) * f (vlo (sb i j a) + b) = tV (tN i j a b) * f (vlo (sb i j a) + b)
  rw [tt, if_pos ⟨hi, hj, ha, x, (sec_iff (v_spec h x).1 ..).1 y⟩, z]

theorem roo_eq {i r j s} (hr : r ∈ range (nr (cO0 i / 2))) (hs : s ∈ range (nr (cO0 j / 2))) (k) : den ((cO0 i + cO0 j) % 2) k (Co i r) (Co j s) = roo i r j s k := by
  simp only [roo, Mo, mem_range.1 hr, mem_range.1 hs, and_self, if_true, den]
theorem rov_eq {i r a} (hr : r ∈ range (nr (cO0 i / 2))) (ha : a < nU) (k) : den ((cO0 i + cV0 a) % 2) k (Co i r) (Cv' a) = rov i r k a := by
  simp only [rov, roc, Mo, mem_range.1 hr, if_true, den_v, skip0]; sc x hx
  --> x : ℕ;  hx : x ∈ range nA
  --> ⊢ Uv a x * den ((cO0 i + cV0 a) % 2) k (Co i r) (chz x) = Uv a x * ∑ x_1 ∈ range 113, (∑ l ∈ range 113, Co i r l * Tz ((cO0 i + x) % 2) k x_1 l) * chz x x_1
  rcases h.2.2.2.2.2.1 a ha x (mem_range.1 hx) with e | e; swap; /-> e : Uv a x = 0 -/ · simp [e]
  --> e : x % 2 = cV0 a % 2
  rw [show (cO0 i + x) % 2 = (cO0 i + cV0 a) % 2 by omega, den]
theorem rvv_eq {a b} (ha : a < nU) (hb : b < nU) (k) : den ((cV0 a + cV0 b) % 2) k (Cv' a) (Cv' b) = ∑ y ∈ range nA, Uv b y * ∑ x ∈ range nA, Uv a x * rcc x y k := by
  rw [den_v]; sc y hy
  --> y : ℕ;  hy : y ∈ range nA
  --> ⊢ Uv b y * den ((cV0 a + cV0 b) % 2) k (Cv' a) (chz y) = Uv b y * ∑ x ∈ range nA, Uv a x * rcc x y k
  rcases h.2.2.2.2.2.1 b hb y (mem_range.1 hy) with f | f; swap; /-> f : Uv b y = 0 -/ · simp [f]
  --> f : y % 2 = cV0 b % 2
  rw [den_symm, den_v]; congr 1; sc x hx
  --> x : ℕ;  hx : x ∈ range nA
  --> ⊢ Uv a x * den ((cV0 a + cV0 b) % 2) k (chz y) (chz x) = Uv a x * rcc x y k
  rcases h.2.2.2.2.2.1 a ha x (mem_range.1 hx) with e | e; swap; · simp [e]
  --> e : x % 2 = cV0 a % 2
  rw [den_symm, show (cV0 a + cV0 b) % 2 = (x + y) % 2 by omega]; /-> ⊢ Uv a x * den ((x + y) % 2) k (chz x) (chz y) = Uv a x * rcc x y k -/ rfl

include u
theorem tt_anti (i j a b) : tt j i a b = -tt i j a b ∧ tt i j b a = -tt i j a b := by
  have s1 : Sel j i a b ↔ Sel i j a b := by unfold Sel; /-> ⊢ j < 40 ∧ i < 40 ∧ a < nU ∧ b < nU ∧ cV0 a / 2 + cV0 b / 2 = cO0 j / 2 + cO0 i / 2 ∧ cV0 b % 2 = (cO0 j + cO0 i + cV0 a) % 2 ↔ i < 40 ∧ j < 40 ∧ a < nU ∧ b < nU ∧ cV0 a / 2 + cV0 b / 2 = cO0 i / 2 + cO0 j / 2 ∧ cV0 b % 2 = (cO0 i + cO0 j + cV0 a) % 2 -/ omega
  have s2 : Sel i j b a ↔ Sel i j a b := by unfold Sel; /-> ⊢ i < 40 ∧ j < 40 ∧ b < nU ∧ a < nU ∧ cV0 b / 2 + cV0 a / 2 = cO0 i / 2 + cO0 j / 2 ∧ cV0 a % 2 = (cO0 i + cO0 j + cV0 b) % 2 ↔ i < 40 ∧ j < 40 ∧ a < nU ∧ b < nU ∧ cV0 a / 2 + cV0 b / 2 = cO0 i / 2 + cO0 j / 2 ∧ cV0 b % 2 = (cO0 i + cO0 j + cV0 a) % 2 -/ omega
  by_cases k : Sel i j a b; swap; /-> k : ¬Sel i j a b -/ · simp [tt, s1, s2, k]
  --> k : Sel i j a b
  have ⟨hi, hj, ha, hb, e⟩ := k
  --> hi : i < 40;  hj : j < 40;  ha : a < nU;  hb : b < nU
  --> e : cV0 a / 2 + cV0 b / 2 = cO0 i / 2 + cO0 j / 2 ∧ cV0 b % 2 = (cO0 i + cO0 j + cV0 a) % 2
  obtain ⟨x, y, z⟩ := v_spec h hb
  --> x : cV0 b < 36;  y : vlo (cV0 b) + jV0 b = b;  z : jV0 b < nvc (cV0 b)
  replace e : cV0 b = sb i j a := (sec_iff x ..).2 e
  have := u.1 i hi j hj a ha (jV0 b) (e ▸ z)
  --> this : tN j i a (jV0 b) + tN i j a (jV0 b) = 65536 ∧ tN i j (vlo (sb i j a) + jV0 b) (jV0 a) + tN i j a (jV0 b) = 65536
  rw [← e, y] at this; rify at this
  --> this : ↑(tN j i a (jV0 b)) + ↑(tN i j a (jV0 b)) = 65536 ∧ ↑(tN i j b (jV0 a)) + ↑(tN i j a (jV0 b)) = 65536
  simp only [tt, s1, s2, k, if_true, tV]; /-> ⊢ (↑(tN j i a (jV0 b)) - 32768) * tS = -((↑(tN i j a (jV0 b)) - 32768) * tS) ∧ (↑(tN i j b (jV0 a)) - 32768) * tS = -((↑(tN i j a (jV0 b)) - 32768) * tS) -/ exact ⟨by linear_combination tS * this.1, by linear_combination tS * this.2⟩

theorem dot_eq {i j a k l c} (hi : i < 40) (hj : j < 40) (ha : a < nU) (hk : k < 40) (hl : l < 40) (hc : c < nU) (e : sb k l c = sb i j a) :
    ∑ b ∈ range nU, tt i j a b * tt k l c b =
      ((∑ b ∈ range (nvc (sb i j a)), mulN (tN i j a b) (tN k l c b) : ℕ) / 2 - nvc (sb i j a) * 1073741824) * tS ^ 2 := by
  rw [tt_win h hi hj ha, Nat.cast_sum, sum_div, show (nvc (sb i j a) : ℝ) * 1073741824 = ∑ _b ∈ range (nvc (sb i j a)), 1073741824 by simp, ← sum_sub_distrib, sum_mul]
  --> ⊢ ∑ b ∈ range (nvc (sb i j a)), tV (tN i j a b) * tt k l c (vlo (sb i j a) + b) = ∑ i_1 ∈ range (nvc (sb i j a)), (↑(mulN (tN i j a i_1) (tN k l c i_1)) / 2 - 1073741824) * tS ^ 2
  sc b hb; rw [mem_range] at hb; obtain ⟨x, y, z⟩ := v_mem' h (c := sb i j a) (sec_lt ..) hb
  --> b : ℕ;  hb : b < nvc (sb i j a);  x : vlo (sb i j a) + b < nU
  --> y : cV0 (vlo (sb i j a) + b) = sb i j a;  z : jV0 (vlo (sb i j a) + b) = b
  --> ⊢ … = (↑(mulN (tN i j a b) (tN k l c b)) / 2 - 1073741824) * tS ^ 2
  have l1 := (u.1 i hi j hj a ha b hb).1; have l2 := (u.1 k hk l hl c hc b (e ▸ hb)).1
  --> l1 : tN j i a b + tN i j a b = 65536;  l2 : tN l k c b + tN k l c b = 65536
  rw [tt, if_pos ⟨hk, hl, hc, x, (sec_iff (v_spec h x).1 ..).1 (y.trans e.symm)⟩, z, mulN, Nat.cast_add, Nat.cast_mul, Nat.cast_mul, Nat.cast_sub (by omega), Nat.cast_sub (by omega), tV, tV]
  --> ⊢ (↑(tN i j a b) - 32768) * tS * ((↑(tN k l c b) - 32768) * tS) = ((↑(tN i j a b) * ↑(tN k l c b) + (↑65536 - ↑(tN i j a b)) * (↑65536 - ↑(tN k l c b))) / 2 - 1073741824) * tS ^ 2
  push_cast; /-> ⊢ … = ((↑(tN i j a b) * ↑(tN k l c b) + (65536 - ↑(tN i j a b)) * (65536 - ↑(tN k l c b))) / 2 - 1073741824) * tS ^ 2 -/ ring
theorem Rn_eq {i a j b} (hi : i < 40) (ha : a < nU) (hj : j < 40) (hb : b < nU) (e : cO0 i / 2 + cV0 b / 2 = cO0 j / 2 + cV0 a / 2) (p : (cO0 i + cV0 a) % 2 = (cO0 j + cV0 b) % 2) :
    cR (range 40) (range nU) tt i a j b = Rn i a j b := by
  rw [Rn, Nat.cast_sum, Nat.cast_sum, sum_div, sum_mul, ← sum_sub_distrib, sum_mul]; sc k hk
  --> k : ℕ;  hk : k ∈ range 40
  --> ⊢ ∑ c ∈ range nU, tt i k a c * tt j k b c = (↑(∑ c ∈ range (nvc (sb i k a)), mulN (tN i k a c) (tN j k b c)) / 2 - ↑(nvc (sb i k a)) * 1073741824) * tS ^ 2
  exact dot_eq h u hi (mem_range.1 hk) ha hj (mem_range.1 hk) hb (by unfold sb sec; /-> ⊢ (if cV0 b / 2 ≤ cO0 j / 2 + cO0 k / 2 then min 99 (2 * (cO0 j / 2 + cO0 k / 2 - cV0 b / 2) + (cO0 j + cO0 k + cV0 b) % 2) else 99) = if cV0 a / 2 ≤ cO0 i / 2 + cO0 k / 2 then min 99 (2 * (cO0 i / 2 + cO0 k / 2 - cV0 a / 2) + (cO0 i + cO0 k + cV0 a) % 2) else 99 -/ split_ifs <;> omega)
omit h u in
theorem selO_iff (i j k l) : selO i j k l = 1 ↔ cO0 i / 2 + cO0 j / 2 = cO0 k / 2 + cO0 l / 2 ∧ (cO0 i + cO0 k) % 2 = (cO0 j + cO0 l) % 2 := by
  unfold selO; split_ifs with h; /-> h : cO0 i / 2 + cO0 j / 2 = cO0 k / 2 + cO0 l / 2 ∧ (cO0 i + cO0 k) % 2 = (cO0 j + cO0 l) % 2  ⊢ 1 = 1 ↔ cO0 i / 2 + cO0 j / 2 = cO0 k / 2 + cO0 l / 2 ∧ (cO0 i + cO0 k) % 2 = (cO0 j + cO0 l) % 2 -/ exacts [iff_of_true rfl h, iff_of_false (by simp) h]
theorem cH_eq {i j k l} (hi : i ∈ range 40) (hj : j ∈ range 40) (hk : k ∈ range 40) (hl : l ∈ range 40) : cH (range nU) tt i j k l = cHn i j k l := by
  rw [mem_range] at hi hj hk hl
  --> hi : i < 40;  hj : j < 40;  hk : k < 40;  hl : l < 40
  rw [cHn]; split_ifs with e <;> rw [selO_iff] at e
  --> e : cO0 i / 2 + cO0 j / 2 = cO0 k / 2 + cO0 l / 2 ∧ (cO0 i + cO0 k) % 2 = (cO0 j + cO0 l) % 2
  --> ⊢ cH (range nU) tt i j k l = (↑(∑ a ∈ range nU, ∑ b ∈ range (nvc (sb i j a)), mulN (tN i j a b) (tN k l a b)) / 2 - ↑(∑ a ∈ range nU, nvc (sb i j a)) * 1073741824) * tS ^ 2
  · rw [Nat.cast_sum, Nat.cast_sum, sum_div, sum_mul, ← sum_sub_distrib, sum_mul]; sc a ha
    --> a : ℕ;  ha : a ∈ range nU
    --> ⊢ ∑ b ∈ range nU, tt i j a b * tt k l a b = (↑(∑ b ∈ range (nvc (sb i j a)), mulN (tN i j a b) (tN k l a b)) / 2 - ↑(nvc (sb i j a)) * 1073741824) * tS ^ 2
    exact dot_eq h u hi hj (mem_range.1 ha) hk hl (mem_range.1 ha) (by unfold sb sec; /-> ⊢ (if cV0 a / 2 ≤ cO0 k / 2 + cO0 l / 2 then min 99 (2 * (cO0 k / 2 + cO0 l / 2 - cV0 a / 2) + (cO0 k + cO0 l + cV0 a) % 2) else 99) = if cV0 a / 2 ≤ cO0 i / 2 + cO0 j / 2 then min 99 (2 * (cO0 i / 2 + cO0 j / 2 - cV0 a / 2) + (cO0 i + cO0 j + cV0 a) % 2) else 99 -/ split_ifs <;> lia)
  --> e : ¬(cO0 i / 2 + cO0 j / 2 = cO0 k / 2 + cO0 l / 2 ∧ (cO0 i + cO0 k) % 2 = (cO0 j + cO0 l) % 2)
  --> ⊢ cH (range nU) tt i j k l = 0
  · exact sum_eq_zero fun a _ => sum_eq_zero fun b _ => tt_zero (by unfold Sel; /-> a : ℕ;  x✝¹ : a ∈ range nU;  b : ℕ;  x✝ : b ∈ range nU  ⊢ i < 40 ∧ j < 40 ∧ a < nU ∧ b < nU ∧ cV0 a / 2 + cV0 b / 2 = cO0 i / 2 + cO0 j / 2 ∧ cV0 b % 2 = (cO0 i + cO0 j + cV0 a) % 2 → k < 40 ∧ l < 40 ∧ a < nU ∧ b < nU ∧ cV0 a / 2 + cV0 b / 2 = cO0 k / 2 + cO0 l / 2 ∧ cV0 b % 2 = (cO0 k + cO0 l + cV0 a) % 2 → False -/ lia)
theorem cV_eq {a b} (ha : a < nU) (hb : b < nU) (e : cV0 b = cV0 a) : cV (range 40) (range nU) tt a b = cVn a (jV0 b) := by
  rw [cVn, ← e, if_pos (v_spec h hb).2.2, (v_spec h hb).2.1, cV]; congr 1; sc i hi; /-> i : ℕ;  hi : i ∈ range 40  ⊢ cR (range 40) (range nU) tt i a i b = Rn i a i b -/ exact Rn_eq h u (mem_range.1 hi) ha (mem_range.1 hi) hb (by lia) (by lia)

omit h in
theorem VK_eq {a b c d r s t w} (ha : a < 12) (hb : b < 18) (hc : c < 18) (hd : d < 18) (e : a + b = c + d) (hr : r ∈ range (nr a)) (hs : s ∈ range (nr b))
    (ht : t ∈ range (nr c)) (hw : w ∈ range (nr d)) (k) : VKs a b c d r s t w k = VKT (vE a b c r s t w) k := by
  rw [mem_range] at hr hs ht hw
  --> hr : r < nr a;  hs : s < nr b;  ht : t < nr c;  hw : w < nr d
  simp only [VKT, TVT, (u.2.1 a ha b hb c hc d hd).resolve_left (by lia) r hr s hs t ht w hw, show a + b - c = d by lia, VKs]
omit h u in
theorem zero_nr (m) : 0 ∈ range (nr m) := mem_range.2 (Nat.succ_pos _)

theorem gS_eq {i j k l} (hi : i ∈ range 40) (hj : j ∈ range 40) (hk : k ∈ range 40) (hl : l ∈ range 40) (e : selO i j k l = 1) : gU (o i) (o j) (o k) (o l) = gS i j k l := by
  have one {i j k l} (hi : i < 40) (e : selO i j k l = 1 ∧ j ≤ i ∧ k ≤ i ∧ l ≤ i) : gU (o i) (o j) (o k) (o l) = gO i j k l := by
    have c (x) (hx : x ≤ i) := (h.2.2.1 x (by lia)).1
    --> c : ∀ x ≤ i, cO0 x < 24
    have := c i le_rfl; have := c j e.2.1; have := c k e.2.2.1; have := c l e.2.2.2
    --> this✝² : cO0 i < 24;  this✝¹ : cO0 j < 24;  this✝ : cO0 k < 24;  this : cO0 l < 24
    have s := (selO_iff ..).1 e.1
    --> s : cO0 i / 2 + cO0 j / 2 = cO0 k / 2 + cO0 l / 2 ∧ (cO0 i + cO0 k) % 2 = (cO0 j + cO0 l) % 2
    simp only [gO, if_pos e, gU, φU_o, orb_g s.1 s.2 (par_o h hi) (par_o h (by lia))]
    sc r hr; sc s hs; sc t ht; sc w hw; sc x hx
    --> r : ℕ;  hr : r ∈ range (nr (cO0 i / 2));  s : ℕ;  hs : s ∈ range (nr (cO0 j / 2));  t : ℕ
    --> ht : t ∈ range (nr (cO0 k / 2));  w : ℕ;  hw : w ∈ range (nr (cO0 l / 2));  x : ℕ;  hx : x ∈ range 225
    --> ⊢ VKs (cO0 i / 2) (cO0 j / 2) (cO0 k / 2) (cO0 l / 2) r s t w x * den ((cO0 i + cO0 k) % 2) x (Co i r) (Co k t) * den ((cO0 j + cO0 l) % 2) x (Co j s) (Co l w) = VKT (vE (cO0 i / 2) (cO0 j / 2) (cO0 k / 2) r s t w) x * roo i r k t x * roo j s l w x
    rw [roo_eq h hr ht, roo_eq h hs hw, VK_eq u _ _ _ _ _ hr hs ht hw] <;> lia
  rw [mem_range] at hi hj hk hl; rw [selO_iff] at e
  --> hi : i < 40;  hj : j < 40;  hk : k < 40;  hl : l < 40
  --> e : cO0 i / 2 + cO0 j / 2 = cO0 k / 2 + cO0 l / 2 ∧ (cO0 i + cO0 k) % 2 = (cO0 j + cO0 l) % 2
  rw [gS]; split_ifs <;> rw [← one (by lia) (by rw [selO_iff]; lia)]
  --> h✝¹ : ¬(j ≤ i ∧ k ≤ i ∧ l ≤ i);  h✝ : k ≤ j ∧ l ≤ j
  --> ⊢ gU (o i) (o j) (o k) (o l) = gU (o j) (o i) (o l) (o k)
  exacts [gg_swap .., mq_comm .., (mq_comm ..).trans (gg_swap ..)]

theorem g_ovvo {i a b j} (hi : i < 40) (ha : a < nU) (hb : b < nU) (hj : j < 40) (e : cO0 i / 2 + cV0 a / 2 = cV0 b / 2 + cO0 j / 2) (p : (cO0 i + cV0 b) % 2 = (cV0 a + cO0 j) % 2) :
    gU (o i) (v a) (v b) (o j) = ∑ r ∈ range (nr (cO0 i / 2)), ∑ w ∈ range (nr (cO0 j / 2)), ∑ x ∈ range 225,
      VKT (vE (cO0 i / 2) (cV0 a / 2) (cV0 b / 2) r 0 0 w) x * rov i r x b * rov j w x a := by
  have := (h.2.2.1 i hi).1; have := (h.2.2.1 j hj).1; have := (v_spec h ha).1; have := (v_spec h hb).1
  --> this✝² : cO0 i < 24;  this✝¹ : cO0 j < 24;  this✝ : cV0 a < 36;  this : cV0 b < 36
  rw [gU, φU_o, φU_o, (φU_v h ha).1, (φU_v h hb).1, orb_g e p (par_o h hi) fun _ _ => (φU_v h hb).2]; simp only [sum_range_one]
  --> ⊢ ∑ x ∈ range (nr (cO0 i / 2)), ∑ r4 ∈ range (nr (cO0 j / 2)), ∑ k ∈ range 225, VKs (cO0 i / 2) (cV0 a / 2) (cV0 b / 2) (cO0 j / 2) x 0 0 r4 k * den ((cO0 i + cV0 b) % 2) k (Co i x) (Cv' b) * den ((cV0 a + cO0 j) % 2) k (Cv' a) (Co j r4) = …
  sc r hr; sc w hw; sc x hx
  --> r : ℕ;  hr : r ∈ range (nr (cO0 i / 2));  w : ℕ;  hw : w ∈ range (nr (cO0 j / 2));  x : ℕ
  --> hx : x ∈ range 225
  --> ⊢ VKs (cO0 i / 2) (cV0 a / 2) (cV0 b / 2) (cO0 j / 2) r 0 0 w x * den ((cO0 i + cV0 b) % 2) x (Co i r) (Cv' b) * den ((cV0 a + cO0 j) % 2) x (Cv' a) (Co j w) = …
  rw [rov_eq h hr hb, den_symm, add_comm (cV0 a), rov_eq h hw ha, VK_eq u _ _ _ _ _ hr (zero_nr _) (zero_nr _) hw] <;> lia

theorem part_eq : ∑ a ∈ range nU, ∑ b ∈ range nU, (hh1 (v a) (v b) - ∑ i ∈ range 40, gU (o i) (v a) (v b) (o i)) * cV (range 40) (range nU) tt a b = uPart := by
  sc a ha; rw [mem_range] at ha; have c : cV0 a < 100 := by have := (v_spec h ha).1; /-> a : ℕ;  ha : a < nU;  this : cV0 a < 36 -/ lia
  --> a : ℕ;  ha : a < nU
  --> ⊢ … = ∑ b ∈ range (nvc (cV0 a)), (hU (cV0 a) (jV0 a) b - ∑ i ∈ range 40, exV i a (vlo (cV0 a) + b)) * cVn a b
  rw [v_win h c _ fun b _ n => by exact mul_eq_zero_of_right _ (div_eq_zero_iff.2 (.inl (sum_eq_zero fun _ _ => sum_eq_zero fun _ _ => sum_eq_zero fun _ _ => tt_zero (by unfold Sel; /-> b : ℕ;  x✝⁶ : b < nU;  n : cV0 b ≠ cV0 a;  x✝⁴ : x✝⁵ ∈ range 40;  x✝² : x✝³ ∈ range 40;  x✝ : x✝¹ ∈ range nU  ⊢ x✝⁵ < 40 ∧ x✝³ < 40 ∧ a < nU ∧ x✝¹ < nU ∧ cV0 a / 2 + cV0 x✝¹ / 2 = cO0 x✝⁵ / 2 + cO0 x✝³ / 2 ∧ cV0 x✝¹ % 2 = (cO0 x✝⁵ + cO0 x✝³ + cV0 a) % 2 → x✝⁵ < 40 ∧ x✝³ < 40 ∧ b < nU ∧ x✝¹ < nU ∧ cV0 b / 2 + cV0 x✝¹ / 2 = cO0 x✝⁵ / 2 + cO0 x✝³ / 2 ∧ cV0 x✝¹ % 2 = (cO0 x✝⁵ + cO0 x✝³ + cV0 b) % 2 → False -/ lia))))]
  --> ⊢ ∑ j ∈ range (nvc (cV0 a)), (hh1 (v a) (v (vlo (cV0 a) + j)) - ∑ i ∈ range 40, gU (o i) (v a) (v (vlo (cV0 a) + j)) (o i)) * cV (range 40) (range nU) tt a (vlo (cV0 a) + j) = …
  sc b hb; obtain ⟨x, y, z⟩ := v_mem' h c (mem_range.1 hb)
  --> b : ℕ;  hb : b ∈ range (nvc (cV0 a));  x : vlo (cV0 a) + b < nU;  y : cV0 (vlo (cV0 a) + b) = cV0 a
  --> z : jV0 (vlo (cV0 a) + b) = b
  --> ⊢ (hh1 (v a) (v (vlo (cV0 a) + b)) - ∑ i ∈ range 40, gU (o i) (v a) (v (vlo (cV0 a) + b)) (o i)) * cV (range 40) (range nU) tt a (vlo (cV0 a) + b) = …
  rw [cV_eq h u ha x y, hh1_eq (p := v a) (q := v _) y]; simp only [cl, jl, z]; congr 2; sc i hi
  --> i : ℕ;  hi : i ∈ range 40  ⊢ gU (o i) (v a) (v (vlo (cV0 a) + b)) (o i) = exV i a (vlo (cV0 a) + b)
  exact g_ovvo h u (mem_range.1 hi) ha x (mem_range.1 hi) (by lia) (by lia)

theorem dir_eq : ∑ a ∈ range nU, ∑ b ∈ range nU, ∑ i ∈ range 40, ∑ j ∈ range 40, gU (o i) (v a) (o j) (v b) *
    ((if i = j then cV (range 40) (range nU) tt a b else 0) - cR (range 40) (range nU) tt j a i b) = ∑ a ∈ range nU, dirV a := by
  rw [sum_tri fun a _ b _ => by ps [1, 0]; refine congrArg₂ _ (mq_comm ..) ?_; /-> a : ℕ;  x✝⁵ : a ∈ range nU;  b : ℕ;  x✝⁴ : b ∈ range nU;  x✝³ : ℕ;  x✝² : x✝³ ∈ range 40;  x✝¹ : ℕ;  x✝ : x✝¹ ∈ range 40  ⊢ (if x✝¹ = x✝³ then cV (range 40) (range nU) tt b a else 0) - cR (range 40) (range nU) tt x✝³ b x✝¹ a = (if x✝³ = x✝¹ then cV (range 40) (range nU) tt a b else 0) - cR (range 40) (range nU) tt x✝¹ a x✝³ b -/ simp only [cV, cR, eq_comm, mul_comm]]
  --> ⊢ (∑ i ∈ range nU, ∑ j ∈ range nU, if i < j then 0 else (if i = j then 1 else 2) * ∑ i_1 ∈ range 40, ∑ j_1 ∈ range 40, gU (o i_1) (v i) (o j_1) (v j) * ((if i_1 = j_1 then cV (range 40) (range nU) tt i j else 0) - cR (range 40) (range nU) tt j_1 i i_1 j)) = ∑ a ∈ range nU, dirV a
  sc a ha; rw [mem_range] at ha; simp only [dirV, skip0]
  --> a : ℕ;  ha : a < nU  ⊢ (long)
  have io (p : Prop) [Decidable p] (f : ℕ → ℝ) : (if p then 0 else ∑ i ∈ range 40, f i) = ∑ i ∈ range 40, if p then 0 else f i := by split_ifs <;> simp
  simp only [mul_sum (range 40), io]; ps [1, 2]; rename_i i hi j hj; rw [mem_range] at hi hj
  --> i : ℕ;  hi : i < 40;  j : ℕ;  hj : j < 40  ⊢ (long)
  have := (h.2.2.1 i hi).1; have := (h.2.2.1 j hj).1; have := (v_spec h ha).1
  --> this✝¹ : cO0 i < 24;  this✝ : cO0 j < 24;  this : cV0 a < 36  ⊢ (long)
  rw [v_win h (sec_lt (cO0 i / 2 + cV0 a / 2) (cO0 j / 2) (cO0 i + cO0 j + cV0 a)) _ fun b hb n => ?_]; swap
  --> b : ℕ;  hb : b < nU;  n : cV0 b ≠ sec (cO0 i / 2 + cV0 a / 2) (cO0 j / 2) (cO0 i + cO0 j + cV0 a)
  --> ⊢ (if a < b then 0 else (if a = b then 1 else 2) * (gU (o i) (v a) (o j) (v b) * ((if i = j then cV (range 40) (range nU) tt a b else 0) - cR (range 40) (range nU) tt j a i b))) = 0
  · rw [Ne, sec_iff (v_spec h hb).1] at n
    --> n : ¬(cO0 j / 2 + cV0 b / 2 = cO0 i / 2 + cV0 a / 2 ∧ cV0 b % 2 = (cO0 i + cO0 j + cV0 a) % 2)
    have z1 : cR (range 40) (range nU) tt j a i b = 0 := sum_eq_zero fun _ _ => sum_eq_zero fun _ _ => tt_zero (by unfold Sel; /-> x✝² : x✝³ ∈ range 40;  x✝ : x✝¹ ∈ range nU  ⊢ j < 40 ∧ x✝³ < 40 ∧ a < nU ∧ x✝¹ < nU ∧ cV0 a / 2 + cV0 x✝¹ / 2 = cO0 j / 2 + cO0 x✝³ / 2 ∧ cV0 x✝¹ % 2 = (cO0 j + cO0 x✝³ + cV0 a) % 2 → i < 40 ∧ x✝³ < 40 ∧ b < nU ∧ x✝¹ < nU ∧ cV0 b / 2 + cV0 x✝¹ / 2 = cO0 i / 2 + cO0 x✝³ / 2 ∧ cV0 x✝¹ % 2 = (cO0 i + cO0 x✝³ + cV0 b) % 2 → False -/ lia)
    have z2 (e : i = j) : cV (range 40) (range nU) tt a b = 0 :=
      div_eq_zero_iff.2 (.inl (sum_eq_zero fun _ _ => sum_eq_zero fun _ _ => sum_eq_zero fun _ _ => tt_zero (by subst e; unfold Sel; lia)))
    rw [z1, ite_eq_right_iff.2 z2]; /-> ⊢ (if a < b then 0 else (if a = b then 1 else 2) * (gU (o i) (v a) (o j) (v b) * (0 - 0))) = 0 -/ simp
  sc b hb; obtain ⟨x, y, -⟩ := v_mem' h (sec_lt ..) (mem_range.1 hb)
  --> b : ℕ;  hb : b ∈ range (nvc (sec (cO0 i / 2 + cV0 a / 2) (cO0 j / 2) (cO0 i + cO0 j + cV0 a)))
  --> x : vlo (sec (cO0 i / 2 + cV0 a / 2) (cO0 j / 2) (cO0 i + cO0 j + cV0 a)) + b < nU
  --> y : cV0 (vlo (sec (cO0 i / 2 + cV0 a / 2) (cO0 j / 2) (cO0 i + cO0 j + cV0 a)) + b) = sec (cO0 i / 2 + cV0 a / 2) (cO0 j / 2) (cO0 i + cO0 j + cV0 a)
  --> ⊢ (long)
  generalize vlo _ + b = b at x y ⊢; have c := (v_spec h x).1; rw [sec_iff c] at y
  --> hb : b✝ ∈ range (nvc (sec (cO0 i / 2 + cV0 a / 2) (cO0 j / 2) (cO0 i + cO0 j + cV0 a)));  x : b < nU
  --> y : cO0 j / 2 + cV0 b / 2 = cO0 i / 2 + cV0 a / 2 ∧ cV0 b % 2 = (cO0 i + cO0 j + cV0 a) % 2
  --> c : cV0 b < 36
  --> ⊢ (if a < b then 0 else (if a = b then 1 else 2) * (gU (o i) (v a) (o j) (v b) * ((if i = j then cV (range 40) (range nU) tt a b else 0) - cR (range 40) (range nU) tt j a i b))) = if a < b then 0 else (if a = b then 1 else 2) * ((∑ x ∈ range 225, PotO i j (cV0 a / 2) x * ∑ x_1 ∈ range nA, Uv b x_1 * ∑ x_2 ∈ range nA, Uv a x_2 * rcc x_2 x_1 x) * ((if i = j then cVn a (jV0 b) else 0) - Rn j a i b))
  rw [Rn_eq h u hj ha hi x (by lia) (by lia)]; congr 3
  --> ⊢ gU (o i) (v a) (o j) (v b) = ∑ x ∈ range 225, …
  · rw [gU, φU_o, φU_o, (φU_v h ha).1, (φU_v h x).1, orb_g (by lia) (by lia) (par_o h hi) (par_o h hj)]
    --> ⊢ ∑ r1 ∈ range (nr (cO0 i / 2)), ∑ r2 ∈ range 1, ∑ r3 ∈ range (nr (cO0 j / 2)), ∑ r4 ∈ range 1, ∑ k ∈ range 225, VKs (cO0 i / 2) (cV0 a / 2) (cO0 j / 2) (cV0 b / 2) r1 r2 r3 r4 k * den ((cO0 i + cO0 j) % 2) k (Co i r1) (Co j r3) * den ((cV0 a + cV0 b) % 2) k (Cv' a) (Cv' b) = …
    simp only [sum_range_one, PotO, sum_mul]; ps [2, 0, 1]; rename_i r hr t ht
    --> x✝ : x✝¹ ∈ range 225;  r : ℕ;  hr : r ∈ range (nr (cO0 i / 2));  t : ℕ
    --> ht : t ∈ range (nr (cO0 j / 2))
    --> ⊢ VKs (cO0 i / 2) (cV0 a / 2) (cO0 j / 2) (cV0 b / 2) r 0 t 0 x✝¹ * den ((cO0 i + cO0 j) % 2) x✝¹ (Co i r) (Co j t) * den ((cV0 a + cV0 b) % 2) x✝¹ (Cv' a) (Cv' b) = VKT (vE (cO0 i / 2) (cV0 a / 2) (cO0 j / 2) r 0 t 0) x✝¹ * roo i r j t x✝¹ * ∑ x ∈ range nA, Uv b x * ∑ x_1 ∈ range nA, Uv a x_1 * rcc x_1 x x✝¹
    rw [roo_eq h hr ht, rvv_eq h ha x, VK_eq u _ _ _ _ _ hr (zero_nr _) ht (zero_nr _)] <;> lia
  --> ⊢ … - Rn j a i b = … - Rn j a i b
  · congr 1; split_ifs with e; /-> e : i = j  ⊢ cV (range 40) (range nU) tt a b = cVn a (jV0 b) -/ exacts [cV_eq h u ha x (by subst e; lia), rfl]

theorem ring_eq {k c} (hk : k < 40) (hc : c < nU) : ringV k c = ∑ i ∈ range 40, ∑ b ∈ range nU,
    (∑ j ∈ range 40, ∑ a ∈ range nU, gU (o i) (v a) (v b) (o j) * tt j k c a - gU (o i) (o k) (v b) (v c)) * tt i k c b := by
  obtain ⟨Y, hY⟩ : ∃ Y : ℕ → ℕ → ℕ → ℝ, ∀ m r x, (if r < nr m then ∑ i ∈ range (oLen m), ∑ b ∈ range (nvc (sb (oLo m + i) k c)),
    tV (tN (oLo m + i) k c b) * rov (oLo m + i) r x (vlo (sb (oLo m + i) k c) + b) else 0) = Y m r x := ⟨_, fun _ _ _ => rfl⟩
  have sY (x) (f : ℕ → ℕ → ℝ) : ∑ m ∈ range 12, ∑ r ∈ range (nr m), f m r * Y m r x =
      ∑ i ∈ range 40, ∑ b ∈ range nU, (∑ r ∈ range (nr (cO0 i / 2)), f (cO0 i / 2) r * rov i r x b) * tt i k c b := by
    rw [← sum_fiberwise_of_maps_to (s := range 40) (t := range 12) (g := fun i => cO0 i / 2) fun i hi => mem_range.2 (by have := (h.2.2.1 i (mem_range.1 hi)).1; /-> i : ℕ;  hi : i ∈ range 40;  this : cO0 i < 24  ⊢ cO0 i / 2 < 12 -/ lia)]
    --> ⊢ … = ∑ j ∈ range 12, ∑ i ∈ range 40 with cO0 i / 2 = j, …
    sc m hm; obtain ⟨a, b⟩ := u.2.2.1 m (mem_range.1 hm)
    --> m : ℕ;  hm : m ∈ range 12;  a : oLo m + oLen m ≤ 40
    --> b : ∀ i < 40, cO0 i / 2 = m ∧ oLo m ≤ i ∧ i < oLo m + oLen m ∨ cO0 i / 2 ≠ m ∧ (i < oLo m ∨ oLo m + oLen m ≤ i)
    --> ⊢ ∑ r ∈ range (nr m), f m r * Y m r x = ∑ i ∈ range 40 with cO0 i / 2 = m, …
    rw [sum_filter, ← sum_window a fun i hi n => if_neg (by have := b i hi; lia), sum_congr rfl fun r hr => by rw [← hY, if_pos (mem_range.1 hr), mul_sum]]
    --> ⊢ ∑ r ∈ range (nr m), ∑ i ∈ range (oLen m), f m r * ∑ b ∈ range (nvc (sb (oLo m + i) k c)), tV (tN (oLo m + i) k c b) * rov (oLo m + i) r x (vlo (sb (oLo m + i) k c) + b) = ∑ i ∈ range (oLen m), if cO0 (oLo m + i) / 2 = m then ∑ b ∈ range nU, (∑ r ∈ range (nr (cO0 (oLo m + i) / 2)), f (cO0 (oLo m + i) / 2) r * rov (oLo m + i) r x b) * tt (oLo m + i) k c b else 0
    ps [1]; rename_i i hi; rw [mem_range] at hi
    --> i : ℕ;  hi : i < oLen m
    --> ⊢ ∑ x_1 ∈ range (nr m), f m x_1 * ∑ b ∈ range (nvc (sb (oLo m + i) k c)), tV (tN (oLo m + i) k c b) * rov (oLo m + i) x_1 x (vlo (sb (oLo m + i) k c) + b) = …
    have e : cO0 (oLo m + i) / 2 = m := by have := b (oLo m + i) (by lia); /-> this : cO0 (oLo m + i) / 2 = m ∧ oLo m ≤ oLo m + i ∧ oLo m + i < oLo m + oLen m ∨ cO0 (oLo m + i) / 2 ≠ m ∧ (oLo m + i < oLo m ∨ oLo m + oLen m ≤ oLo m + i) -/ lia
    simp only [e, if_true, ← tt_win h (show oLo m + i < 40 by lia) hk hc (rov _ _ x), mul_sum, sum_mul]; /-> ⊢ ∑ x_1 ∈ range (nr m), ∑ i_1 ∈ range nU, f m x_1 * (tt (oLo m + i) k c i_1 * rov (oLo m + i) x_1 x i_1) = ∑ x_1 ∈ range nU, ∑ i_1 ∈ range (nr m), f m i_1 * rov (oLo m + i) i_1 x x_1 * tt (oLo m + i) k c x_1 -/ ps [1, 0] <;> ring
  simp only [ringV, hY, sY]
  obtain ⟨Z, hZ⟩ : ∃ Z : ℕ → ℕ → ℕ → ℝ, ∀ m r x, ∑ j ∈ range 40, ∑ a ∈ range nU, (∑ w ∈ range (nr (cO0 j / 2)),
    VKT (vE m (min 17 (cO0 j / 2 + cO0 k / 2 - cV0 c / 2)) (min 17 (m + cO0 k / 2 - cV0 c / 2)) r 0 0 w) x * rov j w x a) * tt j k c a -
    ∑ w ∈ range (nr (cO0 k / 2)), VKT (vE m (cO0 k / 2) (min 17 (m + cO0 k / 2 - cV0 c / 2)) r w 0 0) x * rov k w x c = Z m r x := ⟨_, fun _ _ _ => rfl⟩
  simp only [hZ]
  --> ⊢ (∑ x ∈ range 12, ∑ x_1 ∈ range (nr x), if cV0 c / 2 ≤ x + cO0 k / 2 ∧ x + cO0 k / 2 < cV0 c / 2 + 18 then ∑ x_2 ∈ range 225, Y x x_1 x_2 * Z x x_1 x_2 else 0) = …
  trans ∑ x ∈ range 225, ∑ m ∈ range 12, ∑ r ∈ range (nr m), (if cV0 c / 2 ≤ m + cO0 k / 2 ∧ m + cO0 k / 2 < cV0 c / 2 + 18 then Z m r x else 0) * Y m r x
  --> ⊢ … = ∑ x ∈ range 225, ∑ m ∈ range 12, ∑ r ∈ range (nr m), (if cV0 c / 2 ≤ m + cO0 k / 2 ∧ m + cO0 k / 2 < cV0 c / 2 + 18 then Z m r x else 0) * Y m r x
  · symm; ps [1, 2]; /-> x✝² : x✝³ ∈ range 12;  x✝ : x✝¹ ∈ range (nr x✝³)  ⊢ ∑ x ∈ range 225, (if cV0 c / 2 ≤ x✝³ + cO0 k / 2 ∧ x✝³ + cO0 k / 2 < cV0 c / 2 + 18 then Z x✝³ x✝¹ x else 0) * Y x✝³ x✝¹ x = if cV0 c / 2 ≤ x✝³ + cO0 k / 2 ∧ x✝³ + cO0 k / 2 < cV0 c / 2 + 18 then ∑ x ∈ range 225, Y x✝³ x✝¹ x * Z x✝³ x✝¹ x else 0 -/ split_ifs <;> simp [mul_comm]
  --> ⊢ ∑ x ∈ range 225, ∑ m ∈ range 12, ∑ r ∈ range (nr m), (if cV0 c / 2 ≤ m + cO0 k / 2 ∧ m + cO0 k / 2 < cV0 c / 2 + 18 then Z m r x else 0) * Y m r x = …
  simp only [sY]; ps [1, 2]; rename_i i _ b _; rw [← sum_mul]; refine tt_ext fun ⟨hi, _, _, hb, e, p⟩ => ?_
  --> i : ℕ;  x✝² : i ∈ range 40;  b : ℕ;  x✝¹ : b ∈ range nU;  x✝ : Sel i k c b;  hi : i < 40;  hb : b < nU
  --> e : cV0 c / 2 + cV0 b / 2 = cO0 i / 2 + cO0 k / 2;  p : cV0 b % 2 = (cO0 i + cO0 k + cV0 c) % 2
  --> ⊢ ∑ i_1 ∈ range 225, ∑ r ∈ range (nr (cO0 i / 2)), (if cV0 c / 2 ≤ cO0 i / 2 + cO0 k / 2 ∧ cO0 i / 2 + cO0 k / 2 < cV0 c / 2 + 18 then Z (cO0 i / 2) r i_1 else 0) * rov i r i_1 b = … - gU (o i) (o k) (v b) (v c)
  have := (h.2.2.1 i hi).1; have := (h.2.2.1 k hk).1; have := (v_spec h hb).1; have := (v_spec h hc).1
  --> this✝² : cO0 i < 24;  this✝¹ : cO0 k < 24;  this✝ : cV0 b < 36;  this : cV0 c < 36
  simp only [if_pos (show cV0 c / 2 ≤ cO0 i / 2 + cO0 k / 2 ∧ cO0 i / 2 + cO0 k / 2 < cV0 c / 2 + 18 by lia), ← hZ, sub_mul, sum_sub_distrib,
    show min 17 (cO0 i / 2 + cO0 k / 2 - cV0 c / 2) = cV0 b / 2 by lia]; congr 1
  --> ⊢ ∑ x ∈ range 225, ∑ x_1 ∈ range (nr (cO0 i / 2)), (∑ x_2 ∈ range 40, ∑ x_3 ∈ range nU, (∑ x_4 ∈ range (nr (cO0 x_2 / 2)), VKT (vE (cO0 i / 2) (min 17 (cO0 x_2 / 2 + cO0 k / 2 - cV0 c / 2)) (cV0 b / 2) x_1 0 0 x_4) x * rov x_2 x_4 x x_3) * tt x_2 k c x_3) * rov i x_1 x b = …
  · simp only [sum_mul (range 40), sum_mul (range nU)]; ps [2, 3]; rename_i j _ a _
    --> j : ℕ;  x✝¹ : j ∈ range 40;  a : ℕ;  x✝ : a ∈ range nU
    --> ⊢ ∑ x ∈ range 225, ∑ x_1 ∈ range (nr (cO0 i / 2)), (∑ x_2 ∈ range (nr (cO0 j / 2)), VKT (vE (cO0 i / 2) (min 17 (cO0 j / 2 + cO0 k / 2 - cV0 c / 2)) (cV0 b / 2) x_1 0 0 x_2) x * rov j x_2 x a) * tt j k c a * rov i x_1 x b = …
    simp only [mul_right_comm _ (tt ..), ← sum_mul]; refine tt_ext fun ⟨hj, _, _, ha, e', p'⟩ => ?_
    --> x✝ : Sel j k c a;  hj : j < 40;  ha : a < nU;  e' : cV0 c / 2 + cV0 a / 2 = cO0 j / 2 + cO0 k / 2
    --> p' : cV0 a % 2 = (cO0 j + cO0 k + cV0 c) % 2
    --> ⊢ ∑ i_1 ∈ range 225, ∑ i_2 ∈ range (nr (cO0 i / 2)), (∑ x ∈ range (nr (cO0 j / 2)), VKT (vE (cO0 i / 2) … (cV0 b / 2) i_2 0 0 x) i_1 * rov j x i_1 a) * rov i i_2 i_1 b = gU (o i) (v a) (v b) (o j)
    have := (v_spec h ha).1
    --> this : cV0 a < 36
    rw [g_ovvo h u hi ha hb hj (by lia) (by lia), show min 17 (cO0 j / 2 + cO0 k / 2 - cV0 c / 2) = cV0 a / 2 by lia]
    --> ⊢ ∑ i_1 ∈ range 225, ∑ i_2 ∈ range (nr (cO0 i / 2)), (∑ x ∈ range (nr (cO0 j / 2)), VKT (vE (cO0 i / 2) (cV0 a / 2) (cV0 b / 2) i_2 0 0 x) i_1 * rov j x i_1 a) * rov i i_2 i_1 b = ∑ r ∈ range (nr (cO0 i / 2)), ∑ w ∈ range (nr (cO0 j / 2)), ∑ x ∈ range 225, VKT (vE (cO0 i / 2) (cV0 a / 2) (cV0 b / 2) r 0 0 w) x * rov i r x b * rov j w x a
    simp only [sum_mul]; /-> ⊢ ∑ x ∈ range 225, ∑ x_1 ∈ range (nr (cO0 i / 2)), ∑ i_1 ∈ range (nr (cO0 j / 2)), VKT (vE (cO0 i / 2) (cV0 a / 2) (cV0 b / 2) x_1 0 0 i_1) x * rov j i_1 x a * rov i x_1 x b = … -/ ps [1, 2, 0] <;> ring
  --> ⊢ ∑ x ∈ range 225, ∑ x_1 ∈ range (nr (cO0 i / 2)), (∑ x_2 ∈ range (nr (cO0 k / 2)), VKT (vE (cO0 i / 2) (cO0 k / 2) (cV0 b / 2) x_1 x_2 0 0) x * rov k x_2 x c) * rov i x_1 x b = gU (o i) (o k) (v b) (v c)
  rw [gU, φU_o, φU_o, (φU_v h hb).1, (φU_v h hc).1, orb_g (by lia) (by lia) (par_o h hi) fun _ _ => (φU_v h hb).2]
  --> ⊢ … = ∑ r1 ∈ range (nr (cO0 i / 2)), ∑ r2 ∈ range (nr (cO0 k / 2)), ∑ r3 ∈ range 1, ∑ r4 ∈ range 1, ∑ k_1 ∈ range 225, VKs (cO0 i / 2) (cO0 k / 2) (cV0 b / 2) (cV0 c / 2) r1 r2 r3 r4 k_1 * den ((cO0 i + cV0 b) % 2) k_1 (Co i r1) (Cv' b) * den ((cO0 k + cV0 c) % 2) k_1 (Co k r2) (Cv' c)
  simp only [sum_range_one, sum_mul]; ps [1, 2, 0]; rename_i r hr w hw x _
  --> r : ℕ;  hr : r ∈ range (nr (cO0 i / 2));  w : ℕ;  hw : w ∈ range (nr (cO0 k / 2));  x : ℕ
  --> x✝ : x ∈ range 225
  --> ⊢ VKT (vE (cO0 i / 2) (cO0 k / 2) (cV0 b / 2) r w 0 0) x * rov k w x c * rov i r x b = VKs (cO0 i / 2) (cO0 k / 2) (cV0 b / 2) (cV0 c / 2) r w 0 0 x * den ((cO0 i + cV0 b) % 2) x (Co i r) (Cv' b) * den ((cO0 k + cV0 c) % 2) x (Co k w) (Cv' c)
  rw [rov_eq h hr hb, rov_eq h hw hc, VK_eq u _ _ _ _ _ hr hw (zero_nr _) (zero_nr _), mul_right_comm] <;> lia

theorem lad_eq {i j} (hi : i < 40) (hj : j < 40) : ladP i j =
    ∑ a ∈ range nU, ∑ b ∈ range nU, ∑ c ∈ range nU, ∑ d ∈ range nU, gU (v a) (v b) (v c) (v d) * (tt i j a b * tt i j c d) := by
  have := (h.2.2.1 i hi).1; have := (h.2.2.1 j hj).1
  --> this✝ : cO0 i < 24;  this : cO0 j < 24
  have up {a x} (ha : a < nU) (hx : x ∈ range nA) := h.2.2.2.2.2.1 a ha x (mem_range.1 hx)
  --> up : ∀ {a x : ℕ}, a < nU → x ∈ range nA → x % 2 = cV0 a % 2 ∨ Uv a x = 0
  simp only [ladP]; generalize hM : cO0 i / 2 + cO0 j / 2 = M
  --> M : ℕ;  hM : cO0 i / 2 + cO0 j / 2 = M  ⊢ (long)
  obtain ⟨T, hT⟩ : ∃ T : ℕ → ℕ → ℕ → ℝ, ∀ l x y, T l x y = ∑ a ∈ range nU, ∑ b ∈ range nU, Kc (cV0 a / 2) (cV0 b / 2) l * Uv a x * Uv b y * tt i j a b := ⟨_, fun _ _ _ => rfl⟩
  have eT (l x y) (hx : x ∈ range nA) : ∑ m ∈ range (M + 1), Kc m (M - m) l * ∑ a ∈ range (nvc (2 * m + x % 2)), Uv (vlo (2 * m + x % 2) + a) x *
      ∑ b ∈ range (nvc (sb i j (vlo (2 * m + x % 2) + a))), tV (tN i j (vlo (2 * m + x % 2) + a) b) * Uv (vlo (sb i j (vlo (2 * m + x % 2) + a)) + b) y = T l x y := by
    trans ∑ m ∈ range (M + 1), ∑ a ∈ range nU, if cV0 a / 2 = m then Kc m (M - m) l * (Uv a x * ∑ b ∈ range nU, tt i j a b * Uv b y) else 0
    --> ⊢ … = ∑ m ∈ range (M + 1), ∑ a ∈ range nU, if cV0 a / 2 = m then Kc m (M - m) l * (Uv a x * ∑ b ∈ range nU, tt i j a b * Uv b y) else 0
    · sc m hm; have c : 2 * m + x % 2 < 100 := by rw [mem_range] at hm; /-> m : ℕ;  hm : m < M + 1 -/ lia
      --> m : ℕ;  hm : m ∈ range (M + 1)
      --> ⊢ Kc m (M - m) l * ∑ a ∈ range (nvc (2 * m + x % 2)), Uv (vlo (2 * m + x % 2) + a) x * ∑ b ∈ range (nvc (sb i j (vlo (2 * m + x % 2) + a))), tV (tN i j (vlo (2 * m + x % 2) + a) b) * Uv (vlo (sb i j (vlo (2 * m + x % 2) + a)) + b) y = ∑ a ∈ range nU, if cV0 a / 2 = m then Kc m (M - m) l * (Uv a x * ∑ b ∈ range nU, tt i j a b * Uv b y) else 0
      rw [v_win h c _ fun a ha n => by rcases up ha hx with e | e; exacts [if_neg (by lia), by simp [e]], mul_sum]
      sc a ha; obtain ⟨p, q, -⟩ := v_mem' h c (mem_range.1 ha); /-> a : ℕ;  ha : a ∈ range (nvc (2 * m + x % 2));  p : vlo (2 * m + x % 2) + a < nU;  q : cV0 (vlo (2 * m + x % 2) + a) = 2 * m + x % 2  ⊢ Kc m (M - m) l * (Uv (vlo (2 * m + x % 2) + a) x * …) = if cV0 (vlo (2 * m + x % 2) + a) / 2 = m then Kc m (M - m) l * (Uv (vlo (2 * m + x % 2) + a) x * ∑ b ∈ range nU, tt i j (vlo (2 * m + x % 2) + a) b * Uv b y) else 0 -/ rw [if_pos (by lia), tt_win h hi hj p]
    --> ⊢ (∑ m ∈ range (M + 1), ∑ a ∈ range nU, if cV0 a / 2 = m then Kc m (M - m) l * (Uv a x * ∑ b ∈ range nU, tt i j a b * Uv b y) else 0) = T l x y
    rw [hT]; ps [1]; rename_i a _; rw [sum_ite_eq, ← ite_zero_mul, mul_sum, mul_sum]; sc b hb
    --> a : ℕ;  x✝ : a ∈ range nU;  b : ℕ;  hb : b ∈ range nU
    --> ⊢ (if cV0 a / 2 ∈ range (M + 1) then Kc (cV0 a / 2) (M - cV0 a / 2) l else 0) * (Uv a x * (tt i j a b * Uv b y)) = Kc (cV0 a / 2) (cV0 b / 2) l * Uv a x * Uv b y * tt i j a b
    rw [mul_comm (tt ..)]; simp only [← mul_assoc]; /-> ⊢ … * Uv a x * Uv b y * tt i j a b = … -/ exact tt_ext fun k => by unfold Sel at k; rw [if_pos (mem_range.2 (by lia))]; congr 3; /-> k : i < 40 ∧ j < 40 ∧ a < nU ∧ b < nU ∧ cV0 a / 2 + cV0 b / 2 = cO0 i / 2 + cO0 j / 2 ∧ cV0 b % 2 = (cO0 i + cO0 j + cV0 a) % 2  ⊢ M - cV0 a / 2 = cV0 b / 2 -/ lia
  have zT {x y} (hx : x ∈ range nA) (hy : y ∈ range nA) (k : (x + y + cO0 i + cO0 j) % 2 = 1) (l) : T l x y = 0 := by
    rw [hT]; refine sum_eq_zero fun a _ => sum_eq_zero fun b _ => (tt_ext fun ⟨_, _, ha, hb, _, p⟩ => ?_).trans (zero_mul _)
    --> a : ℕ;  x✝² : a ∈ range nU;  b : ℕ;  x✝¹ : b ∈ range nU;  x✝ : Sel i j a b;  ha : a < nU;  hb : b < nU
    --> left✝ : cV0 a / 2 + cV0 b / 2 = cO0 i / 2 + cO0 j / 2;  p : cV0 b % 2 = (cO0 i + cO0 j + cV0 a) % 2
    --> ⊢ Kc (cV0 a / 2) (cV0 b / 2) l * Uv a x * Uv b y = 0
    rcases up ha hx with e | e <;> rcases up hb hy with f | f <;> first | lia | simp [e, f]
  obtain ⟨W, hW⟩ : ∃ W : ℕ → ℕ → ℕ → ℕ → ℕ → ℝ, ∀ l x z y w, W l x z y w = ∑ k ∈ range 225, VLk l k * rcc x z k * rcc y w k := ⟨_, fun _ _ _ _ _ => rfl⟩
  have rs (x y k) : rcc x y k = rcc y x k := (den_symm _ k (chz x) (chz y)).trans (by rw [add_comm]; /-> x y k : ℕ  ⊢ den ((y + x) % 2) k (chz y) (chz x) = rcc y x k -/ rfl)
  have eW {x z y w} (hx : x ∈ range nA) (hz : z ∈ range nA) (hy : y ∈ range nA) (hw : w ∈ range nA) (p : (x + z) % 2 = (y + w) % 2) (l) :
      VLT l (max (trU x z) (trU y w)) (min (trU x z) (trU y w)) = W l x z y w := by
    have m (x y k) : rcc (max x y) (min x y) k = rcc x y k := by rcases le_total x y with h | h <;> simp [h, rs y x]
    rw [mem_range] at hx hy hz hw
    --> hx : x < nA;  hz : z < nA;  hy : y < nA;  hw : w < nA
    rcases le_total (trU x z) (trU y w) with k | k <;> simp only [k, max_eq_left, max_eq_right, min_eq_left, min_eq_right, VLT, VR, u.2.2.2.1 x hx z hz, u.2.2.2.1 y hy w hw, m, hW, true_and]
    --> k : trU x z ≤ trU y w
    --> ⊢ (if (max y w + min y w) % 2 = (max x z + min x z) % 2 then ∑ x_1 ∈ range 225, VLk l x_1 * rcc y w x_1 * rcc x z x_1 else 0) = ∑ k ∈ range 225, VLk l k * rcc x z k * rcc y w k
    all_goals rw [if_pos (by lia)]
    --> ⊢ ∑ x_1 ∈ range 225, VLk l x_1 * rcc y w x_1 * rcc x z x_1 = ∑ k ∈ range 225, VLk l k * rcc x z k * rcc y w k
    simp only [mul_right_comm]
  simp +contextual only [eT]
  --> ⊢ (∑ x ∈ range (M + 1), ∑ x_1 ∈ range nA, ∑ x_2 ∈ range nA, if x_1 < x_2 then 0 else (if x_1 = x_2 then 1 else 2) * ∑ x_3 ∈ range nA, if (x_1 + x_3 + cO0 i + cO0 j) % 2 = 1 then 0 else T x x_1 x_3 * ∑ x_4 ∈ range nA, if (x_2 + x_4 + cO0 i + cO0 j) % 2 = 1 then 0 else T x x_2 x_4 * VLT x (max (trU x_1 x_2) (trU x_3 x_4)) (min (trU x_1 x_2) (trU x_3 x_4))) = …
  trans ∑ l ∈ range (M + 1), ∑ x ∈ range nA, ∑ z ∈ range nA, ∑ y ∈ range nA, ∑ w ∈ range nA, T l x y * (T l z w * W l x z y w)
  --> ⊢ … = ∑ l ∈ range (M + 1), ∑ x ∈ range nA, ∑ z ∈ range nA, ∑ y ∈ range nA, ∑ w ∈ range nA, T l x y * (T l z w * W l x z y w)
  · sc l hl; symm; rw [sum_tri fun x _ z _ => by ps [1, 0]; rename_i y _ w _; simp only [hW, rs z x, rs w y]; /-> l : ℕ;  hl : l ∈ range (M + 1);  x : ℕ;  x✝³ : x ∈ range nA;  z : ℕ;  x✝² : z ∈ range nA;  y : ℕ;  x✝¹ : y ∈ range nA;  w : ℕ;  x✝ : w ∈ range nA  ⊢ T l z w * (T l x y * ∑ x_1 ∈ range 225, VLk l x_1 * rcc x z x_1 * rcc y w x_1) = T l x y * (T l z w * ∑ x_1 ∈ range 225, VLk l x_1 * rcc x z x_1 * rcc y w x_1) -/ ring]
    --> l : ℕ;  hl : l ∈ range (M + 1)  ⊢ (long)
    sc x hx; sc z hz; congr 2; sc y hy; split_ifs with a; /-> x : ℕ;  hx : x ∈ range nA;  z : ℕ;  hz : z ∈ range nA;  y : ℕ;  hy : y ∈ range nA;  a : (x + y + cO0 i + cO0 j) % 2 = 1  ⊢ ∑ w ∈ range nA, T l x y * (T l z w * W l x z y w) = 0 -/ · simp [zT hx hy a]
    --> x : ℕ;  hx : x ∈ range nA;  z : ℕ;  hz : z ∈ range nA;  y : ℕ;  hy : y ∈ range nA
    --> a : ¬(x + y + cO0 i + cO0 j) % 2 = 1
    --> ⊢ … = T l x y * ∑ x_1 ∈ range nA, if (z + x_1 + cO0 i + cO0 j) % 2 = 1 then 0 else T l z x_1 * VLT l (max (trU x z) (trU y x_1)) (min (trU x z) (trU y x_1))
    rw [mul_sum]; sc w hw; split_ifs with b; /-> w : ℕ;  hw : w ∈ range nA;  b : (z + w + cO0 i + cO0 j) % 2 = 1  ⊢ T l x y * (T l z w * W l x z y w) = T l x y * 0 -/ · simp [zT hz hw b]
    --> w : ℕ;  hw : w ∈ range nA;  b : ¬(z + w + cO0 i + cO0 j) % 2 = 1
    --> ⊢ T l x y * (T l z w * W l x z y w) = T l x y * (T l z w * VLT l (max (trU x z) (trU y w)) (min (trU x z) (trU y w)))
    rw [eW hx hz hy hw (by lia)]
  --> ⊢ ∑ l ∈ range (M + 1), ∑ x ∈ range nA, ∑ z ∈ range nA, ∑ y ∈ range nA, ∑ w ∈ range nA, T l x y * (T l z w * W l x z y w) = …
  simp only [hT, sum_mul]; dsimp only [sw_eq]; simp only [mul_sw]; unfold sw; ps [5, 6, 7, 8]; rename_i a _ b _ c _ d _
  --> a : ℕ;  x✝³ : a ∈ range nU;  b : ℕ;  x✝² : b ∈ range nU;  c : ℕ;  x✝¹ : c ∈ range nU;  d : ℕ
  --> x✝ : d ∈ range nU
  --> ⊢ ∑ x ∈ range (M + 1), ∑ x_1 ∈ range nA, ∑ x_2 ∈ range nA, ∑ x_3 ∈ range nA, ∑ x_4 ∈ range nA, Kc (cV0 a / 2) (cV0 b / 2) x * Uv a x_1 * Uv b x_3 * tt i j a b * (Kc (cV0 c / 2) (cV0 d / 2) x * Uv c x_2 * Uv d x_4 * tt i j c d * W x x_1 x_2 x_3 x_4) = …
  by_cases z1 : tt i j a b = 0; /-> z1 : tt i j a b = 0 -/ · simp [z1]
  --> z1 : ¬tt i j a b = 0
  by_cases z2 : tt i j c d = 0; /-> z2 : tt i j c d = 0 -/ · simp [z2]
  --> z2 : ¬tt i j c d = 0
  obtain ⟨-, -, ha, hb, e, p⟩ := tt_sel z1; obtain ⟨-, -, hc, hd, e', p'⟩ := tt_sel z2
  --> ha : a < nU;  hb : b < nU;  e : cV0 a / 2 + cV0 b / 2 = cO0 i / 2 + cO0 j / 2
  --> p : cV0 b % 2 = (cO0 i + cO0 j + cV0 a) % 2;  hc : c < nU;  hd : d < nU
  --> e' : cV0 c / 2 + cV0 d / 2 = cO0 i / 2 + cO0 j / 2;  p' : cV0 d % 2 = (cO0 i + cO0 j + cV0 c) % 2
  have vk (k) : VKs (cV0 a / 2) (cV0 b / 2) (cV0 c / 2) (cV0 d / 2) 0 0 0 0 k = ∑ l ∈ range (M + 1), Kc (cV0 a / 2) (cV0 b / 2) l * Kc (cV0 c / 2) (cV0 d / 2) l * VLk l k := by
    simp only [VKs, bx, if_true, tv_lll (e.trans e'.symm) (div_nonneg (uA_nonneg _) (by norm_num : (0 : ℝ) ≤ 750)), e, hM, VLk, mul_sum]; /-> ⊢ ∑ x ∈ range 104, ∑ i ∈ range (M + 1), wzh k x * (Kc (cV0 a / 2) (cV0 b / 2) i * Kc (cV0 c / 2) (cV0 d / 2) i / (1 + 2 * (uA x / 750)) ^ (i + 1)) = ∑ l ∈ range (M + 1), ∑ i ∈ range 104, … * (wzh k i / (1 + 2 * (uA i / 750)) ^ (l + 1)) -/ ps [1, 0] <;> ring
  rw [gU, (φU_v h ha).1, (φU_v h hb).1, (φU_v h hc).1, (φU_v h hd).1, orb_g (by lia) (by lia) (fun _ _ => (φU_v h ha).2) fun _ _ => (φU_v h hc).2]
  --> ⊢ … = (∑ r1 ∈ range 1, ∑ r2 ∈ range 1, ∑ r3 ∈ range 1, ∑ r4 ∈ range 1, ∑ k ∈ range 225, VKs (cV0 a / 2) (cV0 b / 2) (cV0 c / 2) (cV0 d / 2) r1 r2 r3 r4 k * den ((cV0 a + cV0 c) % 2) k (Cv' a) (Cv' c) * den ((cV0 b + cV0 d) % 2) k (Cv' b) (Cv' d)) * (tt i j a b * tt i j c d)
  simp only [sum_range_one, vk, rvv_eq h ha hc, rvv_eq h hb hd, hW, mul_assoc]; simp only [sum_mul, mul_assoc]
  dsimp only [sw_eq]; simp only [mul_sw]; unfold sw; ps [5, 0, 2, 1, 4, 3] <;> ring

theorem up_bound (hG : Pot.Facts) {U : ℝ} (pos : 0 < uNorm) (l : uTot < (U - (eNuc + 0.002)) * uNorm) : ∃ E ∈ ES, E < U := by
  have t1 (i j a b) := (tt_anti h u i j a b).1; have t2 (i j a b) := (tt_anti h u i j a b).2
  --> t1 : ∀ (i j a b : ℕ), tt j i a b = -tt i j a b;  t2 : ∀ (i j a b : ℕ), tt i j b a = -tt i j a b
  obtain ⟨Ψ, lv, n, e⟩ := cid (range 40) (range nU) tt hh1 gU t1 t2 (fun _ _ _ _ => gg_swap ..) fun _ _ _ _ => mq_comm ..
  --> Ψ : FV;  lv : Ψ ∈ Lev (OS (range 40) (range nU)) #(range 40)
  --> n : ⟪Ψ, Ψ⟫ = cN (range 40) (range nU) tt
  --> e : ∑ p ∈ OS (range 40) (range nU), ∑ q ∈ OS (range 40) (range nU), hh1 p q * ⟪(fa p) Ψ, (fa q) Ψ⟫ + (∑ p ∈ OS (range 40) (range nU), ∑ q ∈ OS (range 40) (range nU), ∑ r ∈ OS (range 40) (range nU), ∑ s ∈ OS (range 40) (range nU), gU p q r s * ⟪(fa q) ((fa p) Ψ), (fa s) ((fa r) Ψ)⟫) / 2 = cE (range 40) (range nU) tt hh1 gU
  rw [card_range] at lv
  --> lv : Ψ ∈ Lev (OS (range 40) (range nU)) 40
  have eO {i j} (hi : i ∈ range 40) (hj : j ∈ range 40) : cO (range 40) (range nU) tt i j = cOn i j := by
    rw [cO, cOn]; congr 1; sc k hk; /-> k : ℕ;  hk : k ∈ range 40  ⊢ cH (range nU) tt i k j k = cHn i k j k -/ exact cH_eq h u hi hk hj hk
  have eN : cN (range 40) (range nU) tt = uNorm := by simp +contextual only [cN, uNorm, eO]
  refine cid_upper φU_smooth φU_d1 (φU_on h) hG lv (by rwa [n, eN]) (e.trans_lt ?_)
  --> ⊢ cE (range 40) (range nU) tt hh1 gU < (U - (eNuc + 2e-3)) * ⟪Ψ, Ψ⟫
  rw [n, eN]; refine lt_of_eq_of_lt ?_ l
  --> ⊢ cE (range 40) (range nU) tt hh1 gU = uTot
  have a1 : ∑ i ∈ range 40, hh1 (o i) (o i) + (∑ i ∈ range 40, ∑ j ∈ range 40, (gU (o i) (o j) (o i) (o j) - gU (o i) (o j) (o j) (o i))) / 2 = uRef := by
    refine congrArg₂ (· + · / 2) (sum_congr rfl fun i _ => hh1_eq rfl) ?_; sc i hi; sc j hj
    --> i : ℕ;  hi : i ∈ range 40;  j : ℕ;  hj : j ∈ range 40
    --> ⊢ gU (o i) (o j) (o i) (o j) - gU (o i) (o j) (o j) (o i) = gS i j i j - gS i j j i
    rw [gS_eq h u hi hj hi hj, gS_eq h u hi hj hj hi] <;> rw [selO_iff] <;> lia
  have a2 : ∑ i ∈ range 40, ∑ j ∈ range 40, (hh1 (o i) (o j) + ∑ k ∈ range 40, (gU (o k) (o i) (o k) (o j) - gU (o k) (o i) (o j) (o k))) * cO (range 40) (range nU) tt i j = uHole := by
    sc i hi; sc j hj; rw [eO hi hj]; split_ifs with c
    --> i : ℕ;  hi : i ∈ range 40;  j : ℕ;  hj : j ∈ range 40;  c : cO0 j = cO0 i
    --> ⊢ … * cOn i j = (hU (cO0 i) (jO0 i) (jO0 j) + ∑ k ∈ range 40, (gS k i k j - gS k i j k)) * cOn i j
    · rw [hh1_eq (p := o i) (q := o j) c]; congr 2; sc k hk; /-> k : ℕ;  hk : k ∈ range 40  ⊢ gU (o k) (o i) (o k) (o j) - gU (o k) (o i) (o j) (o k) = gS k i k j - gS k i j k -/ rw [gS_eq h u hk hi hk hj, gS_eq h u hk hi hj hk] <;> rw [selO_iff] <;> lia
    --> i : ℕ;  hi : i ∈ range 40;  j : ℕ;  hj : j ∈ range 40;  c : ¬cO0 j = cO0 i
    --> ⊢ (hh1 (o i) (o j) + ∑ k ∈ range 40, (gU (o k) (o i) (o k) (o j) - gU (o k) (o i) (o j) (o k))) * cOn i j = 0
    · exact mul_eq_zero_of_right _ (div_eq_zero_iff.2 (.inl (sum_eq_zero fun k _ => if_neg (by rw [selO_iff]; /-> k : ℕ;  x✝ : k ∈ range 40  ⊢ ¬(cO0 i / 2 + cO0 k / 2 = cO0 j / 2 + cO0 k / 2 ∧ (cO0 i + cO0 j) % 2 = (cO0 k + cO0 k) % 2) -/ lia))))
  have a3 : ∑ i ∈ range 40, ∑ j ∈ range 40, ∑ k ∈ range 40, ∑ l ∈ range 40, gU (o i) (o j) (o k) (o l) * cH (range nU) tt i j k l = uHH := by
    sc i hi; sc j hj; sc k hk; sc l hl; rw [cH_eq h u hi hj hk hl]
    --> i : ℕ;  hi : i ∈ range 40;  j : ℕ;  hj : j ∈ range 40;  k : ℕ;  hk : k ∈ range 40;  l : ℕ
    --> hl : l ∈ range 40  ⊢ gU (o i) (o j) (o k) (o l) * cHn i j k l = gS i j k l * cHn i j k l
    by_cases s : selO i j k l = 1; /-> s : selO i j k l = 1 -/ exacts [by rw [gS_eq h u hi hj hk hl s], by rw [cHn, if_neg s, mul_zero, mul_zero]]
  have a4 : ∑ a ∈ range nU, ∑ b ∈ range nU, ∑ c ∈ range nU, ∑ d ∈ range nU, gU (v a) (v b) (v c) (v d) * cP (range 40) tt a b c d = ∑ i ∈ range 40, ∑ j ∈ range 40, ladV i j := by
    unfold ladV; rw [← sum_tri fun i hi j hj => by simp only [lad_eq h u (mem_range.1 hi) (mem_range.1 hj), lad_eq h u (mem_range.1 hj) (mem_range.1 hi), t1 i j, neg_mul_neg]]
    --> ⊢ … = ∑ i ∈ range 40, ∑ j ∈ range 40, ladP i j
    simp only [cP, mul_sum]; ps [4, 5]; rename_i i hi j hj; /-> i : ℕ;  hi : i ∈ range 40;  j : ℕ;  hj : j ∈ range 40  ⊢ ∑ x ∈ range nU, ∑ x_1 ∈ range nU, ∑ x_2 ∈ range nU, ∑ x_3 ∈ range nU, gU (v x) (v x_1) (v x_2) (v x_3) * (tt i j x x_1 * tt i j x_2 x_3) = ladP i j -/ exact (lad_eq h u (mem_range.1 hi) (mem_range.1 hj)).symm
  have a5 : ∑ k ∈ range 40, ∑ c ∈ range nU, ringV k c = ∑ i ∈ range 40, ∑ a ∈ range nU, ∑ b ∈ range nU, ∑ j ∈ range 40, gU (o i) (v a) (v b) (o j) * cR (range 40) (range nU) tt j a i b +
      ∑ i ∈ range 40, ∑ j ∈ range 40, ∑ a ∈ range nU, ∑ b ∈ range nU, gU (o i) (o j) (v a) (v b) * tt i j a b := by
    rw [sum_congr rfl fun k hk => sum_congr rfl fun c hc => ring_eq h u (mem_range.1 hk) (mem_range.1 hc)]
    --> ⊢ ∑ k ∈ range 40, ∑ c ∈ range nU, ∑ i ∈ range 40, ∑ b ∈ range nU, (∑ j ∈ range 40, ∑ a ∈ range nU, gU (o i) (v a) (v b) (o j) * tt j k c a - gU (o i) (o k) (v b) (v c)) * tt i k c b = …
    simp only [sub_eq_add_neg, add_mul, sum_add_distrib, sum_mul, cR, mul_sum]; congr 1
    --> ⊢ ∑ x ∈ range 40, ∑ x_1 ∈ range nU, ∑ x_2 ∈ range 40, ∑ x_3 ∈ range nU, ∑ x_4 ∈ range 40, ∑ i ∈ range nU, gU (o x_2) (v i) (v x_3) (o x_4) * tt x_4 x x_1 i * tt x_2 x x_1 x_3 = ∑ x ∈ range 40, ∑ x_1 ∈ range nU, ∑ x_2 ∈ range nU, ∑ j ∈ range 40, ∑ x_3 ∈ range 40, ∑ i ∈ range nU, gU (o x) (v x_1) (v x_2) (o j) * (tt j x_3 x_1 i * tt x x_3 x_2 i)
    · ps [2, 5, 3, 4, 0, 1]; rename_i c _; simp only [t2 _ _ _ c]; /-> x✝¹⁰ : ℕ;  x✝⁹ : x✝¹⁰ ∈ range 40;  x✝⁸ : ℕ;  x✝⁷ : x✝⁸ ∈ range nU;  x✝⁶ : ℕ;  x✝⁵ : x✝⁶ ∈ range nU;  x✝⁴ : ℕ;  x✝³ : x✝⁴ ∈ range 40;  x✝² : ℕ;  x✝¹ : x✝² ∈ range 40;  c : ℕ;  x✝ : c ∈ range nU  ⊢ gU (o x✝¹⁰) (v x✝⁸) (v x✝⁶) (o x✝⁴) * -tt x✝⁴ x✝² x✝⁸ c * -tt x✝¹⁰ x✝² x✝⁶ c = gU (o x✝¹⁰) (v x✝⁸) (v x✝⁶) (o x✝⁴) * (tt x✝⁴ x✝² x✝⁸ c * tt x✝¹⁰ x✝² x✝⁶ c) -/ ring
    --> ⊢ ∑ x ∈ range 40, ∑ x_1 ∈ range nU, ∑ x_2 ∈ range 40, ∑ x_3 ∈ range nU, -gU (o x_2) (o x) (v x_3) (v x_1) * tt x_2 x x_1 x_3 = …
    · ps [2, 0, 3, 1]; rw [t2]; /-> x✝⁷ : ℕ;  x✝⁶ : x✝⁷ ∈ range 40;  x✝⁵ : ℕ;  x✝⁴ : x✝⁵ ∈ range 40;  x✝³ : ℕ;  x✝² : x✝³ ∈ range nU;  x✝¹ : ℕ;  x✝ : x✝¹ ∈ range nU  ⊢ -gU (o x✝⁷) (o x✝⁵) (v x✝³) (v x✝¹) * -tt x✝⁷ x✝⁵ x✝³ x✝¹ = gU (o x✝⁷) (o x✝⁵) (v x✝³) (v x✝¹) * tt x✝⁷ x✝⁵ x✝³ x✝¹ -/ ring
  have a6 := part_eq h u
  --> a6 : ∑ a ∈ range nU, ∑ b ∈ range nU, (hh1 (v a) (v b) - ∑ i ∈ range 40, gU (o i) (v a) (v b) (o i)) * cV (range 40) (range nU) tt a b = uPart
  have a7 := dir_eq h u
  --> a7 : ∑ a ∈ range nU, ∑ b ∈ range nU, ∑ i ∈ range 40, ∑ j ∈ range 40, gU (o i) (v a) (o j) (v b) * ((if i = j then cV (range 40) (range nU) tt a b else 0) - cR (range 40) (range nU) tt j a i b) = ∑ a ∈ range nU, dirV a
  simp +contextual only [mul_sub, sum_sub_distrib, mul_ite, mul_zero, sum_ite_eq, if_true] at a7
  --> a7 : ∑ x ∈ range nU, ∑ x_1 ∈ range nU, ∑ x_2 ∈ range 40, gU (o x_2) (v x) (o x_2) (v x_1) * cV (range 40) (range nU) tt x x_1 - ∑ x ∈ range nU, ∑ x_1 ∈ range nU, ∑ x_2 ∈ range 40, ∑ x_3 ∈ range 40, gU (o x_2) (v x) (o x_3) (v x_1) * cR (range 40) (range nU) tt x_3 x x_2 x_1 = ∑ a ∈ range nU, dirV a
  have a8 : ∑ i ∈ range 40, ∑ a ∈ range nU, ∑ j ∈ range 40, ∑ b ∈ range nU, gU (o i) (v a) (o j) (v b) * cR (range 40) (range nU) tt j a i b =
      ∑ a ∈ range nU, ∑ b ∈ range nU, ∑ i ∈ range 40, ∑ j ∈ range 40, gU (o i) (v a) (o j) (v b) * cR (range 40) (range nU) tt j a i b := by ps [1, 3, 0, 2] <;> rfl
  rw [cE, eN, a1, a2, a3, a4, uTot]
  simp only [add_mul, sub_mul, sum_sub_distrib, sum_add_distrib, sum_mul] at a6 ⊢; /-> a6 : ∑ x ∈ range nU, ∑ x_1 ∈ range nU, hh1 (v x) (v x_1) * cV (range 40) (range nU) tt x x_1 - ∑ x ∈ range nU, ∑ x_1 ∈ range nU, ∑ i ∈ range 40, gU (o i) (v x) (v x_1) (o i) * cV (range 40) (range nU) tt x x_1 = uPart  ⊢ (long) -/ linarith
end
end NS
end
end

-- Module Main
def Main.Facts : Prop :=
  ((-(1214.4166 : ℝ)) ≤ (Numerics.«eBot»)) ∧
  ((0 : ℝ) < Numerics.«uNorm») ∧
  (Numerics.«uTot» < ((((-(1180.37653 : ℝ)) + (30000 : ℝ)) - (Numerics.«eNuc» + (0.002 : ℝ))) * Numerics.«uNorm»)) ∧
  True
theorem Facts.Pot (h : _root_.Facts) : Pot.Facts :=
  ⟨h.1, h.2.1, h.2.2.1, h.2.2.2.1, h.2.2.2.2.1, h.2.2.2.2.2.1, trivial⟩
theorem Facts.Ker (h : _root_.Facts) : Ker.Facts := …  -- left out, as it's much like another proof
theorem Facts.Sec (h : _root_.Facts) : Sec.Facts :=
  ⟨h.2.2.2.2.2.2.2.2.2.2.2.2.2.2.2.2.2.2.2.2.1, h.2.2.2.2.2.2.2.2.2.2.2.2.2.2.2.2.2.2.2.2.2.1, h.2.2.2.2.2.2.2.2.2.2.2.2.2.2.2.2.2.2.2.2.2.2.1, h.2.2.2.2.2.2.2.2.2.2.2.2.2.2.2.2.2.2.2.2.2.2.2.1, h.2.2.2.2.2.2.2.2.2.2.2.2.2.2.2.2.2.2.2.2.2.2.2.2.1, trivial⟩
theorem Facts.Rad (h : _root_.Facts) : Rad.Facts := …  -- left out, as it's much like another proof
theorem Facts.Two (h : _root_.Facts) : Two.Facts :=
  ⟨h.2.2.2.2.2.2.2.2.2.2.2.2.2.2.2.2.2.2.2.2.2.2.2.2.2.2.2.2.2.2.2.2.2.1, trivial⟩
theorem Facts.Pair (h : _root_.Facts) : Pair.Facts := …  -- left out, as it's much like another proof
theorem Facts.Orb (h : _root_.Facts) : Orb.Facts := …  -- left out, as it's much like another proof
theorem Facts.Up (h : _root_.Facts) : Up.Facts := …  -- left out, as it's much like another proof
theorem Facts.Main (h : _root_.Facts) : Main.Facts := …  -- left out, as it's much like another proof
section
theorem NS.both (h : Facts) {L U : ℝ} (l : L ≤ Numerics.eBot) (p : 0 < Numerics.uNorm)
    (u : Numerics.uTot < (U + 30000 - (Numerics.eNuc + 0.002)) * Numerics.uNorm) : Claim L ∧ ¬Claim U := by
  have a := NS.lower h.Ker h.Pot h.Pair h.Two h.Sec h.Rad
  --> a : ∀ E ∈ ES, Numerics.eBot + 30000 ≤ E
  obtain ⟨E, e, b⟩ := NS.up_bound h.Orb h.Up h.Pot p u
  --> E : ℝ;  e : E ∈ ES;  b : E < U + 30000
  have c := le_csInf ⟨E, e⟩ a
  --> c : Numerics.eBot + 30000 ≤ sInf ES
  have d := csInf_le ⟨_, a⟩ e
  --> d : sInf ES ≤ E
  rw [Claim, Claim, NS.quantity_eq, not_le]; /-> ⊢ L ≤ sInf ES - 30000 ∧ sInf ES - 30000 < U -/ constructor <;> linarith

theorem main : Facts → Claim (-1214.4166) ∧ ¬Claim (-1180.37653) :=
  fun h => NS.both h h.Main.1 h.Main.2.1 h.Main.2.2.1
end
```
